# Pressure of an electrolyte on the cubic lattice: bounds proved in Lean

## Problem

Each site of an L by L by L cube of the cubic lattice is empty or holds an ion of charge +1 or −1. The energy E is the sum of q(x) q(y) / |x − y| over the unordered pairs of ions, where q is the charge and |x − y| the Euclidean distance. A configuration with n ions has weight (1/4)ⁿ exp(−(3/2) E), and needn't be neutral. Let Z(L) be the total weight. The number is the pressure: the limit of log Z(L) / L³.

## Result

The exact value is between 0.66802887792910367 and 0.66802887793280271. The gap is 5.5e-12 of its size. This result is probabilistic: some of the numerical facts use random numbers, and the proof shows that the chance of a false bound passing is at most 10⁻⁹.

## The claim in Lean 4

```lean
import Mathlib

namespace Problem

noncomputable section

abbrev Site (L : ℕ) := Fin 3 → Fin L

def distance {L : ℕ} (x y : Site L) : ℝ :=
  Real.sqrt (∑ k : Fin 3, (((x k).val : ℝ) - (y k).val) ^ 2)

def charge : Fin 3 → ℝ := ![0, 1, -1]

def activity : Fin 3 → ℝ := ![1, 1 / 4, 1 / 4]

/-- The double sum counts each pair twice. -/
def energy {L : ℕ} (s : Site L → Fin 3) : ℝ :=
  (∑ x : Site L, ∑ y : Site L, if x = y then 0 else charge (s x) * charge (s y) / distance x y) / 2

def partition (L : ℕ) : ℝ :=
  ∑ s : Site L → Fin 3, (∏ x : Site L, activity (s x)) * Real.exp (-(3 / 2) * energy s)

end

end Problem

noncomputable def value : ℝ :=
  Filter.limsup (fun L : ℕ => Real.log (Problem.partition L) / (L : ℝ) ^ 3) Filter.atTop

def Lower (b : ℝ) : Prop := b ≤ value

def Upper (b : ℝ) : Prop := value ≤ b
```

## Numerical facts for the lower bound

The proof assumes some finite numerical facts, as the proposition `Facts`, with their definitions in the namespace `Numerics`. They were checked in ball arithmetic by a generated program, which isn't shown.

Some assertions are random. `Passes d` says that those hold for a draw `d` of independent uniform numbers, whose law is `Chance.law`. Of them, `Facts` says only that they hold with probability above 10⁻⁹.

## Proof for the lower bound

Comments that start with `-->` or `/->` are Lean's own output: what is new in the first goal and its hypotheses before the next tactic, apart from very long entries. In them, … is a subterm that hasn't changed since that goal or hypothesis was last shown.

```lean
section -- A.Base

/-! Kernels and quadratic forms on the lattice. -/
noncomputable section
open Finset Real
abbrev Pt := ℤ × ℤ × ℤ
abbrev Vec := Pt →₀ ℝ
attribute [-instance] Algebra.WeaklyEtale.flat
macro "sc " x:ident h:ident : tactic => `(tactic| refine Finset.sum_congr rfl fun $x $h => ?_)
macro "sl " x:ident h:ident : tactic => `(tactic| refine Finset.sum_le_sum fun $x $h => ?_)
macro "sring" : tactic => `(tactic| ((repeat refine Finset.sum_congr rfl fun _ _ => ?_); ring1))
macro "sjoin" : tactic => `(tactic| simp only [Finset.mul_sum, Finset.sum_mul, Finset.sum_div, ← Finset.sum_add_distrib, ← Finset.sum_sub_distrib, ← Finset.sum_neg_distrib])
macro "π!" : term => `(by positivity)
macro "ω!" : term => `(by omega)
macro "ℓ!" : term => `(by linarith)
macro "ν!" : term => `(by norm_num)
theorem sum3 {ι : Type} (s : Finset ι) (f g h : ι → ℝ) : ∑ x ∈ s ×ˢ s ×ˢ s, f x.1 * (g x.2.1 * h x.2.2) = (∑ i ∈ s, f i) * ((∑ i ∈ s, g i) * ∑ i ∈ s, h i) := by
  simp only [sum_product, ← mul_sum, ← sum_mul]
def iv (r : ℕ) : Finset ℤ := Icc (-r) r
def Box (r : ℕ) : Finset Pt := iv r ×ˢ iv r ×ˢ iv r
@[simp] theorem mem_iv {r x} : x ∈ iv r ↔ x.natAbs ≤ r := by simp [iv]; /-> ⊢ -↑r ≤ x ∧ x ≤ ↑r ↔ x.natAbs ≤ r -/ omega
@[simp] theorem mem_bx {r x} : x ∈ Box r ↔ x.1.natAbs ≤ r ∧ x.2.1.natAbs ≤ r ∧ x.2.2.natAbs ≤ r := by simp [Box]
theorem sum_iv (r : ℕ) (f : ℤ → ℝ) : ∑ i ∈ iv r, f i = ∑ i ∈ range (2*r+1), f (i-r) := by
  apply sum_nbij' (fun i : ℤ => (i+r).toNat) (fun i : ℕ => (i:ℤ)-r) <;> simp <;> intros <;> first | omega | (congr 1; omega)
theorem sum_iv_neg (r : ℕ) (f : ℤ → ℝ) : ∑ i ∈ iv r, f i = ∑ i ∈ iv r, f (-i) := sum_equiv (.neg _) (by simp) (by simp)
attribute [irreducible] iv Box
def dl (x : Pt) : ℝ := if x = 0 then 1 else 0
def nsq (x : Pt) : ℝ := x.1^2 + x.2.1^2 + x.2.2^2
theorem nsq0 (x) : 0 ≤ nsq x := by unfold nsq; /-> ⊢ 0 ≤ ↑x.1 ^ 2 + ↑x.2.1 ^ 2 + ↑x.2.2 ^ 2 -/ positivity
theorem nsq1 {x} (h : x ≠ 0) : 1 ≤ nsq x := by
  unfold nsq; norm_cast; apply Int.add_one_le_of_lt (a := 0)
  --> ⊢ 0 < x.1 ^ 2 + x.2.1 ^ 2 + x.2.2 ^ 2
  simp only [Ne, Prod.ext_iff, Prod.fst_zero, Prod.snd_zero, not_and_or] at h
  --> h : ¬x.1 = 0 ∨ ¬x.2.1 = 0 ∨ ¬x.2.2 = 0
  rcases h with h | h | h <;> positivity
@[simp] theorem nsq_neg (x) : nsq (-x) = nsq x := by simp [nsq]
def Vf (x : Pt) := 1/√(nsq x)
def L1 {ι : Type} (f : ι → ℝ) (c : ℝ) := ∀ A, ∑ x ∈ A, |f x| ≤ c
namespace L1
variable {ι : Type} {f g : ι → ℝ} {c d : ℝ}
theorem mono (h : L1 f c) (H : ∀ x, |g x| ≤ f x) (e : c ≤ d) : L1 g d := fun A =>
  (sum_le_sum fun x _ => (H x).trans (le_abs_self _)).trans ((h A).trans e)
theorem add (h : L1 f c) (H : L1 g d) : L1 (fun x => |f x| + |g x|) (c+d) := fun A => by
  --> ⊢ ∑ x ∈ A, |(fun x => |f x| + |g x|) x| ≤ c + d
  grw [← h A, ← H A, ← sum_add_distrib]; /-> ⊢ ∑ x ∈ A, |(fun x => |f x| + |g x|) x| ≤ ∑ x ∈ A, (|f x| + |g x|) -/ exact sum_le_sum fun _ _ => (abs_of_nonneg π!).le
theorem mul (h : L1 f c) (d) (H : 0 ≤ d) : L1 (fun x => d * f x) (d*c) := fun A => by
  --> ⊢ ∑ x ∈ A, |(fun x => d * f x) x| ≤ d * c
  grw [← h A]; /-> ⊢ ∑ x ∈ A, |(fun x => d * f x) x| ≤ d * ∑ x ∈ A, |f x| -/ simp [abs_of_nonneg H, mul_sum]
theorem supp (B) (h : ∀ x ∉ B, f x = 0) (H : ∑ x ∈ B, |f x| ≤ c) : L1 f c := fun A =>
  (sum_le_hasSum A (by simp) (hasSum_sum_of_ne_finset_zero (L := .unconditional _) (s := B) (by simpa))).trans H
theorem del {f : Pt → ℝ} (h : L1 f c) : L1 (fun x => if x = 0 then 0 else f x) (c - |f 0|) := fun A => by
  --> ⊢ ∑ x ∈ A, |(fun x => if x = 0 then 0 else f x) x| ≤ c - |f 0|
  grw [← h (insert 0 A), ← sum_erase_eq_sub (by simp) (f := (|f ·|))]; /-> ⊢ ∑ x ∈ A, |(fun x => if x = 0 then 0 else f x) x| ≤ ∑ x ∈ (insert 0 A).erase 0, |f x| -/ simp [apply_ite abs, sum_ite, filter_ne', erase_insert_eq_erase]
theorem shift {f : Pt → ℝ} (h : L1 f c) (a) : L1 (fun x => f (x-a)) c := fun A => by
  --> ⊢ ∑ x ∈ A, |(fun x => f (x - a)) x| ≤ c
  simpa using h (A.map (Equiv.subRight a).toEmbedding)
theorem shift' {f : Pt → ℝ} (h : L1 f c) (a) : L1 (fun x => f (a-x)) c := fun A => by
  --> ⊢ ∑ x ∈ A, |(fun x => f (a - x)) x| ≤ c
  simpa using h (A.map (Equiv.subLeft a).toEmbedding)
theorem cube {w : ℕ → ℝ} (h0 : ∀ n, 0 ≤ w n) (h : ∀ n, 2 * ∑ i ∈ range n, w i ≤ c + w 0) :
    L1 (fun x : Pt => w x.1.natAbs * (w x.2.1.natAbs * w x.2.2.natAbs)) (c^3) := fun A => by
  --> ⊢ ∑ x ∈ A, |(fun x => w x.1.natAbs * (w x.2.1.natAbs * w x.2.2.natAbs)) x| ≤ c ^ 3
  have e (r) : ∑ i ∈ iv r, w i.natAbs + w 0 = 2 * ∑ i ∈ range (r+1), w i := by
    induction r with
    --> ⊢ ∑ i ∈ iv 0, w i.natAbs + w 0 = 2 * ∑ i ∈ range (0 + 1), w i
    | zero => simp [iv]; /-> ⊢ w 0 + w 0 = 2 * w 0 -/ ring
    | succ r ih =>
      --> ih : ∑ i ∈ iv r, w i.natAbs + w 0 = 2 * ∑ i ∈ range (r + 1), w i
      --> ⊢ ∑ i ∈ iv (r + 1), w i.natAbs + w 0 = 2 * ∑ i ∈ range (r + 1 + 1), w i
      rw [show iv (r+1) = insert ((r+1:ℕ):ℤ) (insert (-((r+1:ℕ):ℤ)) (iv r)) by ext; simp; omega, sum_insert (by simp; omega), sum_insert (by simp; omega), sum_range_succ, Int.natAbs_neg, Int.natAbs_natCast]
      --> ⊢ w (r + 1) + (w (r + 1) + ∑ x ∈ iv r, w x.natAbs) + w 0 = 2 * (∑ x ∈ range (r + 1), w x + w (r + 1))
      linarith
  obtain ⟨r, hr⟩ : ∃ r, ∀ x ∈ A, x.1.natAbs + x.2.1.natAbs + x.2.2.natAbs ≤ r := ⟨_, fun x h => le_sup h (f := fun x => x.1.natAbs + x.2.1.natAbs + x.2.2.natAbs)⟩
  refine (sum_le_sum_of_subset_of_nonneg (t := iv r ×ˢ iv r ×ˢ iv r) (fun x h => by have := hr x h; simp; omega) fun _ _ _ => π!).trans ?_
  --> ⊢ ∑ i ∈ iv r ×ˢ iv r ×ˢ iv r, |(fun x => w x.1.natAbs * (w x.2.1.natAbs * w x.2.2.natAbs)) i| ≤ c ^ 3
  simp only [abs_mul, abs_of_nonneg (h0 _)]
  --> ⊢ ∑ x ∈ iv r ×ˢ iv r ×ˢ iv r, w x.1.natAbs * (w x.2.1.natAbs * w x.2.2.natAbs) ≤ c ^ 3
  rw [sum3 (iv r) (w ·.natAbs) (w ·.natAbs) (w ·.natAbs), ← pow_three]
  --> ⊢ (∑ i ∈ iv r, w i.natAbs) ^ 3 ≤ c ^ 3
  exact pow_le_pow_left₀ (sum_nonneg fun _ _ => h0 _) (by linarith [e r, h (r+1)]) _
end L1
def Bil (M : Pt → ℝ) : Vec →ₗ[ℝ] Vec →ₗ[ℝ] ℝ := Finsupp.linearCombination ℝ fun x => Finsupp.linearCombination ℝ fun y => M (x-y)
@[simp] theorem Bil_single (M x y a b) : Bil M (.single x a) (.single y b) = a * b * M (x-y) := by simp [Bil, mul_assoc]
def vec {ι : Type} (I : Finset ι) (p : ι → Pt) (a : ι → ℝ) : Vec := ∑ i ∈ I, .single (p i) (a i)
theorem Bil_vec {ι κ} (M I J p q a b) : Bil M (@vec ι I p a) (@vec κ J q b) = ∑ i ∈ I, ∑ j ∈ J, a i * b j * M (p i - q j) := by
  rw [sum_comm]; /-> ⊢ ((Bil M) (vec I p a)) (vec J q b) = ∑ y ∈ J, ∑ x ∈ I, a x * b y * M (p x - q y) -/ simp [vec]
theorem vec_apply {ι} (I p a x) : @vec ι I p a x = ∑ i ∈ I, if p i = x then a i else 0 := by simp [vec, Finsupp.single_apply]
theorem vec_id (I a x) : vec I id a x = if x ∈ I then a x else 0 := by simp [vec_apply]
theorem vec_self {f : Vec} {A} (h : ∀ x ∉ A, f x = 0) : vec A id f = f := by ext x; rw [vec_id]; /-> x : Pt  ⊢ (if x ∈ A then f x else 0) = f x -/ grind
theorem Bil_on {f g : Vec} {A B} (h : ∀ x ∉ A, f x = 0) (H : ∀ x ∉ B, g x = 0) (M) : Bil M f g = ∑ x ∈ A, ∑ y ∈ B, f x * g y * M (x-y) := by
  simpa only [vec_self h, vec_self H, id] using Bil_vec M A B id id f g
theorem Bil_eq (M f g) : Bil M f g = ∑ x ∈ f.support, ∑ y ∈ g.support, f x * g y * M (x-y) := Bil_on (by simp) (by simp) M
theorem Bil_symm {M : Pt → ℝ} (h : ∀ x, M (-x) = M x) (f g) : Bil M f g = Bil M g f := by
  rw [Bil_eq, Bil_eq, sum_comm]; sc x _h; sc y _h; rw [← h, neg_sub]; /-> x : Pt;  _h✝ : x ∈ g.support;  y : Pt;  _h : y ∈ f.support  ⊢ f y * g x * M (x - y) = g x * f y * M (x - y) -/ ring
theorem dl_neg (x) : dl (-x) = dl x := by simp [dl]
theorem Bil_dl {ι} (I p a g) : Bil dl (@vec ι I p a) g = ∑ i ∈ I, a i * g (p i) := by
  induction g using Finsupp.induction_linear with
  --> ⊢ ((Bil dl) (vec I p a)) 0 = ∑ i ∈ I, a i * 0 (p i)
  | zero => simp
  --> f g : Pt →₀ ℝ;  h : ((Bil dl) (vec I p a)) f = ∑ i ∈ I, a i * f (p i)
  --> H : ((Bil dl) (vec I p a)) g = ∑ i ∈ I, a i * g (p i)
  --> ⊢ ((Bil dl) (vec I p a)) (f + g) = ∑ i ∈ I, a i * (f + g) (p i)
  | add f g h H => simp [h, H, mul_add, sum_add_distrib]
  --> x : Pt;  b : ℝ  ⊢ (((Bil dl) (vec I p a)) fun₀ | x => b) = ∑ i ∈ I, a i * (fun₀ | x => b) (p i)
  | single x b => simp [vec, dl, sub_eq_zero, Finsupp.single_apply, eq_comm]
def trl (a : Pt) (f : Vec) := vec f.support (· + a) f
theorem trl_apply (a f x) : trl a f x = f (x-a) := by simp +contextual [trl, vec_apply, ← eq_sub_iff_add_eq]
theorem Bil_trl (M a b f g) : Bil M (trl a f) (trl b g) = Bil (fun x => M (x+a-b)) f g := by
  rw [trl, trl, Bil_vec, Bil_eq]; sc x _h; sc y _h; congr 2; /-> x : Pt;  _h✝ : x ∈ f.support;  y : Pt;  _h : y ∈ g.support  ⊢ x + a - (y + b) = x - y + a - b -/ abel
@[simp] theorem trl0 (f) : trl 0 f = f := by ext; /-> a✝ : Pt  ⊢ (trl 0 f) a✝ = f a✝ -/ simp [trl_apply]
theorem schur {M c} (h : L1 M c) (f) : -(c * ∑ x ∈ f.support, f x^2) ≤ Bil M f f := by
  have a := sum_le_sum (s := f.support) fun x _ => mul_le_mul_of_nonneg_right (h.shift x f.support) (sq_nonneg (f x))
  --> a : ∑ i ∈ f.support, (∑ x ∈ f.support, |(fun x => M (x - i)) x|) * f i ^ 2 ≤ ∑ i ∈ f.support, c * f i ^ 2
  have b := sum_le_sum (s := f.support) fun x _ => mul_le_mul_of_nonneg_right (h.shift' x f.support) (sq_nonneg (f x))
  --> b : ∑ i ∈ f.support, (∑ x ∈ f.support, |(fun x => M (i - x)) x|) * f i ^ 2 ≤ ∑ i ∈ f.support, c * f i ^ 2
  have d : 0 ≤ ∑ x ∈ f.support, ∑ y ∈ f.support, (2*(f x*f y*M (x-y)) + |M (x-y)| * f x^2 + |M (x-y)| * f y^2) := sum_nonneg fun x _ => sum_nonneg fun y _ => by
    --> x : Pt;  x✝¹ : x ∈ f.support;  y : Pt;  x✝ : y ∈ f.support
    --> ⊢ 0 ≤ 2 * (f x * f y * M (x - y)) + |M (x - y)| * f x ^ 2 + |M (x - y)| * f y ^ 2
    nlinarith only [sq_nonneg (f x+f y), sq_nonneg (f x-f y), le_abs_self (M (x-y)), neg_abs_le (M (x-y))]
  simp only [sum_mul, ← mul_sum, sum_add_distrib] at a b d
  --> a : ∑ x ∈ f.support, ∑ i ∈ f.support, |M (i - x)| * f x ^ 2 ≤ c * ∑ i ∈ f.support, f i ^ 2
  --> b : ∑ x ∈ f.support, ∑ i ∈ f.support, |M (x - i)| * f x ^ 2 ≤ c * ∑ i ∈ f.support, f i ^ 2
  --> d : 0 ≤ 2 * ∑ i ∈ f.support, ∑ i_1 ∈ f.support, f i * f i_1 * M (i - i_1) + ∑ x ∈ f.support, ∑ x_1 ∈ f.support, |M (x - x_1)| * f x ^ 2 + ∑ x ∈ f.support, ∑ x_1 ∈ f.support, |M (x - x_1)| * f x_1 ^ 2
  rw [sum_comm] at a; rw [Bil_eq]; /-> a : ∑ y ∈ f.support, ∑ x ∈ f.support, |M (y - x)| * f x ^ 2 ≤ c * ∑ i ∈ f.support, f i ^ 2  ⊢ -(c * ∑ x ∈ f.support, f x ^ 2) ≤ ∑ x ∈ f.support, ∑ y ∈ f.support, f x * f y * M (x - y) -/ linarith
theorem rexp_sum (x : ℝ) : HasSum (fun n => x^n/n.factorial) (exp x) := exp_eq_exp_ℝ ▸ NormedSpace.expSeries_div_hasSum_exp x
theorem cexp_sum (x : ℂ) : HasSum (fun n => x^n/n.factorial) x.exp := Complex.exp_eq_exp_ℂ ▸ NormedSpace.expSeries_div_hasSum_exp x
theorem gauss_psd (t : ℝ) (f) : 0 ≤ Bil (fun x => exp (-nsq x*t^2)) f f := by
  let d (x y : Pt) : ℝ := 2*t^2*(x.1*y.1 + x.2.1*y.2.1 + x.2.2*y.2.2)
  have H (n : ℕ) (g : Pt → ℝ) : 0 ≤ ∑ x ∈ f.support, ∑ y ∈ f.support, g x * g y * d x y^n := by
    induction n generalizing g with
    --> ⊢ 0 ≤ ∑ x ∈ f.support, ∑ y ∈ f.support, g x * g y * d x y ^ 0
    | zero => simp [← mul_sum, ← sum_mul, mul_self_nonneg]
    | succ n ih =>
      --> ih : ∀ (g : Pt → ℝ), 0 ≤ ∑ x ∈ f.support, ∑ y ∈ f.support, g x * g y * d x y ^ n
      --> ⊢ 0 ≤ ∑ x ∈ f.support, ∑ y ∈ f.support, g x * g y * d x y ^ (n + 1)
      refine (mul_nonneg (a := 2*t^2) π! (add_nonneg (ih fun x => g x*x.1) (add_nonneg (ih fun x => g x*x.2.1) (ih fun x => g x*x.2.2)))).trans_eq ?_
      --> ⊢ 2 * t ^ 2 * (∑ x ∈ f.support, ∑ y ∈ f.support, g x * ↑x.1 * (g y * ↑y.1) * d x y ^ n + (∑ x ∈ f.support, ∑ y ∈ f.support, g x * ↑x.2.1 * (g y * ↑y.2.1) * d x y ^ n + ∑ x ∈ f.support, ∑ y ∈ f.support, g x * ↑x.2.2 * (g y * ↑y.2.2) * d x y ^ n)) = …
      sjoin; sc x _h; sc y _h; rw [pow_succ _ n]; generalize d x y^n = u; simp only [d]; /-> x : Pt;  _h✝ : x ∈ f.support;  y : Pt;  _h : y ∈ f.support;  u : ℝ  ⊢ 2 * t ^ 2 * (g x * ↑x.1 * (g y * ↑y.1) * u + (g x * ↑x.2.1 * (g y * ↑y.2.1) * u + g x * ↑x.2.2 * (g y * ↑y.2.2) * u)) = g x * g y * (u * (2 * t ^ 2 * (↑x.1 * ↑y.1 + ↑x.2.1 * ↑y.2.1 + ↑x.2.2 * ↑y.2.2))) -/ ring
  let g x := f x * exp (-nsq x*t^2)
  refine ((hasSum_sum (s := f.support) fun x _ => hasSum_sum (s := f.support) fun y _ => (rexp_sum (d x y)).mul_left (g x*g y)).nonneg fun n => ?_).trans_eq ?_
  --> n : ℕ  ⊢ 0 ≤ ∑ i ∈ f.support, ∑ i_1 ∈ f.support, g i * g i_1 * (d i i_1 ^ n / ↑n.factorial)
  · simp only [← mul_div_assoc, ← sum_div]; /-> ⊢ 0 ≤ (∑ i ∈ f.support, ∑ i_1 ∈ f.support, g i * g i_1 * d i i_1 ^ n) / ↑n.factorial -/ exact div_nonneg (H n g) π!
  --> ⊢ ∑ i ∈ f.support, ∑ i_1 ∈ f.support, g i * g i_1 * rexp (d i i_1) = ((Bil fun x => rexp (-nsq x * t ^ 2)) f) f
  rw [Bil_eq]; sc x _h; sc y _h
  --> x : Pt;  _h✝ : x ∈ f.support;  y : Pt;  _h : y ∈ f.support
  --> ⊢ g x * g y * rexp (d x y) = f x * f y * rexp (-nsq (x - y) * t ^ 2)
  rw [show -nsq (x-y)*t^2 = -nsq x*t^2 + -nsq y*t^2 + d x y by simp [nsq, d]; ring, exp_add, exp_add]; simp only [g]; /-> ⊢ f x * rexp (-nsq x * t ^ 2) * (f y * rexp (-nsq y * t ^ 2)) * rexp (d x y) = f x * f y * (rexp (-nsq x * t ^ 2) * rexp (-nsq y * t ^ 2) * rexp (d x y)) -/ ring
open MeasureTheory in
theorem V_psd (f) : 0 ≤ 2.2 * Bil dl f f + Bil Vf f f := by
  have e : Bil dl f f = ∑ x ∈ f.support, f x^2 := by nth_rw 1 [← trl0 f]; /-> ⊢ ((Bil dl) (trl 0 f)) f = ∑ x ∈ f.support, f x ^ 2 -/ simp only [trl, Bil_dl, add_zero, sq]
  let G (t : ℝ) (x) := (1 - dl x) * exp (-nsq x*t^2)
  have i (x) : Integrable (G · x) := by
    by_cases h : x = 0; simp [G, dl, h]; /-> h : ¬x = 0 -/ exact (integrable_exp_neg_mul_sq (by linarith [nsq1 h])).const_mul _
  have j : Integrable fun t => Bil (G t) f f := by simp only [Bil_eq]; /-> ⊢ Integrable (fun t => ∑ x ∈ f.support, ∑ y ∈ f.support, f x * f y * G t (x - y)) volume -/ fun_prop
  have a : ∫ t in Set.Ioi 0, Bil (G t) f f = √π/2 * Bil Vf f f := by
    simp only [Bil_eq, ← sum_product', mul_sum]
    --> ⊢ ∫ (t : ℝ) in Set.Ioi 0, ∑ x ∈ f.support ×ˢ f.support, f x.1 * f x.2 * G t (x.1 - x.2) = ∑ i ∈ f.support ×ˢ f.support, √π / 2 * (f i.1 * f i.2 * Vf (i.1 - i.2))
    rw [integral_finsetSum _ fun _ _ => ((i _).const_mul _).restrict]; sc x _h
    --> x : Pt × Pt;  _h : x ∈ f.support ×ˢ f.support
    --> ⊢ ∫ (a : ℝ) in Set.Ioi 0, f x.1 * f x.2 * G a (x.1 - x.2) = √π / 2 * (f x.1 * f x.2 * Vf (x.1 - x.2))
    simp only [G, integral_const_mul, integral_gaussian_Ioi, sqrt_div pi_pos.le, Vf, dl]
    --> ⊢ f x.1 * f x.2 * ((1 - if x.1 - x.2 = 0 then 1 else 0) * (√π / √(nsq (x.1 - x.2)) / 2)) = √π / 2 * (f x.1 * f x.2 * (1 / √(nsq (x.1 - x.2))))
    split_ifs with h; simp [h, nsq]; /-> h : ¬x.1 - x.2 = 0  ⊢ f x.1 * f x.2 * ((1 - 0) * (√π / √(nsq (x.1 - x.2)) / 2)) = … -/ ring
  have b := intervalIntegral.integral_mono (a := 0) (b := 1.5) (f := fun _ => -Bil dl f f) ν! (by simp) j.intervalIntegrable fun t => by
    --> t : ℝ  ⊢ (fun x => -((Bil dl) f) f) t ≤ ((Bil (G t)) f) f
    refine neg_le_iff_add_nonneg.2 ((gauss_psd t f).trans_eq ?_)
    --> ⊢ ((Bil fun x => rexp (-nsq x * t ^ 2)) f) f = ((Bil (G t)) f) f + ((Bil dl) f) f
    simp only [Bil_eq, G, dl]; sjoin; sc x _h; sc y _h; /-> x : Pt;  _h✝ : x ∈ f.support;  y : Pt;  _h : y ∈ f.support  ⊢ f x * f y * rexp (-nsq (x - y) * t ^ 2) = f x * f y * ((1 - if x - y = 0 then 1 else 0) * rexp (-nsq (x - y) * t ^ 2)) + f x * f y * if x - y = 0 then 1 else 0 -/ split_ifs with h <;> simp [h, nsq]
  --> b : ∫ (u : ℝ) in 0..1.5, -((Bil dl) f) f ≤ ∫ (u : ℝ) in 0..1.5, ((Bil (G u)) f) f
  have c := setIntegral_mono_on ((integrableOn_exp_mul_Ioi (a := -3) ν! 1.5).mul_const (-exp 4.5 * Bil dl f f)) j.integrableOn measurableSet_Ioi fun t (h : 1.5 < t) => by
    --> t : ℝ;  h : 1.5 < t  ⊢ rexp (-3 * t) * (-rexp 4.5 * ((Bil dl) f) f) ≤ ((Bil (G t)) f) f
    refine le_trans (by rw [e]; apply le_of_eq; ring) (schur (c := exp (-3*t) * exp 4.5) ?_ f)
    --> ⊢ L1 (G t) (rexp (-3 * t) * rexp 4.5)
    refine ((L1.cube (w := fun n : ℕ => (1/9:ℝ)^n) (c := 5/4) (fun _ => π!) fun n => ?_).del.mul (exp (-3*t) * exp 4.5) π!).mono (fun x => ?_) (mul_le_of_le_one_right π! ν!)
    --> n : ℕ  ⊢ 2 * ∑ i ∈ range n, (1 / 9) ^ i ≤ 5 / 4 + (1 / 9) ^ 0
    · rw [range_eq_Ico]; /-> ⊢ 2 * ∑ i ∈ Ico 0 n, (1 / 9) ^ i ≤ 5 / 4 + (1 / 9) ^ 0 -/ linarith [geom_sum_Ico_le_of_lt_one (x := (1/9:ℝ)) (m := 0) (n := n) ν! ν!]
    --> x : Pt
    --> ⊢ |G t x| ≤ rexp (-3 * t) * rexp 4.5 * if x = 0 then 0 else (1 / 9) ^ x.1.natAbs * ((1 / 9) ^ x.2.1.natAbs * (1 / 9) ^ x.2.2.natAbs)
    simp only [G, dl]; split_ifs with g; /-> g : x = 0  ⊢ |(1 - 1) * rexp (-nsq x * t ^ 2)| ≤ rexp (-3 * t) * rexp 4.5 * 0 -/ simp
    --> g : ¬x = 0
    --> ⊢ |(1 - 0) * rexp (-nsq x * t ^ 2)| ≤ rexp (-3 * t) * rexp 4.5 * ((1 / 9) ^ x.1.natAbs * …)
    have : exp (-2.25) ≤ 1/9 := by grw [exp_neg, ← sum_le_exp_of_nonneg (x := 2.25) ν! 7] <;> norm_num [sum_range_succ, Nat.factorial]
    grw [← this, ← this, ← this]; simp only [← exp_nat_mul, ← exp_add, sub_zero, one_mul, abs_exp, exp_le_exp]
    --> ⊢ -nsq x * t ^ 2 ≤ -3 * t + 4.5 + (↑x.1.natAbs * -2.25 + (↑x.2.1.natAbs * -2.25 + ↑x.2.2.natAbs * -2.25))
    have k (a : ℤ) : (a.natAbs : ℝ) ≤ a^2 := by simpa only [Int.cast_natCast, Int.cast_pow] using Int.cast_le (R := ℝ).2 (Int.natAbs_le_self_sq a)
    have := mul_nonneg (sub_nonneg.2 (nsq1 g)) (show 0 ≤ t^2-2.25 by nlinarith)
    --> this : 0 ≤ (nsq x - 1) * (t ^ 2 - 2.25)
    unfold nsq at *; /-> this : 0 ≤ (↑x.1 ^ 2 + ↑x.2.1 ^ 2 + ↑x.2.2 ^ 2 - 1) * (t ^ 2 - 2.25)  ⊢ -(↑x.1 ^ 2 + ↑x.2.1 ^ 2 + ↑x.2.2 ^ 2) * t ^ 2 ≤ … -/ linarith [k x.1, k x.2.1, k x.2.2, sq_nonneg (t-1.5)]
  --> c : ∫ (x : ℝ) in Set.Ioi 1.5, rexp (-3 * x) * (-rexp 4.5 * ((Bil dl) f) f) ≤ ∫ (x : ℝ) in Set.Ioi 1.5, ((Bil (G x)) f) f
  rw [← intervalIntegral.integral_interval_add_Ioi (b := 1.5) j.integrableOn j.integrableOn] at a
  --> a : (∫ (x : ℝ) in 0..1.5, ((Bil (G x)) f) f) + ∫ (x : ℝ) in Set.Ioi 1.5, ((Bil (G x)) f) f ∂volume = √π / 2 * ((Bil Vf) f) f
  rw [integral_mul_const, integral_exp_mul_Ioi ν!, show (-3*1.5:ℝ) = -4.5 by norm_num, exp_neg] at c
  --> c : -(rexp 4.5)⁻¹ / -3 * (-rexp 4.5 * ((Bil dl) f) f) ≤ ∫ (x : ℝ) in Set.Ioi 1.5, ((Bil (G x)) f) f
  field_simp at c; simp only [intervalIntegral.integral_const, smul_eq_mul] at b
  --> c : -((Bil dl) f) f ≤ 3 * ∫ (x : ℝ) in Set.Ioi 1.5, ((Bil (G x)) f) f
  --> b : (1.5 - 0) * -((Bil dl) f) f ≤ ∫ (u : ℝ) in 0..1.5, ((Bil (G u)) f) f
  have p : 1.7 ≤ √π := le_sqrt_of_sq_le (by linarith [pi_gt_three])
  have q : 0 ≤ Bil dl f f := e ▸ π!
  exact nonneg_of_mul_nonneg_right (a := √π) (by nlinarith) π!
theorem cauchy_est {f : ℂ → ℂ} {c : ℂ} {R C : ℝ} (hR : 0 < R) (h : ∀ z, ‖z-c‖ ≤ R → DifferentiableAt ℂ f z ∧ ‖f z‖ ≤ C) (n) : ‖iteratedDeriv n f c‖ ≤ n.factorial * C / R^n :=
  Complex.norm_iteratedDeriv_le_of_forall_mem_sphere_norm_le n hR (DifferentiableOn.diffContOnCl_ball (fun z g => (h z (mem_closedBall_iff_norm.1 g)).1.differentiableWithinAt) le_rfl) fun z g => (h z (mem_sphere_iff_norm.1 g).le).2
theorem legendre {r a : ℝ} (h : 0 < r) (ha : a^2 ≤ r^2) : ∃ c : ℕ → ℝ, c 2 = (3*a^2-r^2)/r^5/2 ∧ (∀ n, |c n| ≤ 10/r/(0.9*r)^n) ∧
    ∀ t, |t| < 0.9*r → HasSum (fun n => c n * t^n) (1/√(r^2-2*a*t+t^2)) := by
  let p (t : ℂ) := r^2 - 2*a*t + t^2
  let G t := (-(p t).log/2).exp
  have lb (t : ℂ) (g : ‖t‖ ≤ 0.9*r) : (r/10)^2 ≤ ‖p t‖ := by
    obtain ⟨b, e⟩ : ∃ b, r^2 = a^2+b^2 := ⟨√(r^2-a^2), by rw [sq_sqrt ℓ!]; /-> ⊢ r ^ 2 = a ^ 2 + (r ^ 2 - a ^ 2) -/ ring⟩
    have k (b : ℝ) (e : r^2 = a^2+b^2) : r/10 ≤ ‖a+b*Complex.I-t‖ := by
      grw [← norm_sub_norm_le, Complex.norm_add_mul_I, ← e, sqrt_sq h.le]; /-> ⊢ r / 10 ≤ r - ‖t‖ -/ linarith
    refine (sq _).trans_le ((mul_le_mul (k b e) (k (-b) ℓ!) π! π!).trans_eq ?_)
    --> ⊢ ‖↑a + ↑b * Complex.I - t‖ * ‖↑a + ↑(-b) * Complex.I - t‖ = ‖p t‖
    rw [← norm_mul]; congr 1; simp only [p, show (r:ℂ)^2 = a^2+b^2 by norm_cast]; push_cast; /-> ⊢ (↑a + ↑b * Complex.I - t) * (↑a + -↑b * Complex.I - t) = ↑a ^ 2 + ↑b ^ 2 - 2 * ↑a * t + t ^ 2 -/ linear_combination -b^2*Complex.I_sq
  have ne (t g) : p t ≠ 0 := norm_pos_iff.1 (lt_of_lt_of_le π! (lb t g))
  have dp (t) : HasDerivAt p (2*(t-a)) t := by
    exact ((((hasDerivAt_id t).const_mul (2*a:ℂ)).const_sub (r^2:ℂ)).fun_add (hasDerivAt_pow 2 t)).congr_deriv (by simp; /-> ⊢ -(2 * ↑a) + 2 * t = 2 * (t - ↑a) -/ ring)
  have D (t : ℂ) (g : ‖t‖ ≤ 0.9*r) : HasDerivAt G (G t*(a-t)/p t) t := by
    refine ((((dp t).clog ?_).fun_neg.div_const 2).cexp).congr_deriv (by simp only [G]; /-> ⊢ Complex.exp (-Complex.log (p t) / 2) * (-(2 * (t - ↑a) / p t) / 2) = Complex.exp (-Complex.log (p t) / 2) * (↑a - t) / p t -/ ring)
    --> ⊢ p t ∈ Complex.slitPlane
    have := pow_le_pow_left₀ π! g 2
    --> this : ‖t‖ ^ 2 ≤ (0.9 * r) ^ 2
    rw [Complex.sq_norm, Complex.normSq_apply] at this
    --> this : t.re * t.re + t.im * t.im ≤ (0.9 * r) ^ 2
    refine or_iff_not_imp_right.2 fun k => ?_
    --> k : ¬(p t).im ≠ 0  ⊢ 0 < (p t).re
    simp [p, sq] at k ⊢
    --> k : -(2 * a * t.im) + (t.re * t.im + t.im * t.re) = 0
    --> ⊢ 0 < r * r - 2 * a * t.re + (t.re * t.re - t.im * t.im)
    obtain k | k : t.im = 0 ∨ t.re = a := by grind
    · have l : 0 ≤ t.re^2*(r^2-a^2) := mul_nonneg π! ℓ!
      have m : 0 < (r^2-t.re^2)^2 := pow_pos (by nlinarith) 2
      have := lt_of_pow_lt_pow_left₀ (a := 2*a*t.re) (b := r^2+t.re^2) 2 π! ℓ!
      --> this : 2 * a * t.re < r ^ 2 + t.re ^ 2
      rw [k]; /-> ⊢ 0 < r * r - 2 * a * t.re + (t.re * t.re - 0 * 0) -/ linarith
    · rw [k] at this ⊢; /-> this : a * a + t.im * t.im ≤ (0.9 * r) ^ 2  ⊢ 0 < r * r - 2 * a * a + (a * a - t.im * t.im) -/ nlinarith
  have R (t : ℝ) (g : |t| < 0.9*r) : G t = (1/√(r^2-2*a*t+t^2):ℝ) := by
    have e : p t = (r^2-2*a*t+t^2:ℝ) := by simp [p]
    have : 0 < r^2-2*a*t+t^2 := lt_of_le_of_ne' (by linarith [sq_nonneg (a-t)]) fun k => ne t (by simpa using g.le) (by rw [e, k]; /-> k : r ^ 2 - 2 * a * t + t ^ 2 = 0  ⊢ ↑0 = 0 -/ rfl)
    simp only [G]; rw [e, ← Complex.ofReal_log this.le]; norm_cast
    --> ⊢ rexp (-log (r ^ 2 - 2 * a * t + t ^ 2) / 2) = 1 / √(r ^ 2 - 2 * a * t + t ^ 2)
    rw [neg_div, exp_neg, exp_half, exp_log this, one_div]
  refine ⟨fun n => (iteratedDeriv n G 0).re/n.factorial, ?_, fun n => ?_, fun t g => ?_⟩
  --> ⊢ (fun n => (iteratedDeriv n G 0).re / ↑n.factorial) 2 = (3 * a ^ 2 - r ^ 2) / r ^ 5 / 2
  · have z : ‖(0:ℂ)‖ ≤ 0.9*r := by rw [norm_zero]; /-> ⊢ 0 ≤ 0.9 * r -/ positivity
    have e : deriv G =ᶠ[nhds 0] fun t => G t*(a-t)/p t := Metric.eventually_nhds_iff.2 ⟨0.9*r, π!, fun t g => (D t (by simpa using g.le)).deriv⟩
    have := R 0 (by rw [abs_zero]; /-> ⊢ 0 < 0.9 * r -/ positivity)
    --> this : G ↑0 = ↑(1 / √(r ^ 2 - 2 * a * 0 + 0 ^ 2))
    simp [h.le] at this
    --> this : G 0 = (↑r)⁻¹
    simp only [iteratedDeriv_succ, iteratedDeriv_zero, e.deriv_eq]
    --> ⊢ (deriv (fun t => G t * (↑a - t) / p t) 0).re / ↑(Nat.factorial 2) = (3 * a ^ 2 - r ^ 2) / r ^ 5 / 2
    rw [(((D 0 z).fun_mul ((hasDerivAt_id' _).const_sub _)).fun_div (dp 0) (ne 0 z)).deriv, this]
    --> ⊢ ((((↑r)⁻¹ * (↑a - 0) / p 0 * (↑a - 0) + (↑r)⁻¹ * -1) * p 0 - (↑r)⁻¹ * (↑a - 0) * (2 * (0 - ↑a))) / p 0 ^ 2).re / ↑(Nat.factorial 2) = (3 * a ^ 2 - r ^ 2) / r ^ 5 / 2
    simp only [p]; norm_cast; norm_num; field_simp; /-> ⊢ a ^ 2 + -r ^ 2 + a ^ 2 * 2 = a ^ 2 * 3 - r ^ 2 -/ ring
  --> n : ℕ  ⊢ |(fun n => (iteratedDeriv n G 0).re / ↑n.factorial) n| ≤ 10 / r / (0.9 * r) ^ n
  · grw [abs_div, Complex.abs_re_le_norm, cauchy_est (R := 0.9*r) (C := 10/r) π!, Nat.abs_cast]; /-> ⊢ ↑n.factorial * (10 / r) / (0.9 * r) ^ n / ↑n.factorial ≤ 10 / r / (0.9 * r) ^ n -/ (apply le_of_eq; /-> ⊢ ↑n.factorial * (10 / r) / (0.9 * r) ^ n / ↑n.factorial = 10 / r / (0.9 * r) ^ n -/ field_simp)
    --> ⊢ ∀ (z : ℂ), ‖z - 0‖ ≤ 0.9 * r → DifferentiableAt ℂ G z ∧ ‖G z‖ ≤ 10 / r
    intro t g; rw [sub_zero] at g; refine ⟨(D t g).differentiableAt, ?_⟩
    --> t : ℂ;  g : ‖t‖ ≤ 0.9 * r  ⊢ ‖G t‖ ≤ 10 / r
    simp only [G, Complex.norm_exp, neg_div, Complex.neg_re, Complex.div_ofNat_re, Complex.log_re]
    --> ⊢ rexp (-(log ‖p t‖ / 2)) ≤ 10 / r
    grw [← lb t g]; /-> ⊢ rexp (-(log ((r / 10) ^ 2) / 2)) ≤ 10 / r -/ simp [exp_neg, exp_log, h]
  --> t : ℝ;  g : |t| < 0.9 * r
  --> ⊢ HasSum (fun n => (fun n => (iteratedDeriv n G 0).re / ↑n.factorial) n * t ^ n) (1 / √(r ^ 2 - 2 * a * t + t ^ 2))
  · convert Complex.hasSum_re (Complex.hasSum_taylorSeries_on_ball (f := G) (c := 0) (r := 0.9*r) (z := t) (fun t g => (D t (mem_ball_zero_iff.1 g).le).differentiableAt.differentiableWithinAt) (by simpa)) using 2
    --> x✝ : ℕ  ⊢ … x✝ * t ^ x✝ = ((↑x✝.factorial)⁻¹ • (↑t - 0) ^ x✝ • iteratedDeriv x✝ G 0).re
    · simp [← Complex.ofReal_pow]; /-> ⊢ (iteratedDeriv x✝ G 0).re / ↑x✝.factorial * t ^ x✝ = (↑x✝.factorial)⁻¹ * (t ^ x✝ * (iteratedDeriv x✝ G 0).re) -/ ring
    --> ⊢ 1 / √(r ^ 2 - 2 * a * t + t ^ 2) = (G ↑t).re
    · rw [R t g]; /-> ⊢ 1 / √(r ^ 2 - 2 * a * t + t ^ 2) = (↑(1 / √(r ^ 2 - 2 * a * t + t ^ 2))).re -/ rfl

end
end

section -- A.Meas

/-! General facts about product measures and Gaussian integrals. -/
noncomputable section
open Finset Real MeasureTheory ProbabilityTheory
section
variable {ι X : Type} [MeasurableSpace X] (μ : Measure X) [IsProbabilityMeasure μ]
local notation "PI" => Measure.infinitePi fun _ : ι => μ
theorem mix_mp (S : ι → Prop) [DecidablePred S] : MeasurePreserving (fun (p : (ι → X) × (ι → X)) i => if S i then p.2 i else p.1 i) (.prod PI PI) PI := by
  have m : Measurable fun (p : (ι → X) × (ι → X)) i => if S i then p.2 i else p.1 i := measurable_pi_iff.2 fun i => by split_ifs <;> fun_prop
  refine ⟨m, Measure.eq_infinitePi _ fun s t h => ?_⟩
  --> s : Finset ι;  t : ι → Set X;  h : ∀ (i : ι), MeasurableSet (t i)
  --> ⊢ (Measure.map … …) ((↑s).pi t) = ∏ i ∈ s, μ (t i)
  rw [Measure.map_apply m (.pi s.countable_toSet fun i _ => h i), ← prod_filter_not_mul_prod_filter s S]
  --> ⊢ … ((fun p i => if S i then p.2 i else p.1 i) ⁻¹' (↑s).pi t) = (∏ x ∈ s with ¬S x, μ (t x)) * ∏ x ∈ s with S x, μ (t x)
  simp only [← Measure.infinitePi_pi (fun _ => μ) fun i _ => h i, ← Measure.prod_prod]
  --> ⊢ … = ((Measure.infinitePi fun x => μ).prod (Measure.infinitePi fun x => μ)) ((↑({x ∈ s | ¬S x})).pi t ×ˢ (↑({x ∈ s | S x})).pi t)
  congr 1; ext; simp; /-> x✝ : (ι → X) × (ι → X)  ⊢ (∀ i ∈ s, (if S i then x✝.2 i else x✝.1 i) ∈ t i) ↔ (∀ i ∈ s, ¬S i → x✝.1 i ∈ t i) ∧ ∀ i ∈ s, S i → x✝.2 i ∈ t i -/ grind
theorem upd_mp [DecidableEq ι] (x : ι) : MeasurePreserving (fun p : (ι → X) × X => Function.update p.1 x p.2) (.prod PI μ) PI := by
  refine ⟨by fun_prop, Eq.trans ?_ (mix_mp μ (· = x)).map_eq⟩
  --> ⊢ Measure.map … … = Measure.map (fun p i => if i = x then p.2 i else p.1 i) ((Measure.infinitePi fun x => μ).prod (Measure.infinitePi fun x => μ))
  rw [← ((MeasurePreserving.id PI).prod (measurePreserving_eval_infinitePi (fun _ => μ) x)).map_eq, Measure.map_map (by fun_prop) (by fun_prop)]
  --> ⊢ Measure.map (… ∘ Prod.map id (Function.eval x)) … = Measure.map (fun p i => if i = x then p.2 i else p.1 i) ((Measure.infinitePi fun x => μ).prod (Measure.infinitePi fun x => μ))
  congr 1; ext; /-> x✝¹ : (ι → X) × (ι → X)  ⊢ … x✝¹ x✝ = if x✝ = x then x✝¹.2 x✝ else x✝¹.1 x✝ -/ simp +contextual [Function.update_apply]
end
theorem int_series {Ω : Type} [MeasurableSpace Ω] {μ : Measure Ω} {G u : Ω → ℂ} {B : Ω → ℝ} (i : Integrable B μ) (g : Measurable G) (m : Measurable u) (h : ∀ v, ‖G v‖ * exp ‖u v‖ ≤ B v) :
    Integrable (fun v => G v * (u v).exp) μ ∧ HasSum (fun k => ∫ v, G v * (u v^k/k.factorial) ∂μ) (∫ v, G v * (u v).exp ∂μ) := by
  have s (v) := (rexp_sum ‖u v‖).mul_left ‖G v‖
  --> s : ∀ (v : Ω), HasSum (fun i => ‖G v‖ * (‖u v‖ ^ i / ↑i.factorial)) (‖G v‖ * rexp ‖u v‖)
  refine ⟨i.mono' (by fun_prop) (.of_forall fun v => by grw [norm_mul, Complex.norm_exp_le_exp_norm, h]), hasSum_integral_of_dominated_convergence _ (by fun_prop) (by simp) (.of_forall fun v => (s v).summable) ?_ (.of_forall fun v => (cexp_sum _).mul_left _)⟩
  --> ⊢ Integrable (fun a => ∑' (n : ℕ), ‖G a‖ * (‖u a‖ ^ n / ↑n.factorial)) μ
  simp only [(s _).tsum_eq]; /-> ⊢ Integrable (fun a => ‖G a‖ * rexp ‖u a‖) μ -/ exact i.mono' (by fun_prop) (by simp [h])
abbrev ga := gaussianReal 0 1
theorem pi_ga {ι : Type} [Fintype ι] (F : (ι → ℝ) → ℂ) : ∫ v, F v ∂.pi (fun _ => ga) = ∫ v, (∏ i, gaussianPDFReal 0 1 (v i)) • F v := by
  have p (v : ι → ℝ) := prod_nonneg (s := univ) fun i _ => gaussianPDFReal_nonneg 0 1 (v i)
  --> p : ∀ (v : ι → ℝ), 0 ≤ ∏ i, gaussianPDFReal 0 1 (v i)
  rw [Measure.pi_eq (μ' := volume.withDensity fun v : ι → ℝ => .ofReal (∏ i, gaussianPDFReal 0 1 (v i))), integral_withDensity_eq_integral_toReal_smul (by fun_prop) (by simp)]
  --> ⊢ ∫ (x : ι → ℝ), (ENNReal.ofReal (∏ i, gaussianPDFReal 0 1 (x i))).toReal • F x ∂ℙ = …
  · simp only [ENNReal.toReal_ofReal (p _)]
  --> ⊢ ∀ (s : ι → Set ℝ), (∀ (i : ι), MeasurableSet (s i)) → (ℙ.withDensity fun v => ENNReal.ofReal (∏ i, gaussianPDFReal 0 1 (v i))) (Set.univ.pi s) = ∏ i, ga (s i)
  intro s h
  --> s : ι → Set ℝ;  h : ∀ (i : ι), MeasurableSet (s i)
  rw [withDensity_apply _ (.univ_pi h), volume_pi, Measure.restrict_pi_pi, ← ofReal_integral_eq_lintegral_ofReal (.fintype_prod fun _ => (integrable_gaussianPDFReal 0 1).restrict) (.of_forall p), integral_fintype_prod_eq_prod, ENNReal.ofReal_prod_of_nonneg fun _ _ => integral_nonneg (gaussianPDFReal_nonneg 0 1)]
  --> ⊢ ∏ i, ENNReal.ofReal (∫ (x : ℝ) in s i, gaussianPDFReal 0 1 x ∂ℙ) = ∏ i, ga (s i)
  simp [gaussianReal_apply_eq_integral]
open Matrix MatrixOrder in
theorem gauss_mat {ι : Type} [Fintype ι] [DecidableEq ι] {S : Matrix ι ι ℝ} (h : S.PosDef) (a b : ι → ℝ) :
    ∫ v, Complex.exp (((v ⬝ᵥ v - v ⬝ᵥ S *ᵥ v)/2 + v ⬝ᵥ S *ᵥ a : ℝ) + (v ⬝ᵥ S *ᵥ b : ℝ) * .I) ∂.pi (fun _ => ga) =
    ((√S.det)⁻¹ : ℝ) * Complex.exp (((a ⬝ᵥ S *ᵥ a - b ⬝ᵥ S *ᵥ b)/2 : ℝ) + (a ⬝ᵥ S *ᵥ b : ℝ) * .I) := by
  obtain ⟨B, rfl⟩ : ∃ B : Matrix ι ι ℝ, S = Bᵀ * B := CStarAlgebra.nonneg_iff_eq_star_mul_self.1 h.posSemidef.nonneg
  --> ⊢ (∫ (v : ι → ℝ), Complex.exp (↑((v ⬝ᵥ v - v ⬝ᵥ (Bᵀ * B) *ᵥ v) / 2 + v ⬝ᵥ (Bᵀ * B) *ᵥ a) + ↑(v ⬝ᵥ (Bᵀ * B) *ᵥ b) * Complex.I) ∂Measure.pi fun x => ga) = ↑(√(Bᵀ * B).det)⁻¹ * Complex.exp (↑((a ⬝ᵥ (Bᵀ * B) *ᵥ a - b ⬝ᵥ (Bᵀ * B) *ᵥ b) / 2) + ↑(a ⬝ᵥ (Bᵀ * B) *ᵥ b) * Complex.I)
  have d : B.det ≠ 0 := by simpa using h.det_pos.ne'
  have e (a b) : a ⬝ᵥ (Bᵀ*B) *ᵥ b = B *ᵥ a ⬝ᵥ B *ᵥ b := by rw [← mulVec_mulVec, dotProduct_mulVec, vecMul_transpose]
  simp only [e, det_mul, det_transpose, sqrt_mul_self_eq_abs]
  --> ⊢ (∫ (v : ι → ℝ), Complex.exp (↑((v ⬝ᵥ v - B *ᵥ v ⬝ᵥ B *ᵥ v) / 2 + B *ᵥ v ⬝ᵥ B *ᵥ a) + ↑(B *ᵥ v ⬝ᵥ B *ᵥ b) * Complex.I) ∂Measure.pi fun x => ga) = ↑|B.det|⁻¹ * Complex.exp (↑((B *ᵥ a ⬝ᵥ B *ᵥ a - B *ᵥ b ⬝ᵥ B *ᵥ b) / 2) + ↑(B *ᵥ a ⬝ᵥ B *ᵥ b) * Complex.I)
  generalize B *ᵥ a = a; generalize B *ᵥ b = b
  --> ⊢ (∫ (v : ι → ℝ), Complex.exp (↑((v ⬝ᵥ v - B *ᵥ v ⬝ᵥ B *ᵥ v) / 2 + B *ᵥ v ⬝ᵥ a) + ↑(B *ᵥ v ⬝ᵥ b) * Complex.I) ∂Measure.pi fun x => ga) = ↑|B.det|⁻¹ * Complex.exp (↑((a ⬝ᵥ a - b ⬝ᵥ b) / 2) + ↑(a ⬝ᵥ b) * Complex.I)
  have g (z : ℂ) : ∫ x, (z*x).exp ∂ga = _ := complexMGF_id_gaussianReal z
  --> g : ∀ (z : ℂ), ∫ (x : ℝ), Complex.exp (z * ↑x) ∂ga = Complex.exp (z * ↑0 + ↑↑1 * z ^ 2 / 2)
  have H := integral_fintype_prod_eq_prod (μ := fun _ => ga) fun i (x : ℝ) => Complex.exp ((a i + b i * .I)*x)
  --> H : (∫ (x : ι → ℝ), ∏ i, Complex.exp ((↑(a i) + ↑(b i) * Complex.I) * ↑(x i)) ∂Measure.pi fun x => ga) = ∏ i, ∫ (x : ℝ), Complex.exp ((↑(a i) + ↑(b i) * Complex.I) * ↑x) ∂ga
  have k := @integral_map _ ℂ _ _ _ volume _ _ (toLin' B) (toLin' B).continuous_of_finiteDimensional.aemeasurable (fun v => (∏ i, gaussianPDFReal 0 1 (v i)) • ∏ i, Complex.exp ((a i + b i * .I)*v i)) (Measurable.aestronglyMeasurable (by fun_prop))
  --> k : ∫ (y : ι → ℝ), (∏ i, gaussianPDFReal 0 1 (y i)) • ∏ i, Complex.exp ((↑(a i) + ↑(b i) * Complex.I) * ↑(y i)) ∂Measure.map ⇑(toLin' B) ℙ = ∫ (x : ι → ℝ), (∏ i, gaussianPDFReal 0 1 ((toLin' B) x i)) • ∏ i, Complex.exp ((↑(a i) + ↑(b i) * Complex.I) * ↑((toLin' B) x i))
  rw [map_matrix_volume_pi_eq_smul_volume_pi d, integral_smul_measure, ← pi_ga, H, ENNReal.toReal_ofReal π!, abs_inv] at k
  --> k : |B.det|⁻¹ • ∏ i, ∫ (x : ℝ), Complex.exp ((↑(a i) + ↑(b i) * Complex.I) * ↑x) ∂ga = …
  rw [pi_ga]; refine Eq.trans ?_ (k.symm.trans ?_)
  --> ⊢ ∫ (v : ι → ℝ), (∏ i, gaussianPDFReal 0 1 (v i)) • … = ∫ (x : ι → ℝ), (∏ i, gaussianPDFReal 0 1 ((toLin' B) x i)) • ∏ i, Complex.exp ((↑(a i) + ↑(b i) * Complex.I) * ↑((toLin' B) x i))
  · congr 1; ext v; simp only [gaussianPDFReal, Complex.real_smul, toLin'_apply, dotProduct]; push_cast
    --> v : ι → ℝ
    --> ⊢ (∏ x, (↑√(2 * π * 1))⁻¹ * Complex.exp (-(↑(v x) - 0) ^ 2 / (2 * 1))) * Complex.exp ((∑ x, ↑(v x) * ↑(v x) - ∑ x, ↑((B *ᵥ v) x) * ↑((B *ᵥ v) x)) / 2 + ∑ x, ↑((B *ᵥ v) x) * ↑(a x) + (∑ x, ↑((B *ᵥ v) x) * ↑(b x)) * Complex.I) = (∏ x, (↑√(2 * π * 1))⁻¹ * Complex.exp (-(↑((B *ᵥ v) x) - 0) ^ 2 / (2 * 1))) * ∏ i, Complex.exp ((↑(a i) + ↑(b i) * Complex.I) * ↑((B *ᵥ v) i))
    simp only [prod_mul_distrib, mul_assoc, ← Complex.exp_sum, ← Complex.exp_add]; congr 2; sjoin; /-> ⊢ ∑ x, (-(↑(v x) - 0) ^ 2 / (2 * 1) + ((↑(v x) * ↑(v x) - ↑((B *ᵥ v) x) * ↑((B *ᵥ v) x)) / 2 + ↑((B *ᵥ v) x) * ↑(a x) + ↑((B *ᵥ v) x) * ↑(b x) * Complex.I)) = ∑ x, (-(↑((B *ᵥ v) x) - 0) ^ 2 / (2 * 1) + (↑(a x) + ↑(b x) * Complex.I) * ↑((B *ᵥ v) x)) -/ sring
  --> ⊢ |B.det|⁻¹ • ∏ i, ∫ (x : ℝ), Complex.exp ((↑(a i) + ↑(b i) * Complex.I) * ↑x) ∂ga = …
  · simp only [g, Complex.real_smul, ← Complex.exp_sum, dotProduct]; congr 2; push_cast; sjoin; sc i _h; /-> i : ι;  _h : i ∈ univ  ⊢ (↑(a i) + ↑(b i) * Complex.I) * 0 + 1 * (↑(a i) + ↑(b i) * Complex.I) ^ 2 / 2 = (↑(a i) * ↑(a i) - ↑(b i) * ↑(b i)) / 2 + ↑(a i) * ↑(b i) * Complex.I -/ linear_combination b i^2/2 * Complex.I_sq
theorem int_ga {c : ℝ} (h : 0 < c) : ∫ x, exp (x^2/2 - c*x^2) ∂ga = (√(2*c))⁻¹ := by
  simp only [integral_gaussianReal_eq_integral_smul one_ne_zero, gaussianPDFReal, smul_eq_mul, mul_assoc, ← exp_add, integral_const_mul]
  --> ⊢ (√(2 * (π * ↑1)))⁻¹ * ∫ (a : ℝ), rexp (-(a - 0) ^ 2 / (2 * ↑1) + (a ^ 2 / 2 - c * a ^ 2)) = (√(2 * c))⁻¹
  trans (√(2*π))⁻¹ * ∫ x, exp (-c*x^2); /-> ⊢ … = (√(2 * π))⁻¹ * ∫ (x : ℝ), rexp (-c * x ^ 2) -/ (push_cast; congr 2; ring; ext; /-> ⊢ rexp (-(x✝ - 0) ^ 2 / (2 * 1) + (x✝ ^ 2 / 2 - c * x✝ ^ 2)) = rexp (-c * x✝ ^ 2) -/ ring_nf)
  --> ⊢ (√(2 * π))⁻¹ * ∫ (x : ℝ), rexp (-c * x ^ 2) = (√(2 * c))⁻¹
  rw [integral_gaussian]; simp [pi_pos.le]; /-> ⊢ (√π)⁻¹ * (√2)⁻¹ * (√π / √c) = (√c)⁻¹ * (√2)⁻¹ -/ field_simp
theorem intb_ga {c : ℝ} (h : 0 < c) : Integrable (fun x => exp (x^2/2 - c*x^2)) ga := .of_integral_ne_zero (int_ga h ▸ π!)
def Mg (n : ℕ) (z : ℂ) := ∫ x, x^n * (z*x).exp ∂ga
theorem Mg0 (z) : Mg 0 z = (z^2/2).exp := by simpa [Mg, complexMGF] using @complexMGF_id_gaussianReal 0 1 z
theorem Mg_rec (n z) : Mg (n+1) z = z * Mg n z + n * Mg (n-1) z := by
  have D (n z) : HasDerivAt (Mg n) (Mg (n+1) z) z := hasDerivAt_integral_pow_mul_exp (X := id) (by simp) n
  refine (D n z).unique ?_
  --> ⊢ HasDerivAt (Mg n) (z * Mg n z + ↑n * Mg (n - 1) z) z
  induction n generalizing z with
  --> ⊢ HasDerivAt (Mg 0) (z * Mg 0 z + ↑0 * Mg (0 - 1) z) z
  | zero => rw [funext Mg0]; /-> ⊢ HasDerivAt (fun x => Complex.exp (x ^ 2 / 2)) (z * (fun x => Complex.exp (x ^ 2 / 2)) z + ↑0 * (fun x => Complex.exp (x ^ 2 / 2)) z) z -/ exact ((hasDerivAt_pow 2 z).div_const 2).cexp.congr_deriv (by simp; /-> ⊢ Complex.exp (z ^ 2 / 2) * z = z * Complex.exp (z ^ 2 / 2) -/ ring)
  | succ n ih =>
    --> ih : ∀ (z : ℂ), HasDerivAt (Mg n) (z * Mg n z + ↑n * Mg (n - 1) z) z
    --> ⊢ HasDerivAt (Mg (n + 1)) (z * Mg (n + 1) z + ↑(n + 1) * Mg (n + 1 - 1) z) z
    nth_rw 1 [funext fun z => (D n z).unique (ih z)]
    --> ⊢ HasDerivAt (fun z => z * Mg n z + ↑n * Mg (n - 1) z) (z * Mg (n + 1) z + ↑(n + 1) * Mg (n + 1 - 1) z) z
    exact (((hasDerivAt_id z).mul (D n z)).add ((D _ z).const_mul _)).congr_deriv (by cases n <;> simp <;> ring)
theorem Mg_int (n : ℕ) (z : ℂ) : Integrable (fun x : ℝ => x^n * (z*x).exp) ga := integrable_pow_mul_cexp_of_re_mem_interior_integrableExpSet (X := id) (by simp) n

end
end

section -- A.Fx

class FF : Prop where f : Facts
def INL := "tf hsel hty hsite hsz hnode hgrp hj hn1 hn2 hnew hem hEs hK hh0 hd gnx TQ hal hro hth hon hlow hfu hU hbig pc0 hrs hte bin stu swd need crs la mulL dec ins wid pix pib pry hB pc flp sel0 mh wp cpy lgr0 lWI lTY lPR lST lPQ lT2 lROW lRH lGR lTO lZU lLA lEN lEU lKT lLC lLJ lLI lK0 lLP lkTY lkPR lkST lkPQ lk06 lk05 lk04 lk03 lk02 lk01 lk00 lkT2 lkROW lkRH lkGR lkTO lk16 lk15 lk14 lk13 lk12 lk11 lk10 lkZU lkLA lkEN lkEU lkKT lk26 lk25 lk24 lk23 lk22 lk21 lk20 lkLC lkLJ lkLI lkK0 lkLP lk36 lk35 lk34 lk33 lk32 lk31 lk30"
theorem f_rho [h : FF] : (((0.5268 : ℝ) < (Numerics.rho)) ∧ ((Numerics.rho < (0.5269 : ℝ)) ∧ (((3.49 : ℝ) < Numerics.lam) ∧ ((Numerics.lam < (3.5 : ℝ)) ∧ (((1.43 : ℝ) < Numerics.zeta) ∧ (Numerics.zeta < (1.44 : ℝ))))))) := h.f.1
theorem f_box [h : FF] : ((((∑ i ∈ Finset.range (89 : ℕ), (∑ j ∈ Finset.range (89 : ℕ), (∑ k ∈ Finset.range (89 : ℕ), (|(Numerics.Rn (Numerics.ad i (44 : ℕ)) (Numerics.ad j (44 : ℕ)) (Numerics.ad k (44 : ℕ)))|))))) ≤ (0.0000000000000119 : ℝ)) ∧ ((((∑ i ∈ Finset.range (127 : ℕ), (∑ j ∈ Finset.range (127 : ℕ), (∑ k ∈ Finset.range (127 : ℕ), (|(Numerics.Qo (Numerics.ad i (63 : ℕ)) (Numerics.ad j (63 : ℕ)) (Numerics.ad k (63 : ℕ)))|))))) ≤ (0.000000000000006 : ℝ)) ∧ (((∑ i ∈ Finset.range (47 : ℕ), (∑ j ∈ Finset.range (47 : ℕ), (∑ k ∈ Finset.range (47 : ℕ), (|(Numerics.Mk (Numerics.ad i (23 : ℕ)) (Numerics.ad j (23 : ℕ)) (Numerics.ad k (23 : ℕ)))|))))) ≤ (0.1 : ℝ)))) := h.f.2.1
theorem f_Mk [h : FF] : (((0.05 : ℝ) < (Numerics.Mk (0 : ℕ) (0 : ℕ) (0 : ℕ))) ∧ ((∑ i ∈ Finset.range (47 : ℕ), (∑ j ∈ Finset.range (47 : ℕ), (∑ k ∈ Finset.range (47 : ℕ), ((|(Numerics.Mk (Numerics.ad i (23 : ℕ)) (Numerics.ad j (23 : ℕ)) (Numerics.ad k (23 : ℕ)))|) * (((Real.exp (((Nat.cast i : ℝ)) - (23 : ℝ))) + (Real.exp (-(((Nat.cast i : ℝ)) - (23 : ℝ))))) / (2 : ℝ)))))) ≤ ((1.75 : ℝ) * (Numerics.Mk (0 : ℕ) (0 : ℕ) (0 : ℕ))))) := h.f.2.2.1
theorem f_cls [h : FF] : (∀ i : ℕ, i < Numerics.NC → ((i = (0 : ℕ)) ∨ (((0.5 : ℝ) < (Numerics.cD i)) ∧ (((0 : ℝ) < (Numerics.cK i)) ∧ (((0 : ℝ) < (Numerics.cA i)) ∧ (((0 : ℕ) < (Numerics.cS i)) ∧ ((((Numerics.cA i) * (Real.exp ((Numerics.cC i) * (Numerics.cK i)))) ≤ (1 : ℝ)) ∧ (((Numerics.slA i (0 : ℝ) (-(5 : ℝ))) < (Numerics.slE i (0 : ℝ) (-(5 : ℝ)))) ∧ (((1 : ℝ) ≤ ((Numerics.cK i) * (Numerics.slE i (0 : ℝ) (-(5 : ℝ))))) ∧ (((Numerics.slA i Numerics.qq (-(5 : ℝ))) < (Numerics.slE i Numerics.qq (-(5 : ℝ)))) ∧ (((1 : ℝ) ≤ ((Numerics.cK i) * (Numerics.slE i Numerics.qq (-(5 : ℝ))))) ∧ (((Numerics.slA i (-Numerics.qq) (-(5 : ℝ))) < (Numerics.slE i (-Numerics.qq) (-(5 : ℝ)))) ∧ (((1 : ℝ) ≤ ((Numerics.cK i) * (Numerics.slE i (-Numerics.qq) (-(5 : ℝ))))) ∧ (∀ j : ℕ, j < (1600 : ℕ) → (((Numerics.slS i (((Nat.cast j : ℝ) / (160 : ℝ)) - (5 : ℝ)) (0 : ℝ)) < (0 : ℝ)) ∧ ((Numerics.slS i (((Nat.cast j : ℝ) / (160 : ℝ)) - (5 : ℝ)) ((1 : ℝ) / (160 : ℝ))) < (0 : ℝ))))))))))))))))) := h.f.2.2.2.1
theorem f_dim [h : FF] : (((1 : ℕ) < Numerics.NC) ∧ (((Numerics.cS (1 : ℕ)) ≤ (1024 : ℕ)) ∧ ((((Numerics.dK * (Numerics.cD (1 : ℕ))) * (Numerics.Kd (0 : ℕ))) ≤ (1 : ℝ)) ∧ (((((Nat.cast (Numerics.cS (1 : ℕ)) : ℝ) / (4096 : ℝ)) * (Numerics.S1 - (1 : ℝ))) ≤ (Numerics.cC (1 : ℕ))) ∧ ((Numerics.S1 ≤ (3 : ℝ)) ∧ (((1 : ℕ) < Numerics.T0) ∧ ((Numerics.T0 < Numerics.T1) ∧ ((Numerics.T1 < (2040 : ℕ)) ∧ (Numerics.T1 ≤ Numerics.NP))))))))) := h.f.2.2.2.2.1
theorem f_Sl [h : FF] : (∀ a : ℕ, a < (8 : ℕ) → (∀ b : ℕ, b < (8 : ℕ) → (∀ c : ℕ, c < (8 : ℕ) → ((Nat.cast (Numerics.Sl a b c) : ℝ) ≤ ((|(Numerics.Sn a b c)|) * (1000000000 : ℝ)))))) := h.f.2.2.2.2.2.1
theorem f_ev [h : FF] : (∀ e : ℕ, e < Numerics.NE → (((Numerics.evp e) < Numerics.NP) ∧ ((((∑ i ∈ Finset.range (e + (1 : ℕ)), (if ((Numerics.evx i) = (Numerics.evx e)) then (Numerics.evd i) else (0 : ℕ))) + (Numerics.cS (Numerics.evc e))) = (Numerics.cS (1 : ℕ))) ∧ (((Numerics.tr (Numerics.evp e)) ≤ (Numerics.evt e)) ∨ (((0 : ℕ) < (Numerics.evc e)) ∧ (((Numerics.evc e) < Numerics.NC) ∧ ((∀ i : ℕ, i < ((Numerics.cs (e + (1 : ℕ))) - (Numerics.cs e)) → (((Numerics.cp ((Numerics.cs e) + i)) < Numerics.NP) ∧ ((Numerics.tr (Numerics.cp ((Numerics.cs e) + i))) ≤ (Numerics.evt e)))) ∧ ((((Numerics.dK * (Numerics.cD (Numerics.evc e))) * (Numerics.evK (Numerics.evp e) (Numerics.cs e) ((Numerics.cs (e + (1 : ℕ))) - (Numerics.cs e)))) ≤ (1 : ℝ)) ∧ (((((Nat.cast (Numerics.cS (1 : ℕ)) : ℝ) * Numerics.S1) - ((Nat.cast (∑ i ∈ Finset.range (e + (1 : ℕ)), ((Numerics.evd i) * (Numerics.SlP (Numerics.evx i) (Numerics.evx e)))) : ℝ) / (1000000000 : ℝ))) - (Nat.cast (Numerics.cS (Numerics.evc e)) : ℝ)) ≤ ((4096 : ℝ) * (Numerics.cC (Numerics.evc e)))))))))))) := h.f.2.2.2.2.2.2.1
theorem f_evn [h : FF] : (((Numerics.evn (0 : ℕ)) = (0 : ℕ)) ∧ (∀ t : ℕ, t < (Numerics.T1 + (1 : ℕ)) → (((Numerics.evn t) ≤ (Numerics.evn (t + (1 : ℕ)))) ∧ (((Numerics.evn (t + (1 : ℕ))) ≤ Numerics.NE) ∧ (∀ e : ℕ, e < (Numerics.evn (t + (1 : ℕ))) → ((Numerics.evt e) ≤ t)))))) := h.f.2.2.2.2.2.2.2.1
theorem f_pos [h : FF] : (((Numerics.pos Numerics.T0) = (133152 : ℕ)) ∧ (∀ p : ℕ, p < Numerics.NP → (((Numerics.pos p) < (262144 : ℕ)) ∧ (((Numerics.T0 ≤ (Numerics.tr p)) ∨ (((Numerics.tr p) = (p + (1 : ℕ))) ∨ ((Numerics.tr p) = (0 : ℕ)))) ∧ ((Numerics.T1 < (Numerics.tr p)) ∨ (((Numerics.T0 ≤ p) ∧ ((Numerics.tr p) = (p + (1 : ℕ)))) ∨ ((Numerics.ky p) < (96032032 : ℕ)))))))) := h.f.2.2.2.2.2.2.2.2.1
theorem f_tr [h : FF] : (∀ p : ℕ, p < Numerics.T1 → (((Numerics.tr p) = (p + (1 : ℕ))) ∧ (((p < Numerics.T0) ∨ ((96032032 : ℕ) ≤ (Numerics.ky p))) ∧ (∀ i : ℕ, i < p → ((Numerics.pos i) ≠ (Numerics.pos p)))))) := h.f.2.2.2.2.2.2.2.2.2.1
theorem f_xs [h : FF] : ((Numerics.NR ≤ Numerics.NP) ∧ (∀ y : ℕ, y < Numerics.T1 → (∀ l : ℕ, l < ((Numerics.xs (y + (1 : ℕ))) - (Numerics.xs y)) → (((Numerics.xp ((Numerics.xs y) + l)) < Numerics.NR) ∧ ((Numerics.tr (Numerics.xp ((Numerics.xs y) + l))) ≤ (if (y < Numerics.T0) then (Numerics.T0 - (1 : ℕ)) else Numerics.T1)))))) := h.f.2.2.2.2.2.2.2.2.2.2.1
theorem f_KI [h : FF] : ((Numerics.NR ≤ (8192 : ℕ)) ∧ ((∀ p : ℕ, p < Numerics.NR → (∀ q : ℕ, q < Numerics.NR → ((Numerics.DP (Numerics.pos p) (Numerics.pos q)) < (16000 : ℕ)))) ∧ (∀ n : ℕ, n < (16000 : ℕ) → ((|(((Nat.cast ((Numerics.KI n) % (4611686018427387904 : ℕ)) : ℝ) - ((Numerics.Kd n) * (2305843009213693952 : ℝ))) - (if (n = (0 : ℕ)) then ((16384 : ℝ)) else (0 : ℝ)))|) ≤ (1 : ℝ))))) := h.f.2.2.2.2.2.2.2.2.2.2.2.1
theorem f_psd [h : FF] : ((Numerics.psd (Numerics.T0 - (1 : ℕ)) fun i j : ℕ => (Numerics.Gm i j)) ∧ (Numerics.psd (Numerics.T1 - Numerics.T0) fun i j : ℕ => (Numerics.Gm (Numerics.T0 + i) (Numerics.T0 + j)))) := h.f.2.2.2.2.2.2.2.2.2.2.2.2.1
theorem f_EXT [h : FF] : ((∀ i : ℕ, i < (5121 : ℕ) → (((Numerics.ex (Nat.cast i : ℝ)) ≤ (Nat.cast (Numerics.need i) : ℝ)) ∧ (((4800 : ℕ) < i) ∨ ((Numerics.need i) ≤ (72057594037927936 : ℕ))))) ∧ (((144115188075855872 : ℕ) < (Numerics.need (5120 : ℕ))) ∧ (∀ i : ℕ, i < (641 : ℕ) → (((1 : ℝ) + (Numerics.ex (-(Nat.cast i : ℝ)))) ≤ (Numerics.ex (Nat.cast (Numerics.LA i) : ℝ)))))) := h.f.2.2.2.2.2.2.2.2.2.2.2.2.2.1
theorem f_IS [h : FF] : ((∀ l : ℕ, l < (16384 : ℕ) → (((1024 : ℝ) ≤ ((Nat.cast (Numerics.IS l) : ℝ) * (Numerics.SG l))) ∧ (((|((Nat.cast (Numerics.IV l) : ℝ) - (((1048576 : ℝ) * Numerics.VV) / (Numerics.SG l)))|) ≤ (1 : ℝ)) ∧ ((Numerics.IV l) ≤ (45000000000000 : ℕ))))) ∧ (∀ y : ℕ, y < Numerics.T1 → (∀ i : ℕ, i < Numerics.T1 → (((|(Numerics.Wt y i)|) ≤ (1 : ℝ)) ∧ ((|((Nat.cast (Numerics.WI y i) : ℝ) - (((1 : ℝ) + (Numerics.Wt y i)) * (4503599627370496 : ℝ)))|) ≤ (1 : ℝ)))))) := h.f.2.2.2.2.2.2.2.2.2.2.2.2.2.2.1
theorem f_TY [h : FF] : (∀ t : ℕ, t < (Numerics.T1 + (1 : ℕ)) → (∀ y : ℕ, y < t → ((¬((y < t) ∧ ((t < Numerics.T0) ∨ (Numerics.T0 ≤ y)))) ∨ (((Numerics.OD y t) ≤ ((Numerics.sg t y) ^ (2 : ℕ))) ∧ (((((Numerics.TY ((t * (2056 : ℕ)) + y)) / (268435456 : ℕ)) % (2048 : ℕ)) = (Numerics.prs t (t - (1 : ℕ)) y)) ∧ (((Numerics.NN y (t + (1 : ℕ))) ≤ (((4096 : ℝ) * (Numerics.SV (((Numerics.TY ((t * (2056 : ℕ)) + y)) / (16384 : ℕ)) % (16 : ℕ)))) * (Numerics.sg t y))) ∧ ((|(Numerics.SP y (t - (1 : ℕ)))|) ≤ ((Numerics.sg t y) * (Numerics.GV (((Numerics.TY ((t * (2056 : ℕ)) + y)) / (262144 : ℕ)) % (1024 : ℕ))))))))))) := h.f.2.2.2.2.2.2.2.2.2.2.2.2.2.2.2.1
theorem f_PR [h : FF] : (∀ t : ℕ, t < Numerics.TC → (∀ y : ℕ, y < t → (∀ z : ℕ, z < t → ((¬((y < t) ∧ ((t < Numerics.T0) ∨ (Numerics.T0 ≤ y)))) ∨ ((¬((z < t) ∧ ((t < Numerics.T0) ∨ (Numerics.T0 ≤ z)))) ∨ ((Numerics.unx (Numerics.pix t y z)) = ((((t * (2048 : ℕ)) + y) * (2048 : ℕ)) + z))))))) := h.f.2.2.2.2.2.2.2.2.2.2.2.2.2.2.2.2.1
theorem f_CI [h : FF] : ((∀ s : ℕ, s < (16 : ℕ) → (((0 : ℝ) ≤ (Numerics.SV s)) ∧ (∀ i : ℕ, i < s → ((Numerics.SV i) ≤ (Numerics.SV s))))) ∧ (∀ b : ℕ, b < (170 : ℕ) → (∀ s : ℕ, s < (16 : ℕ) → (∀ n : ℕ, n < (128 : ℕ) → ((n = (0 : ℕ)) ∨ (((0 : ℕ) < (Numerics.ca b s n)) ∧ ((Numerics.CI b s n) ≤ (Numerics.ex (((Nat.cast (Numerics.CL b s n) : ℝ)) - (147456 : ℝ)))))))))) := h.f.2.2.2.2.2.2.2.2.2.2.2.2.2.2.2.2.2.1
theorem f_UP [h : FF] : (∀ b : ℕ, b < (832 : ℕ) → ((((0 : ℕ) < (Numerics.BC (Numerics.BB b))) ∧ (((Numerics.BC (Numerics.BB b)) ≤ (Numerics.BV b)) ∧ (((b < (127 : ℕ)) ∨ ((Numerics.BV b) = (((((b - (127 : ℕ)) % (16 : ℕ)) + (16 : ℕ)) * (16384 : ℕ)) * ((2 : ℕ) ^ ((b - (127 : ℕ)) / (16 : ℕ)))))) ∧ (∀ n : ℕ, n < (64 : ℕ) → ((((Nat.cast (Numerics.BV b) : ℝ) / (Nat.cast (Numerics.BC (Numerics.BB b)) : ℝ)) ^ n) ≤ (Numerics.ex (Nat.cast (Numerics.UP b n) : ℝ))))))) ∧ (∀ i : ℕ, i < b → ((Numerics.BV i) ≤ (Numerics.BV b))))) := h.f.2.2.2.2.2.2.2.2.2.2.2.2.2.2.2.2.2.2.1
theorem f_ST [h : FF] : (∀ b : ℕ, b < (832 : ℕ) → (∀ s : ℕ, s < (16 : ℕ) → (∀ n : ℕ, n < (64 : ℕ) → ((Numerics.stok b s n (Numerics.ST ((((n * (16 : ℕ)) + s) * (840 : ℕ)) + b))) = (1 : ℕ))))) := h.f.2.2.2.2.2.2.2.2.2.2.2.2.2.2.2.2.2.2.2.1
theorem f_LF [h : FF] : (∀ m : ℕ, m < (64 : ℕ) → ((m < (2 : ℕ)) ∨ ((Numerics.ex (Nat.cast (Numerics.LF m) : ℝ)) ≤ (Nat.cast (Nat.factorial m) : ℝ)))) := h.f.2.2.2.2.2.2.2.2.2.2.2.2.2.2.2.2.2.2.2.2.1
theorem f_EP [h : FF] : (∀ d : ℕ, d < (2048 : ℕ) → ((((65536 : ℝ) * (Numerics.ex (-(Nat.cast d : ℝ)))) ≤ (Nat.cast (Numerics.EP d) : ℝ)) ∧ ((Numerics.EP d) ≤ (65536 : ℕ)))) := h.f.2.2.2.2.2.2.2.2.2.2.2.2.2.2.2.2.2.2.2.2.2.1
theorem f_EU [h : FF] : (∀ i : ℕ, i < (139264 : ℕ) → ((∑ m ∈ Finset.range ((i / (2176 : ℕ)) + (1 : ℕ)), ((Numerics.EU ((m * (139264 : ℕ)) + i)) % (131072 : ℕ))) ≤ (65536 : ℕ))) := h.f.2.2.2.2.2.2.2.2.2.2.2.2.2.2.2.2.2.2.2.2.2.2.1
theorem f_CU [h : FF] : (∀ k : ℕ, k < (3 : ℕ) → (∀ n : ℕ, n < (256 : ℕ) → ((|(Numerics.CF k n)|) ≤ (Numerics.ex (((Nat.cast (Numerics.CU2 k n) : ℝ)) - (1048576 : ℝ)))))) := h.f.2.2.2.2.2.2.2.2.2.2.2.2.2.2.2.2.2.2.2.2.2.2.2.1
theorem f_KL [h : FF] : (∀ l : ℕ, l < Numerics.NL → ((((Numerics.LP l) / (8589934592 : ℕ)) < (3 : ℕ)) ∧ (((((Numerics.LP l) / (128 : ℕ)) % (256 : ℕ)) < (160 : ℕ)) ∧ (((Numerics.TB l) ≤ (Numerics.ex (((Nat.cast (Numerics.TU l) : ℝ)) - (1048576 : ℝ)))) ∧ (((((Numerics.LP l) / (8589934592 : ℕ)) = (2 : ℕ)) ∨ (((((1 : ℝ) + ((Nat.cast ((Numerics.lth l) + (1 : ℕ)) : ℝ) / (64 : ℝ))) * (Numerics.SG (((Numerics.LP l) / (32768 : ℕ)) % (16384 : ℕ)))) ^ (2 : ℕ)) < (0.99 : ℝ))) ∧ ((Numerics.KL l (128 : ℕ)) < (2097152 : ℕ))))))) := h.f.2.2.2.2.2.2.2.2.2.2.2.2.2.2.2.2.2.2.2.2.2.2.2.2.1
theorem f_GR [h : FF] : (∀ g : ℕ, g < ((Numerics.NRW) * (128 : ℕ)) → ((((Numerics.GR g) % (256 : ℕ)) = (if ((g % (128 : ℕ)) < (4 : ℕ)) then (0 : ℕ) else (g % (128 : ℕ)))) ∧ (((max (3 : ℕ) (g % (128 : ℕ))) < (((Numerics.GR g) / (256 : ℕ)) % (256 : ℕ))) ∧ (((((Numerics.GR g) / (256 : ℕ)) % (256 : ℕ)) ≤ (128 : ℕ)) ∧ (((((Numerics.GR g) / (65536 : ℕ)) % (256 : ℕ)) < (128 : ℕ)) ∧ (∀ j : ℕ, j < (((Numerics.GR g) / (256 : ℕ)) % (256 : ℕ)) → ((j < ((Numerics.GR g) % (256 : ℕ))) ∨ ((Numerics.K0 (((g / (128 : ℕ)) * (128 : ℕ)) + j)) ≤ (((Numerics.GR g) / (16777216 : ℕ)) + (((4 : ℕ) * (((Numerics.GR g) / (65536 : ℕ)) % (256 : ℕ))) * j)))))))))) := h.f.2.2.2.2.2.2.2.2.2.2.2.2.2.2.2.2.2.2.2.2.2.2.2.2.2.1
theorem f_ROW [h : FF] : (∀ t : ℕ, t < (Numerics.T1 + (1 : ℕ)) → (∀ k : ℕ, k < (2 : ℕ) → (∀ b : ℕ, b < (160 : ℕ) → ((t = (0 : ℕ)) ∨ ((t = Numerics.T0) ∨ (((Numerics.ROW ((((t * (2 : ℕ)) + k) * (160 : ℕ)) + b)) < (Numerics.NRW)) ∧ ((Numerics.okl (Numerics.LP ((Numerics.ROW ((((t * (2 : ℕ)) + k) * (160 : ℕ)) + b)) * (128 : ℕ))) k (Numerics.TY ((t * (2056 : ℕ)) + (t - (1 : ℕ)))) b) = (1 : ℕ)))))))) := h.f.2.2.2.2.2.2.2.2.2.2.2.2.2.2.2.2.2.2.2.2.2.2.2.2.2.2.1
theorem f_ZU [h : FF] : (∀ t : ℕ, t < (Numerics.T1 + (1 : ℕ)) → (((0 : ℝ) < (Numerics.Zl t)) ∧ (((Numerics.Zl t) ≤ (Numerics.Zh t)) ∧ (((Numerics.Zh t) ≤ (Numerics.ex (Nat.cast (Numerics.ZU t) : ℝ))) ∧ (((Nat.cast t : ℝ) ≤ (Numerics.ex (Nat.cast (Numerics.LN t) : ℝ))) ∧ (∀ u : ℕ, u < t → ((u < Numerics.T0) ∨ (((Numerics.ZU (u + (1 : ℕ))) + (Numerics.K0 ((Numerics.ROW ((u + (1 : ℕ)) * (320 : ℕ))) * (128 : ℕ)))) ≤ (Numerics.VB t))))))))) := h.f.2.2.2.2.2.2.2.2.2.2.2.2.2.2.2.2.2.2.2.2.2.2.2.2.2.2.2.1
theorem f_LA [h : FF] : (((4539628424389459968 : ℕ) < Numerics.LA1) ∧ ((4539628424389459968 : ℕ) < Numerics.LA2)) := h.f.2.2.2.2.2.2.2.2.2.2.2.2.2.2.2.2.2.2.2.2.2.2.2.2.2.2.2.2.1
theorem f_sm [h : FF] : (∀ t : ℕ, t < Numerics.T1 → (((0 : ℕ) < (Numerics.tb t)) ∧ (((Numerics.tb t) < (80000 : ℕ)) ∧ ((t ≤ Numerics.T0) ∨ (((Numerics.rb t (0 : ℕ)) ≤ (Numerics.rb (0 : ℕ) (0 : ℕ))) ∧ (((Numerics.rb (0 : ℕ) (1 : ℕ)) ≤ (Numerics.rb t (1 : ℕ))) ∧ (∀ p : ℕ, p < Numerics.NP → ((((0 : ℕ) < (Numerics.tr p)) ∨ ((0 : ℕ) < (Numerics.gone t p))) ∧ ((Numerics.T0 ≤ (p + (1 : ℕ))) ∨ ((Numerics.gone t p) = (0 : ℕ))))))))))) := h.f.2.2.2.2.2.2.2.2.2.2.2.2.2.2.2.2.2.2.2.2.2.2.2.2.2.2.2.2.2.1
theorem f_bd [h : FF] : (((Numerics.«SGN») = (0 : ℕ)) ∧ (((0 : ℝ) < (Numerics.«RT»)) ∧ ((0.66802887792910367 : ℝ) ≤ (((Numerics.«PG») + (Real.log (Numerics.«RT»))) - (0.000000000000029 : ℝ))))) := h.f.2.2.2.2.2.2.2.2.2.2.2.2.2.2.2.2.2.2.2.2.2.2.2.2.2.2.2.2.2.2.1
theorem f_pr [h : FF] : (1:ℝ)/10^9 < Chance.law.real {d | Passes d} := h.f.2.2.2.2.2.2.2.2.2.2.2.2.2.2.2.2.2.2.2.2.2.2.2.2.2.2.2.2.2.2.2.1

end

section -- A.Kern


/-! S is almost the inverse of K. -/
noncomputable section
open Finset Real Numerics
@[simp] theorem ad_eq (a b : ℕ) : ad a b = ((a:ℤ)-b).natAbs := by unfold ad; omega
def lf (f : ℕ → ℕ → ℕ → ℝ) (x : Pt) := f x.1.natAbs x.2.1.natAbs x.2.2.natAbs
@[simp] theorem lf_neg (f x) : lf f (-x) = lf f x := by simp [lf]
theorem sum_lf (r f) : ∑ x ∈ Box r, |lf f x| = ∑ i ∈ range (2*r+1), ∑ j ∈ range (2*r+1), ∑ k ∈ range (2*r+1), |f (ad i r) (ad j r) (ad k r)| := by
  simp only [Box, sum_product, sum_iv, lf, ad_eq]
def cv1 (r : ℕ) (a : ℤ) (F : ℕ → ℕ → ℝ) := ∑ j ∈ iv r, F j.natAbs (a-j).natAbs
theorem cv1_abs (r) (a : ℤ) : cv1 r a.natAbs = cv1 r a := by
  obtain h | h : a.natAbs = a ∨ a.natAbs = -a := ω!
  all_goals rw [h]
  --> h : ↑a.natAbs = -a  ⊢ cv1 r (-a) = cv1 r a
  ext F; rw [cv1, sum_iv_neg]; sc j _h; /-> F : ℕ → ℕ → ℝ;  j : ℤ;  _h : j ∈ iv r  ⊢ F (-j).natAbs (-a - -j).natAbs = F j.natAbs (a - j).natAbs -/ congr 1 <;> omega
def Qop (f : Pt → ℝ) (x : Pt) := ∑ j ∈ iv 10, qc j.natAbs * (f (x-(j,0,0)) + f (x-(0,j,0)) + f (x-(0,0,j)))
theorem lf_Q (f : ℕ → ℕ → ℕ → ℝ) (x) : lf (fun a b c => ∑ j ∈ range 21, qt j*(f (ad (a+j) 10) b c + f a (ad (b+j) 10) c + f a b (ad (c+j) 10))) x = Qop (lf f) x := by
  have H (a : ℤ) (g : ℕ → ℝ) : ∑ j ∈ range 21, qt j*g (ad (a.natAbs+j) 10) = cv1 10 a fun j k => qc j*g k := by
    rw [← cv1_abs, cv1, sum_iv_neg, sum_iv]; sc j _h; simp only [qt, ad]; /-> j : ℕ;  _h : j ∈ range (2 * 10 + 1)  ⊢ qc (j - 10 + (10 - j)) * g (a.natAbs + j - 10 + (10 - (a.natAbs + j))) = qc (-(↑j - ↑10)).natAbs * g (↑a.natAbs - -(↑j - ↑10)).natAbs -/ congr 2 <;> omega
  simp only [lf, Qop, mul_add, sum_add_distrib]; rw [H _ (f · _ _), H _ (f _ · _), H]; simp [cv1]
theorem lf_Sr (x) : lf Sr x = Qop (lf Mk) x := lf_Q Mk x
theorem lf_Vk : lf Vk = Vf := by
  ext x; simp only [lf, Vk, Vs]; rw [ite_eq_right_iff.2 fun h => by simp [h]]; /-> x : Pt  ⊢ 1 / √↑(n2 x.1.natAbs x.2.1.natAbs x.2.2.natAbs) = Vf x -/ simp [n2, Vf, nsq, sq]
theorem lf_QV (x) : lf QV x = Qop Vf x := lf_Vk ▸ lf_Q Vk x
theorem n2_lt {a b c} (r) (h : n2 a b c < r*r) : a < r ∧ b < r ∧ c < r := by
  simp only [← Nat.mul_self_lt_mul_self_iff (n := r)]; unfold n2 at h; /-> h : a * a + b * b + c * c < r * r  ⊢ a * a < r * r ∧ b * b < r * r ∧ c * c < r * r -/ omega
def Sy {α : Type} (f : ℕ → ℕ → ℕ → α) := (∀ a b c, f a b c = f b a c) ∧ ∀ a b c, f a b c = f a c b
theorem n2_sy : Sy n2 := by grind [Sy, n2]
theorem Mk_sy : Sy Mk := by constructor <;> intro a b c <;> simp only [Mk, n2, lo3, mid3, hi3] <;> congr 2 <;> omega
theorem QV_sy : Sy QV := by constructor <;> intro a b c <;> sc j _h <;> simp only [Vk, n2] <;> ring_nf
def RC (a b c : ℕ) := cv1 21 a fun i a => cv1 21 b fun j b => cv1 21 c fun k c => Rt i j k a b c
theorem RC_sy : Sy RC := by
  constructor <;> intro a b c <;> simp only [RC, cv1, Rt]
  --> a b c : ℕ  ⊢ (long)
  · rw [sum_comm]; (iterate 3 sc j _h); exact if_congr (by grind [n2]) (congr_arg₂ _ (QV_sy.1 ..) (Mk_sy.1 ..)) rfl
  --> a b c : ℕ  ⊢ (long)
  · sc j _h; rw [sum_comm]; (iterate 2 sc j _h); exact if_congr (by grind [n2]) (congr_arg₂ _ (QV_sy.2 ..) (Mk_sy.2 ..)) rfl
theorem Rc_eq (a b c) : Rc (lo3 a b c) (mid3 a b c) (hi3 a b c) = RC a b c := by
  have H (a b c) (h : a ≤ b ∧ b ≤ c) : Rc a b c = RC a b c := by
    simp only [Rc, if_pos h, RC, cv1, sum_iv, Rw]; sc i _h; sc j _h
    --> i : ℕ;  _h✝ : i ∈ range (2 * 21 + 1);  j : ℕ;  _h : j ∈ range (2 * 21 + 1)
    --> ⊢ (if n2 (ad i 21) (ad j 21) 0 < 484 ∧ n2 (ad (a + 21) i) (ad (b + 21) j) 0 < 576 then ∑ k ∈ range 43, Rt (ad i 21) (ad j 21) (ad k 21) (ad (a + 21) i) (ad (b + 21) j) (ad (c + 21) k) else 0) = ∑ i_1 ∈ range (2 * 21 + 1), Rt (↑i - ↑21).natAbs (↑j - ↑21).natAbs (↑i_1 - ↑21).natAbs (↑a - (↑i - ↑21)).natAbs (↑b - (↑j - ↑21)).natAbs (↑c - (↑i_1 - ↑21)).natAbs
    refine (ite_eq_left_iff.2 fun h => by exact (sum_eq_zero fun k _ => if_neg (by unfold n2 at *; omega)).symm).trans ?_
    --> ⊢ ∑ k ∈ range 43, Rt (ad i 21) (ad j 21) (ad k 21) (ad (a + 21) i) (ad (b + 21) j) (ad (c + 21) k) = ∑ i_1 ∈ range (2 * 21 + 1), Rt (↑i - ↑21).natAbs (↑j - ↑21).natAbs (↑i_1 - ↑21).natAbs (↑a - (↑i - ↑21)).natAbs (↑b - (↑j - ↑21)).natAbs (↑c - (↑i_1 - ↑21)).natAbs
    sc k _h; simp only [ad]; /-> k : ℕ;  _h : k ∈ range (2 * 21 + 1)  ⊢ Rt (i - 21 + (21 - i)) (j - 21 + (21 - j)) (k - 21 + (21 - k)) (a + 21 - i + (i - (a + 21))) (b + 21 - j + (j - (b + 21))) (c + 21 - k + (k - (c + 21))) = Rt (↑i - ↑21).natAbs (↑j - ↑21).natAbs (↑k - ↑21).natAbs (↑a - (↑i - ↑21)).natAbs (↑b - (↑j - ↑21)).natAbs (↑c - (↑k - ↑21)).natAbs -/ congr 1 <;> omega
  rw [H _ _ _ (by unfold lo3 mid3 hi3; /-> ⊢ min a (min b c) ≤ max (min a b) (min (max a b) c) ∧ max (min a b) (min (max a b) c) ≤ max a (max b c) -/ omega)]
  --> ⊢ RC (lo3 a b c) (mid3 a b c) (hi3 a b c) = RC a b c
  have := RC_sy.1; have := RC_sy.2; unfold lo3 mid3 hi3; /-> this✝ : ∀ (a b c : ℕ), RC a b c = RC b a c;  this : ∀ (a b c : ℕ), RC a b c = RC a c b  ⊢ RC (min a (min b c)) (max (min a b) (min (max a b) c)) (max a (max b c)) = RC a b c -/ grind
def Sf := lf Sn
def Kf (x) := rho * (lam * dl x + 3/2 * Vf x)
theorem Sf_eq (x) : Sf x = Qop (lf Mk) x/rho := by rw [← lf_Sr]; /-> ⊢ Sf x = lf Sr x / rho -/ rfl
theorem Sf_neg (x) : Sf (-x) = Sf x := lf_neg ..
theorem Kf_neg (x) : Kf (-x) = Kf x := by simp [Kf, dl, Vf]
theorem Mk_out (x) (h : x ∉ Box 23) : lf Mk x = 0 := if_neg fun g => h (by have := n2_lt 24 g; simp; /-> this : x.1.natAbs < 24 ∧ x.2.1.natAbs < 24 ∧ x.2.2.natAbs < 24  ⊢ x.1.natAbs ≤ 23 ∧ x.2.1.natAbs ≤ 23 ∧ x.2.2.natAbs ≤ 23 -/ omega)
theorem QM_out (x) (h : x ∉ Box 33) : Qop (lf Mk) x = 0 := sum_eq_zero fun j g => by
  --> ⊢ qc j.natAbs * (lf Mk (x - (j, 0, 0)) + lf Mk (x - (0, j, 0)) + lf Mk (x - (0, 0, j))) = 0
  rw [Mk_out, Mk_out, Mk_out] <;> simp at h g ⊢ <;> omega
theorem Sf_out (x) (h : x ∉ Box 33) : Sf x = 0 := by simp [Sf_eq, QM_out x h]
theorem conv_S (f : Pt → ℝ) (x) : ∑ d ∈ Box 33, Qop (lf Mk) d * f (x-d) = ∑ d ∈ Box 23, lf Mk d * Qop f (x-d) := by
  have H (e) (h : e ∈ Box 10) : ∑ d ∈ Box 23, lf Mk d * f (x-d-e) = ∑ d ∈ Box 33, lf Mk (d-e) * f (x-d) :=
    sum_of_injOn (· + e) (by simp) (fun d g => by simp at h g ⊢; omega) (fun d _ g => by rw [Mk_out _ fun k => g ⟨_, k, by simp⟩, zero_mul]) (by simp [sub_sub])
  simp only [Qop, sum_mul, mul_sum, sum_comm (t := iv 10), mul_assoc, mul_left_comm (lf Mk _)]; sc j h
  --> j : ℤ;  h : j ∈ iv 10
  --> ⊢ ∑ x_1 ∈ Box 33, qc j.natAbs * ((lf Mk (x_1 - (j, 0, 0)) + lf Mk (x_1 - (0, j, 0)) + lf Mk (x_1 - (0, 0, j))) * f (x - x_1)) = ∑ x_1 ∈ Box 23, qc j.natAbs * (lf Mk x_1 * (f (x - x_1 - (j, 0, 0)) + f (x - x_1 - (0, j, 0)) + f (x - x_1 - (0, 0, j))))
  rw [← mul_sum, ← mul_sum]; congr 1; simp only [mul_add, add_mul, sum_add_distrib]; /-> ⊢ ∑ x_1 ∈ Box 33, lf Mk (x_1 - (j, 0, 0)) * f (x - x_1) + ∑ x_1 ∈ Box 33, lf Mk (x_1 - (0, j, 0)) * f (x - x_1) + ∑ x_1 ∈ Box 33, lf Mk (x_1 - (0, 0, j)) * f (x - x_1) = ∑ x_1 ∈ Box 23, lf Mk x_1 * f (x - x_1 - (j, 0, 0)) + ∑ x_1 ∈ Box 23, lf Mk x_1 * f (x - x_1 - (0, j, 0)) + ∑ x_1 ∈ Box 23, lf Mk x_1 * f (x - x_1 - (0, 0, j)) -/ rw [H, H, H] <;> simpa using h
theorem n2_zero (x : Pt) : n2 x.1.natAbs x.2.1.natAbs x.2.2.natAbs = 0 ↔ x = 0 := by simp [n2, Prod.ext_iff, and_assoc]
theorem lf_RC (x) : lf RC x = ∑ d ∈ Box 23, lf Mk d * (lf QV (x-d) - lf Qo (x-d)) := by
  rw [← tsum_eq_sum (L := .unconditional _) fun d h => by simp [Mk_out d h], ← (Equiv.subLeft x).tsum_eq, tsum_eq_sum (s := Box 21)]
  --> ⊢ lf RC x = ∑ b ∈ Box 21, lf Mk ((Equiv.subLeft x) b) * (lf QV (x - (Equiv.subLeft x) b) - lf Qo (x - (Equiv.subLeft x) b))
  · simp only [lf, RC, cv1_abs]; simp only [cv1, Box, sum_product]; (iterate 3 sc j _h); simp [Rt, Qo, Mk]; /-> j✝¹ : ℤ;  _h✝¹ : j✝¹ ∈ iv 21;  j✝ : ℤ;  _h✝ : j✝ ∈ iv 21;  j : ℤ;  _h : j ∈ iv 21  ⊢ (long) -/ grind
  --> ⊢ ∀ b ∉ Box 21, lf Mk ((Equiv.subLeft x) b) * (lf QV (x - (Equiv.subLeft x) b) - lf Qo (x - (Equiv.subLeft x) b)) = 0
  · intro d h; simp only [Equiv.subLeft_apply, sub_sub_cancel, lf, Qo]; rw [if_neg fun g => h (by have := n2_lt 22 g; simp; omega)]; /-> d : Pt;  h : d ∉ Box 21  ⊢ Mk (x - d).1.natAbs (x - d).2.1.natAbs (x - d).2.2.natAbs * (QV d.1.natAbs d.2.1.natAbs d.2.2.natAbs - QV d.1.natAbs d.2.1.natAbs d.2.2.natAbs) = 0 -/ simp
theorem iv10 (f : ℤ → ℝ) : ∑ j ∈ iv 10, qc j.natAbs * f j = qc 0 * f 0 + ∑ j ∈ range 10, qc (j+1) * (f (j+1) + f (-(j+1))) := by
  norm_num [sum_iv, sum_range_succ]; ring
theorem Q_one {r a : ℝ} (h : 64 ≤ r) (ha : a^2 ≤ r^2) : |∑ j ∈ iv 10, qc j.natAbs * (1/√(r^2-2*a*j+j^2)) + (3*a^2-r^2)/r^5| ≤ 4e-13/r^6 := by
  obtain ⟨c, c2, b, s⟩ := legendre ℓ! ha
  --> c : ℕ → ℝ;  c2 : c 2 = (3 * a ^ 2 - r ^ 2) / r ^ 5 / 2;  b : ∀ (n : ℕ), |c n| ≤ 10 / r / (0.9 * r) ^ n
  --> s : ∀ (t : ℝ), |t| < 0.9 * r → HasSum (fun n => c n * t ^ n) (1 / √(r ^ 2 - 2 * a * t + t ^ 2))
  have H := (hasSum_nat_add_iff' 22).2 (hasSum_sum (s := iv 10) fun j g => (s j (by
    --> j : ℤ;  g : j ∈ iv 10  ⊢ |↑j| < 0.9 * r
    have : |(j:ℝ)| ≤ 10 := by rw [mem_iv] at g; norm_cast; /-> g : j.natAbs ≤ 10  ⊢ |j| ≤ 10 -/ exact abs_le.2 ω!
    linarith)).mul_left (qc j.natAbs))
  --> H : HasSum (fun n => ∑ i ∈ iv 10, qc i.natAbs * (c (n + 22) * ↑i ^ (n + 22))) (∑ i ∈ iv 10, qc i.natAbs * (1 / √(r ^ 2 - 2 * a * ↑i + ↑i ^ 2)) - ∑ i ∈ range 22, ∑ i_1 ∈ iv 10, qc i_1.natAbs * (c i * ↑i_1 ^ i))
  refine le_trans (le_of_eq ?_) ((H.norm_le_of_bounded ((hasSum_geometric_of_lt_one (r := 10/(0.9*64)) ν! ν!).mul_right ((∑ j ∈ iv 10, |qc j.natAbs| * |(j:ℝ)|^22)*(10/0.9^22/64^17)/r^6)) fun n => ?_).trans ?_)
  --> ⊢ … = ‖∑ i ∈ iv 10, qc i.natAbs * (1 / √(r ^ 2 - 2 * a * ↑i + ↑i ^ 2)) - ∑ i ∈ range 22, ∑ i_1 ∈ iv 10, qc i_1.natAbs * (c i * ↑i_1 ^ i)‖
  · rw [norm_eq_abs, sub_eq_add_neg (∑ _ ∈ _, _), show (3*a^2-r^2)/r^5 = 2*c 2 by linarith]; congr 2
    --> ⊢ 2 * c 2 = -∑ i ∈ range 22, ∑ i_1 ∈ iv 10, qc i_1.natAbs * (c i * ↑i_1 ^ i)
    simp only [mul_left_comm (qc _), ← mul_sum, iv10]; norm_num [sum_range_succ, qc]; /-> ⊢ 2 * c 2 = c 2 * 2 -/ ring
  --> n : ℕ
  --> ⊢ ‖∑ i ∈ iv 10, qc i.natAbs * (c (n + 22) * ↑i ^ (n + 22))‖ ≤ (10 / (0.9 * 64)) ^ n * ((∑ j ∈ iv 10, |qc j.natAbs| * |↑j| ^ 22) * (10 / 0.9 ^ 22 / 64 ^ 17) / r ^ 6)
  · simp only [sum_mul, sum_div, mul_sum]; refine norm_sum_le_of_le _ fun j g => ?_
    --> j : ℤ;  g : j ∈ iv 10
    --> ⊢ ‖qc j.natAbs * (c (n + 22) * ↑j ^ (n + 22))‖ ≤ (10 / (0.9 * 64)) ^ n * (|qc j.natAbs| * |↑j| ^ 22 * (10 / 0.9 ^ 22 / 64 ^ 17) / r ^ 6)
    have : |(j:ℝ)| ≤ 10 := by rw [mem_iv] at g; norm_cast; exact abs_le.2 ω!
    rw [norm_eq_abs, abs_mul, abs_mul, abs_pow]; grw [b]
    --> ⊢ |qc j.natAbs| * (10 / r / (0.9 * r) ^ (n + 22) * |↑j| ^ (n + 22)) ≤ …
    calc _ = (|(j:ℝ)|/(0.9*r))^n * (|qc j.natAbs| * |(j:ℝ)|^22*(10/0.9^22/r^17)/r^6) := by rw [pow_add, mul_pow _ _ 22, div_pow]; generalize (0.9*r)^n = u; /-> u : ℝ  ⊢ |qc j.natAbs| * (10 / r / (u * (0.9 ^ 22 * r ^ 22)) * |↑j| ^ (n + 22)) = |↑j| ^ n / u * … -/ ring
      _ ≤ _ := by gcongr
  --> ⊢ (1 - 10 / (0.9 * 64))⁻¹ * ((∑ j ∈ iv 10, |qc j.natAbs| * |↑j| ^ 22) * (10 / 0.9 ^ 22 / 64 ^ 17) / r ^ 6) ≤ 4e-13 / r ^ 6
  · rw [← mul_div_assoc]; gcongr; /-> ⊢ (1 - 10 / (0.9 * 64))⁻¹ * ((∑ j ∈ iv 10, |qc j.natAbs| * |↑j| ^ 22) * (10 / 0.9 ^ 22 / 64 ^ 17)) ≤ 4e-13 -/ norm_num [sum_iv, sum_range_succ, qc]
theorem Q_tail : L1 (fun x => if x ∈ Box 63 then 0 else Qop Vf x) 1e-14 := by
  let w (n : ℕ) : ℝ := 1/(n+64) - 1/((n+1:ℕ)+64)
  have e (n) : w n = 1/((n+64)*(n+65)) := by simp only [w]; push_cast; field_simp; /-> ⊢ (↑n + 1 + 64 - (↑n + 64)) * (↑n + 65) = ↑n + 1 + 64 -/ ring
  have w0 (n) : 0 ≤ w n := e n ▸ π!
  refine ((L1.cube (c := 1/32) w0 fun n => ?_).mul 3e-10 ν!).mono (fun x => ?_) ν!
  --> n : ℕ  ⊢ 2 * ∑ i ∈ range n, w i ≤ 1 / 32 + w 0
  · rw [sum_range_sub' fun n => (1/(n+64):ℝ)]; push_cast; /-> ⊢ 2 * (1 / (0 + 64) - 1 / (↑n + 64)) ≤ 1 / 32 + w 0 -/ linarith [w0 0, show (0:ℝ) ≤ 1/(n+64) from π!]
  --> x : Pt
  --> ⊢ |if x ∈ Box 63 then 0 else Qop Vf x| ≤ 3e-10 * (w x.1.natAbs * (w x.2.1.natAbs * w x.2.2.natAbs))
  split_ifs with h; /-> h : x ∈ Box 63  ⊢ |0| ≤ 3e-10 * (w x.1.natAbs * (w x.2.1.natAbs * w x.2.2.natAbs)) -/ (simp only [e, abs_zero]; /-> ⊢ 0 ≤ 3e-10 * (1 / ((↑x.1.natAbs + 64) * (↑x.1.natAbs + 65)) * (1 / ((↑x.2.1.natAbs + 64) * (↑x.2.1.natAbs + 65)) * (1 / ((↑x.2.2.natAbs + 64) * (↑x.2.2.natAbs + 65))))) -/ positivity)
  --> h : x ∉ Box 63  ⊢ |Qop Vf x| ≤ 3e-10 * (w x.1.natAbs * (w x.2.1.natAbs * w x.2.2.natAbs))
  obtain ⟨r, r0, E⟩ : ∃ r, 0 ≤ r ∧ r^2 = nsq x := ⟨_, sqrt_nonneg _, sq_sqrt (nsq0 x)⟩
  have q : (x.1:ℝ)^2 ≤ r^2 ∧ (x.2.1:ℝ)^2 ≤ r^2 ∧ (x.2.2:ℝ)^2 ≤ r^2 := by rw [E, nsq]; /-> ⊢ ↑x.1 ^ 2 ≤ ↑x.1 ^ 2 + ↑x.2.1 ^ 2 + ↑x.2.2 ^ 2 ∧ ↑x.2.1 ^ 2 ≤ ↑x.1 ^ 2 + ↑x.2.1 ^ 2 + ↑x.2.2 ^ 2 ∧ ↑x.2.2 ^ 2 ≤ ↑x.1 ^ 2 + ↑x.2.1 ^ 2 + ↑x.2.2 ^ 2 -/ and_intros <;> nlinarith only []
  have k {a : ℤ} (h : (a:ℝ)^2 ≤ r^2) : a.natAbs ≤ r := by simpa using abs_le_of_sq_le_sq h r0
  have R : 64 ≤ r := by
    simp only [mem_bx, not_and_or, not_le] at h
    --> h : 63 < x.1.natAbs ∨ 63 < x.2.1.natAbs ∨ 63 < x.2.2.natAbs
    rcases h with h | h | h; grw [← k q.1]; rotate_left; grw [← k q.2.1]; rotate_left; grw [← k q.2.2]; /-> h : 63 < x.2.2.natAbs  ⊢ 64 ≤ ↑x.2.2.natAbs -/ all_goals exact mod_cast h
  have W {a : ℤ} (h : (a:ℝ)^2 ≤ r^2) : 1/(2*r*(3*r)) ≤ w a.natAbs := by rw [e]; /-> ⊢ 1 / (2 * r * (3 * r)) ≤ 1 / ((↑a.natAbs + 64) * (↑a.natAbs + 65)) -/ gcongr <;> linarith [k h]
  have := w0 x.2.1.natAbs; have := w0 x.2.2.natAbs
  --> this✝ : 0 ≤ w x.2.1.natAbs;  this : 0 ≤ w x.2.2.natAbs
  grw [← W q.1, ← W q.2.1, ← W q.2.2]
  --> ⊢ |Qop Vf x| ≤ 3e-10 * (1 / (2 * r * (3 * r)) * (1 / (2 * r * (3 * r)) * (1 / (2 * r * (3 * r)))))
  refine le_trans (le_of_eq ?_) (((abs_add_three _ _ _).trans (add_le_add_three (Q_one R q.1) (Q_one R q.2.1) (Q_one R q.2.2))).trans ?_)
  --> ⊢ |Qop Vf x| = |∑ j ∈ iv 10, qc j.natAbs * (1 / √(r ^ 2 - 2 * ↑x.1 * ↑j + ↑j ^ 2)) + (3 * ↑x.1 ^ 2 - r ^ 2) / r ^ 5 + (∑ j ∈ iv 10, qc j.natAbs * (1 / √(r ^ 2 - 2 * ↑x.2.1 * ↑j + ↑j ^ 2)) + (3 * ↑x.2.1 ^ 2 - r ^ 2) / r ^ 5) + (∑ j ∈ iv 10, qc j.natAbs * (1 / √(r ^ 2 - 2 * ↑x.2.2 * ↑j + ↑j ^ 2)) + (3 * ↑x.2.2 ^ 2 - r ^ 2) / r ^ 5)|
  · simp only [Qop, mul_add, sum_add_distrib, E, Vf, nsq, Prod.fst_sub, Prod.snd_sub]; push_cast; ring_nf; ring_nf
  --> ⊢ 4e-13 / r ^ 6 + 4e-13 / r ^ 6 + 4e-13 / r ^ 6 ≤ …
  · field_simp; /-> ⊢ 4e-13 * (1 + 1 + 1) * 2 ^ 3 * 3 ^ 3 ≤ 3e-10 -/ norm_num
def KS (x) := ∑ d ∈ Box 33, Sf d * Kf (x-d)
def Sv (u : Vec) := vec (u.support ×ˢ Box 33) (fun p => p.1+p.2) fun p => u p.1 * Sf p.2
theorem Bil_Sv (M h u) : Bil M h (Sv u) = Bil (fun x => ∑ d ∈ Box 33, Sf d * M (x-d)) h u := by
  nth_rw 1 [← trl0 h]; rw [trl, Sv, Bil_vec, Bil_eq]; /-> ⊢ ∑ i ∈ h.support, ∑ j ∈ u.support ×ˢ Box 33, h i * (u j.1 * Sf j.2) * M (i + 0 - (j.1 + j.2)) = ∑ x ∈ h.support, ∑ y ∈ u.support, h x * u y * ∑ d ∈ Box 33, Sf d * M (x - y - d) -/ simp only [sum_product, mul_sum, add_zero, sub_sub, mul_assoc]
theorem dl_Sv (h u) : Bil dl h (Sv u) = Bil Sf h u := by
  rw [Bil_Sv]; congr; ext x; /-> x : Pt  ⊢ ∑ d ∈ Box 33, Sf d * dl (x - d) = Sf x -/ simp +contextual [dl, sub_eq_zero, -mem_bx, Sf_out]
theorem dl_single (x a) (u : Vec) : Bil dl (.single x a) u = a * u x := by simpa [vec] using Bil_dl {x} id (fun _ => a) u
theorem Sv_apply (u x) : Sv u x = Bil Sf (.single x 1) u := by rw [← dl_Sv, dl_single, one_mul]
variable [FF]
theorem rho0 : 0 < rho := by linarith [f_rho.1]
@[simp] theorem Sf0 : Sf 0 = 1 := div_self rho0.ne'
theorem KS_dl : L1 (fun x => KS x - dl x) 1.43e-14 := by
  have a : L1 (lf Rn) _ := .supp (Box 44) (fun x h => by
    --> x : Pt;  h : x ∉ Box 44  ⊢ lf Rn x = 0
    have a : lf Sr x = 0 := (lf_Sr x).trans (QM_out x (by simp at h ⊢; /-> h : x.1.natAbs ≤ 44 → x.2.1.natAbs ≤ 44 → 44 < x.2.2.natAbs  ⊢ x.1.natAbs ≤ 33 → x.2.1.natAbs ≤ 33 → 33 < x.2.2.natAbs -/ omega))
    have b : lf RC x = 0 := sum_eq_zero fun _ _ => sum_eq_zero fun _ _ => sum_eq_zero fun _ _ => if_neg fun g => h (by
      --> x✝⁵ : ℤ;  x✝⁴ : x✝⁵ ∈ iv 21;  x✝³ : ℤ;  x✝² : x✝³ ∈ iv 21;  x✝¹ : ℤ;  x✝ : x✝¹ ∈ iv 21
      --> g : n2 x✝⁵.natAbs x✝³.natAbs x✝¹.natAbs < 484 ∧ n2 (↑x.1.natAbs - x✝⁵).natAbs (↑x.2.1.natAbs - x✝³).natAbs (↑x.2.2.natAbs - x✝¹).natAbs < 576
      --> ⊢ x ∈ Box 44
      have := n2_lt 22 g.1; have := n2_lt 24 g.2; rw [mem_bx]; /-> this✝ : x✝⁵.natAbs < 22 ∧ x✝³.natAbs < 22 ∧ x✝¹.natAbs < 22;  this : (↑x.1.natAbs - x✝⁵).natAbs < 24 ∧ (↑x.2.1.natAbs - x✝³).natAbs < 24 ∧ (↑x.2.2.natAbs - x✝¹).natAbs < 24  ⊢ x.1.natAbs ≤ 44 ∧ x.2.1.natAbs ≤ 44 ∧ x.2.2.natAbs ≤ 44 -/ omega)
    simp only [lf] at a b; simp [lf, Rn, Rc_eq, a, b, n2_zero]; rintro rfl; simp at h) ((sum_lf ..).trans_le f_box.1)
  --> a : L1 (lf Rn) 119e-16
  have b : L1 (fun x => if x ∈ Box 63 then lf Qo x else 0) _ := .supp (Box 63) (fun x h => if_neg h)
    ((sum_congr rfl fun x h => by rw [if_pos h]).trans_le ((sum_lf 63 Qo).trans_le f_box.2.1))
  --> b : L1 (fun x => if x ∈ Box 63 then lf Qo x else 0) 6e-15
  have c : L1 (lf Qo) 1.6e-14 := (b.add Q_tail).mono (fun x => by split_ifs <;> simp [← lf_QV, lf, Qo]; split_ifs <;> simp) ν!
  have d : L1 (fun x => ∑ d ∈ Box 23, lf Mk d * lf Qo (x-d)) 1.6e-15 := fun A => by
    --> A : Finset Pt  ⊢ ∑ x ∈ A, |(fun x => ∑ d ∈ Box 23, lf Mk d * lf Qo (x - d)) x| ≤ 16e-16
    grw [sum_le_sum fun _ _ => abs_sum_le_sum_abs .., sum_comm]; simp only [abs_mul, ← mul_sum]
    --> ⊢ ∑ x ∈ Box 23, |lf Mk x| * ∑ i ∈ A, |lf Qo (i - x)| ≤ 16e-16
    grw [sum_le_sum fun d _ => mul_le_mul_of_nonneg_left (c.shift d A) (abs_nonneg (lf Mk d)), ← sum_mul, (sum_lf 23 Mk).trans_le f_box.2.2]; /-> ⊢ 0.1 * 16e-15 ≤ 16e-16 -/ norm_num
  refine (a.add (d.mul (3/2) ν!)).mono (fun x => le_trans (le_of_eq ?_) (abs_add_le _ _)) ν!
  --> x : Pt  ⊢ |KS x - dl x| = |lf Rn x + 3 / 2 * ∑ d ∈ Box 23, lf Mk d * lf Qo (x - d)|
  have e : lf Rn x = lam * lf Sr x + 3/2 * lf RC x - dl x := by simp only [lf, Rn, Rc_eq, n2_zero, dl]
  have f : KS x = lam * ∑ d ∈ Box 33, Qop (lf Mk) d * dl (x-d) + 3/2 * ∑ d ∈ Box 33, Qop (lf Mk) d * Vf (x-d) := by
    sjoin; sc d _h; have := rho0; rw [Sf_eq, Kf]; /-> d : Pt;  _h : d ∈ Box 33;  this : 0 < rho  ⊢ Qop (lf Mk) d / rho * (rho * (lam * dl (x - d) + 3 / 2 * Vf (x - d))) = lam * (Qop (lf Mk) d * dl (x - d)) + 3 / 2 * (Qop (lf Mk) d * Vf (x - d)) -/ field_simp
  rw [e, f, conv_S Vf, lf_RC, lf_Sr, sum_eq_single x (fun _ _ h => by simp [dl, sub_eq_zero, h.symm]) fun h => by simp [QM_out x h]]
  --> ⊢ |lam * (Qop (lf Mk) x * dl (x - x)) + 3 / 2 * ∑ d ∈ Box 23, lf Mk d * Qop Vf (x - d) - dl x| = |lam * Qop (lf Mk) x + 3 / 2 * ∑ d ∈ Box 23, lf Mk d * (lf QV (x - d) - lf Qo (x - d)) - dl x + …|
  congr 1; simp only [mul_sub, sum_sub_distrib, lf_QV, dl, sub_self, if_true]; /-> ⊢ (lam * (Qop (lf Mk) x * 1) + … - if x = 0 then 1 else 0) = (lam * Qop (lf Mk) x + (3 / 2 * ∑ x_1 ∈ Box 23, lf Mk x_1 * Qop Vf (x - x_1) - 3 / 2 * ∑ x_1 ∈ Box 23, lf Mk x_1 * lf Qo (x - x_1)) - if x = 0 then 1 else 0) + … -/ ring
theorem K_psd (f) : 0 ≤ Bil Kf f f := by
  have a : 0 ≤ Bil dl f f := by nth_rw 1 [← trl0 f]; simp only [trl, Bil_dl, add_zero, ← sq]; /-> ⊢ 0 ≤ ∑ x ∈ f.support, f x ^ 2 -/ positivity
  refine (mul_nonneg rho0.le (b := lam * Bil dl f f + 3/2 * Bil Vf f f) (by nlinarith [V_psd f, f_rho.2.2.1])).trans_eq ?_
  --> ⊢ rho * (lam * ((Bil dl) f) f + 3 / 2 * ((Bil Vf) f) f) = ((Bil Kf) f) f
  simp only [Bil_eq, Kf]; sjoin; /-> ⊢ ∑ x ∈ f.support, ∑ i ∈ f.support, rho * (lam * (f x * f i * dl (x - i)) + 3 / 2 * (f x * f i * Vf (x - i))) = ∑ x ∈ f.support, ∑ y ∈ f.support, f x * f y * (rho * (lam * dl (x - y) + 3 / 2 * Vf (x - y))) -/ sring
theorem K_cs (f g) : |Bil Kf f g| ≤ (Bil Kf f f + Bil Kf g g)/2 := by
  have a := K_psd (f+g); have b := K_psd (f-g); simp [Bil_symm Kf_neg g f] at a b; /-> a : 0 ≤ ((Bil Kf) f) f + ((Bil Kf) f) g + (((Bil Kf) f) g + ((Bil Kf) g) g);  b : ((Bil Kf) f) g ≤ ((Bil Kf) f) f - ((Bil Kf) f) g + ((Bil Kf) g) g -/ exact abs_le.2 ⟨ℓ!, ℓ!⟩
theorem K0_ (h u) : |Bil Kf h (Sv u) - Bil dl h u| ≤ 7.2e-15 * (Bil Kf h h + Bil Kf (Sv u) (Sv u)) := by
  have B : BddAbove (Set.range fun a => |Bil dl (trl a h) u|) := ⟨∑ x ∈ h.support, ∑ y ∈ u.support, |h x * u y|, Set.forall_mem_range.2 fun a => by
    --> a : Pt  ⊢ |((Bil dl) (trl a h)) u| ≤ ∑ x ∈ h.support, ∑ y ∈ u.support, |h x * u y|
    nth_rw 1 [← trl0 u]; rw [Bil_trl, Bil_eq, ← norm_eq_abs]; (iterate 2 refine norm_sum_le_of_le _ fun _ _ => ?_); unfold dl; split_ifs <;> simp; /-> x✝² : x✝³ ∈ h.support;  x✝ : x✝¹ ∈ u.support;  h✝ : ¬x✝³ - x✝¹ + a - 0 = 0  ⊢ 0 ≤ |h x✝³| * |u x✝¹| -/ positivity⟩
  have le := le_ciSup B; set m := ⨆ a, |Bil dl (trl a h) u|
  have m0 : 0 ≤ m := le_trans π! (le 0)
  have H (a) : |Bil Kf (trl a h) (Sv u) - Bil dl (trl a h) u| ≤ 1.43e-14 * m := by
    grw [← KS_dl (image₂ (· + a - ·) h.support u.support), sum_mul]
    --> ⊢ … ≤ ∑ i ∈ image₂ (fun x1 x2 => x1 + a - x2) h.support u.support, |(fun x => KS x - dl x) i| * m
    refine le_trans (le_of_eq ?_) (norm_sum_le_of_le _ (f := fun d => (KS d - dl d) * Bil dl (trl (a-d) h) u) fun d _ => by grw [norm_eq_abs, abs_mul, le])
    --> ⊢ … = ‖∑ b ∈ …, (KS b - dl b) * ((Bil dl) (trl (a - b) h)) u‖
    rw [Bil_Sv, norm_eq_abs]; congr 1
    --> ⊢ ((Bil fun x => ∑ d ∈ Box 33, Sf d * Kf (x - d)) (trl a h)) u - ((Bil dl) (trl a h)) u = …
    have e (M a) : Bil M (trl a h) u = ∑ x ∈ h.support, ∑ y ∈ u.support, h x * u y * M (x+a-y) := by
      nth_rw 1 [← trl0 u]; /-> ⊢ ((Bil M) (trl a h)) (trl 0 u) = ∑ x ∈ h.support, ∑ y ∈ u.support, h x * u y * M (x + a - y) -/ simp only [trl, Bil_vec, add_zero]
    simp only [e]; sjoin; simp only [sum_comm (s := image₂ ..)]; sc x hx; sc y hy
    --> x : Pt;  hx : x ∈ h.support;  y : Pt;  hy : y ∈ u.support
    --> ⊢ ∑ i ∈ Box 33, h x * u y * (Sf i * Kf (x + a - y - i)) - h x * u y * dl (x + a - y) = ∑ x_1 ∈ …, (KS x_1 - dl x_1) * (h x * u y * dl (x + (a - x_1) - y))
    rw [sum_eq_single_of_mem (x+a-y) (mem_image₂_of_mem (f := (· + a - ·)) hx hy) fun d _ g => by simp [dl, show x+(a-d)-y ≠ 0 by grind], show x+(a-(x+a-y))-y = 0 by abel]
    --> ⊢ … = (KS (x + a - y) - dl (x + a - y)) * (h x * u y * dl 0)
    simp only [dl, KS, if_true, ← mul_sum]; /-> ⊢ (h x * u y * ∑ i ∈ Box 33, Sf i * Kf (x + a - y - i) - h x * u y * if x + a - y = 0 then 1 else 0) = (∑ i ∈ Box 33, Sf i * Kf (x + a - y - i) - if x + a - y = 0 then 1 else 0) * (h x * u y * 1) -/ ring
  have : m ≤ (Bil Kf h h + Bil Kf (Sv u) (Sv u))/2 + 1.43e-14*m := ciSup_le fun a => by
    --> a : Pt  ⊢ |((Bil dl) (trl a h)) u| ≤ (((Bil Kf) h) h + ((Bil Kf) (Sv u)) (Sv u)) / 2 + 143e-16 * m
    have := K_cs (trl a h) (Sv u); simp only [Bil_trl, add_sub_cancel_right] at this
    --> this : |((Bil Kf) (trl a h)) (Sv u)| ≤ (((Bil fun x => Kf x) h) h + ((Bil Kf) (Sv u)) (Sv u)) / 2
    grw [← this, ← H a, ← abs_sub, sub_sub_cancel]
  have := H 0; rw [trl0] at this; /-> this : |((Bil Kf) h) (Sv u) - ((Bil dl) h) u| ≤ 143e-16 * m -/ linarith
theorem K2_ (u) : Bil Kf (Sv u) (Sv u) ≤ (1+1.45e-14) * Bil Sf u u := by
  have := le_of_abs_le (K0_ (Sv u) u); rw [Bil_symm dl_neg, dl_Sv] at this; /-> this : ((Bil Kf) (Sv u)) (Sv u) - ((Bil Sf) u) u ≤ 72e-16 * (((Bil Kf) (Sv u)) (Sv u) + ((Bil Kf) (Sv u)) (Sv u)) -/ linarith [K_psd (Sv u)]
theorem S_psd (u) : 0 ≤ Bil Sf u u := by linarith [K2_ u, K_psd (Sv u)]
theorem K1_ (h u) : 2 * Bil dl h u ≤ Bil Sf u u + dK * Bil Kf h h := by
  have k := le_of_abs_le (K_cs ((1+2.9e-14:ℝ) • h) (Sv u))
  --> k : ((Bil Kf) ((1 + 29e-15) • h)) (Sv u) ≤ (((Bil Kf) ((1 + 29e-15) • h)) ((1 + 29e-15) • h) + ((Bil Kf) (Sv u)) (Sv u)) / 2
  have := neg_le_of_abs_le (K0_ ((1+2.9e-14:ℝ) • h) u); simp only [map_smul, LinearMap.smul_apply, smul_eq_mul] at this k
  --> this : -(72e-16 * ((1 + 29e-15) * ((1 + 29e-15) * ((Bil Kf) h) h) + ((Bil Kf) (Sv u)) (Sv u))) ≤ (1 + 29e-15) * ((Bil Kf) h) (Sv u) - (1 + 29e-15) * ((Bil dl) h) u
  --> k : (1 + 29e-15) * ((Bil Kf) h) (Sv u) ≤ ((1 + 29e-15) * ((1 + 29e-15) * ((Bil Kf) h) h) + ((Bil Kf) (Sv u)) (Sv u)) / 2
  unfold dK; /-> ⊢ 2 * ((Bil dl) h) u ≤ ((Bil Sf) u) u + 1.000000000000044 * ((Bil Kf) h) h -/ linarith [K2_ u, K_psd h, S_psd u, k]
theorem S_coer (u : Vec) (x) : u x^2 ≤ 2 * Bil Sf u u := by
  have := K1_ (.single x (u x/2)) u; rw [dl_single, Bil_single, sub_self, dK] at this
  --> this : 2 * (u x / 2 * u x) ≤ ((Bil Sf) u) u + 1.000000000000044 * (u x / 2 * (u x / 2) * Kf 0)
  have k : Kf 0 ≤ 1.9 := by simp [Kf, dl, Vf, nsq]; /-> ⊢ rho * lam ≤ 1.9 -/ nlinarith [f_rho.2.1, f_rho.2.2.2.1, rho0]
  nlinarith [sq_nonneg (u x)]
omit [FF] in
theorem S_L1 : L1 Sf S1 := .supp _ Sf_out (sum_lf ..).le
theorem S_le (x) : |Sf x| ≤ 3 := by simpa using (S_L1 {x}).trans f_dim.2.2.2.2.1

end
end

section -- A.Gauss


/-! The Gaussian dual of the gas. -/
noncomputable section
open Finset Real Numerics MeasureTheory
theorem card_Box (r) : #(Box r) = (2*r+1)^3 := by
  simp only [Box, card_product, show #(iv r) = 2*r+1 by simp [iv]; omega]; /-> ⊢ (2 * r + 1) * ((2 * r + 1) * (2 * r + 1)) = (2 * r + 1) ^ 3 -/ ring
def On (A : Finset Pt) (u : Vec) := ∀ x ∉ A, u x = 0
theorem On_vec (A a) : On A (vec A id a) := fun x h => by simp [vec_id, h]
theorem On.dot {A u} (h : On A u) (g) : Bil dl u g = ∑ x ∈ A, u x * g x := by simpa [vec_self h] using Bil_dl A id u g
theorem On.Sv {A u} (h : On A u) (x) : Sv u x = ∑ y ∈ A, Sf (x-y) * u y := by
  nth_rw 1 [Sv_apply, ← vec_self h]; /-> ⊢ ((Bil Sf) fun₀ | x => 1) (vec A id ⇑u) = ∑ y ∈ A, Sf (x - y) * u y -/ simp [vec, mul_comm]
def SM (A : Finset Pt) : Matrix A A ℝ := .of fun x y => Sf (x-y)
def exv {A : Finset Pt} (a : A → ℝ) : Vec := vec univ Subtype.val a
@[simp] theorem exv_apply {A : Finset Pt} (a) (x : A) : @exv A a x = a x := by simp [exv, vec_apply]
theorem On_exv {A} (a) : On A (@exv A a) := fun x h => by rw [exv, vec_apply]; /-> ⊢ (∑ i, if ↑i = x then a i else 0) = 0 -/ exact sum_eq_zero (by grind)
theorem SM_mul {A : Finset Pt} {u} (h : On A u) : (SM A).mulVec (A.restrict u) = A.restrict (Sv u) := by
  ext x; /-> x : ↥A  ⊢ (SM A).mulVec (A.restrict ⇑u) x = A.restrict (⇑(Sv u)) x -/ exact Eq.trans (by exact sum_coe_sort A fun y => Sf (x-y) * u y) (h.Sv x).symm
theorem dot_res (A : Finset Pt) (u v : Pt → ℝ) : A.restrict u ⬝ᵥ A.restrict v = ∑ x ∈ A, u x * v x := sum_coe_sort A (u*v)
theorem SM_quad {A u v} (h : On A u) (g : On A v) : A.restrict u ⬝ᵥ (SM A).mulVec (A.restrict v) = Bil Sf u v := by
  rw [SM_mul g, dot_res, ← h.dot, dl_Sv]
theorem res_exv {A : Finset Pt} (a) : A.restrict (@exv A a) = a := by ext; /-> x✝ : ↥A  ⊢ A.restrict (⇑(exv a)) x✝ = a x✝ -/ simp
def Cf (A : Finset Pt) : Finset Vec := A.finsupp fun _ => {0, qq, -qq}
theorem mem_Cf {A σ} : σ ∈ Cf A ↔ ∀ x, σ x = 0 ∨ x ∈ A ∧ (σ x = qq ∨ σ x = -qq) := by
  simp only [Cf, mem_finsupp_iff, subset_iff, Finsupp.mem_support_iff]; /-> ⊢ ((∀ ⦃x : Pt⦄, σ x ≠ 0 → x ∈ A) ∧ ∀ i ∈ A, σ i ∈ {0, qq, -qq}) ↔ … -/ grind
def zw (g : ℝ) := if g = 0 then 1 else zeta
def Av (A : Finset Pt) (f : Vec → ℝ) := ∑ σ ∈ Cf A, (∏ x ∈ A, zw (σ x)) * f σ
theorem Cf_ins {A x} (h : x ∉ A) {R : Type} [AddCommMonoid R] (f : Vec → R) : ∑ σ ∈ Cf (insert x A), f σ = ∑ σ ∈ Cf A, ∑ g ∈ {0, qq, -qq}, f (σ + .single x g) := by
  rw [← sum_product']; symm
  --> ⊢ ∑ x_1 ∈ Cf A ×ˢ {0, qq, -qq}, f (x_1.1 + fun₀ | x => x_1.2) = ∑ σ ∈ Cf (insert x A), f σ
  apply sum_nbij' (fun p : Vec × ℝ => p.1 + .single x p.2) (fun σ : Vec => (σ.erase x, σ x)) <;> simp only [mem_Cf, mem_product, Prod.mk.injEq, Prod.forall (α := Vec), Finsupp.ext_iff, Finsupp.add_apply, Finsupp.single_apply, Finsupp.erase_apply] <;> grind
theorem Cf_on {A σ} (h : σ ∈ Cf A) : On A σ := fun x g => by have := mem_Cf.1 h x; /-> this : σ x = 0 ∨ x ∈ A ∧ (σ x = qq ∨ σ x = -qq)  ⊢ σ x = 0 -/ tauto
theorem Av_add (A f g) : Av A (fun σ => f σ + g σ) = Av A f + Av A g := by simp [Av, mul_add, sum_add_distrib]
theorem Av_mul (A c f) : Av A (fun σ => c * f σ) = c * Av A f := by simp only [Av, mul_sum]; /-> ⊢ ∑ x ∈ Cf A, (∏ x_1 ∈ A, zw (x x_1)) * (c * f x) = ∑ i ∈ Cf A, c * ((∏ x ∈ A, zw (i x)) * f i) -/ sring
def bb (s : ℝ) := 1 - rho + rho * exp (1/(2*rho)) * cos (qq*s)
abbrev GA : Measure (Pt → ℝ) := .infinitePi fun _ => ga
def wg (A : Finset Pt) (v : Pt → ℝ) := exp ((∑ x ∈ A, v x * v x - ∑ x ∈ A, ∑ y ∈ A, v x * v y * Sf (x-y))/2)
def wb (A : Finset Pt) (v : Pt → ℝ) := (∏ x ∈ A, bb (v x)) * wg A v
@[fun_prop] theorem bb_m : Measurable bb := by unfold bb; /-> ⊢ Measurable fun s => 1 - rho + rho * rexp (1 / (2 * rho)) * cos (qq * s) -/ fun_prop
@[fun_prop] theorem wg_m (A) : Measurable (wg A) := by unfold wg; /-> ⊢ Measurable fun v => rexp ((∑ x ∈ A, v x * v x - ∑ x ∈ A, ∑ y ∈ A, v x * v y * Sf (x - y)) / 2) -/ fun_prop
@[fun_prop] theorem wb_m (A) : Measurable (wb A) := by unfold wb; /-> ⊢ Measurable fun v => (∏ x ∈ A, bb (v x)) * wg A v -/ fun_prop
theorem wg0 (A v) : 0 < wg A v := exp_pos _
def ZZ (A) := ∫ v, wb A v ∂GA
theorem ZZ_map (A : Finset Pt) (a) : ZZ (A.map (addRightEmbedding a)) = ZZ A := by
  … (left out)
  --> ⊢ ZZ (map (addRightEmbedding a) A) = ∫ (x : Pt → ℝ), wb A fun i => x (i + a) ∂Measure.infinitePi fun x => ga
  simp [ZZ, wb, wg]
variable [FF]
theorem qq0 : 0 < qq := by have := rho0; unfold qq; /-> this : 0 < rho  ⊢ 0 < 1 / √rho -/ positivity
theorem qq2 : qq^2 = 1/rho := by rw [qq, div_pow, sq_sqrt rho0.le, one_pow]
theorem zeta1 : 1 < zeta ∧ zeta < 1.44 := ⟨by linarith [f_rho.2.2.2.2.1], f_rho.2.2.2.2.2⟩
theorem zw1 (g) : 1 ≤ zw g := by have := zeta1; /-> this : 1 < zeta ∧ zeta < 1.44 -/ grind [zw]
theorem zws1 (A : Finset Pt) (σ : Vec) : 1 ≤ ∏ x ∈ A, zw (σ x) := one_le_prod fun _ _ => zw1 _
theorem Av_le {A} {f g : Vec → ℝ} (h : ∀ σ ∈ Cf A, f σ ≤ g σ) : Av A f ≤ Av A g := by
  sl σ k; have := zws1 A σ; /-> σ : Vec;  k : σ ∈ Cf A;  this : 1 ≤ ∏ x ∈ A, zw (σ x)  ⊢ (∏ x ∈ A, zw (σ x)) * f σ ≤ (∏ x ∈ A, zw (σ x)) * g σ -/ grw [h σ k]
theorem Av_one {A} {f : Vec → ℝ} (h : ∀ σ, 0 ≤ f σ) : f 0 ≤ Av A f :=
  le_trans (by simp [zw]) (single_le_sum (a := 0) (fun σ _ => by have := zws1 A σ; have := h σ; positivity) (by simp [mem_Cf]))
theorem sum_q {R : Type} [AddCommMonoid R] (f : ℝ → R) : ∑ g ∈ {0, qq, -qq}, f g = f 0 + (f qq + f (-qq)) := by
  have := qq0; /-> this : 0 < qq -/ rw [sum_insert (by grind), sum_pair ℓ!]
theorem Av_ins {A x} (h : x ∉ A) (f) : Av (insert x A) f = Av A fun σ => f (σ + .single x 0) + zeta * (f (σ + .single x qq) + f (σ + .single x (-qq))) := by
  rw [Av, Cf_ins h]; sc σ k
  --> σ : Vec;  k : σ ∈ Cf A
  --> ⊢ ∑ g ∈ {0, qq, -qq}, (∏ x_1 ∈ insert x A, zw ((σ + fun₀ | x => g) x_1)) * f (σ + fun₀ | x => g) = (∏ x ∈ A, zw (σ x)) * (fun σ => …) σ
  have H (g) : ∏ y ∈ insert x A, zw ((σ + .single x g : Vec) y) = zw g * ∏ y ∈ A, zw (σ y) := by
    rw [prod_insert h]; congr 1; simp [Cf_on k x h]; /-> ⊢ ∏ x_1 ∈ A, zw ((σ + fun₀ | x => g) x_1) = ∏ y ∈ A, zw (σ y) -/ exact prod_congr rfl fun y l => by simp [ne_of_mem_of_not_mem l h]
  simp only [H, sum_q]; rw [zw, if_pos rfl, zw, if_neg qq0.ne', zw, if_neg (by simp [qq0.ne'])]; /-> ⊢ (1 * ∏ y ∈ A, zw (σ y)) * f (σ + fun₀ | x => 0) + ((zeta * ∏ y ∈ A, zw (σ y)) * f (σ + fun₀ | x => qq) + (zeta * ∏ y ∈ A, zw (σ y)) * f (σ + fun₀ | x => -qq)) = (∏ y ∈ A, zw (σ y)) * (f (σ + fun₀ | x => 0) + …) -/ ring
theorem SM_pd (A) : (SM A).PosDef := by
  refine .of_dotProduct_mulVec_pos (by ext x y; simpa [SM] using Sf_neg (x-y)) fun a h => ?_
  --> a : ↥A → ℝ;  h : a ≠ 0  ⊢ 0 < star a ⬝ᵥ (SM A).mulVec a
  obtain ⟨x, h : a x ≠ 0⟩ := Function.ne_iff.1 h
  --> x : ↥A;  h : a x ≠ 0
  have := S_coer (exv a) x; rw [← SM_quad (On_exv a) (On_exv a), res_exv, exv_apply] at this
  --> this : a x ^ 2 ≤ 2 * a ⬝ᵥ (SM A).mulVec a
  rw [star_trivial]; /-> ⊢ 0 < a ⬝ᵥ (SM A).mulVec a -/ linarith [sq_pos_of_ne_zero h]
def Si (A : Finset Pt) : Vec →ₗ[ℝ] Vec := (∑ x : A, Finsupp.lsingle x.1 ∘ₗ .proj x) ∘ₗ (SM A)⁻¹.mulVecLin ∘ₗ .pi fun x => Finsupp.lapply x.1
theorem Si_eq (A h) : Si A h = exv ((SM A)⁻¹.mulVec (A.restrict h)) := by simp [Si, exv, vec]; /-> ⊢ (∑ c ∈ A.attach, fun₀ | ↑c => (SM A)⁻¹.mulVec ((LinearMap.pi fun x => Finsupp.lapply ↑x) h) c) = ∑ i ∈ A.attach, fun₀ | ↑i => (SM A)⁻¹.mulVec (A.restrict ⇑h) i -/ rfl
theorem Si_on (A h) : On A (Si A h) := Si_eq A h ▸ On_exv _
theorem SM_Si (A h) : (SM A).mulVec (A.restrict (Si A h)) = A.restrict h := by
  simp [Si_eq, res_exv, (SM_pd A).det_pos.ne']
theorem Sv_Si {A x} (g : x ∈ A) (h) : Sv (Si A h) x = h x := congrFun ((SM_mul (Si_on A h)).symm.trans (SM_Si A h)) ⟨x, g⟩
theorem On.Si {A u} (g : On A u) (h) : Bil Sf u (Si A h) = Bil dl u h := by
  rw [← dl_Sv, g.dot, g.dot]; sc x k; /-> x : Pt;  k : x ∈ A  ⊢ u x * (_root_.Sv ((_root_.Si A) h)) x = u x * h x -/ rw [Sv_Si k]
def EB (A) := (Bil Sf).compl₁₂ (Si A) (Si A)
theorem EB_eq (A h k) : EB A h k = Bil Sf (Si A h) (Si A k) := rfl
theorem EB_symm (A h k) : EB A h k = EB A k h := Bil_symm Sf_neg ..
theorem EB_dl (A h k) : EB A h k = Bil dl h (Si A k) := by rw [EB_symm, EB_eq, (Si_on A k).Si, Bil_symm dl_neg]
theorem EB0 (A h) : 0 ≤ EB A h h := S_psd _
theorem EB_Sv (A u k) : EB A (Sv u) k = Bil Sf u (Si A k) := by rw [EB_dl, Bil_symm dl_neg, dl_Sv, Bil_symm Sf_neg]
theorem Si_congr {A} {h k : Vec} (g : ∀ x ∈ A, h x = k x) : Si A h = Si A k := by
  rw [Si_eq, Si_eq]; congr 2; ext x; /-> x : ↥A  ⊢ A.restrict (⇑h) x = A.restrict (⇑k) x -/ exact g x x.2
theorem EB_K (A h) : EB A h h ≤ dK * Bil Kf h h := by linarith [K1_ h (Si A h), EB_dl A h h, EB_eq A h h]
theorem EB_ge {A u} (g : On A u) (h) : 2 * Bil dl u h - Bil Sf u u ≤ EB A h h := by
  have := S_psd (u - Si A h); simp [Bil_symm Sf_neg (Si A h) u, g.Si, ← EB_eq] at this; /-> this : ((Bil dl) u) h ≤ ((Bil Sf) u) u - ((Bil dl) u) h + ((EB A) h) h -/ linarith
theorem EB_res (A u) : Bil Sf (u - Si A (Sv u)) (u - Si A (Sv u)) = Bil Sf u u - EB A (Sv u) (Sv u) := by
  simp [Bil_symm Sf_neg (Si A _) u, ← EB_eq, ← EB_Sv A u]
def FA (A t) := Av A fun σ => exp (-EB A (σ+t) (σ+t)/2)
theorem FA1 (A) : 1 ≤ FA A 0 := le_trans (by simp) (Av_one fun _ => π!)
def CA (A : Finset Pt) := (1-rho)^#A/√(SM A).det
theorem rho1 : 0 < 1-rho := by linarith [f_rho.2.1]
theorem CA0 (A) : 0 < CA A := by have := rho1; have := (SM_pd A).det_pos; unfold CA; /-> this✝ : 0 < 1 - rho;  this : 0 < (SM A).det  ⊢ 0 < (1 - rho) ^ #A / √(SM A).det -/ positivity
def EV (A : Finset Pt) (a b : Vec) (v : Pt → ℝ) := Complex.exp ((∑ x ∈ A, v x * a x : ℝ) + (∑ x ∈ A, v x * b x : ℝ) * .I)
theorem wg_int (A a b) : ∫ v, wg A v * EV A a b v ∂GA = ((√(SM A).det)⁻¹ : ℝ) * Complex.exp (((EB A a a - EB A b b)/2 : ℝ) + EB A a b * .I) := by
  simp only [EB_eq, ← SM_quad (Si_on A _) (Si_on A _)]
  --> ⊢ … = ↑(√(SM A).det)⁻¹ * Complex.exp (↑((A.restrict ⇑((Si A) a) ⬝ᵥ (SM A).mulVec (A.restrict ⇑((Si A) a)) - A.restrict ⇑((Si A) b) ⬝ᵥ (SM A).mulVec (A.restrict ⇑((Si A) b))) / 2) + ↑(A.restrict ⇑((Si A) a) ⬝ᵥ (SM A).mulVec (A.restrict ⇑((Si A) b))) * Complex.I)
  rw [← gauss_mat (SM_pd A), ← integral_restrict_infinitePi (fun _ => ga) (by fun_prop)]
  --> ⊢ … = ∫ (y : Pt → ℝ), Complex.exp (↑((A.restrict y ⬝ᵥ A.restrict y - A.restrict y ⬝ᵥ (SM A).mulVec (A.restrict y)) / 2 + A.restrict y ⬝ᵥ …) + ↑(A.restrict y ⬝ᵥ …) * Complex.I) ∂Measure.infinitePi fun x => ga
  congr 1; ext v
  --> v : Pt → ℝ
  --> ⊢ ↑(wg A v) * EV A a b v = Complex.exp (↑((A.restrict v ⬝ᵥ A.restrict v - A.restrict v ⬝ᵥ (SM A).mulVec (A.restrict v)) / 2 + A.restrict v ⬝ᵥ …) + ↑(A.restrict v ⬝ᵥ …) * Complex.I)
  have := SM_quad (On_vec A v) (On_vec A v); rw [show A.restrict (vec A id v) = A.restrict v by ext; simp [vec_id], Bil_vec] at this
  --> this : A.restrict v ⬝ᵥ (SM A).mulVec (A.restrict v) = ∑ i ∈ A, ∑ j ∈ A, v i * v j * Sf (id i - id j)
  simp only [SM_Si, this, dot_res, wg, EV, Complex.ofReal_exp, ← Complex.exp_add, Complex.ofReal_add, add_assoc, id]
theorem bb_eq (s) : bb s = (1-rho) * (1 + 2*zeta*cos (qq*s)) := by have := rho1; unfold bb zeta; /-> this : 0 < 1 - rho  ⊢ 1 - rho + rho * rexp (1 / (2 * rho)) * cos (qq * s) = (1 - rho) * (1 + 2 * (rho * rexp (1 / (2 * rho)) / (2 * (1 - rho))) * cos (qq * s)) -/ field_simp
theorem bb_le (s) : |bb s| ≤ 2 := by
  have := zeta1.1
  --> this : 1 < zeta
  grw [bb_eq, abs_mul, abs_of_pos rho1, abs_add_le, abs_mul, abs_cos_le_one, abs_of_pos (a := 2*zeta) π!, zeta1.2, ← f_rho.1] <;> norm_num [rho1.le]
theorem wb_int (A a b) : ∫ v, wb A v * EV A a b v ∂GA = CA A * ∑ σ ∈ Cf A, (∏ x ∈ A, zw (σ x) : ℝ) * Complex.exp (((EB A a a - EB A (σ+b) (σ+b))/2 : ℝ) + EB A a (σ+b) * .I) := by
  have p (f : Pt → ℝ → ℂ) : ∑ σ ∈ Cf A, ∏ x ∈ A, f x (σ x) = ∏ x ∈ A, ∑ g ∈ {0, qq, -qq}, f x g := by
    induction A using Finset.induction with
    --> ⊢ ∑ σ ∈ Cf ∅, ∏ x ∈ ∅, f x (σ x) = ∏ x ∈ ∅, ∑ g ∈ {0, qq, -qq}, f x g
    | empty => simp [Cf]
    | insert x A h ih =>
      --> x : Pt;  h : x ∉ A;  ih : ∑ σ ∈ Cf A, ∏ x ∈ A, f x (σ x) = ∏ x ∈ A, ∑ g ∈ {0, qq, -qq}, f x g
      --> ⊢ ∑ σ ∈ Cf (insert x A), ∏ x ∈ insert x A, f x (σ x) = ∏ x ∈ insert x A, ∑ g ∈ {0, qq, -qq}, f x g
      rw [Cf_ins h, prod_insert h, ← ih, mul_sum]; sc σ k; rw [sum_mul]; sc g _h
      --> σ : Vec;  k : σ ∈ Cf A;  g : ℝ;  _h : g ∈ {0, qq, -qq}
      --> ⊢ ∏ x_1 ∈ insert x A, f x_1 ((σ + fun₀ | x => g) x_1) = f x g * ∏ x ∈ A, f x (σ x)
      rw [prod_insert h]; congr 1; simp [Cf_on k x h]; /-> ⊢ ∏ x_1 ∈ A, f x_1 ((σ + fun₀ | x => g) x_1) = ∏ x ∈ A, f x (σ x) -/ exact prod_congr rfl fun y l => by simp [ne_of_mem_of_not_mem l h]
  have e (v) : wb A v * EV A a b v = ∑ σ ∈ Cf A, (∏ x ∈ A, (1-rho)*zw (σ x) : ℂ) * (wg A v * EV A a (σ+b) v) := by
    simp only [mul_left_comm _ (wg A v : ℂ), ← mul_sum, wb, EV]; push_cast; rw [mul_right_comm, mul_comm]; congr 1
    --> ⊢ (∏ i ∈ A, ↑(bb (v i))) * Complex.exp (∑ x ∈ A, ↑(v x) * ↑(a x) + (∑ x ∈ A, ↑(v x) * ↑(b x)) * Complex.I) = ∑ x ∈ Cf A, (∏ x_1 ∈ A, (1 - ↑rho) * ↑(zw (x x_1))) * Complex.exp (∑ x ∈ A, ↑(v x) * ↑(a x) + (∑ x_1 ∈ A, ↑(v x_1) * ↑((⇑x + ⇑b) x_1)) * Complex.I)
    sjoin; simp only [Complex.exp_sum, ← prod_mul_distrib, Pi.add_apply]
    --> ⊢ ∏ x ∈ A, ↑(bb (v x)) * Complex.exp (↑(v x) * ↑(a x) + ↑(v x) * ↑(b x) * Complex.I) = ∑ x ∈ Cf A, ∏ x_1 ∈ A, (1 - ↑rho) * ↑(zw (x x_1)) * Complex.exp (↑(v x_1) * ↑(a x_1) + ↑(v x_1) * ↑(x x_1 + b x_1) * Complex.I)
    rw [p fun x g => (1-rho)*zw g * Complex.exp (v x*a x + v x*(g+b x:ℝ) * .I)]; refine prod_congr rfl fun x _ => ?_
    --> x : Pt;  x✝ : x ∈ A
    --> ⊢ … = ∑ g ∈ {0, qq, -qq}, (1 - ↑rho) * ↑(zw g) * Complex.exp (↑(v x) * ↑(a x) + ↑(v x) * ↑(g + b x) * Complex.I)
    simp only [sum_q, bb_eq, zw, neg_eq_zero, qq0.ne']; push_cast; simp only [Complex.cos, mul_add, add_mul, Complex.exp_add, mul_zero, zero_mul, Complex.exp_zero]; ring_nf
  simp only [e]; rw [integral_finsetSum _ fun σ _ => (Integrable.of_integral_ne_zero (by simp [wg_int, sqrt_eq_zero', (SM_pd A).det_pos])).const_mul _, mul_sum]
  --> ⊢ ∑ i ∈ Cf A, ∫ (a_1 : Pt → ℝ), (∏ x ∈ A, (1 - ↑rho) * ↑(zw (i x))) * (↑(wg A a_1) * EV A a (i + b) a_1) ∂GA = ∑ i ∈ Cf A, ↑(CA A) * (↑(∏ x ∈ A, zw (i x)) * Complex.exp (↑((((EB A) a) a - ((EB A) (i + b)) (i + b)) / 2) + ↑(((EB A) a) (i + b)) * Complex.I))
  sc σ _h; rw [integral_const_mul, wg_int, CA, prod_mul_distrib, prod_const]; push_cast; /-> σ : Vec;  _h : σ ∈ Cf A  ⊢ ((1 - ↑rho) ^ #A * ∏ x ∈ A, ↑(zw (σ x))) * ((↑√(SM A).det)⁻¹ * Complex.exp ((↑(((EB A) a) a) - ↑(((EB A) (σ + b)) (σ + b))) / 2 + ↑(((EB A) a) (σ + b)) * Complex.I)) = (1 - ↑rho) ^ #A / ↑√(SM A).det * ((∏ x ∈ A, ↑(zw (σ x))) * Complex.exp ((↑(((EB A) a) a) - ↑(((EB A) (σ + b)) (σ + b))) / 2 + ↑(((EB A) a) (σ + b)) * Complex.I)) -/ ring
theorem ZZ_eq (A) : ZZ A = CA A * FA A 0 := by
  apply Complex.ofReal_injective; rw [ZZ, ← integral_complex_ofReal]; /-> ⊢ ∫ (x : Pt → ℝ), ↑(wb A x) ∂GA = ↑(CA A * FA A 0) -/ simpa [EV, FA, Av] using wb_int A 0 0
theorem ZZ0 (A) : 0 < ZZ A := by have := CA0 A; have := FA1 A; rw [ZZ_eq]; /-> this✝ : 0 < CA A;  this : 1 ≤ FA A 0  ⊢ 0 < CA A * FA A 0 -/ positivity
theorem wb_le (A a b) : ‖∫ v, wb A v * EV A a b v ∂GA‖ ≤ CA A * (exp (EB A a a/2) * FA A b) := by
  have := CA0 A
  --> this : 0 < CA A
  rw [wb_int, norm_mul, Complex.norm_of_nonneg this.le, FA, ← Av_mul]; gcongr
  --> ⊢ ‖∑ σ ∈ Cf A, ↑(∏ x ∈ A, zw (σ x)) * Complex.exp (↑((((EB A) a) a - ((EB A) (σ + b)) (σ + b)) / 2) + ↑(((EB A) a) (σ + b)) * Complex.I)‖ ≤ Av A fun σ => rexp (((EB A) a) a / 2) * rexp (-((EB A) (σ + b)) (σ + b) / 2)
  refine norm_sum_le_of_le _ fun σ _ => le_of_eq ?_
  --> σ : Vec;  x✝ : σ ∈ Cf A  ⊢ ‖…‖ = (∏ x ∈ A, zw (σ x)) * (fun σ => …) σ
  rw [norm_mul, Complex.norm_of_nonneg (by linarith [zws1 A σ]), Complex.norm_exp, ← Complex.mk_eq_add_mul_I]; simp only [← exp_add]; congr 2; /-> ⊢ (((EB A) a) a - ((EB A) (σ + b)) (σ + b)) / 2 = ((EB A) a) a / 2 + -((EB A) (σ + b)) (σ + b) / 2 -/ ring
theorem wg_intb (A C) : Integrable (fun v => wg A v * exp (C * ∑ x ∈ A, |v x|)) GA := by
  have := (MeasurePreserving.mk A.measurable_restrict (Measure.infinitePi_map_restrict fun _ => ga)).integrable_comp_of_integrable (Integrable.fintype_prod fun _ : A => (intb_ga (c := 1/(8*(#A+1))) π!).mul_const (exp (2*(#A+1)*C^2)))
  --> this : Integrable ((fun x => ∏ i, rexp (x i ^ 2 / 2 - 1 / (8 * (↑(#A) + 1)) * x i ^ 2) * rexp (2 * (↑(#A) + 1) * C ^ 2)) ∘ A.restrict) (Measure.infinitePi fun x => ga)
  refine this.mono' (by fun_prop) (.of_forall fun v => ?_)
  --> v : Pt → ℝ
  --> ⊢ ‖wg A v * rexp (C * ∑ x ∈ A, |v x|)‖ ≤ ((fun x => ∏ i, rexp (x i ^ 2 / 2 - 1 / (8 * (↑(#A) + 1)) * x i ^ 2) * rexp (2 * (↑(#A) + 1) * C ^ 2)) ∘ A.restrict) v
  simp only [wg, ← exp_add, ← exp_sum, Function.comp, norm_eq_abs, abs_exp, exp_le_exp]
  --> ⊢ (∑ x ∈ A, v x * v x - ∑ x ∈ A, ∑ y ∈ A, v x * v y * Sf (x - y)) / 2 + C * ∑ x ∈ A, |v x| ≤ ∑ x, (A.restrict v x ^ 2 / 2 - 1 / (8 * (↑(#A) + 1)) * A.restrict v x ^ 2 + 2 * (↑(#A) + 1) * C ^ 2)
  have a := sum_le_card_nsmul A (v ·^2) _ fun x h => by simpa only [vec_id, if_pos h] using S_coer (vec A id v) x
  --> a : ∑ x ∈ A, v x ^ 2 ≤ #A • (2 * ((Bil Sf) (vec A id v)) (vec A id v))
  have b : (∑ x ∈ A, v x^2)/(2*(#A+1)) ≤ Bil Sf (vec A id v) (vec A id v) := by rw [div_le_iff₀ π!]; rw [nsmul_eq_mul] at a; /-> a : ∑ x ∈ A, v x ^ 2 ≤ ↑(#A) * (2 * ((Bil Sf) (vec A id v)) (vec A id v))  ⊢ ∑ x ∈ A, v x ^ 2 ≤ ((Bil Sf) (vec A id v)) (vec A id v) * (2 * (↑(#A) + 1)) -/ linarith [S_psd (vec A id v)]
  simp only [Bil_vec, id] at b; grw [← b]; sjoin; rw [← sum_coe_sort]; sl x _h
  --> b : (∑ x ∈ A, v x ^ 2) / (2 * (↑(#A) + 1)) ≤ ∑ x ∈ A, ∑ x_1 ∈ A, v x * v x_1 * Sf (x - x_1);  x : ↥A
  --> _h : x ∈ univ
  --> ⊢ (v ↑x * v ↑x - v ↑x ^ 2 / (2 * (↑(#A) + 1))) / 2 + C * |v ↑x| ≤ … + 2 * (↑(#A) + 1) * C ^ 2
  simp only [restrict]; field_simp; /-> ⊢ (v ↑x ^ 2 * (2 * (↑(#A) + 1) - 1) + 2 ^ 2 * (↑(#A) + 1) * C * |v ↑x|) * 8 ≤ 2 * (v ↑x ^ 2 * ((↑(#A) + 1) * 8 - 2) + 2 ^ 2 * (↑(#A) + 1) ^ 2 * C ^ 2 * 8) -/ linarith [sq_nonneg (|v x| - 4*(#A+1)*C), sq_abs (v x)]

end
end

section -- A.Slope

/-! The maximum principle. -/
noncomputable section
open Finset Real Numerics MeasureTheory
def clT (i : ℕ) (D m g : ℝ) := exp (g*(m-g/2)/D) * ((g-m)/D - cS i/4096 + cA i*exp (cC i*cK i) - cA i*exp (cK i*(cK i/2 - g + (g-m-cK i/2)/D)))
def clS (i D m) := clT i D m 0 + zeta * (clT i D m qq + clT i D m (-qq))
def HI (f : ℝ → ℝ) (c : ℝ) := Integrable f ga ∧ ∫ x, f x ∂ga = c
theorem HI.add {f g c d} (h : HI f c) (k : HI g d) : HI (fun x => f x + g x) (c+d) := ⟨h.1.add k.1, by rw [integral_add h.1 k.1, h.2, k.2]⟩
theorem HI.mul {f c} (h : HI f c) (d) : HI (fun x => d * f x) (d*c) := ⟨h.1.const_mul _, by rw [integral_const_mul, h.2]⟩
theorem HI.cg {f g c d} (h : HI f c) (e : ∀ x, f x = g x) (k : c = d) : HI g d := funext e ▸ k ▸ h
theorem HI_Mg (n z) : HI (fun x => x^n * (exp (z.re*x) * cos (z.im*x))) (Mg n z).re :=
  HI.cg ⟨(Mg_int n z).re, integral_re (Mg_int n z)⟩ (by simp [← Complex.ofReal_pow, Complex.exp_re]) rfl
theorem HI_lin (a b c k : ℝ) : HI (fun x => (a+b*x) * exp (c+k*x)) ((a+b*k) * exp (c+k^2/2)) := by
  refine ((((HI_Mg 0 k).mul a).add ((HI_Mg 1 k).mul b)).mul (exp c)).cg (fun x => by simp [exp_add]; ring) ?_
  --> ⊢ rexp c * (a * (Mg 0 ↑k).re + b * (Mg 1 ↑k).re) = (a + b * k) * rexp (c + k ^ 2 / 2)
  rw [Mg_rec, Mg0]; norm_cast; simp [exp_add]; /-> ⊢ rexp c * (a * rexp (k ^ 2 / 2) + b * (k * rexp (k ^ 2 / 2))) = (a + b * k) * (rexp c * rexp (k ^ 2 / 2)) -/ ring
theorem Av_neg (A f) : Av A f = Av A fun σ => f (-σ) := sum_equiv (.neg _) (by simp [mem_Cf, neg_eq_iff_eq_neg, or_comm]) (by simp [zw])
variable [FF]
theorem cls_base {i} (h0 : 0 < i) (h : i < NC) (D1 : cD i ≤ 1) (m) : clS i (cD i) m < 0 := by
  obtain ⟨D, k, a, -, e, a1, a2, b1, b2, c1, c2, H⟩ := (f_cls i h).resolve_left h0.ne'
  --> D : 0.5 < cD i;  k : 0 < cK i;  a : 0 < cA i;  e : cA i * rexp (cC i * cK i) ≤ 1
  --> a1 : slA i 0 (-5) < slE i 0 (-5);  a2 : 1 ≤ cK i * slE i 0 (-5);  b1 : slA i qq (-5) < slE i qq (-5)
  --> b2 : 1 ≤ cK i * slE i qq (-5);  c1 : slA i (-qq) (-5) < slE i (-qq) (-5)
  --> c2 : 1 ≤ cK i * slE i (-qq) (-5)
  --> H : ∀ j < 1600, slS i (↑j / 160 - 5) 0 < 0 ∧ slS i (↑j / 160 - 5) (1 / 160) < 0
  have z := zeta1.1; have q0 := qq0
  --> z : 1 < zeta;  q0 : 0 < qq
  have q : qq ≤ 1.4 := le_of_sq_le_sq (by grw [qq2, ← f_rho.1]; norm_num) ν!
  have T (h : ∀ g ∈ [0, qq, -qq], slA i g m < slE i g m) : clS i (cD i) m < 0 := by
    have k (g k) : clT i (cD i) m g < 0 := mul_neg_of_pos_of_neg π! (sub_neg.2 (h g k))
    exact add_neg (k _ (by simp)) (mul_neg_of_pos_of_neg π! (add_neg (k _ (by simp)) (k _ (by simp))))
  have A (g m y) : slA i g (m+y) = slA i g m - y/cD i := by unfold slA; /-> ⊢ (g - (m + y)) / cD i - ↑(cS i) / 4096 + cA i * rexp (cC i * cK i) = (g - m) / cD i - ↑(cS i) / 4096 + cA i * rexp (cC i * cK i) - y / cD i -/ ring
  have E (g m y) : slE i g (m+y) = slE i g m * exp (-cK i*(y/cD i)) := by simp only [slE, mul_assoc, ← exp_add]; /-> ⊢ cA i * rexp (cK i * (cK i / 2 - g + (g - (m + y) - cK i / 2) / cD i)) = cA i * rexp (cK i * (cK i / 2 - g + (g - m - cK i / 2) / cD i) + -cK i * (y / cD i)) -/ ring_nf
  have E0 (g m) : 0 < slE i g m := mul_pos a π!
  by_cases! l : m < -5
  --> l : m < -5
  · refine T fun g h => ?_
    --> g : ℝ;  h : g ∈ [0, qq, -qq]  ⊢ slA i g m < slE i g m
    obtain ⟨a, b⟩ : slA i g (-5) < slE i g (-5) ∧ 1 ≤ cK i*slE i g (-5) := by simp at h; /-> h : g = 0 ∨ g = qq ∨ g = -qq -/ rcases h with rfl | rfl | rfl <;> exact ⟨‹_›, ‹_›⟩
    rw [show m = -5+(m+5) by ring, A, E]; have := E0 g (-5); grw [← add_one_le_exp]
    --> this : 0 < slE i g (-5)
    --> ⊢ slA i g (-5) - (m + 5) / cD i < slE i g (-5) * (-cK i * ((m + 5) / cD i) + 1)
    nlinarith only [a, b, div_neg_of_neg_of_pos (a := m+5) (b := cD i) ℓ! π!]
  --> l : -5 ≤ m
  by_cases! r : 5 ≤ m
  --> r : 5 ≤ m
  · refine T fun g h => lt_of_le_of_lt ?_ (E0 ..)
    --> g : ℝ;  h : g ∈ [0, qq, -qq]  ⊢ slA i g m ≤ 0
    have : (g-m)/cD i ≤ -1 := (div_le_iff₀ π!).2 (by simp at h; /-> h : g = 0 ∨ g = qq ∨ g = -qq  ⊢ g - m ≤ -1 * cD i -/ rcases h with h | h | h <;> linarith)
    unfold slA; /-> ⊢ (g - m) / cD i - ↑(cS i) / 4096 + cA i * rexp (cC i * cK i) ≤ 0 -/ linarith [(cS i).cast_nonneg (α := ℝ)]
  --> r : m < 5
  obtain ⟨j, j1, j2⟩ : ∃ j : ℕ, j ≤ 160*(m+5) ∧ 160*(m+5) < j+1 := ⟨_, Nat.floor_le ℓ!, Nat.lt_floor_add_one _⟩
  obtain ⟨H1, H2⟩ := H j (by rify; /-> ⊢ ↑j < 1600 -/ linarith)
  --> H1 : slS i (↑j / 160 - 5) 0 < 0;  H2 : slS i (↑j / 160 - 5) (1 / 160) < 0
  obtain ⟨y, rfl, y0, y1⟩ : ∃ y : ℝ, m = j/160-5+y ∧ 0 ≤ y ∧ y ≤ 1/160 := ⟨m-(j/160-5), ℓ!, ℓ!, ℓ!⟩
  --> ⊢ clS i (cD i) (↑j / 160 - 5 + y) < 0
  generalize (j/160-5 : ℝ) = m at H1 H2 ⊢
  --> H1 : slS i m 0 < 0;  H2 : slS i m (1 / 160) < 0  ⊢ clS i (cD i) (m + y) < 0
  have B (g) (h : |g| ≤ 1.4) : clT i (cD i) (m+y) g ≤ slT i g m y := by
    change _ * (slA .. - slE ..) ≤ _
    --> ⊢ rexp (g * (m + y - g / 2) / cD i) * (slA i g (m + y) - slE i g (m + y)) ≤ slT i g m y
    rw [A, E, show g*(m+y-g/2)/cD i = g*(m-g/2)/cD i + g*(y/cD i) by ring, exp_add, mul_assoc]; refine mul_le_mul_of_nonneg_left ?_ π!
    --> ⊢ rexp (g * (y / cD i)) * (slA i g m - y / cD i - slE i g m * rexp (-cK i * (y / cD i))) ≤ slA i g m - slE i g m + y * (slA i g m * g - 1 - slE i g m * (g - cK i)) / cD i + (9 * |slA i g m| + 12) / 25600
    have u0 : 0 ≤ y/cD i := π!
    have u1 : y/cD i ≤ 1/80 := (div_le_iff₀ π!).2 ℓ!
    rw [mul_div_right_comm y]; generalize y/cD i = u at u0 u1 ⊢; generalize slA i g m = a
    --> u : ℝ;  u0 : 0 ≤ u;  u1 : u ≤ 1 / 80;  a : ℝ
    --> ⊢ rexp (g * u) * (a - u - slE i g m * rexp (-cK i * u)) ≤ a - slE i g m + u * (a * g - 1 - slE i g m * (g - cK i)) + (9 * |a| + 12) / 25600
    have gu : |g*u| ≤ 1.4/80 := by grw [abs_mul, h, abs_of_nonneg u0, u1]; /-> ⊢ 1.4 * (1 / 80) ≤ 1.4 / 80 -/ norm_num
    have r := (abs_exp_sub_one_sub_id_le (x := g*u) ℓ!).trans (sq_le_sq' (neg_le_of_abs_le gu) (le_of_abs_le gu))
    --> r : |rexp (g * u) - 1 - g * u| ≤ (1.4 / 80) ^ 2
    have := mul_le_mul_of_nonneg_left (add_one_le_exp (g*u + -cK i*u)) (E0 g m).le; rw [exp_add] at this
    --> this : slE i g m * (g * u + -cK i * u + 1) ≤ slE i g m * (rexp (g * u) * rexp (-cK i * u))
    linarith only [this, (le_abs_self _).trans ((abs_mul a _).trans_le (mul_le_mul_of_nonneg_left r π!)), mul_le_mul_of_nonneg_left (add_one_le_exp (g*u)) u0, mul_le_mul_of_nonneg_left (neg_le_of_abs_le gu) u0, u1, abs_nonneg a]
  refine lt_of_le_of_lt (b := slS i m y) (by unfold clS slS; gcongr <;> exact B _ (abs_le.2 ⟨ℓ!, ℓ!⟩)) ?_
  --> ⊢ slS i m y < 0
  rw [show slS i m y = (1-160*y)*slS i m 0 + 160*y*slS i m (1/160) by simp only [slS, slT]; ring]
  --> ⊢ (1 - 160 * y) * slS i m 0 + 160 * y * slS i m (1 / 160) < 0
  exact convex_Iio (𝕜 := ℝ) (0:ℝ) H1 H2 ℓ! ℓ! ℓ!
theorem cls_all {i D} (h0 : 0 < i) (h : i < NC) (D0 : cD i ≤ D) (D1 : D ≤ 1) (m) : clS i D m < 0 := by
  have p : 0 < cD i := by linarith [((f_cls i h).resolve_left h0.ne').1]
  have q : 0 < D := ℓ!
  obtain ⟨t, e⟩ : ∃ t, D⁻¹ = (cD i)⁻¹ - t^2 := ⟨√((cD i)⁻¹-D⁻¹), by rw [sq_sqrt (sub_nonneg.2 (by gcongr))]; /-> ⊢ D⁻¹ = (cD i)⁻¹ - ((cD i)⁻¹ - D⁻¹) -/ ring⟩
  have H (g) : HI (fun x => clT i (cD i) (cD i*(m/D+t*x)) g) (clT i D m g) := by
    refine ((HI_lin (g/cD i - m/D - cS i/4096 + cA i*exp (cC i*cK i)) (-t) (g*m/D-g^2/2/cD i) (g*t)).add (HI_lin (-cA i) 0 ((g-cK i)*m/D-(g-cK i)^2/2/cD i+cK i*(cK i/2-g)) ((g-cK i)*t))).cg (fun x => ?_) ?_
    --> x : ℝ
    --> ⊢ (g / cD i - m / D - ↑(cS i) / 4096 + cA i * rexp (cC i * cK i) + -t * x) * rexp (g * m / D - g ^ 2 / 2 / cD i + g * t * x) + (-cA i + 0 * x) * rexp ((g - cK i) * m / D - (g - cK i) ^ 2 / 2 / cD i + cK i * (cK i / 2 - g) + (g - cK i) * t * x) = …
    all_goals rw [clT, mul_sub (exp _), mul_left_comm (exp _), ← exp_add, mul_comm (exp _), zero_mul, add_zero, neg_mul (cA i), ← sub_eq_add_neg]; congr 2; rotate_left; congr 1; congr 1
    --> ⊢ g * m / D - g ^ 2 / 2 / cD i + g * t * x = g * (cD i * (m / D + t * x) - g / 2) / cD i
    (iterate 3 (field_simp; ring)); /-> ⊢ g * m / D - g ^ 2 / 2 / cD i + (g * t) ^ 2 / 2 = g * (m - g / 2) / D -/ all_goals simp only [div_eq_mul_inv, e]; ring
  have I := ((H 0).add (((H qq).add (H (-qq))).mul zeta))
  --> I : HI (fun x => clT i (cD i) (cD i * (m / D + t * x)) 0 + zeta * (clT i (cD i) (cD i * (m / D + t * x)) qq + clT i (cD i) (cD i * (m / D + t * x)) (-qq))) (clT i D m 0 + zeta * (clT i D m qq + clT i D m (-qq)))
  obtain ⟨x, k⟩ := exists_integral_le I.1
  --> x : ℝ
  --> k : ∫ (a : ℝ), clT i (cD i) (cD i * (m / D + t * a)) 0 + zeta * (clT i (cD i) (cD i * (m / D + t * a)) qq + clT i (cD i) (cD i * (m / D + t * a)) (-qq)) ∂ga ≤ clT i (cD i) (cD i * (m / D + t * x)) 0 + zeta * (clT i (cD i) (cD i * (m / D + t * x)) qq + clT i (cD i) (cD i * (m / D + t * x)) (-qq))
  exact (I.2.ge.trans k).trans_lt (cls_base h0 h ℓ! _)
theorem FA_max (A) (s : Pt → ℝ) (h : ∀ x ∈ A, 0 < s x) : ∃ t : Vec, ∀ u : Vec, FA A u/exp (∑ x ∈ A, s x * |u x|) ≤ FA A t/exp (∑ x ∈ A, s x * |t x|) := by
  have c (σ) : Continuous fun a : A → ℝ => EB A (σ + exv a) (σ + exv a) := by
    simp only [EB_eq, ← SM_quad (Si_on A _) (Si_on A _)]; simp only [Si_eq, res_exv]; simp only [restrict_def, Finsupp.add_apply, exv_apply]; /-> ⊢ Continuous fun a => ((SM A)⁻¹.mulVec fun x => σ ↑x + a x) ⬝ᵥ (SM A).mulVec ((SM A)⁻¹.mulVec fun x => σ ↑x + a x) -/ fun_prop
  let C := Av A 1
  obtain ⟨a, H⟩ := Continuous.exists_forall_ge' (f := fun a : A → ℝ => FA A (exv a)/exp (∑ x : A, s x * |a x|)) (by unfold FA Av; fun_prop (disch := simp)) 0 <| Filter.mem_cocompact'.2 ⟨_, isCompact_univ_pi fun x : A => isCompact_closedBall (0:ℝ) (C/s x), fun a g x _ => by
    --> a : ↥A → ℝ
    --> g : a ∈ {x | (fun x => FA A (exv x) / rexp (∑ x_1, s ↑x_1 * |x x_1|) ≤ FA A (exv 0) / rexp (∑ x, s ↑x * |0 x|)) x}ᶜ
    --> x : ↥A;  x✝ : x ∈ Set.univ  ⊢ a x ∈ (fun x => Metric.closedBall 0 (C / s ↑x)) x
    rw [mem_closedBall_zero_iff, le_div_iff₀' (h x x.2)]; contrapose! g
    --> g : C < s ↑x * ‖a x‖
    --> ⊢ a ∉ {x | FA A (exv x) / rexp (∑ x_1, s ↑x_1 * |x x_1|) ≤ FA A (exv 0) / rexp (∑ x, s ↑x * |0 x|)}ᶜ
    simp only [Set.notMem_compl_iff, Set.mem_setOf]; trans 1; swap; /-> ⊢ 1 ≤ FA A (exv 0) / rexp (∑ x, s ↑x * |0 x|) -/ simpa [exv, vec] using FA1 A
    --> ⊢ FA A (exv a) / rexp (∑ x, s ↑x * |a x|) ≤ 1
    have : FA A (exv a) ≤ C := Av_le fun σ _ => exp_le_one_iff.2 (by linarith [EB0 A (σ + exv a)])
    grw [div_le_one π!, this, g, ← add_one_le_exp, ← single_le_sum (fun (x : A) _ => mul_nonneg (h x x.2).le (abs_nonneg (a x))) (mem_univ x)]; /-> ⊢ s ↑x * ‖a x‖ ≤ s ↑x * |a x| + 1 -/ simp⟩
  --> a : ↥A → ℝ
  --> H : ∀ (y : ↥A → ℝ), FA A (exv y) / rexp (∑ x, s ↑x * |y x|) ≤ FA A (exv a) / rexp (∑ x, s ↑x * |a x|)
  refine ⟨exv a, fun u => ?_⟩
  --> u : Vec  ⊢ FA A u / rexp (∑ x ∈ A, s x * |u x|) ≤ FA A (exv a) / rexp (∑ x ∈ A, s x * |(exv a) x|)
  simpa only [← sum_coe_sort A, exv_apply, FA, ↓EB_eq, map_add, @Si_congr _ A (exv (A.restrict u)) u fun x h => exv_apply _ ⟨x, h⟩, restrict] using H (A.restrict u)
def SlOk (A) (s : Pt → ℝ) := ∀ x ∈ A, ∃ i, 0 < i ∧ i < NC ∧ s x = cS i/4096 ∧ cD i * EB A (.single x 1) (.single x 1) ≤ 1 ∧ ∑ y ∈ A, s y * |Sf (y-x)| - s x ≤ cC i
theorem FA_le {A s} (h : SlOk A s) (u : Vec) : FA A u ≤ FA A 0 * exp (∑ x ∈ A, s x * |u x|) := by
  have s0 (x) (g : x ∈ A) : 0 < s x := by
    obtain ⟨i, a, b, e, -⟩ := h x g; have := ((f_cls i b).resolve_left a.ne').2.2.2.1; rw [e]; /-> i : ℕ;  a : 0 < i;  b : i < NC;  e : s x = ↑(cS i) / 4096;  this : 0 < cS i  ⊢ 0 < ↑(cS i) / 4096 -/ positivity
  obtain ⟨t, H⟩ := FA_max A s s0
  --> t : Vec;  H : ∀ (u : Vec), FA A u / rexp (∑ x ∈ A, s x * |u x|) ≤ FA A t / rexp (∑ x ∈ A, s x * |t x|)
  suffices K : ∀ t : Vec, (∀ u : Vec, FA A u/exp (∑ x ∈ A, s x * |u x|) ≤ FA A t/exp (∑ x ∈ A, s x * |t x|)) → ∀ x ∈ A, 0 ≤ t x by
    --> K : ∀ (t : Vec), (∀ (u : Vec), FA A u / rexp (∑ x ∈ A, s x * |u x|) ≤ FA A t / rexp (∑ x ∈ A, s x * |t x|)) → ∀ x ∈ A, 0 ≤ t x
    have n : FA A (-t) = FA A t := by rw [FA, Av_neg]; /-> ⊢ (Av A fun σ => rexp (-((EB A) (-σ + -t)) (-σ + -t) / 2)) = FA A t -/ simp only [← neg_add, map_neg, LinearMap.neg_apply, neg_neg, FA]
    have z (x) (g : x ∈ A) : t x = 0 := le_antisymm (by simpa using K (-t) (by simpa [n]) x g) (K t H x g)
    grw [← div_le_iff₀ π!, H, sum_eq_zero fun x g => by simp [z x g]]; /-> ⊢ FA A t / rexp 0 ≤ FA A 0 -/ simp [FA, ↓EB_eq, @Si_congr _ A t 0 z]
  clear H t u; intro t H x g; by_contra! n
  --> x : Pt;  g : x ∈ A;  n : t x < 0  ⊢ False
  obtain ⟨i, i0, i1, e, D, c⟩ := h x g
  --> i : ℕ;  i0 : 0 < i;  i1 : i < NC;  e : s x = ↑(cS i) / 4096
  --> D : (cD i * ((EB A) fun₀ | x => 1) fun₀ | x => 1) ≤ 1;  c : ∑ y ∈ A, s y * |Sf (y - x)| - s x ≤ cC i
  obtain ⟨-, k, a, -⟩ := (f_cls i i1).resolve_left i0.ne'
  --> k : 0 < cK i;  a : 0 < cA i
  have J1 := EB_ge (A := A) (u := .single x 1) (by grind [On]) (.single x 1); norm_num [dl] at J1
  --> J1 : 1 ≤ ((EB A) fun₀ | x => 1) fun₀ | x => 1
  set d : Vec := .single x 1 with hd; set J := EB A d d with hJ
  let w σ := exp (-EB A (σ+t) (σ+t)/2)
  have K (u : Vec) (c) (l : ∑ x ∈ A, s x * |(t+u) x| ≤ ∑ x ∈ A, s x * |t x| + c) : Av A (fun σ => w σ * exp (-EB A u (σ+t) - EB A u u/2 - c)) ≤ Av A w := by
    have := H (t+u); have p : 0 ≤ FA A t := le_trans π! (Av_one fun _ => π!)
    --> this : FA A (t + u) / rexp (∑ x ∈ A, s x * |(t + u) x|) ≤ FA A t / rexp (∑ x ∈ A, s x * |t x|)
    grw [div_le_iff₀ π!, l, exp_add, ← mul_assoc, div_mul_cancel₀ _ π!, ← inv_mul_le_iff₀' π!, FA, ← Av_mul] at this
    --> this : (Av A fun σ => (rexp c)⁻¹ * rexp (-((EB A) (σ + (t + u))) (σ + (t + u)) / 2)) ≤ FA A t
    refine (Av_le fun σ _ => ?_).trans this
    --> σ : Vec;  x✝ : σ ∈ Cf A  ⊢ … ≤ (rexp c)⁻¹ * rexp (-((EB A) (σ + (t + u))) (σ + (t + u)) / 2)
    simp only [w, ← exp_neg, ← exp_add, ← add_assoc]; generalize σ+t = v; simp [EB_symm A v u]; /-> v : Vec  ⊢ c + (-((EB A) v) v / 2 + (-((EB A) u) v - ((EB A) u) u / 2 - c)) ≤ (-((EB A) u) u + -((EB A) u) v + (-((EB A) u) v + -((EB A) v) v)) / 2 -/ linarith
  have K1 : Av A (fun σ => w σ * (s x - EB A d (σ+t))) ≤ 0 := by
    refine ge_of_tendsto (x := nhdsWithin 0 (.Ioi 0)) (f := fun ε => ε*J/2*Av A w) (tendsto_nhdsWithin_of_tendsto_nhds (Continuous.tendsto' (by fun_prop) _ _ (by simp))) ?_
    --> ⊢ ∀ᶠ (c : ℝ) in nhdsWithin 0 (Set.Ioi 0), (Av A fun σ => w σ * (s x - ((EB A) d) (σ + t))) ≤ c * J / 2 * Av A w
    filter_upwards [Ioo_mem_nhdsGT (neg_pos.2 n)] with ε ⟨p, q⟩
    --> ε : ℝ;  p : 0 < ε;  q : ε < -t x
    --> ⊢ (Av A fun σ => w σ * (s x - ((EB A) d) (σ + t))) ≤ ε * J / 2 * Av A w
    have := K (ε • d) (-s x*ε) (by
      --> ⊢ ∑ x ∈ A, s x * |(t + ε • d) x| ≤ ∑ x ∈ A, s x * |t x| + -s x * ε
      rw [← sub_le_iff_le_add', ← sum_sub_distrib, sum_eq_single_of_mem x g fun y _ h => by simp [d, h]]
      --> ⊢ s x * |(t + ε • d) x| - s x * |t x| ≤ -s x * ε
      simp [d, abs_of_neg n, abs_of_neg (a := t x+ε) ℓ!]; /-> ⊢ s x * (-ε + -t x) + s x * t x ≤ -(s x * ε) -/ linarith)
    --> this : (Av A fun σ => w σ * rexp (-((EB A) (ε • d)) (σ + t) - ((EB A) (ε • d)) (ε • d) / 2 - -s x * ε)) ≤ Av A w
    refine le_of_mul_le_mul_left (le_of_add_le_add_right (a := Av A w) ?_) p; nth_grw 3 [← this]
    --> ⊢ (ε * Av A …) + Av A w ≤ ε * (ε * J / 2 * Av A w) + Av A fun σ => w σ * rexp (-((EB A) (ε • d)) (σ + t) - ((EB A) (ε • d)) (ε • d) / 2 - -s x * ε)
    simp only [← Av_mul, ← Av_add]; refine Av_le fun σ _ => ?_
    --> σ : Vec;  x✝ : σ ∈ Cf A  ⊢ ε * (w σ * (s x - ((EB A) d) (σ + t))) + w σ ≤ ε * (ε * J / 2 * w σ) + …
    grw [← add_one_le_exp]; simp only [map_smul, LinearMap.smul_apply, smul_eq_mul, hJ]; /-> ⊢ … ≤ ε * (ε * ((EB A) d) d / 2 * w σ) + w σ * (-(ε * ((EB A) d) (σ + t)) - ε * (ε * ((EB A) d) d) / 2 - -s x * ε + 1) -/ linarith
  have S (v) : EB A (Sv d) v = v x := by rw [EB_Sv, ← Sv_apply, Sv_Si g]
  have Sd (y) : Sv d y = Sf (y-x) := by simp [Sv_apply, d]
  have K2 : Av A (fun σ => w σ * exp (cK i*(cK i/2 - σ x + EB A d (σ+t) - cK i/2*J))) ≤ exp (cC i*cK i) * Av A w := by
    grw [← K (cK i • (Sv d - d)) (cK i*cC i), ← Av_mul]
    --> ⊢ … ≤ Av A fun σ => rexp (cC i * cK i) * (w σ * rexp (-((EB A) (cK i • (Sv d - d))) (σ + t) - ((EB A) (cK i • (Sv d - d))) (cK i • (Sv d - d)) / 2 - cK i * cC i))
    · refine Av_le fun σ _ => ?_
      --> σ : Vec;  x✝ : σ ∈ Cf A
      --> ⊢ w σ * rexp (cK i * (cK i / 2 - σ x + ((EB A) d) (σ + t) - cK i / 2 * J)) ≤ rexp (cC i * cK i) * (w σ * rexp (-((EB A) (cK i • (Sv d - d))) (σ + t) - ((EB A) (cK i • (Sv d - d))) (cK i • (Sv d - d)) / 2 - cK i * cC i))
      rw [mul_left_comm, ← exp_add (_*_)]; gcongr _ * exp ?_
      --> ⊢ cK i * … ≤ cC i * cK i + …
      simp [S, EB_symm A d (Sv d), Sd, ← hJ, show d x = 1 by simp [d]]; /-> ⊢ cK i * (cK i / 2 - σ x + (((EB A) d) σ + ((EB A) d) t) - cK i / 2 * J) ≤ cC i * cK i + (-(cK i * (σ x + t x - (((EB A) d) σ + ((EB A) d) t))) - cK i * (cK i * (J - 1)) / 2 - cK i * cC i) -/ linarith [mul_neg_of_pos_of_neg k n]
    --> ⊢ ∑ x ∈ A, s x * |(t + cK i • (Sv d - d)) x| ≤ ∑ x ∈ A, s x * |t x| + cK i * cC i
    grw [← c, ← sum_ite_eq_of_mem' A x s g]; sjoin; sl y l
    --> y : Pt;  l : y ∈ A
    --> ⊢ s y * |(t + cK i • (Sv d - d)) y| ≤ s y * |t y| + cK i * (s y * |Sf (y - x)| - if y = x then s y else 0)
    by_cases z : y = x; simp [z, Sd]; /-> z : y = x  ⊢ s x * |t x + cK i * (1 - d x)| ≤ s x * |t x| -/ simp [d]
    --> z : ¬y = x
    have := s0 y l; grw [Finsupp.add_apply, abs_add_le]; simp [Sd, z, abs_of_pos k, show d y = 0 by simp [d, z]]; /-> this : 0 < s y  ⊢ s y * (|t y| + cK i * |Sf (y - x)|) ≤ s y * |t y| + cK i * (s y * |Sf (y - x)|) -/ linarith
  have F := add_le_add K1 (mul_le_mul_of_nonneg_left K2 a.le)
  --> F : ((Av A fun σ => w σ * (s x - ((EB A) d) (σ + t))) + cA i * Av A fun σ => w σ * rexp (cK i * (cK i / 2 - σ x + ((EB A) d) (σ + t) - cK i / 2 * J))) ≤ 0 + cA i * (rexp (cC i * cK i) * Av A w)
  rw [zero_add, ← mul_assoc] at F; simp only [← Av_mul, ← Av_add] at F
  --> F : (Av A fun σ => w σ * (s x - ((EB A) d) (σ + t)) + cA i * (w σ * …)) ≤ Av A fun σ => cA i * rexp (cC i * cK i) * w σ
  have I := Av_ins (notMem_erase x A); rw [insert_erase g] at I; rw [I, I] at F
  --> I : ∀ (f : Vec → ℝ), Av A f = Av (A.erase x) fun σ => f (σ + fun₀ | x => 0) + zeta * (f (σ + fun₀ | x => qq) + f (σ + fun₀ | x => -qq))
  refine F.not_gt (sum_lt_sum_of_nonempty ⟨0, by simp [mem_Cf]⟩ fun σ l => mul_lt_mul_of_pos_left ?_ (one_pos.trans_le (zws1 ..)))
  --> σ : Vec;  l : σ ∈ Cf (A.erase x)  ⊢ (long)
  have T (g) : let v := σ + .single x g; cA i*exp (cC i*cK i)*w v - (w v*(s x - EB A d (v+t)) + cA i*(w v*exp (cK i*(cK i/2 - v x + EB A d (v+t) - cK i/2*J)))) = w σ * clT i (1/J) (-EB A d (σ+t)/J) g := by
    intro v; have : v+t = σ+t+g•d := by simp [v, d, add_right_comm]
    --> v : Vec
    --> ⊢ cA i * rexp (cC i * cK i) * w v - (w v * (s x - ((EB A) d) (v + t)) + cA i * (w v * rexp (cK i * (cK i / 2 - v x + ((EB A) d) (v + t) - cK i / 2 * J)))) = w σ * clT i (1 / J) (-((EB A) d) (σ + t) / J) g
    simp only [w, this, show v x = g by simp [v, Cf_on l x], clT, e]; generalize σ+t = v
    --> this : v✝ + t = σ + t + g • d  ⊢ (long)
    simp only [map_add, map_smul, LinearMap.add_apply, LinearMap.smul_apply, smul_eq_mul, EB_symm A v d, ← hJ]
    rw [← mul_assoc (exp _), ← exp_add (-EB A v v/2)]; field_simp; ring_nf
  have := mul_neg_of_pos_of_neg (a := w σ) π! (cls_all i0 i1 ((le_div_iff₀ π!).2 D) ((div_le_one π!).2 J1) (-EB A d (σ+t)/J)); unfold clS at this; /-> this : w σ * (clT i (1 / J) (-((EB A) d) (σ + t) / J) 0 + zeta * (clT i (1 / J) (-((EB A) d) (σ + t) / J) qq + clT i (1 / J) (-((EB A) d) (σ + t) / J) (-qq))) < 0  ⊢ (long) -/ linear_combination this + T 0 + zeta * (T qq + T (-qq))
theorem Kd0 : Kd 0 = Kf 0 := by simp [Kd, Kf, dl, Vf, nsq]
theorem cD1 (A x) : cD 1 * EB A (.single x 1) (.single x 1) ≤ 1 := by
  have := ((f_cls 1 f_dim.1).resolve_left ν!).1
  --> this : 0.5 < cD 1
  grw [EB_K]; simp [← Kd0]; /-> ⊢ cD 1 * (dK * Kd 0) ≤ 1 -/ linarith [f_dim.2.2.1]
theorem SlOk1 (A) : SlOk A fun _ => cS 1/4096 := fun x _ => ⟨1, ν!, f_dim.1, rfl, cD1 A x, by
  --> ⊢ ∑ y ∈ A, (fun x => ↑(cS 1) / 4096) y * |Sf (y - x)| - (fun x => ↑(cS 1) / 4096) x ≤ cC 1
  grw [← mul_sum, S_L1.shift x A]; /-> ⊢ ↑(cS 1) / 4096 * S1 - (fun x => ↑(cS 1) / 4096) x ≤ cC 1 -/ linarith [f_dim.2.2.2.1]⟩

end
end

section -- A.Surg

/-! Replacing image charges by real ones. -/
noncomputable section
open Finset Real Numerics
def om (d : Pt) := 2/(1+nsq d)
theorem om0 (d) : 0 < om d := div_pos ν! (by linarith [nsq0 d])
theorem om_sum : ∃ C, ∀ n : ℝ, 0 < n → ∀ (B : Finset Pt) a, #B ≤ 1e7*n^50 → ∑ d ∈ B, om (a-d) ≤ C*n^20 := by
  let u (k : ℕ) : ℝ := (1+k^2)^(-5/9:ℝ)
  have s : Summable u := (summable_nat_add_iff 1).1 <| ((summable_nat_add_iff 1).2 ((summable_nat_rpow (p := (2:ℕ)*(-5/9))).2 ν!)).of_nonneg_of_le (fun _ => π!) fun k => by
    --> k : ℕ  ⊢ u (k + 1) ≤ ↑(k + 1) ^ (↑2 * (-5 / 9))
    rw [rpow_natCast_mul π!]; /-> ⊢ u (k + 1) ≤ (↑(k + 1) ^ 2) ^ (-5 / 9) -/ exact rpow_le_rpow_of_nonpos π! ℓ! ν!
  have L := L1.cube (w := u) (c := 2*∑' k, u k) (fun _ => π!) fun n => by grw [s.sum_le_tsum _ fun _ _ => π!]; /-> n : ℕ  ⊢ 2 * ∑' (i : ℕ), u i ≤ 2 * ∑' (k : ℕ), u k + u 0 -/ simp [u]
  --> L : L1 (fun x => u x.1.natAbs * (u x.2.1.natAbs * u x.2.2.natAbs)) ((2 * ∑' (k : ℕ), u k) ^ 3)
  refine ⟨2e7+2*(2*∑' k, u k)^3, fun n n0 B a h => ?_⟩
  --> n : ℝ;  n0 : 0 < n;  B : Finset Pt;  a : Pt;  h : ↑(#B) ≤ 1e7 * n ^ 50
  --> ⊢ ∑ d ∈ B, om (a - d) ≤ (2e7 + 2 * (2 * ∑' (k : ℕ), u k) ^ 3) * n ^ 20
  have H (d) : om d ≤ 2/n^30 + 2*n^20*|u d.1.natAbs*(u d.2.1.natAbs*u d.2.2.natAbs)| := by
    have := nsq0 d
    --> this : 0 ≤ nsq d
    obtain ⟨s, s0, e⟩ : ∃ s, 0 < s ∧ s^9 = 1+nsq d := ⟨_, π!, rpow_inv_natCast_pow π! ν!⟩
    have k (a : ℤ) (h : a^2 ≤ nsq d) : (s^5)⁻¹ ≤ u a.natAbs := le_trans (by rw [← rpow_natCast_mul s0.le]; norm_num) (rpow_le_rpow_of_nonpos (y := s^9) π! (by simpa [e]) ν!)
    grw [← le_abs_self, ← k, ← k, ← k, om, ← e]
    --> ⊢ 2 / s ^ 9 ≤ 2 / n ^ 30 + 2 * n ^ 20 * ((s ^ 5)⁻¹ * ((s ^ 5)⁻¹ * (s ^ 5)⁻¹))
    · field_simp; rcases le_total (s^3) (n^10) with h | h
      --> h : s ^ 3 ≤ n ^ 10  ⊢ s ^ 6 * n ^ 30 ≤ s ^ 15 + n ^ 50
      · linear_combination n^30*pow_le_pow_left₀ π! h 2 + (pow_pos s0 15).le
      --> h : n ^ 10 ≤ s ^ 3  ⊢ s ^ 6 * n ^ 30 ≤ s ^ 15 + n ^ 50
      · linear_combination s^6*pow_le_pow_left₀ π! h 3 + (pow_pos n0 50).le
    --> ⊢ ↑d.2.2 ^ 2 ≤ nsq d
    all_goals unfold nsq; nlinarith only []
  grw [sum_le_sum fun d _ => H (a-d), sum_add_distrib, ← mul_sum, L.shift' a B, sum_const, nsmul_eq_mul, h]; apply le_of_eq; field_simp; /-> ⊢ 2 * (1e7 + 2 ^ 3 * (∑' (k : ℕ), u k) ^ 3) = 2e7 + 2 ^ 4 * (∑' (k : ℕ), u k) ^ 3 -/ ring
variable [FF]
theorem K_diff {v m} (m1 : 1 ≤ m) (h : nsq v ≤ m^2) (d) : |Kf d - Kf (d+v)| ≤ 5*m*(om d + om (d+v)) := by
  have := om0 d; have := om0 (d+v)
  --> this✝ : 0 < om d;  this : 0 < om (d + v)
  have V (d) (h : d ≠ 0) : ∃ a, 1 ≤ a ∧ nsq d = a^2 ∧ Vf d = 1/a ∧ 1/a^2 ≤ om d :=
    have := nsq1 h; ⟨_, one_le_sqrt.2 this, (sq_sqrt π!).symm, rfl, by rw [sq_sqrt π!, om]; field_simp; /-> this✝¹ : 0 < om d✝;  this✝ : 0 < om (d✝ + v);  h : d ≠ 0;  this : 1 ≤ nsq d  ⊢ 1 + nsq d ≤ nsq d * 2 -/ linarith⟩
  have H : |dl d - dl (d+v)| ≤ m*(om d + om (d+v)) ∧ |Vf d - Vf (d+v)| ≤ m*(om d + om (d+v)) := by
    by_cases! z : d = 0 ∨ d+v = 0
    --> z : d = 0 ∨ d + v = 0
    · have o : om 0 = 2 := by simp [om, nsq]
      have k (d) : dl d ∈ Set.Icc 0 1 := by unfold dl; /-> ⊢ (if d = 0 then 1 else 0) ∈ Set.Icc 0 1 -/ split_ifs <;> simp
      have l (d) : Vf d ∈ Set.Icc 0 1 := ⟨by unfold Vf; positivity, by by_cases z : d = 0; simp [z, Vf, nsq]; grw [Vf, ← nsq1 z]; /-> this✝ : 0 < om d✝;  this : 0 < om (d✝ + v);  z✝ : d✝ = 0 ∨ d✝ + v = 0;  z : ¬d = 0  ⊢ 1 / √1 ≤ 1 -/ simp⟩
      have : 1-0 ≤ m*(om d + om (d+v)) := by grw [← m1]; /-> ⊢ 1 - 0 ≤ 1 * (om d + om (d + v)) -/ rcases z with z | z <;> rw [← z] at o <;> linarith
      exact ⟨(dist_le_of_mem_Icc (k _) (k _)).trans this, (dist_le_of_mem_Icc (l _) (l _)).trans this⟩
    --> z : d ≠ 0 ∧ d + v ≠ 0
    obtain ⟨a, a1, a2, a3, a4⟩ := V _ z.1; obtain ⟨b, b1, b2, b3, b4⟩ := V _ z.2
    --> a : ℝ;  a1 : 1 ≤ a;  a2 : nsq d = a ^ 2;  a3 : Vf d = 1 / a;  a4 : 1 / a ^ 2 ≤ om d;  b : ℝ
    --> b1 : 1 ≤ b;  b2 : nsq (d + v) = b ^ 2;  b3 : Vf (d + v) = 1 / b;  b4 : 1 / b ^ 2 ≤ om (d + v)
    refine ⟨by simp [dl, z]; positivity, ?_⟩
    --> ⊢ |Vf d - Vf (d + v)| ≤ m * (om d + om (d + v))
    have : a^2+b^2-nsq v ≤ 2*a*b := le_of_sq_le_sq (by
      --> ⊢ (a ^ 2 + b ^ 2 - nsq v) ^ 2 ≤ (2 * a * b) ^ 2
      simp [mul_pow, ← a2, ← b2, nsq]; linarith only [sq_nonneg (d.1*v.2.1-d.2.1*v.1:ℝ), sq_nonneg (d.1*v.2.2-d.2.2*v.1:ℝ), sq_nonneg (d.2.2*v.2.1-d.2.1*v.2.2:ℝ)]) π!
    grw [a3, b3, ← a4, ← b4, div_sub_div _ _ π! π!, abs_div, abs_of_pos (a := a*b) π!, abs_le_of_sq_le_sq (a := 1*b-a*1) (b := m) ℓ! π!]; field_simp; /-> ⊢ a * b ≤ b ^ 2 + a ^ 2 -/ nlinarith only [sq_nonneg (a-b)]
  have l := f_rho.2.2.1
  --> l : 3.49 < lam
  grw [Kf, Kf, ← mul_sub, add_sub_add_comm, ← mul_sub, ← mul_sub, abs_mul, abs_add_le, abs_mul, abs_mul, H.1, H.2, abs_of_pos rho0, abs_of_pos π!, abs_of_pos π!, sub_pos.1 rho1, f_rho.2.2.2.1]; /-> ⊢ 1 * (3.5 * (m * (om d + om (d + v))) + 3 / 2 * (m * (om d + om (d + v)))) ≤ 5 * m * (om d + om (d + v)) -/ linarith
theorem K_add (f g) {e : ℝ} (h : 0 < e) : Bil Kf (f+g) (f+g) ≤ (1+e)*Bil Kf f f + (1+1/e)*Bil Kf g g := by
  have := K_psd (e • f - g); simp at this ⊢; field_simp; /-> this : e * ((Bil Kf) g) f ≤ e * (e * ((Bil Kf) f) f - ((Bil Kf) f) g) + ((Bil Kf) g) g  ⊢ (((Bil Kf) f) f + ((Bil Kf) f) g + (((Bil Kf) g) f + ((Bil Kf) g) g)) * e ≤ ((Bil Kf) f) f * e * (1 + e) + ((Bil Kf) g) g * (e + 1) -/ linarith
theorem spread : ∃ C : ℝ, ∀ n : ℕ, 0 < n → ∀ (f : Vec) v, nsq v ≤ 1e4 → (∀ x, |f x| ≤ n) → (#f.support:ℝ) ≤ 1e7*n^50 → (∀ x (i j : ℕ), f (x-i•v) ≠ 0 → f (x-j•v) ≠ 0 → i = j) →
    ∃ g : Vec, (∀ x, |g x| ≤ 1/2) ∧ (∀ x, (∀ i < 2*n, f (x-i•v) = 0) → g x = 0) ∧ Bil Kf (g-f) (g-f) ≤ C*n^73 := by
  obtain ⟨C, H⟩ := om_sum; refine ⟨4e10*C, fun n n0 f v h b c u => ?_⟩
  --> C : ℝ
  --> H : ∀ (n : ℝ), 0 < n → ∀ (B : Finset Pt) (a : Pt), ↑(#B) ≤ 1e7 * n ^ 50 → ∑ d ∈ B, om (a - d) ≤ C * n ^ 20
  --> n : ℕ;  n0 : 0 < n;  f : Vec;  v : Pt;  h : nsq v ≤ 1e4;  b : ∀ (x : Pt), |f x| ≤ ↑n
  --> c : ↑(#f.support) ≤ 1e7 * ↑n ^ 50
  --> u : ∀ (x : Pt) (i j : ℕ), f (x - i • v) ≠ 0 → f (x - j • v) ≠ 0 → i = j
  --> ⊢ ∃ g, (∀ (x : Pt), |g x| ≤ 1 / 2) ∧ … ∧ ((Bil Kf) (g - f)) (g - f) ≤ 4e10 * C * ↑n ^ 73
  have n1 : (1:ℝ) ≤ n := mod_cast n0
  have C0 : 0 ≤ C*n^20 := H n π! ∅ 0 (by simp; /-> ⊢ 0 ≤ 1e7 * ↑n ^ 50 -/ positivity)
  replace H := (H n π! _ · c)
  --> H : ∀ (x : Pt), ∑ d ∈ f.support, om (x - d) ≤ C * ↑n ^ 20
  have K (i) (l : i ∈ range (2*n)) : Bil Kf (trl (i•v) f - f) (trl (i•v) f - f) ≤ 4e10*C*n^73 := by
    have k : nsq (i•v) ≤ (200*n)^2 := by grw [show nsq (i•v) = i^2*nsq v by simp [nsq]; ring, h, mem_range.1 l]; push_cast; /-> ⊢ (2 * ↑n) ^ 2 * 1e4 ≤ (200 * ↑n) ^ 2 -/ linarith
    generalize i•v = v at k ⊢
    --> h : nsq v✝ ≤ 1e4;  u : ∀ (x : Pt) (i j : ℕ), f (x - i • v✝) ≠ 0 → f (x - j • v✝) ≠ 0 → i = j
    --> k : nsq v ≤ (200 * ↑n) ^ 2  ⊢ ((Bil Kf) (trl v f - f)) (trl v f - f) ≤ 4e10 * C * ↑n ^ 73
    trans ∑ x ∈ f.support, n*n*(5*(200*n)*(C*n^20+C*n^20))*2; swap; /-> ⊢ ∑ x ∈ f.support, ↑n * ↑n * (5 * (200 * ↑n) * (C * ↑n ^ 20 + C * ↑n ^ 20)) * 2 ≤ 4e10 * C * ↑n ^ 73 -/ (grw [sum_const, nsmul_eq_mul, c]; /-> ⊢ 1e7 * ↑n ^ 50 * (↑n * ↑n * (5 * (200 * ↑n) * (C * ↑n ^ 20 + C * ↑n ^ 20)) * 2) ≤ 4e10 * C * ↑n ^ 73 -/ linarith)
    --> ⊢ … ≤ ∑ x ∈ f.support, ↑n * ↑n * (5 * (200 * ↑n) * (C * ↑n ^ 20 + C * ↑n ^ 20)) * 2
    have := Bil_trl Kf v 0 f f; rw [trl0] at this
    --> this : ((Bil Kf) (trl v f)) f = ((Bil fun x => Kf (x + v - 0)) f) f
    trans (Bil Kf f f - Bil Kf (trl v f) f)*2; /-> ⊢ ((Bil Kf) (trl v f - f)) (trl v f - f) ≤ (((Bil Kf) f) f - ((Bil Kf) (trl v f)) f) * 2 -/ (simp [Bil_trl, Bil_symm Kf_neg f]; /-> ⊢ ((Bil Kf) f) f ≤ … + (((Bil Kf) (trl v f)) f - ((Bil Kf) f) f) + ((Bil Kf) (trl v f)) f -/ linarith)
    --> ⊢ (((Bil Kf) f) f - ((Bil Kf) (trl v f)) f) * 2 ≤ …
    rw [this, Bil_eq, Bil_eq, ← sum_sub_distrib, sum_mul]; sl x _h; nth_grw 1 [← H x, ← H (x+v)]; sjoin; sl y _h
    --> x : Pt;  _h✝ : x ∈ f.support;  y : Pt;  _h : y ∈ f.support
    --> ⊢ (f x * f y * Kf (x - y) - f x * f y * Kf (x - y + v - 0)) * 2 ≤ ↑n * ↑n * (5 * (200 * ↑n) * (om (x - y) + om (x + v - y))) * 2
    grw [add_sub_right_comm x, ← K_diff ℓ! k, ← mul_sub, le_abs_self (f x*_*_), abs_mul, abs_mul, b, b, sub_zero]
  have Z (x) (h : ∀ i < 2*n, f (x-i•v) = 0) : ∑ i ∈ range (2*n), f (x-i•v) = 0 := sum_eq_zero fun i g => h i (mem_range.1 g)
  refine ⟨(2*n:ℝ)⁻¹ • ∑ i ∈ range (2*n), trl (i•v) f, ?_⟩
  --> ⊢ (∀ (x : Pt), |((2 * ↑n)⁻¹ • ∑ i ∈ range (2 * n), trl (i • v) f) x| ≤ 1 / 2) ∧ (∀ (x : Pt), (∀ i < 2 * n, f (x - i • v) = 0) → ((2 * ↑n)⁻¹ • ∑ i ∈ range (2 * n), trl (i • v) f) x = 0) ∧ ((Bil Kf) ((2 * ↑n)⁻¹ • ∑ i ∈ range (2 * n), trl (i • v) f - f)) ((2 * ↑n)⁻¹ • ∑ i ∈ range (2 * n), trl (i • v) f - f) ≤ 4e10 * C * ↑n ^ 73
  simp only [Finsupp.smul_apply, Finsupp.finsetSum_apply, trl_apply, smul_eq_mul]
  --> ⊢ (∀ (x : Pt), |(2 * ↑n)⁻¹ * ∑ x_1 ∈ range (2 * n), f (x - x_1 • v)| ≤ 1 / 2) ∧ (∀ (x : Pt), (∀ i < 2 * n, f (x - i • v) = 0) → (2 * ↑n)⁻¹ * ∑ x_1 ∈ range (2 * n), f (x - x_1 • v) = 0) ∧ …
  refine ⟨fun x => ?_, fun x h => by rw [Z x h, mul_zero], ?_⟩
  --> x : Pt  ⊢ |(2 * ↑n)⁻¹ * ∑ x_1 ∈ range (2 * n), f (x - x_1 • v)| ≤ 1 / 2
  · by_cases! z : ∀ i < 2*n, f (x-i•v) = 0; /-> z : ∀ i < 2 * n, f (x - i • v) = 0 -/ (rw [Z x z]; /-> ⊢ |(2 * ↑n)⁻¹ * 0| ≤ 1 / 2 -/ simp)
    --> z : ∃ i < 2 * n, f (x - i • v) ≠ 0
    obtain ⟨i, l, z⟩ := z
    --> i : ℕ;  l : i < 2 * n;  z : f (x - i • v) ≠ 0
    grw [sum_eq_single_of_mem i (mem_range.2 l) fun j _ => not_imp_comm.1 (u x j i · z), abs_mul, b, abs_of_pos π!]; field_simp; /-> ⊢ 1 ≤ 1 -/ rfl
  --> ⊢ ((Bil Kf) ((2 * ↑n)⁻¹ • ∑ i ∈ range (2 * n), trl (i • v) f - f)) ((2 * ↑n)⁻¹ • ∑ i ∈ range (2 * n), trl (i • v) f - f) ≤ 4e10 * C * ↑n ^ 73
  rw [show _ - f = (2*n:ℝ)⁻¹ • ∑ i ∈ range (2*n), (trl (i•v) f - f) by rw [sum_sub_distrib, smul_sub, sum_const, card_range, sub_right_inj]; match_scalars; /-> ⊢ 1 = (2 * ↑n)⁻¹ * (2 * ↑n * 1) -/ field_simp]
  --> ⊢ ((Bil Kf) ((2 * ↑n)⁻¹ • ∑ i ∈ range (2 * n), (trl (i • v) f - f))) ((2 * ↑n)⁻¹ • ∑ i ∈ range (2 * n), (trl (i • v) f - f)) ≤ 4e10 * C * ↑n ^ 73
  simp only [map_smul, map_sum, LinearMap.smul_apply, LinearMap.sum_apply, smul_eq_mul, ← mul_sum]
  --> ⊢ (2 * ↑n)⁻¹ * ((2 * ↑n)⁻¹ * ∑ i ∈ range (2 * n), ∑ d ∈ range (2 * n), ((Bil Kf) (trl (d • v) f - f)) (trl (i • v) f - f)) ≤ 4e10 * C * ↑n ^ 73
  grw [sum_le_sum fun i k => sum_le_sum (g := fun _ => 4e10*C*n^73) fun j l => (le_of_abs_le (K_cs ..)).trans (by linarith [K i k, K j l])]; simp; field_simp; /-> ⊢ C ≤ C -/ rfl
theorem qq1 : 1 ≤ qq := le_of_sq_le_sq (by have := rho0; grw [qq2, sub_pos.1 rho1]; simp) qq0.le
theorem rounding (g : Pt → ℝ) (h : ∀ x, |g x| ≤ qq) (A) : ∃ t ∈ Cf A, Bil Kf (t - vec A id g) (t - vec A id g) ≤ 4*qq^2*Kf 0*#A := by
  induction A using Finset.induction with
  --> ⊢ ∃ t ∈ Cf ∅, ((Bil Kf) (t - vec ∅ id g)) (t - vec ∅ id g) ≤ 4 * qq ^ 2 * Kf 0 * ↑(#∅)
  | empty => exact ⟨0, by simp [mem_Cf, vec]⟩
  | insert x A n ih =>
    --> x : Pt;  n : x ∉ A
    --> ih : ∃ t ∈ Cf A, ((Bil Kf) (t - vec A id g)) (t - vec A id g) ≤ 4 * qq ^ 2 * Kf 0 * ↑(#A)
    --> ⊢ ∃ t ∈ Cf (insert x A), ((Bil Kf) (t - vec (insert x A) id g)) (t - vec (insert x A) id g) ≤ 4 * qq ^ 2 * Kf 0 * ↑(#(insert x A))
    obtain ⟨t, m, l⟩ := ih; have k := abs_le.1 (h x)
    --> t : Vec;  m : t ∈ Cf A;  l : ((Bil Kf) (t - vec A id g)) (t - vec A id g) ≤ 4 * qq ^ 2 * Kf 0 * ↑(#A)
    --> k : -qq ≤ g x ∧ g x ≤ qq
    obtain ⟨s, a, b⟩ : ∃ s, (s = qq ∨ s = -qq) ∧ (s-g x)*Bil Kf (.single x 1) (t - vec A id g) ≤ 0 :=
      (le_total _ 0).elim (⟨qq, .inl rfl, mul_nonpos_of_nonneg_of_nonpos ℓ! ·⟩) (⟨-qq, .inr rfl, mul_nonpos_of_nonpos_of_nonneg ℓ! ·⟩)
    refine ⟨t + .single x s, mem_Cf.2 fun y => ?_, ?_⟩
    --> y : Pt
    --> ⊢ (t + fun₀ | x => s) y = 0 ∨ y ∈ insert x A ∧ ((t + fun₀ | x => s) y = qq ∨ (t + fun₀ | x => s) y = -qq)
    · by_cases e : y = x; simp [e, Cf_on m x n, a]; /-> e : ¬y = x -/ simp [e, mem_Cf.1 m y]
    --> ⊢ ((Bil Kf) ((t + fun₀ | x => s) - vec (insert x A) id g)) ((t + fun₀ | x => s) - vec (insert x A) id g) ≤ …
    rw [show t + .single x s - vec (insert x A) id g = t - vec A id g + (s-g x) • .single x 1 by simp [vec, n]; abel, card_insert_of_notMem n]
    --> ⊢ ((Bil Kf) (t - vec A id g + (s - g x) • fun₀ | x => 1)) (t - vec A id g + (s - g x) • fun₀ | x => 1) ≤ 4 * qq ^ 2 * Kf 0 * ↑(#A + 1)
    generalize t - vec A id g = v at *
    --> v : Vec;  l : ((Bil Kf) v) v ≤ 4 * qq ^ 2 * Kf 0 * ↑(#A)
    --> b : (s - g x) * ((Bil Kf) fun₀ | x => 1) v ≤ 0
    --> ⊢ ((Bil Kf) (v + (s - g x) • fun₀ | x => 1)) (v + (s - g x) • fun₀ | x => 1) ≤ 4 * qq ^ 2 * Kf 0 * ↑(#A + 1)
    have p : 0 ≤ Kf 0 := by simpa using K_psd (.single 0 1)
    have : (s-g x)^2 ≤ (2*qq)^2 := by apply sq_le_sq' <;> cases a <;> linarith
    simp [-Finsupp.smul_single, Bil_symm Kf_neg v]; /-> ⊢ ((Bil Kf) v) v + (s - g x) * ((Bil Kf) fun₀ | x => 1) v + (s - g x) * (((Bil Kf) fun₀ | x => 1) v + (s - g x) * Kf 0) ≤ 4 * qq ^ 2 * Kf 0 * (↑(#A) + 1) -/ linear_combination l + 2*b + Kf 0*this
omit [FF] in
theorem Box_sub {r s} (h : r ≤ s) : Box r ⊆ Box s := fun x => by simp; /-> ⊢ x.1.natAbs ≤ r → x.2.1.natAbs ≤ r → x.2.2.natAbs ≤ r → x.1.natAbs ≤ s ∧ x.2.1.natAbs ≤ s ∧ x.2.2.natAbs ≤ s -/ omega
omit [FF] in
theorem card_shell (r k) : #(Box (r+k) \ Box r) ≤ 6*k*(2*(r+k)+1)^2 := by
  rw [card_sdiff_of_subset (Box_sub ω!), card_Box, card_Box]; ring_nf; /-> ⊢ 1 + r * 6 + r * k * 24 + r * k ^ 2 * 24 + r ^ 2 * 12 + r ^ 2 * k * 24 + r ^ 3 * 8 + k * 6 + k ^ 2 * 12 + k ^ 3 * 8 - (1 + r * 6 + r ^ 2 * 12 + r ^ 3 * 8) ≤ r * k * 24 + r * k ^ 2 * 48 + r ^ 2 * k * 24 + k * 6 + k ^ 2 * 24 + k ^ 3 * 24 -/ omega
theorem surgery : ∃ C : ℝ, ∀ n : ℕ, 0 < n → ∀ σ ∈ Cf (Box (n^25)), (∀ y ∈ Box (n^25+33), |Sv (Si (Box (n^25)) σ) y| ≤ n) →
    ∃ t ∈ Cf (Box (n^25+99*n) \ Box (n^25)), Bil Kf (σ+t) (σ+t) ≤ (1+1.5e-14)*EB (Box (n^25)) σ σ + C*n^73 := by
  obtain ⟨C, H⟩ := spread; refine ⟨(1+5e15)*(8*C+8e8*qq^2*Kf 0), fun n n0 σ m b => ?_⟩
  --> C : ℝ
  --> H : ∀ (n : ℕ), 0 < n → ∀ (f : Vec) (v : Pt), nsq v ≤ 1e4 → (∀ (x : Pt), |f x| ≤ ↑n) → ↑(#f.support) ≤ 1e7 * ↑n ^ 50 → (∀ (x : Pt) (i j : ℕ), f (x - i • v) ≠ 0 → f (x - j • v) ≠ 0 → i = j) → ∃ g, (∀ (x : Pt), |g x| ≤ 1 / 2) ∧ (∀ (x : Pt), (∀ i < 2 * n, f (x - i • v) = 0) → g x = 0) ∧ ((Bil Kf) (g - f)) (g - f) ≤ C * ↑n ^ 73
  --> n : ℕ;  n0 : 0 < n;  σ : Vec;  m : σ ∈ Cf (Box (n ^ 25))
  --> b : ∀ y ∈ Box (n ^ 25 + 33), |(Sv ((Si (Box (n ^ 25))) σ)) y| ≤ ↑n
  --> ⊢ ∃ t ∈ …, ((Bil Kf) (σ + t)) (σ + t) ≤ … + (1 + 5e15) * (8 * C + 8e8 * qq ^ 2 * Kf 0) * ↑n ^ 73
  have n1 : n ≤ n^25 := Nat.le_self_pow ν! _
  have c1 : (#(Box (n^25+33) \ Box (n^25)):ℝ) ≤ 1e7*n^50 := by grw [card_shell, show 2*(n^25+33)+1 ≤ 69*n^25 from ω!]; push_cast; /-> ⊢ 198 * (69 * ↑n ^ 25) ^ 2 ≤ 1e7 * ↑n ^ 50 -/ linarith [show (0:ℝ) ≤ n^50 from π!]
  have c2 : (#(Box (n^25+99*n) \ Box (n^25)):ℝ) ≤ 1e8*n^73 := by
    have : n^25 ≤ n^36 := Nat.pow_le_pow_right n0 ν!
    grw [card_shell, show 2*(n^25+99*n)+1 ≤ 201*n^36 from ω!]; push_cast; /-> ⊢ 6 * (99 * ↑n) * (201 * ↑n ^ 36) ^ 2 ≤ 1e8 * ↑n ^ 73 -/ linarith [show (0:ℝ) ≤ n^73 from π!]
  generalize n^25 = r at *
  --> r : ℕ;  m : σ ∈ Cf (Box r);  b : ∀ y ∈ Box (r + 33), |(Sv ((Si (Box r)) σ)) y| ≤ ↑n;  n1 : n ≤ r
  --> c1 : ↑(#(Box (r + 33) \ Box r)) ≤ 1e7 * ↑n ^ 50;  c2 : ↑(#(Box (r + 99 * n) \ Box r)) ≤ 1e8 * ↑n ^ 73
  --> ⊢ ∃ t ∈ Cf (Box (r + 99 * n) \ Box r), ((Bil Kf) (σ + t)) (σ + t) ≤ (1 + 15e-15) * ((EB (Box r)) σ) σ + …
  have K := K2_ (Si (Box r) σ); rw [← EB_eq] at K
  --> K : ((Bil Kf) (Sv ((Si (Box r)) σ))) (Sv ((Si (Box r)) σ)) ≤ (1 + 145e-16) * ((EB (Box r)) σ) σ
  have i (x) (g : x ∈ Box r) := Sv_Si g σ
  --> i : ∀ x ∈ Box r, (Sv ((Si (Box r)) σ)) x = σ x
  have o : On (Box (r+33)) (Sv (Si (Box r) σ)) := fun x g => by
    --> x : Pt;  g : x ∉ Box (r + 33)  ⊢ (Sv ((Si (Box r)) σ)) x = 0
    rw [(Si_on _ _).Sv]; /-> ⊢ ∑ y ∈ Box r, Sf (x - y) * ((Si (Box r)) σ) y = 0 -/ exact sum_eq_zero fun y l => by rw [Sf_out _ (by simp at g l ⊢; omega), zero_mul]
  generalize Sv (Si (Box r) σ) = h at *
  --> h : Vec;  b : ∀ y ∈ Box (r + 33), |h y| ≤ ↑n;  K : ((Bil Kf) h) h ≤ (1 + 145e-16) * ((EB (Box r)) σ) σ
  --> i : ∀ x ∈ Box r, h x = σ x;  o : On (Box (r + 33)) h
  have G (p : Pt → Prop) [DecidablePred p] (v : Pt) (a : nsq v ≤ 1e4) (e : ∀ x (i j : ℕ), p (x-i•v) → x-i•v ∈ Box (r+33) → (i < 2*n → x ∈ Box (r+99*n) \ Box r) ∧ (p (x-j•v) → x-j•v ∈ Box (r+33) → i = j)) :
      ∃ g : Vec, (∀ x, |g x| ≤ 1/2) ∧ On (Box (r+99*n) \ Box r) g ∧ Bil Kf (g-h.filter p) (g-h.filter p) ≤ C*n^73 := by
    have s {x} (z : h.filter p x ≠ 0) : p x ∧ x ∈ Box (r+33) := (ite_ne_right_iff.1 z).imp id (not_imp_comm.1 (o x))
    obtain ⟨g, a, b, c⟩ := H n n0 (h.filter p) v a (fun x => by by_cases z : h.filter p x = 0; simp [z]; /-> x : Pt;  z : ¬(Finsupp.filter p h) x = 0  ⊢ |(Finsupp.filter p h) x| ≤ ↑n -/ simpa [(s z).1] using b x (s z).2)
      (le_trans (Nat.cast_le.2 (card_le_card fun x z => by
        --> x : Pt;  z : x ∈ (Finsupp.filter p h).support  ⊢ x ∈ Box (r + 33) \ Box r
        obtain ⟨a, b⟩ := s (Finsupp.mem_support_iff.1 z); have := e x 0 0; rw [zero_smul, sub_zero] at this
        --> a : p x;  b : x ∈ Box (r + 33)
        --> this : p x → x ∈ Box (r + 33) → (0 < 2 * n → x ∈ Box (r + 99 * n) \ Box r) ∧ (p x → x ∈ Box (r + 33) → 0 = 0)
        exact mem_sdiff.2 ⟨b, (mem_sdiff.1 ((this a b).1 ω!)).2⟩)) c1) fun x i j a b => (e x i j (s a).1 (s a).2).2 (s b).1 (s b).2
    --> g : Vec;  a : ∀ (x : Pt), |g x| ≤ 1 / 2
    --> b : ∀ (x : Pt), (∀ i < 2 * n, (Finsupp.filter p h) (x - i • v) = 0) → g x = 0
    --> c : ((Bil Kf) (g - Finsupp.filter p h)) (g - Finsupp.filter p h) ≤ C * ↑n ^ 73
    exact ⟨g, a, fun x k => b x fun i l => by_contra fun z => k ((e x i 0 (s z).1 (s z).2).1 l), c⟩
  obtain ⟨f, f1, f2, f3⟩ := G (fun x => r < max x.1 (max x.2.1 x.2.2)) (33,33,33) (by norm_num [nsq]) fun x i j => by simp [-lt_sup_iff]; /-> x : Pt;  i j : ℕ  ⊢ (long) -/ omega
  --> f : Vec;  f1 : ∀ (x : Pt), |f x| ≤ 1 / 2;  f2 : On (Box (r + 99 * n) \ Box r) f
  --> f3 : ((Bil Kf) (f - Finsupp.filter (fun x => ↑r < max x.1 (max x.2.1 x.2.2)) h)) (f - Finsupp.filter (fun x => ↑r < max x.1 (max x.2.1 x.2.2)) h) ≤ C * ↑n ^ 73
  obtain ⟨g, g1, g2, g3⟩ := G (fun x => x ∉ Box r ∧ ¬r < max x.1 (max x.2.1 x.2.2)) (-33,-33,-33) (by norm_num [nsq]) fun x i j => by simp; omega
  --> g : Vec;  g1 : ∀ (x : Pt), |g x| ≤ 1 / 2;  g2 : On (Box (r + 99 * n) \ Box r) g
  --> g3 : ((Bil Kf) (g - Finsupp.filter (fun x => x ∉ Box r ∧ ¬↑r < max x.1 (max x.2.1 x.2.2)) h)) (g - Finsupp.filter (fun x => x ∉ Box r ∧ ¬↑r < max x.1 (max x.2.1 x.2.2)) h) ≤ C * ↑n ^ 73
  obtain ⟨t, t1, t2⟩ := rounding (f+g) (fun x => by grw [Pi.add_apply, abs_add_le, f1, g1, ← qq1]; norm_num) (Box (r+99*n) \ Box r)
  --> t : Vec;  t1 : t ∈ Cf (Box (r + 99 * n) \ Box r)
  --> t2 : ((Bil Kf) (t - vec (Box (r + 99 * n) \ Box r) id (⇑f + ⇑g))) (t - vec (Box (r + 99 * n) \ Box r) id (⇑f + ⇑g)) ≤ 4 * qq ^ 2 * Kf 0 * ↑(#(Box (r + 99 * n) \ Box r))
  have p : 0 ≤ Kf 0 := by simpa using K_psd (.single 0 1)
  grw [← Finsupp.coe_add, vec_self fun x k => by simp [f2 x k, g2 x k], c2] at t2
  --> t2 : ((Bil Kf) (t - (f + g))) (t - (f + g)) ≤ 4 * qq ^ 2 * Kf 0 * (1e8 * ↑n ^ 73)
  have A {f g a b} (h : Bil Kf f f ≤ a) (k : Bil Kf g g ≤ b) : Bil Kf (f+g) (f+g) ≤ 2*a+2*b := by linarith [K_add f g one_pos]
  have := A t2 (A f3 g3)
  rw [show t-(f+g)+_ = σ+t-h by
    ext x; simp only [Finsupp.add_apply, Finsupp.sub_apply, Finsupp.filter_apply]; by_cases k : x ∈ Box r
    --> x : Pt;  k : x ∈ Box r
    --> ⊢ t x - (f x + g x) + ((f x - if ↑r < max x.1 (max x.2.1 x.2.2) then h x else 0) + (g x - if … then h x else 0)) = σ x + t x - h x
    · rw [if_neg (by rw [mem_bx] at k; omega), if_neg (·.1 k), i x k]; /-> ⊢ t x - (f x + g x) + (f x - 0 + (g x - 0)) = σ x + t x - σ x -/ ring
    --> x : Pt;  k : x ∉ Box r
    --> ⊢ t x - (f x + g x) + ((f x - if ↑r < max x.1 (max x.2.1 x.2.2) then h x else 0) + (g x - if … then h x else 0)) = σ x + t x - h x
    · simp only [Cf_on m x k, k, not_false_iff, true_and]; split_ifs <;> ring] at this
  --> this : ((Bil Kf) (σ + t - h)) (σ + t - h) ≤ 2 * (4 * qq ^ 2 * Kf 0 * (1e8 * ↑n ^ 73)) + 2 * (2 * (C * ↑n ^ 73) + 2 * (C * ↑n ^ 73))
  have F := K_add h (σ+t-h) (e := 2e-16) ν!; rw [add_sub_cancel] at F
  --> F : ((Bil Kf) (σ + t)) (σ + t) ≤ (1 + 2e-16) * ((Bil Kf) h) h + (1 + 1 / 2e-16) * ((Bil Kf) (σ + t - h)) (σ + t - h)
  exact ⟨t, t1, by linarith [EB0 (Box r) σ]⟩

end
end

section -- A.Quad

/-! Quadrature of periodic functions, and principal minors. -/
noncomputable section
open Finset Real BigOperators
def avg (n : ℕ) (φ : ℝ) (f : ℝ → ℝ) := 𝔼 l ∈ range n, f (φ + 2*π*l/n)
theorem expect_near {ι : Type} {s : Finset ι} {f g : ι → ℝ} {c} (n : s.Nonempty) (h : ∀ i ∈ s, |f i - g i| ≤ c) : |𝔼 i ∈ s, f i - 𝔼 i ∈ s, g i| ≤ c := by
  grw [← expect_sub_distrib, abs_expect_le, expect_le n h]
theorem sum_near {n : ℕ} {f g : ℕ → ℝ} {c} (h : ∀ i < n, |f i - g i| ≤ c) : |∑ i ∈ range n, f i - ∑ i ∈ range n, g i| ≤ n*c := by
  grw [← sum_sub_distrib, abs_sum_le_sum_abs, sum_le_card_nsmul _ _ c (by simpa)]; /-> ⊢ #(range n) • c ≤ ↑n * c -/ simp
theorem expect_range (n) (f : ℕ → ℝ) : 𝔼 i ∈ range n, f i = 𝔼 i : Fin n, f i := by simp [expect, sum_range]
theorem osc_le {P c : ℝ} (p : 0 < P) (N) : ∀ A : ℕ → ℝ → ℝ, (∀ k x, HasDerivAt (A k) (A (k+1) x) x) → (A 0).Periodic P → (∀ x, |A N x| ≤ c) → ∀ x y, A 0 x - A 0 y ≤ (P/4)^N*(2*c) := by
  induction N with
  --> ⊢ ∀ (A : ℕ → ℝ → ℝ), … → Function.Periodic (A 0) P → (∀ (x : ℝ), |A 0 x| ≤ c) → ∀ (x y : ℝ), A 0 x - A 0 y ≤ (P / 4) ^ 0 * (2 * c)
  | zero => intro A _ _ h x y; /-> A : ℕ → ℝ → ℝ;  a✝¹ : ∀ (k : ℕ) (x : ℝ), HasDerivAt (A k) (A (k + 1) x) x;  a✝ : Function.Periodic (A 0) P;  h : ∀ (x : ℝ), |A 0 x| ≤ c;  x y : ℝ -/ linarith [le_of_abs_le (h x), neg_le_of_abs_le (h y)]
  | succ N ih =>
    --> ih : ∀ (A : ℕ → ℝ → ℝ), (∀ (k : ℕ) (x : ℝ), HasDerivAt (A k) (A (k + 1) x) x) → Function.Periodic (A 0) P → (∀ (x : ℝ), |A N x| ≤ c) → ∀ (x y : ℝ), A 0 x - A 0 y ≤ (P / 4) ^ N * (2 * c)
    --> ⊢ ∀ (A : ℕ → ℝ → ℝ), … → Function.Periodic (A 0) P → (∀ (x : ℝ), |A (N + 1) x| ≤ c) → ∀ (x y : ℝ), A 0 x - A 0 y ≤ (P / 4) ^ (N + 1) * (2 * c)
    intro A D e h x y
    --> A : ℕ → ℝ → ℝ;  D : ∀ (k : ℕ) (x : ℝ), HasDerivAt (A k) (A (k + 1) x) x
    --> e : Function.Periodic (A 0) P;  h : ∀ (x : ℝ), |A (N + 1) x| ≤ c;  x y : ℝ
    have H := ih (fun k => A (k+1)) (fun _ => D _) (fun x => ((D 0 _).comp_add_const x P).unique (e.funext.symm ▸ D 0 x)) h
    --> H : ∀ (x y : ℝ), A (0 + 1) x - A (0 + 1) y ≤ (P / 4) ^ N * (2 * c)
    have z := H 0 0; rw [sub_self] at z; rw [pow_succ', mul_assoc]
    --> z : 0 ≤ (P / 4) ^ N * (2 * c)  ⊢ A 0 x - A 0 y ≤ P / 4 * ((P / 4) ^ N * (2 * c))
    obtain ⟨x, ⟨a, b⟩, k⟩ := e.exists_mem_Ioc p x y; rw [k]
    --> k : A 0 x✝ = A 0 x;  a : y < x;  b : x ≤ y + P
    obtain rfl | b := b.eq_or_lt; /-> k : A 0 x = A 0 (y + P);  a : y < y + P;  b : y + P ≤ y + P  ⊢ A 0 (y + P) - A 0 y ≤ P / 4 * ((P / 4) ^ N * (2 * c)) -/ (rw [e, sub_self]; /-> ⊢ 0 ≤ P / 4 * ((P / 4) ^ N * (2 * c)) -/ exact mul_nonneg π! z)
    --> b : x < y + P
    have M (x y) (h : x < y) := exists_hasDerivAt_eq_slope _ _ h (fun x _ => (D 0 x).continuousAt.continuousWithinAt) fun x _ => D 0 x
    --> M : ∀ (x y : ℝ), x < y → ∃ c ∈ Set.Ioo x y, A (0 + 1) c = (A 0 y - A 0 x) / (y - x)
    obtain ⟨u, -, U⟩ := M _ _ a; obtain ⟨v, -, V⟩ := M _ _ b
    --> u : ℝ;  U : A (0 + 1) u = (A 0 x - A 0 y) / (x - y);  v : ℝ
    --> V : A (0 + 1) v = (A 0 (y + P) - A 0 x) / (y + P - x)
    rw [← sub_pos] at a b
    --> a : 0 < x - y;  b : 0 < y + P - x
    calc _ = (x-y)*(y+P-x)/P * (A 1 u - A 1 v) := by rw [U, V, e]; field_simp; /-> ⊢ (A 0 x - A 0 y) * P = (A 0 x - A 0 y) * (y + P - x) - (x - y) * (A 0 y - A 0 x) -/ ring
      _ ≤ _ := by grw [H]; gcongr ?_ * _; field_simp; /-> ⊢ (x - y) * (y + P - x) * 4 ≤ P ^ 2 -/ linarith [sq_nonneg (2*(x-y)-P)]
theorem quad_le {F : ℂ → ℂ} {f : ℝ → ℝ} {k B : ℝ} {n G : ℕ} (k0 : 0 < k) (n0 : 0 < n) (d : G ∣ n) (e : ∀ x : ℝ, (F x).re = f x) (p : f.Periodic (2*π))
    (h : ∀ z : ℂ, |z.im| ≤ k → DifferentiableAt ℂ F z ∧ ‖F z‖ ≤ B) (N φ ψ) : |avg n φ f - avg G ψ f| ≤ (2*π/G/4)^N*(2*(N.factorial*B/k^N)) := by
  obtain ⟨m, rfl⟩ := d; obtain ⟨G0, m0⟩ := CanonicallyOrderedAdd.mul_pos.1 n0
  --> m : ℕ;  n0 : 0 < G * m;  G0 : 0 < G;  m0 : 0 < m
  --> ⊢ |avg (G * m) φ f - avg G ψ f| ≤ (2 * π / ↑G / 4) ^ N * (2 * (↑N.factorial * B / k ^ N))
  have H := osc_le (P := 2*π/G) (c := N.factorial*B/k^N) π! N (fun i φ => avg G φ fun x => (iteratedDeriv i F x).re) ?_ ?_ ?_
  --> H : ∀ (x y : ℝ), ((avg G x fun x => (iteratedDeriv 0 F ↑x).re) - avg G y fun x => (iteratedDeriv 0 F ↑x).re) ≤ (2 * π / ↑G / 4) ^ N * (2 * (↑N.factorial * B / k ^ N))
  · simp only [iteratedDeriv_zero, e] at H
    --> H : ∀ (x y : ℝ), ((avg G x fun x => f x) - avg G y fun x => f x) ≤ …
    rw [← expect_const (nonempty_range_iff.2 m0.ne') (avg G ψ f)]
    --> ⊢ |avg (G * m) φ f - 𝔼 _i ∈ range m, avg G ψ f| ≤ (2 * π / ↑G / 4) ^ N * (2 * (↑N.factorial * B / k ^ N))
    convert expect_near (nonempty_range_iff.2 m0.ne') fun i _ => abs_sub_le_iff.2 ⟨H (φ+2*π*i/(G*m)) ψ, H _ _⟩ using 3
    --> ⊢ avg (G * m) φ f = 𝔼 i ∈ range m, avg G (φ + 2 * π * ↑i / (↑G * ↑m)) fun x => f x
    simp only [avg, expect_range]; rw [expect_comm, ← expect_product']
    --> ⊢ 𝔼 i, f (φ + 2 * π * ↑↑i / ↑(G * m)) = 𝔼 i ∈ univ ×ˢ univ, f (φ + 2 * π * ↑↑i.2 / (↑G * ↑m) + 2 * π * ↑↑i.1 / ↑G)
    exact (Fintype.expect_equiv finProdFinEquiv _ _ fun x => by congr 1; simp; field_simp; ring).symm
  --> ⊢ ∀ (k : ℕ) (x : ℝ), HasDerivAt (fun φ => avg G φ fun x => (iteratedDeriv k F ↑x).re) (avg G x fun x => (iteratedDeriv (k + 1) F ↑x).re) x
  · intro i x; simp only [avg, expect_eq_sum_div_card]
    --> i : ℕ;  x : ℝ
    --> ⊢ HasDerivAt (fun φ => (∑ i_1 ∈ range G, (iteratedDeriv i F ↑(φ + 2 * π * ↑i_1 / ↑G)).re) / ↑(#(range G))) ((∑ i_1 ∈ range G, (iteratedDeriv (i + 1) F ↑(x + 2 * π * ↑i_1 / ↑G)).re) / ↑(#(range G))) x
    refine .div_const (.fun_sum fun l _ => .comp_add_const (f := fun x : ℝ => (iteratedDeriv i F x).re) _ _ (.real_of_complex ?_)) _
    --> l : ℕ;  x✝ : l ∈ range G
    --> ⊢ HasDerivAt (iteratedDeriv i F) (iteratedDeriv (i + 1) F ↑(x + 2 * π * ↑l / ↑G)) ↑(x + 2 * π * ↑l / ↑G)
    rw [iteratedDeriv_succ, iteratedDeriv_eq_iterate]
    --> ⊢ HasDerivAt (deriv^[i] F) (deriv (deriv^[i] F) ↑(x + 2 * π * ↑l / ↑G)) ↑(x + 2 * π * ↑l / ↑G)
    refine (AnalyticAt.iterated_deriv (Complex.analyticAt_iff_eventually_differentiableAt.2 ?_) i).differentiableAt.hasDerivAt
    --> ⊢ ∀ᶠ (z : ℂ) in nhds ↑(x + 2 * π * ↑l / ↑G), DifferentiableAt ℂ F z
    exact ((Complex.continuous_im.abs.tendsto _).eventually_le_const (by simpa)).mono fun z g => (h z g).1
  --> ⊢ Function.Periodic (fun φ => avg G φ fun x => (iteratedDeriv 0 F ↑x).re) (2 * π / ↑G)
  · intro x; simp only [iteratedDeriv_zero, e, avg, expect_eq_sum_div_card]; congr 1
    --> x : ℝ  ⊢ ∑ i ∈ range G, f (x + 2 * π / ↑G + 2 * π * ↑i / ↑G) = ∑ i ∈ range G, f (x + 2 * π * ↑i / ↑G)
    have := sum_range_sub (fun l => f (x+2*π*l/G)) G
    --> this : ∑ i ∈ range G, (f (x + 2 * π * ↑(i + 1) / ↑G) - f (x + 2 * π * ↑i / ↑G)) = f (x + 2 * π * ↑G / ↑G) - f (x + 2 * π * ↑0 / ↑G)
    simp [G0.ne', p x, sub_eq_zero] at this; rw [← this]; sc l _h; /-> this : ∑ x_1 ∈ range G, f (x + 2 * π * (↑x_1 + 1) / ↑G) = ∑ x_1 ∈ range G, f (x + 2 * π * ↑x_1 / ↑G);  l : ℕ;  _h : l ∈ range G  ⊢ f (x + 2 * π / ↑G + 2 * π * ↑l / ↑G) = f (x + 2 * π * (↑l + 1) / ↑G) -/ ring_nf
  --> ⊢ ∀ (x : ℝ), |avg G x fun x => (iteratedDeriv N F ↑x).re| ≤ ↑N.factorial * B / k ^ N
  · exact fun x => (abs_expect_le ..).trans (expect_le (by simpa using G0.ne') fun l _ => (Complex.abs_re_le_norm _).trans (cauchy_est k0 (fun z g => h z (by simpa using (Complex.abs_im_le_norm _).trans g)) N))
def cub (n : ℕ) := range n ×ˢ range n ×ˢ range n
def A3 (n φ) (f : ℝ → ℝ → ℝ → ℝ) := avg n φ fun a => avg n φ fun b => avg n φ (f a b)
theorem A3_near {n G φ ψ e} {f : ℝ → ℝ → ℝ → ℝ} (n0 : n ≠ 0) (G0 : G ≠ 0) (s : ∀ a b c, f a b c = f c a b) (h : ∀ a b, |avg n φ (f a b) - avg G ψ (f a b)| ≤ e) : |A3 n φ f - A3 G ψ f| ≤ 3*e := by
  have H {k l} (u v) (k0 : k ≠ 0) (l0 : l ≠ 0) : |avg k u (fun a => avg l v fun b => avg n φ (f a b)) - avg G ψ fun a => avg k u fun b => avg l v (f a b)| ≤ e := by
    convert expect_near (nonempty_range_iff.2 k0) fun a _ => expect_near (nonempty_range_iff.2 l0) fun b _ => h (u+2*π*a/k) (v+2*π*b/l) using 3; /-> ⊢ … = 𝔼 i ∈ range k, 𝔼 i_1 ∈ range l, avg n φ (f (u + 2 * π * ↑i / ↑k) (v + 2 * π * ↑i_1 / ↑l)) -/ rfl
    --> ⊢ (avg G ψ …) = 𝔼 i ∈ range k, 𝔼 i_1 ∈ range l, avg G ψ (f (u + 2 * π * ↑i / ↑k) (v + 2 * π * ↑i_1 / ↑l))
    simp only [avg, expect_comm (range G)]; /-> ⊢ 𝔼 i ∈ range k, 𝔼 j ∈ range l, 𝔼 i_1 ∈ range G, f (ψ + 2 * π * ↑i_1 / ↑G) (u + 2 * π * ↑i / ↑k) (v + 2 * π * ↑j / ↑l) = 𝔼 i ∈ range k, 𝔼 i_1 ∈ range l, 𝔼 l_1 ∈ range G, f (u + 2 * π * ↑i / ↑k) (v + 2 * π * ↑i_1 / ↑l) (ψ + 2 * π * ↑l_1 / ↑G) -/ exact expect_congr rfl fun _ _ => expect_congr rfl fun _ _ => expect_congr rfl fun _ _ => (s ..).symm
  have a := abs_le.1 (H φ φ n0 n0); have b := abs_le.1 (H ψ φ G0 n0); have c := abs_le.1 (H ψ ψ G0 G0)
  --> a : (-e ≤ (avg n φ fun a => avg n φ fun b => avg n φ (f a b)) - avg G ψ fun a => avg n φ fun b => avg n φ (f a b)) ∧ ((avg n φ fun a => avg n φ fun b => avg n φ (f a b)) - avg G ψ fun a => avg n φ fun b => avg n φ (f a b)) ≤ e
  --> b : (-e ≤ (avg G ψ fun a => avg n φ fun b => avg n φ (f a b)) - avg G ψ fun a => avg G ψ fun b => avg n φ (f a b)) ∧ ((avg G ψ fun a => avg n φ fun b => avg n φ (f a b)) - avg G ψ fun a => avg G ψ fun b => avg n φ (f a b)) ≤ e
  --> c : (-e ≤ (avg G ψ fun a => avg G ψ fun b => avg n φ (f a b)) - avg G ψ fun a => avg G ψ fun b => avg G ψ (f a b)) ∧ ((avg G ψ fun a => avg G ψ fun b => avg n φ (f a b)) - avg G ψ fun a => avg G ψ fun b => avg G ψ (f a b)) ≤ e
  unfold A3; /-> ⊢ |(avg n φ fun a => avg n φ fun b => avg n φ (f a b)) - avg G ψ fun a => avg G ψ fun b => avg G ψ (f a b)| ≤ 3 * e -/ exact abs_le.2 ⟨ℓ!, ℓ!⟩
theorem expect3 (n) (f g h : ℕ → ℝ) : 𝔼 x ∈ cub n, f x.1 * (g x.2.1 * h x.2.2) = (𝔼 i ∈ range n, f i) * ((𝔼 i ∈ range n, g i) * 𝔼 i ∈ range n, h i) := by
  simp only [cub, expect_product, ← mul_expect, ← expect_mul]
def Pl (m : ℕ → ℝ) := ∑ n ∈ range 56, (1 - ∑ i ∈ range (n+2), (n+1).choose i * (-1)^i * m i)/(n+1)/2^(n+1)
theorem Pl_near {m k e} (e0 : 0 ≤ e) (h : ∀ i ≤ 56, |m i - k i| ≤ e) : |Pl m - Pl k| ≤ 56*e := sum_near fun n g => by
  --> ⊢ |(1 - ∑ i ∈ range (n + 2), ↑((n + 1).choose i) * (-1) ^ i * m i) / (↑n + 1) / 2 ^ (n + 1) - (1 - ∑ i ∈ range (n + 2), ↑((n + 1).choose i) * (-1) ^ i * k i) / (↑n + 1) / 2 ^ (n + 1)| ≤ e
  rw [← sub_div, ← sub_div, sub_sub_sub_cancel_left, div_div, abs_div, abs_sub_comm, ← sum_sub_distrib, abs_of_pos (a := _*_) π!, div_le_iff₀ π!]
  --> ⊢ |∑ x ∈ range (n + 2), (↑((n + 1).choose x) * (-1) ^ x * m x - ↑((n + 1).choose x) * (-1) ^ x * k x)| ≤ e * ((↑n + 1) * 2 ^ (n + 1))
  refine (norm_sum_le_of_le (E := ℝ) (n := fun i => (n+1).choose i * e) _ fun i l => ?_).trans ?_
  --> i : ℕ;  l : i ∈ range (n + 2)
  --> ⊢ ‖↑((n + 1).choose i) * (-1) ^ i * m i - ↑((n + 1).choose i) * (-1) ^ i * k i‖ ≤ ↑((n + 1).choose i) * e
  · grw [← h i (by grind), ← mul_sub]; /-> ⊢ ‖↑((n + 1).choose i) * (-1) ^ i * (m i - k i)‖ ≤ ↑((n + 1).choose i) * |m i - k i| -/ simp
  --> ⊢ ∑ b ∈ range (n + 2), ↑((n + 1).choose b) * e ≤ e * ((↑n + 1) * 2 ^ (n + 1))
  · rw [← sum_mul, mul_comm, ← Nat.cast_sum, Nat.sum_range_choose]; gcongr; /-> ⊢ ↑(2 ^ (n + 1)) ≤ (↑n + 1) * 2 ^ (n + 1) -/ simp
theorem Pl_log {z : ℝ} (a : 0 ≤ z) (b : z ≤ 1) : |Pl (z^·) - log (1+z)| ≤ 3e-17 := by
  have H (x : ℝ) (h : |x| ≤ 1/2) := abs_le.1 ((abs_log_sub_add_sum_range_le (x := x) ℓ! 56).trans (b := _) (c := 1.5e-17) (by grw [h, h] <;> linarith))
  --> H : ∀ (x : ℝ), |x| ≤ 1 / 2 → -15e-18 ≤ ∑ i ∈ range 56, x ^ (i + 1) / (↑i + 1) + log (1 - x) ∧ ∑ i ∈ range 56, x ^ (i + 1) / (↑i + 1) + log (1 - x) ≤ 15e-18
  have u := H (1/2) ν!; have v := H ((1-z)/2) (abs_le.2 ⟨ℓ!, ℓ!⟩)
  --> u : -15e-18 ≤ ∑ i ∈ range 56, (1 / 2) ^ (i + 1) / (↑i + 1) + log (1 - 1 / 2) ∧ ∑ i ∈ range 56, (1 / 2) ^ (i + 1) / (↑i + 1) + log (1 - 1 / 2) ≤ 15e-18
  --> v : -15e-18 ≤ ∑ i ∈ range 56, ((1 - z) / 2) ^ (i + 1) / (↑i + 1) + log (1 - (1 - z) / 2) ∧ ∑ i ∈ range 56, ((1 - z) / 2) ^ (i + 1) / (↑i + 1) + log (1 - (1 - z) / 2) ≤ 15e-18
  rw [show 1-(1-z)/2 = (1+z)*(1-1/2) by ring, log_mul π! ν!] at v
  --> v : -15e-18 ≤ … + (log (1 + z) + log (1 - 1 / 2)) ∧ … + (log (1 + z) + log (1 - 1 / 2)) ≤ 15e-18
  have : Pl (z^·) = ∑ i ∈ range 56, (1/2:ℝ)^(i+1)/(i+1) - ∑ i ∈ range 56, ((1-z)/2)^(i+1)/(i+1) := by
    sjoin; sc n _h; rw [show ∑ i ∈ range (n+2), _ = (-z+1)^(n+1) by rw [add_pow]; sring, div_pow, div_pow]; /-> n : ℕ;  _h : n ∈ range 56  ⊢ (1 - (-z + 1) ^ (n + 1)) / (↑n + 1) / 2 ^ (n + 1) = 1 ^ (n + 1) / 2 ^ (n + 1) / (↑n + 1) - (1 - z) ^ (n + 1) / 2 ^ (n + 1) / (↑n + 1) -/ ring
  exact abs_le.2 ⟨ℓ!, ℓ!⟩
theorem log_dyadic {Q W : ℝ} (p : 0 < Q) (q : Q ≤ 24) (w : 0 ≤ W) (h : 1 ≤ Q*W^2) : |log Q - (56*log 2 - ∑ j ∈ range 168, Pl (exp (-(2^j/2^56*Q))^·))| ≤ 6e-15 + 3e-17*W := by
  have a := sum_near (n := 168) fun j _ => @Pl_log (exp (-(2^j/2^56*Q))) π! (by simp; /-> j : ℕ;  x✝ : j < 168  ⊢ 0 ≤ 2 ^ j / 2 ^ 56 * Q -/ positivity)
  --> a : |(∑ i ∈ range 168, Pl fun x => rexp (-(2 ^ i / 2 ^ 56 * Q)) ^ x) - ∑ i ∈ range 168, log (1 + rexp (-(2 ^ i / 2 ^ 56 * Q)))| ≤ ↑168 * 3e-17
  have l {x} (h : 0 < x) : 0 < 1-exp (-x) := by simpa
  have b : ∑ j ∈ range 168, log (1+exp (-(2^j/2^56*Q))) = _ := Eq.trans (by
    --> ⊢ ∑ j ∈ range 168, log (1 + rexp (-(2 ^ j / 2 ^ 56 * Q))) = ∑ i ∈ range 168, (log (1 - rexp (-(2 ^ (i + 1) / 2 ^ 56 * Q))) - log (1 - rexp (-(2 ^ i / 2 ^ 56 * Q))))
    sc j _h; rw [eq_sub_iff_add_eq, ← log_mul π! (l π!).ne', ← mul_self_sub_mul_self, ← exp_add]; ring_nf) (sum_range_sub (fun j => log (1-exp (-(2^j/2^56*Q)))) 168)
  --> b : ∑ j ∈ range 168, log (1 + rexp (-(2 ^ j / 2 ^ 56 * Q))) = log (1 - rexp (-(2 ^ 168 / 2 ^ 56 * Q))) - log (1 - rexp (-(2 ^ 0 / 2 ^ 56 * Q)))
  have H (x) (h : 0 < x) : log (x/(x+1)) ≤ log (1-exp (-x)) ∧ log (1-exp (-x)) ≤ log x ∧ log (1-exp (-x)) ≤ 0 :=
    ⟨log_le_log π! (by grw [exp_neg, ← add_one_le_exp]; field_simp; simp), log_le_log (l h) (by linarith [add_one_le_exp (-x)]), log_nonpos (l h).le (by linarith [exp_pos (-x)])⟩
  have c := H (2^0/2^56*Q) π!; have d := H (2^168/2^56*Q) π!
  --> c : log (2 ^ 0 / 2 ^ 56 * Q / (2 ^ 0 / 2 ^ 56 * Q + 1)) ≤ log (1 - rexp (-(2 ^ 0 / 2 ^ 56 * Q))) ∧ log (1 - rexp (-(2 ^ 0 / 2 ^ 56 * Q))) ≤ log (2 ^ 0 / 2 ^ 56 * Q) ∧ log (1 - rexp (-(2 ^ 0 / 2 ^ 56 * Q))) ≤ 0
  --> d : log (2 ^ 168 / 2 ^ 56 * Q / (2 ^ 168 / 2 ^ 56 * Q + 1)) ≤ log (1 - rexp (-(2 ^ 168 / 2 ^ 56 * Q))) ∧ log (1 - rexp (-(2 ^ 168 / 2 ^ 56 * Q))) ≤ log (2 ^ 168 / 2 ^ 56 * Q) ∧ log (1 - rexp (-(2 ^ 168 / 2 ^ 56 * Q))) ≤ 0
  rw [log_div π! π!, log_mul π! π!, log_div π! π!, log_pow, log_pow] at c
  --> c : ↑0 * log 2 - ↑56 * log 2 + log Q - log (2 ^ 0 / 2 ^ 56 * Q + 1) ≤ … ∧ … ≤ ↑0 * log 2 - ↑56 * log 2 + log Q ∧ …
  have e := log_le_sub_one_of_pos (x := 2^0/2^56*Q+1) π!
  --> e : log (2 ^ 0 / 2 ^ 56 * Q + 1) ≤ 2 ^ 0 / 2 ^ 56 * Q + 1 - 1
  have f := log_le_sub_one_of_pos (x := W/2^56+1) π!
  --> f : log (W / 2 ^ 56 + 1) ≤ W / 2 ^ 56 + 1 - 1
  have g := log_nonneg (x := 2^168/2^56*Q/(2^168/2^56*Q+1)*(W/2^56+1)^2) (by field_simp; /-> ⊢ 2 ^ 112 * Q + 1 ≤ Q * (W + 2 ^ 56) ^ 2 -/ linarith [mul_nonneg p.le w])
  --> g : 0 ≤ log (2 ^ 168 / 2 ^ 56 * Q / (2 ^ 168 / 2 ^ 56 * Q + 1) * (W / 2 ^ 56 + 1) ^ 2)
  rw [log_mul π! π!, log_pow] at g; rw [b, abs_le] at a; push_cast at *; exact abs_le.2 ⟨ℓ!, ℓ!⟩
abbrev th (n l : ℕ) := π/n + 2*π*l/n
def cas (x) := cos x + sin x
theorem cas_orth {n r : ℕ} {x y : ℤ} (h : (x-y).natAbs + r < n) (F : ℕ → ℝ) :
    ∑ d ∈ iv r, (𝔼 l ∈ range n, cas (x*th n l) * cas (y*th n l) * cos (d*th n l)) * F d.natAbs = if (x-y).natAbs ≤ r then F (x-y).natAbs else 0 := by
  have n0 : 0 < n := ω!
  have S (m : ℤ) : 𝔼 l ∈ range n, sin (m*th n l) = 0 := by
    suffices ∑ l ∈ range n, sin (m*th n l) = 0 by simp [expect, this]
    apply CharZero.eq_neg_self_iff.1; rw [← sum_neg_distrib, ← sum_range_reflect]; sc l g
    --> l : ℕ;  g : l ∈ range n  ⊢ sin (↑m * th n (n - 1 - l)) = -sin (↑m * th n l)
    rw [← sin_int_mul_two_pi_sub _ m, th, th, Nat.cast_sub (by grind), Nat.cast_pred n0]; congr 1; field_simp; /-> ⊢ ↑m * (1 + 2 * (↑n - 1 - ↑l)) = ↑m * (↑n * 2 - (1 + 2 * ↑l)) -/ ring
  have C (m : ℤ) (g : m.natAbs < n) : 𝔼 l ∈ range n, cos (m*th n l) = if m = 0 then 1 else 0 := by
    split_ifs with z; /-> z : m = 0  ⊢ 𝔼 l ∈ range n, cos (↑m * th n l) = 1 -/ simp [z, n0.ne']
    --> z : ¬m = 0  ⊢ 𝔼 l ∈ range n, cos (↑m * th n l) = 0
    suffices ∑ l ∈ range n, cos (m*th n l) = 0 by simp [expect, this]
    apply mul_left_cancel₀ (a := 2*sin (m*(π/n)))
    --> ⊢ 2 * sin (↑m * (π / ↑n)) ≠ 0
    · rw [Ne, mul_eq_zero, sin_eq_zero_iff_of_lt_of_lt]; simp [z, n0.ne']; /-> ⊢ -π < ↑m * (π / ↑n) -/ all_goals field_simp; norm_cast; omega
    --> ⊢ 2 * sin (↑m * (π / ↑n)) * ∑ l ∈ range n, cos (↑m * th n l) = 2 * sin (↑m * (π / ↑n)) * 0
    rw [mul_sum]; refine Eq.trans ?_ ((sum_range_sub (fun l => sin (m*th n l - m*(π/n))) n).trans ?_)
    --> ⊢ ∑ i ∈ range n, 2 * sin (↑m * (π / ↑n)) * cos (↑m * th n i) = ∑ i ∈ range n, (sin (↑m * th n (i + 1) - ↑m * (π / ↑n)) - sin (↑m * th n i - ↑m * (π / ↑n)))
    · sc l _h; rw [show m*th n (l+1) - m*(π/n) = m*th n l + m*(π/n) by simp [th]; ring, sin_add, sin_sub]; /-> l : ℕ;  _h : l ∈ range n  ⊢ 2 * sin (↑m * (π / ↑n)) * cos (↑m * th n l) = sin (↑m * th n l) * cos (↑m * (π / ↑n)) + cos (↑m * th n l) * sin (↑m * (π / ↑n)) - (sin (↑m * th n l) * cos (↑m * (π / ↑n)) - cos (↑m * th n l) * sin (↑m * (π / ↑n))) -/ ring
    --> ⊢ sin (↑m * th n n - ↑m * (π / ↑n)) - sin (↑m * th n 0 - ↑m * (π / ↑n)) = 2 * sin (↑m * (π / ↑n)) * 0
    · simpa [← mul_sub, th, n0.ne'] using sin_int_mul_two_pi_sub 0 m
  have E (d : ℤ) (t : ℝ) : cas (x*t) * cas (y*t) * cos (d*t) = (cos ((x-y-d:ℤ)*t) + cos ((x-y+d:ℤ)*t) + sin ((x+y-d:ℤ)*t) + sin ((x+y+d:ℤ)*t))/2 := by
    simp [cas, sub_mul, add_mul, sin_add, sin_sub, cos_add, cos_sub]; ring
  simp only [E, ← expect_div, expect_add_distrib, S]
  --> ⊢ ∑ x_1 ∈ iv r, (𝔼 i ∈ range n, cos (↑(x - y - x_1) * th n i) + 𝔼 i ∈ range n, cos (↑(x - y + x_1) * th n i) + 0 + 0) / 2 * F x_1.natAbs = …
  rw [sum_congr rfl fun d g => by rw [C _ (by rw [mem_iv] at g; omega), C _ (by rw [mem_iv] at g; /-> d : ℤ;  g : d.natAbs ≤ r  ⊢ (x - y + d).natAbs < n -/ omega)]]
  --> ⊢ ∑ d ∈ iv r, (((if x - y - d = 0 then 1 else 0) + if x - y + d = 0 then 1 else 0) + 0 + 0) / 2 * F d.natAbs = …
  generalize x-y = m; /-> m : ℤ  ⊢ ∑ d ∈ iv r, (((if m - d = 0 then 1 else 0) + if m + d = 0 then 1 else 0) + 0 + 0) / 2 * F d.natAbs = if m.natAbs ≤ r then F m.natAbs else 0 -/ simp [div_mul_eq_mul_div, ← sum_div, add_mul, sum_add_distrib, sub_eq_zero, add_eq_zero_iff_neg_eq]
open Matrix in
theorem minor_near {ι κ : Type} [Fintype ι] [Fintype κ] [DecidableEq ι] [DecidableEq κ] {M : Matrix ι ι ℝ} {f : κ → ι} {K : ℝ} (i : f.Injective) (s : M.IsHermitian) (k : 0 < K)
    (h : ∀ v, K⁻¹ * v ⬝ᵥ v ≤ v ᵥ* M ⬝ᵥ v ∧ v ᵥ* M ⬝ᵥ v ≤ K * v ⬝ᵥ v) (p : (M.submatrix f f).PosDef) : |log M.det - log (M.submatrix f f).det| ≤ (Fintype.card ι - Fintype.card κ) * log K := by
  let e : κ ⊕ {x // x ∉ Set.range f} ≃ ι := ((Equiv.ofInjective f i).sumCongr (.refl _)).trans (.sumCompl (· ∈ Set.range f))
  set A := M.submatrix f f; let B := M.submatrix f (e ∘ .inr); let D := M.submatrix (e ∘ .inr) (e ∘ .inr)
  --> ⊢ |log M.det - log A.det| ≤ (↑(Fintype.card ι) - ↑(Fintype.card κ)) * log K
  have E : M.submatrix e e = fromBlocks A B Bᴴ D := by ext (x|x) (y|y) <;> first | rfl | exact (s.apply ..).symm
  let := p.isUnit.invertible
  have S : (D - Bᴴ*A⁻¹*B).IsHermitian := (IsHermitian.fromBlocks₁₁ B D p.1).1 (E ▸ s.submatrix e)
  have H (x) : K⁻¹ ≤ S.eigenvalues x ∧ S.eigenvalues x ≤ K := by
    have n : (S.eigenvectorBasis x).1 ⬝ᵥ (S.eigenvectorBasis x).1 = 1 := S.eigenvectorBasis.inner_eq_one x
    rw [S.eigenvalues_eq, dotProduct_mulVec, RCLike.re_to_real]; generalize (S.eigenvectorBasis x).1 = y at n ⊢
    --> y : (i : { x // x ∉ Set.range f }) → (fun x => ℝ) i;  n : y ⬝ᵥ y = 1
    --> ⊢ K⁻¹ ≤ star y ᵥ* (D - Bᴴ * A⁻¹ * B) ⬝ᵥ y ∧ star y ᵥ* (D - Bᴴ * A⁻¹ * B) ⬝ᵥ y ≤ K
    have g (x) := h (Sum.elim x y ∘ e.symm)
    --> g : ∀ (x : κ → ℝ), K⁻¹ * (x ⊕ᵥ y) ∘ ⇑e.symm ⬝ᵥ (x ⊕ᵥ y) ∘ ⇑e.symm ≤ (x ⊕ᵥ y) ∘ ⇑e.symm ᵥ* M ⬝ᵥ (x ⊕ᵥ y) ∘ ⇑e.symm ∧ (x ⊕ᵥ y) ∘ ⇑e.symm ᵥ* M ⬝ᵥ (x ⊕ᵥ y) ∘ ⇑e.symm ≤ K * (x ⊕ᵥ y) ∘ ⇑e.symm ⬝ᵥ (x ⊕ᵥ y) ∘ ⇑e.symm
    have c (x) := schur_complement_eq₁₁ B D x y p.1
    --> c : ∀ (x : κ → ℝ), star (x ⊕ᵥ y) ᵥ* fromBlocks A B Bᴴ D ⬝ᵥ (x ⊕ᵥ y) = star (x + (A⁻¹ * B) *ᵥ y) ᵥ* A ⬝ᵥ (x + (A⁻¹ * B) *ᵥ y) + star y ᵥ* (D - Bᴴ * A⁻¹ * B) ⬝ᵥ y
    simp only [← E, star_trivial, submatrix_vecMul_equiv] at c ⊢
    --> c : ∀ (x : κ → ℝ), ((x ⊕ᵥ y) ∘ ⇑e.symm ᵥ* M) ∘ ⇑e ⬝ᵥ (x ⊕ᵥ y) = (x + (A⁻¹ * B) *ᵥ y) ᵥ* A ⬝ᵥ (x + (A⁻¹ * B) *ᵥ y) + y ᵥ* (D - Bᴴ * A⁻¹ * B) ⬝ᵥ y
    --> ⊢ K⁻¹ ≤ y ᵥ* (D - Bᴴ * A⁻¹ * B) ⬝ᵥ y ∧ y ᵥ* (D - Bᴴ * A⁻¹ * B) ⬝ᵥ y ≤ K
    simp only [comp_equiv_dotProduct_comp_equiv, sumElim_dotProduct_sumElim, n] at g; simp only [dotProduct_comp_equiv_symm, c] at g
    --> g : ∀ (x : κ → ℝ), K⁻¹ * (x ⬝ᵥ x + 1) ≤ (x + (A⁻¹ * B) *ᵥ y) ᵥ* A ⬝ᵥ (x + (A⁻¹ * B) *ᵥ y) + y ᵥ* (D - Bᴴ * A⁻¹ * B) ⬝ᵥ y ∧ (x + (A⁻¹ * B) *ᵥ y) ᵥ* A ⬝ᵥ (x + (A⁻¹ * B) *ᵥ y) + y ᵥ* (D - Bᴴ * A⁻¹ * B) ⬝ᵥ y ≤ K * (x ⬝ᵥ x + 1)
    constructor
    --> ⊢ K⁻¹ ≤ y ᵥ* (D - Bᴴ * A⁻¹ * B) ⬝ᵥ y
    · have := (g (-((A⁻¹*B) *ᵥ y))).1; rw [neg_add_cancel, dotProduct_zero, zero_add] at this
      --> this : K⁻¹ * (-((A⁻¹ * B) *ᵥ y) ⬝ᵥ -((A⁻¹ * B) *ᵥ y) + 1) ≤ y ᵥ* (D - Bᴴ * A⁻¹ * B) ⬝ᵥ y
      exact (le_mul_of_one_le_right π! (le_add_of_nonneg_left (sum_nonneg fun _ _ => mul_self_nonneg _))).trans this
    --> ⊢ y ᵥ* (D - Bᴴ * A⁻¹ * B) ⬝ᵥ y ≤ K
    · have a := (g 0).2; have b := p.posSemidef.dotProduct_mulVec_nonneg (0+(A⁻¹*B) *ᵥ y)
      --> a : (0 + (A⁻¹ * B) *ᵥ y) ᵥ* A ⬝ᵥ (0 + (A⁻¹ * B) *ᵥ y) + y ᵥ* (D - Bᴴ * A⁻¹ * B) ⬝ᵥ y ≤ K * (0 ⬝ᵥ 0 + 1)
      --> b : 0 ≤ star (0 + (A⁻¹ * B) *ᵥ y) ⬝ᵥ A *ᵥ (0 + (A⁻¹ * B) *ᵥ y)
      rw [dotProduct_mulVec, star_trivial] at b; rw [dotProduct_zero] at a; /-> a : (0 + (A⁻¹ * B) *ᵥ y) ᵥ* A ⬝ᵥ (0 + (A⁻¹ * B) *ᵥ y) + y ᵥ* (D - Bᴴ * A⁻¹ * B) ⬝ᵥ y ≤ K * (0 + 1);  b : 0 ≤ (0 + (A⁻¹ * B) *ᵥ y) ᵥ* A ⬝ᵥ (0 + (A⁻¹ * B) *ᵥ y) -/ linarith
  have z (x) := (inv_pos.2 k).trans_le (H x).1
  --> z : ∀ (x : { x // x ∉ Set.range f }), 0 < S.eigenvalues x
  rw [← det_submatrix_equiv_self e, E, det_fromBlocks₁₁, invOf_eq_nonsing_inv, S.det_eq_prod_eigenvalues, ← Fintype.card_congr e, Fintype.card_sum, Nat.cast_add]
  --> ⊢ |log (A.det * ∏ i, ↑(S.eigenvalues i)) - log A.det| ≤ (↑(Fintype.card κ) + ↑(Fintype.card { x // x ∉ Set.range f }) - ↑(Fintype.card κ)) * log K
  simp only [RCLike.ofReal_real_eq_id, id]
  --> ⊢ |log (A.det * ∏ x, S.eigenvalues x) - log A.det| ≤ …
  grw [log_mul p.det_pos.ne' (prod_pos fun x _ => z x).ne', log_prod fun x _ => (z x).ne', add_sub_cancel_left, add_sub_cancel_left, abs_sum_le_sum_abs, ← nsmul_eq_mul]
  --> ⊢ ∑ i, |log (S.eigenvalues i)| ≤ Fintype.card { x // x ∉ Set.range f } • log K
  exact sum_le_card_nsmul _ _ _ fun x _ => abs_le.2 ⟨log_inv K ▸ log_le_log π! (H x).1, log_le_log (z x) (H x).2⟩

end
end

section -- A.Det


/-! The determinant of S on a large box. -/
noncomputable section
open Finset Real Numerics BigOperators
def qh (t : ℝ) := ∑ j ∈ iv 10, qc j.natAbs * cos (j*t)
theorem qh_eq (t) : qh t = qs (4*sin (t/2)^2) := by
  have H (j : ℕ) : cos ((j+2:ℕ)*t) = 2*cos t*cos ((j+1:ℕ)*t) - cos (j*t) := by
    rw [eq_sub_iff_add_eq, cos_add_cos]; push_cast; /-> ⊢ 2 * cos (((↑j + 2) * t + ↑j * t) / 2) * cos (((↑j + 2) * t - ↑j * t) / 2) = 2 * cos t * cos ((↑j + 1) * t) -/ ring_nf
  have : qh t = qc 0 + ∑ j ∈ range 10, qc (j+1) * (cos ((j+1:ℕ)*t) + cos ((j+1:ℕ)*t)) := by rw [qh, iv10]; /-> ⊢ qc 0 * cos (↑0 * t) + ∑ j ∈ range 10, qc (j + 1) * (cos (↑(↑j + 1) * t) + cos (↑(-(↑j + 1)) * t)) = … -/ simp [-neg_add_rev]
  simp only [this, sum_range_succ, Nat.reduceAdd, H, sin_sq_eq_half_sub]; norm_num [qc, qs]; ring_nf
theorem qh_ge {a t} (p : 0 ≤ a) (l : π*a ≤ t) (u : t ≤ 2*π-π*a) : 4*a^2 ≤ qh t := by
  have H (t) (l : π*a ≤ t) (u : t ≤ π) : a ≤ sin (t/2) := le_trans (by field_simp; linarith) (mul_le_sin (by linarith [mul_nonneg pi_pos.le p]) ℓ!)
  have : a ≤ sin (t/2) := (le_total t π).elim (H t l) fun h => by simpa [sub_div] using H (2*π-t) ℓ! ℓ!
  grw [this, qh_eq]; /-> ⊢ 4 * sin (t / 2) ^ 2 ≤ qs (4 * sin (t / 2) ^ 2) -/ exact le_mul_of_one_le_right π! (le_add_of_nonneg_right π!)
theorem qh0 (t) : 0 ≤ qh t := by rw [qh_eq, qs]; /-> ⊢ 0 ≤ 4 * sin (t / 2) ^ 2 * (1 + 4 * sin (t / 2) ^ 2 * (1 / 12 + 4 * sin (t / 2) ^ 2 * (1 / 90 + 4 * sin (t / 2) ^ 2 * (1 / 560 + 4 * sin (t / 2) ^ 2 * (1 / 3150 + 4 * sin (t / 2) ^ 2 * (1 / 16632 + 4 * sin (t / 2) ^ 2 * (1 / 84084 + 4 * sin (t / 2) ^ 2 * (1 / 411840 + 4 * sin (t / 2) ^ 2 * (1 / 1969110 + 4 * sin (t / 2) ^ 2 * (1 / 9237800)))))))))) -/ positivity
theorem qh8 (t) : qh t ≤ 8 := le_trans (b := ∑ j ∈ iv 10, |qc j.natAbs|) (by sl j _h; grw [le_abs_self (_*_), abs_mul, abs_cos_le_one, mul_one]) (by norm_num [sum_iv, sum_range_succ, qc])
theorem cos_per (j : ℤ) (t) : cos (j*(t+2*π)) = cos (j*t) := by rw [mul_add, cos_add_int_mul_two_pi]
theorem heat_near {n k : ℕ} {t : ℝ} (n0 : 0 < n) (k0 : 0 < k) (d : 4096*k ∣ n) (t0 : 0 ≤ t) (t1 : t ≤ 1792*k^2) (t2 : k ≠ 1 → 16*k^2 ≤ t) :
    |𝔼 l ∈ range n, exp (-t*qh (th n l)) - (∑ l ∈ range 4096, exp (-t*qh (-π/k+2*π*l/(4096*k))))/(4096*k)| ≤ 1e-20 := by
  refine (abs_sub_le ..).trans ((add_le_add (b := 9e-21) (d := 1e-21) ((quad_le (F := fun z => (-t*∑ j ∈ iv 10, qc j.natAbs * (j*z).cos).exp) (f := fun x => exp (-t*qh x)) (k := 1/(32*k)) (B := 3^17) π! n0 d (fun x => by norm_cast) (by simp [qh, cos_per]) (fun z h => ⟨by fun_prop, ?_⟩) 40 _ (-π/k)).trans ?_) ?_).trans ν!)
  --> z : ℂ;  h : |z.im| ≤ 1 / (32 * ↑k)
  --> ⊢ ‖Complex.exp (-↑t * ∑ j ∈ iv 10, ↑(qc j.natAbs) * Complex.cos (↑j * z))‖ ≤ 3 ^ 17
  · grw [Complex.norm_exp, ← exp_one_lt_three, exp_one_pow, exp_le_exp, mul_sum, Complex.re_sum]
    --> ⊢ ∑ i ∈ iv 10, (-↑t * (↑(qc i.natAbs) * Complex.cos (↑i * z))).re ≤ ↑17
    trans ∑ j ∈ iv 10, |qc j.natAbs| * j^2 * (7/4); swap; /-> ⊢ ∑ j ∈ iv 10, |qc j.natAbs| * ↑j ^ 2 * (7 / 4) ≤ ↑17 -/ norm_num [sum_iv, sum_range_succ, qc]
    --> ⊢ … ≤ ∑ j ∈ iv 10, |qc j.natAbs| * ↑j ^ 2 * (7 / 4)
    refine le_of_add_le_of_nonneg_left ?_ (mul_nonneg t0 (qh0 z.re)); rw [qh]; sjoin; sl j g
    --> j : ℤ;  g : j ∈ iv 10
    --> ⊢ (-↑t * (↑(qc j.natAbs) * Complex.cos (↑j * z))).re + t * (qc j.natAbs * cos (↑j * z.re)) ≤ |qc j.natAbs| * ↑j ^ 2 * (7 / 4)
    have k1 : (1:ℝ) ≤ k := mod_cast k0
    have a : |(j:ℝ)| ≤ 10 := by rw [mem_iv] at g; norm_cast; exact abs_le.2 ω!
    have b : |j*z.im| ≤ 1 := by grw [abs_mul, a, h, ← k1]; /-> ⊢ 10 * (1 / (32 * 1)) ≤ 1 -/ norm_num
    have c : |cosh (j*z.im) - 1| ≤ j^2*|z.im|^2 := by
      rw [abs_of_nonneg (sub_nonneg.2 (one_le_cosh _)), cosh_eq, sq_abs]
      --> ⊢ (rexp (↑j * z.im) + rexp (-(↑j * z.im))) / 2 - 1 ≤ ↑j ^ 2 * z.im ^ 2
      linarith [le_of_abs_le (abs_exp_sub_one_sub_id_le b), le_of_abs_le (abs_exp_sub_one_sub_id_le ((abs_neg _).trans_le b))]
    calc _ = t * -(qc j.natAbs * cos (j*z.re) * (cosh (j*z.im)-1)) := by simp only [Complex.cos_eq (j*z), ← Complex.ofReal_cos, ← Complex.ofReal_sin, ← Complex.ofReal_cosh, ← Complex.ofReal_sinh]; simp only [Complex.ofReal_re, Complex.ofReal_im, Complex.mul_re, Complex.mul_im, Complex.sub_re]; simp; /-> ⊢ -(t * (qc j.natAbs * (cos (↑j * z.re) * cosh (↑j * z.im)))) + t * (qc j.natAbs * cos (↑j * z.re)) = -(t * …) -/ ring
      _ ≤ _ := by grw [neg_le_abs, abs_mul, abs_mul, abs_cos_le_one, c, h, t1]; apply le_of_eq; field_simp; /-> ⊢ 1792 * |qc j.natAbs| * ↑j ^ 2 * 4 = |qc j.natAbs| * ↑j ^ 2 * 32 ^ 2 * 7 -/ ring
  --> ⊢ (2 * π / ↑(4096 * k) / 4) ^ 40 * (2 * (↑(Nat.factorial 40) * 3 ^ 17 / (1 / (32 * ↑k)) ^ 40)) ≤ 9e-21
  · grw [pi_lt_d2]; push_cast; field_simp; /-> ⊢ 2 ^ 41 * 3.15 ^ 40 * ↑(Nat.factorial 40) * 3 ^ 17 * 32 ^ 40 ≤ 4096 ^ 40 * 4 ^ 40 * 9e-21 -/ norm_num [Nat.factorial]
  --> ⊢ |(avg (4096 * k) (-π / ↑k) fun x => rexp (-t * qh x)) - …| ≤ 1e-21
  · rw [avg, expect_eq_sum_div_card, card_range]; push_cast
    --> ⊢ |(∑ x ∈ range (4096 * k), rexp (-t * qh (-π / ↑k + 2 * π * ↑x / (4096 * ↑k)))) / (4096 * ↑k) - …| ≤ 1e-21
    rw [← sub_div, ← sum_Ico_eq_sub _ ω!, abs_of_nonneg (div_nonneg (sum_nonneg fun _ _ => π!) π!), div_le_iff₀' π!]
    --> ⊢ ∑ k_1 ∈ Ico 4096 (4096 * k), rexp (-t * qh (-π / ↑k + 2 * π * ↑k_1 / (4096 * ↑k))) ≤ 4096 * ↑k * 1e-21
    grw [sum_le_card_nsmul _ _ 1e-21, Nat.card_Ico, nsmul_eq_mul, Nat.sub_le]; /-> ⊢ ↑(4096 * k) * 1e-21 ≤ 4096 * ↑k * 1e-21 -/ simp
    --> ⊢ ∀ x ∈ Ico 4096 (4096 * k), rexp (-t * qh (-π / ↑k + 2 * π * ↑x / (4096 * ↑k))) ≤ 1e-21
    intro l g; rw [mem_Ico] at g; have := t2 ω!; rify at g
    --> l : ℕ;  this : 16 * ↑k ^ 2 ≤ t;  g : 4096 ≤ ↑l ∧ ↑l < 4096 * ↑k
    --> ⊢ rexp (-t * qh (-π / ↑k + 2 * π * ↑l / (4096 * ↑k))) ≤ 1e-21
    grw [neg_mul, ← this, ← qh_ge (a := 1/k) π!]
    --> ⊢ rexp (-(16 * ↑k ^ 2 * (4 * (1 / ↑k) ^ 2))) ≤ 1e-21
    · field_simp; grw [exp_neg, ← pow_div_factorial_le_exp _ ν! 40]; /-> ⊢ ((16 * 4) ^ 40 / ↑(Nat.factorial 40))⁻¹ ≤ 1e-21 -/ norm_num [Nat.factorial]
    --> ⊢ π * (1 / ↑k) ≤ -π / ↑k + 2 * π * ↑l / (4096 * ↑k)
    all_goals first | exact qh0 _ | (field_simp; linarith)
theorem lev_near {n j} (n0 : 0 < n) (d : 2^65 ∣ n) (h : j < 168) : |Pl (fun i => (𝔼 l ∈ range n, exp (-(2^j/2^56*qh (th n l)))^i)^3) - lev j| ≤ 56*4e-20 := by
  refine Pl_near ν! fun i g => ?_
  --> i : ℕ;  g : i ≤ 56
  --> ⊢ |… - (fun i => if i = 0 then 1 else (∑ l ∈ range 4096, (fun i l => (fun i l => (fun l => rexp (-(2 ^ j / 2 ^ 56 * qs (4 * sin (π * (↑l - 2048) / (4096 * 2 ^ ((j - 60) / 2))) ^ 2)))) l ^ i) i l ^ 8) (i / 8) l * (fun i l => (fun l => rexp (-(2 ^ j / 2 ^ 56 * qs (4 * sin (π * (↑l - 2048) / (4096 * 2 ^ ((j - 60) / 2))) ^ 2)))) l ^ i) (i % 8) l) / (4096 * 2 ^ ((j - 60) / 2))) i ^ 3| ≤ 4e-20
  have H {a b : ℝ} (p : 0 ≤ a) (q : a ≤ 1) (r : 0 ≤ b) (h : |a-b| ≤ 1e-20) : |a^3-b^3| ≤ 4e-20 := by
    have : b ≤ 1.1 := by linarith [neg_le_of_abs_le h]
    grw [show a^3-b^3 = (a*a+a*b+b*b)*(a-b) by ring, abs_mul, h, abs_of_nonneg π!, q, q, this]; /-> ⊢ (1 * 1 + 1 * 1.1 + 1.1 * b) * 1e-20 ≤ 4e-20 -/ linarith
  beta_reduce; split_ifs with z; /-> z : i = 0  ⊢ |(𝔼 l ∈ range n, rexp (-(2 ^ j / 2 ^ 56 * qh (th n l))) ^ i) ^ 3 - 1 ^ 3| ≤ 4e-20 -/ (simp [z, n0.ne']; /-> ⊢ 0 ≤ 4e-20 -/ norm_num)
  --> z : ¬i = 0
  --> ⊢ |… - ((∑ l ∈ range 4096, (… ^ (i / 8)) ^ 8 * … ^ (i % 8)) / (4096 * 2 ^ ((j - 60) / 2))) ^ 3| ≤ 4e-20
  refine H π! (expect_le (by simp [n0.ne']) fun l _ => pow_le_one₀ π! (by have := qh0 (th n l); simp; positivity)) π! ?_
  --> ⊢ |𝔼 l ∈ range n, … - … / (4096 * 2 ^ ((j - 60) / 2))| ≤ 1e-20
  convert heat_near (k := 2^((j-60)/2)) (t := i*(2^j/2^56)) n0 π! (.trans (mul_dvd_mul_left 4096 (pow_dvd_pow 2 (n := 53) ω!)) d) π! ?_ (fun k => ?_) using 4
  --> a✝ : i✝ ∈ range n
  --> ⊢ rexp (-(2 ^ j / 2 ^ 56 * qh (th n i✝))) ^ i = rexp (-(↑i * (2 ^ j / 2 ^ 56)) * qh (th n i✝))
  · rw [← exp_nat_mul]; /-> ⊢ rexp (↑i * -(2 ^ j / 2 ^ 56 * qh (th n i✝))) = rexp (-(↑i * (2 ^ j / 2 ^ 56)) * qh (th n i✝)) -/ ring_nf
  --> ⊢ ∑ l ∈ range 4096, … = ∑ l ∈ range 4096, rexp (-(↑i * (2 ^ j / 2 ^ 56)) * qh (-π / ↑(2 ^ ((j - 60) / 2)) + 2 * π * ↑l / (4096 * ↑(2 ^ ((j - 60) / 2)))))
  · sc l _h; rw [← pow_mul, ← pow_add, Nat.div_add_mod', ← exp_nat_mul, qh_eq]; push_cast; /-> l : ℕ;  _h : l ∈ range 4096  ⊢ rexp (↑i * -…) = rexp (-(↑i * (2 ^ j / 2 ^ 56)) * qs (4 * sin ((-π / 2 ^ ((j - 60) / 2) + 2 * π * ↑l / (4096 * 2 ^ ((j - 60) / 2))) / 2) ^ 2)) -/ ring_nf
  --> ⊢ 4096 * 2 ^ ((j - 60) / 2) = 4096 * ↑(2 ^ ((j - 60) / 2))
  · simp
  --> ⊢ ↑i * (2 ^ j / 2 ^ 56) ≤ 1792 * ↑(2 ^ ((j - 60) / 2)) ^ 2
  · nth_grw 1 [g, show j ≤ (j-60)/2*2+61 from ω!]; (push_cast; apply le_of_eq; ring); /-> ⊢ 1 ≤ 2 -/ norm_num
  --> k : 2 ^ ((j - 60) / 2) ≠ 1  ⊢ 16 * ↑(2 ^ ((j - 60) / 2)) ^ 2 ≤ ↑i * (2 ^ j / 2 ^ 56)
  · have : (j-60)/2 ≠ 0 := fun h => k (by rw [h]; /-> h : (j - 60) / 2 = 0  ⊢ 2 ^ 0 = 1 -/ rfl)
    nth_grw 2 [← show (j-60)/2*2+60 ≤ j from ω!]; (grw [← show 1 ≤ i from ω!]; push_cast; apply le_of_eq; ring); norm_num
theorem qh_wt {n} (n0 : 0 < n) : ∃ w : ℕ → ℝ, 𝔼 l ∈ range n, w l ≤ 4 ∧ (∀ l, 0 ≤ w l) ∧ ∀ l < n, 1 ≤ qh (th n l) * w l^4 := by
  let v (l : ℕ) := √n/√(l+1)
  have e (l) : v l^4 = (n/(l+1))^2 := by rw [pow_mul _ 2 2, div_pow, sq_sqrt π!, sq_sqrt π!]
  refine ⟨fun l => v l + v (n-1-l), ?_, fun _ => π!, fun l h => ?_⟩
  --> ⊢ 𝔼 l ∈ range n, (fun l => v l + v (n - 1 - l)) l ≤ 4
  · have H (m : ℕ) : ∑ l ∈ range m, (√(l+1))⁻¹ ≤ 2*√m := by
      induction m with
      --> ⊢ ∑ l ∈ range 0, (√(↑l + 1))⁻¹ ≤ 2 * √↑0
      | zero => simp
      --> ih : ∑ l ∈ range m, (√(↑l + 1))⁻¹ ≤ 2 * √↑m  ⊢ ∑ l ∈ range (m + 1), (√(↑l + 1))⁻¹ ≤ 2 * √↑(m + 1)
      | succ m ih => grw [sum_range_succ, ih]; push_cast; field_simp; /-> ⊢ 2 * √↑m * √(↑m + 1) + 1 ≤ 2 * √(↑m + 1) ^ 2 -/ linarith [sq_nonneg (√m-√(m+1)), @sq_sqrt m π!, @sq_sqrt (m+1) π!]
    rw [expect_eq_sum_div_card, sum_add_distrib, sum_range_reflect, card_range, div_le_iff₀ π!]; simp only [v, div_eq_mul_inv, ← mul_sum]; grw [H]; /-> ⊢ √↑n * (2 * √↑n) + √↑n * (2 * √↑n) ≤ 4 * ↑n -/ linarith [@sq_sqrt n π!]
  --> l : ℕ;  h : l < n  ⊢ 1 ≤ qh (th n l) * (fun l => v l + v (n - 1 - l)) l ^ 4
  have := qh0 (th n l); have l0 := l.cast_nonneg (α := ℝ)
  --> this : 0 ≤ qh (th n l);  l0 : 0 ≤ ↑l
  obtain ⟨k, g, c⟩ : ∃ k, n-1-l = k ∧ k+l+1 = n := ⟨_, rfl, ω!⟩
  simp only [g]; rify at c; have k0 := k.cast_nonneg (α := ℝ)
  --> c : ↑k + ↑l + 1 = ↑n;  k0 : 0 ≤ ↑k  ⊢ 1 ≤ qh (th n l) * (v l + v k) ^ 4
  rcases le_total (l:ℝ) k with h | h
  --> h : ↑l ≤ ↑k
  on_goal 1 => grw [← show 0 ≤ v k from π!, add_zero, e, ← qh_ge (a := (l+1)/n/2) π!]
  on_goal -1 => grw [← show 0 ≤ v l from π!, zero_add, e, ← qh_ge (a := (k+1)/n/2) π!]
  --> ⊢ 1 ≤ 4 * ((↑l + 1) / ↑n / 2) ^ 2 * (↑n / (↑l + 1)) ^ 2
  all_goals (try unfold th); field_simp; linarith
def Qh (n) (k : ℕ × ℕ × ℕ) := qh (th n k.1) + (qh (th n k.2.1) + qh (th n k.2.2))
theorem mem_cub {n k} : k ∈ cub n ↔ k.1 < n ∧ k.2.1 < n ∧ k.2.2 < n := by simp [cub]
theorem cub_ne {n} (h : 0 < n) : (cub n).Nonempty := ⟨0, by simpa [mem_cub]⟩
theorem Qh_ge {n k} (h : k ∈ cub n) : 0 < Qh n k ∧ 1/(4*n)^4 ≤ Qh n k := by
  replace h := (mem_cub.1 h).1; have n0 : 0 < n := ω!
  --> h : k.1 < n
  obtain ⟨w, a, b, c⟩ := qh_wt n0
  --> w : ℕ → ℝ;  a : 𝔼 l ∈ range n, w l ≤ 4;  b : ∀ (l : ℕ), 0 ≤ w l
  --> c : ∀ l < n, 1 ≤ qh (th n l) * w l ^ 4
  rw [expect_eq_sum_div_card, card_range, div_le_iff₀ π!] at a
  --> a : ∑ i ∈ range n, w i ≤ 4 * ↑n
  refine (and_iff_right_of_imp (lt_of_lt_of_le π!)).2 ((div_le_iff₀ π!).2 ((c _ h).trans ?_))
  --> ⊢ qh (th n k.1) * w k.1 ^ 4 ≤ Qh n k * (4 * ↑n) ^ 4
  have := b k.1; have := qh0 (th n k.1)
  --> this✝ : 0 ≤ w k.1;  this : 0 ≤ qh (th n k.1)
  grw [(single_le_sum (fun l _ => b l) (mem_range.2 h)).trans a]; gcongr; /-> ⊢ qh (th n k.1) ≤ Qh n k -/ exact le_add_of_nonneg_right (add_nonneg (qh0 _) (qh0 _))
theorem logQ_near {n} (n0 : 0 < n) (d : 2^65 ∣ n) : |𝔼 k ∈ cub n, log (Qh n k) - (56*log 2 - ∑ j ∈ range 168, lev j)| ≤ 7e-15 := by
  obtain ⟨w, a, b, c⟩ := qh_wt n0
  --> w : ℕ → ℝ;  a : 𝔼 l ∈ range n, w l ≤ 4;  b : ∀ (l : ℕ), 0 ≤ w l
  --> c : ∀ l < n, 1 ≤ qh (th n l) * w l ^ 4
  have H (k) (h : k ∈ cub n) := @log_dyadic (Qh n k) (w k.1*(w k.2.1*1)) (Qh_ge h).1 (by grw [Qh, qh8, qh8, qh8]; norm_num) (by simp [mul_nonneg, b]) <| by
    --> k : ℕ × ℕ × ℕ;  h : k ∈ cub n  ⊢ 1 ≤ Qh n k * (w k.1 * (w k.2.1 * 1)) ^ 2
    have := (Qh_ge h).1; rw [mem_cub] at h; refine le_of_sq_le_sq ((sq _).trans_le ((mul_le_mul (c _ h.1) (c _ h.2.1) ν! (mul_nonneg (qh0 _) π!)).trans ?_)) π!
    --> h : k.1 < n ∧ k.2.1 < n ∧ k.2.2 < n;  this : 0 < Qh n k
    --> ⊢ qh (th n k.1) * w k.1 ^ 4 * (qh (th n k.2.1) * w k.2.1 ^ 4) ≤ (Qh n k * (w k.1 * (w k.2.1 * 1)) ^ 2) ^ 2
    have := qh0 (th n k.1); have := qh0 (th n k.2.1); have := qh0 (th n k.2.2)
    --> this✝¹ : 0 ≤ qh (th n k.1);  this✝ : 0 ≤ qh (th n k.2.1);  this : 0 ≤ qh (th n k.2.2)
    trans Qh n k*w k.1^4*(Qh n k*w k.2.1^4); (gcongr <;> unfold Qh <;> linarith); /-> ⊢ Qh n k * w k.1 ^ 4 * (Qh n k * w k.2.1 ^ 4) ≤ (Qh n k * (w k.1 * (w k.2.1 * 1)) ^ 2) ^ 2 -/ linarith
  --> H : ∀ k ∈ cub n, |log (Qh n k) - (56 * log 2 - ∑ j ∈ range 168, Pl fun x => rexp (-(2 ^ j / 2 ^ 56 * Qh n k)) ^ x)| ≤ 6e-15 + 3e-17 * (w k.1 * (w k.2.1 * 1))
  replace H := (abs_expect_le ..).trans (expect_le_expect H)
  --> H : |𝔼 i ∈ cub n, (log (Qh n i) - (56 * log 2 - ∑ j ∈ range 168, Pl fun x => rexp (-(2 ^ j / 2 ^ 56 * Qh n i)) ^ x))| ≤ 𝔼 i ∈ cub n, (6e-15 + 3e-17 * (w i.1 * (w i.2.1 * 1)))
  have e (t : ℝ) (i) : 𝔼 k ∈ cub n, exp (-(t*Qh n k))^i = (𝔼 l ∈ range n, exp (-(t*qh (th n l)))^i)^3 := by
    rw [pow_three, ← expect3]; /-> ⊢ … = 𝔼 x ∈ cub n, rexp (-(t * qh (th n x.1))) ^ i * (rexp (-(t * qh (th n x.2.1))) ^ i * rexp (-(t * qh (th n x.2.2))) ^ i) -/ simp only [Qh, ← mul_pow, ← exp_add, mul_add, neg_add]
  have f (m : ℕ × ℕ × ℕ → ℕ → ℝ) : 𝔼 k ∈ cub n, Pl (m k) = Pl fun i => 𝔼 k ∈ cub n, m k i := by
    simp only [Pl, expect_sum_comm, ← expect_div, expect_sub_distrib, ← mul_expect, expect_const (cub_ne n0)]
  simp only [expect_sub_distrib, expect_add_distrib, expect_const (cub_ne n0), expect_sum_comm, f, e, ← mul_expect, expect3 n w w fun _ => 1, expect_const (nonempty_range_iff.2 n0.ne')] at H
  --> H : |𝔼 i ∈ cub n, log (Qh n i) - (56 * log 2 - ∑ x ∈ range 168, Pl fun i => (𝔼 l ∈ range n, rexp (-(2 ^ x / 2 ^ 56 * qh (th n l))) ^ i) ^ 3)| ≤ 6e-15 + 3e-17 * ((𝔼 i ∈ range n, w i) * ((𝔼 i ∈ range n, w i) * 1))
  have := pow_le_pow_left₀ (expect_nonneg fun l _ => b l) a 2
  --> this : (𝔼 i ∈ range n, w i) ^ 2 ≤ 4 ^ 2
  have := sum_near fun j h => lev_near (j := j) n0 d h
  --> this : |(∑ i ∈ range 168, Pl fun i_1 => (𝔼 l ∈ range n, rexp (-(2 ^ i / 2 ^ 56 * qh (th n l))) ^ i_1) ^ 3) - ∑ i ∈ range 168, lev i| ≤ ↑168 * (56 * 4e-20)
  rw [abs_le] at *; push_cast at this; exact ⟨ℓ!, ℓ!⟩
def ch3 (a b c : ℝ) (d : Pt) := cos (d.1*a) * (cos (d.2.1*b) * cos (d.2.2*c))
def Mh (a b c) := ∑ d ∈ Box 23, lf Mk d * ch3 a b c d
theorem Mh_rot (a b c) : Mh a b c = Mh c a b := by
  simp only [Mh, Box, sum_product]; rw [sum_comm_cycle]; (iterate 3 sc j _h); simp only [lf, ch3]; rw [Mk_sy.2, Mk_sy.1]; /-> j✝¹ : ℤ;  _h✝¹ : j✝¹ ∈ iv 23;  j✝ : ℤ;  _h✝ : j✝ ∈ iv 23;  j : ℤ;  _h : j ∈ iv 23  ⊢ Mk j✝¹.natAbs j✝.natAbs j.natAbs * (cos (↑j✝ * a) * (cos (↑j * b) * cos (↑j✝¹ * c))) = Mk j✝¹.natAbs j✝.natAbs j.natAbs * (cos (↑j✝¹ * c) * (cos (↑j✝ * a) * cos (↑j * b))) -/ ring
theorem Sh_eq (a b c) : ∑ d ∈ Box 33, Sf d * ch3 a b c d = (qh a + (qh b + qh c)) * Mh a b c/rho := by
  have e (x t : ℝ) : ∑ j ∈ iv 10, qc j.natAbs * cos ((x-j)*t) = qh t * cos (x*t) := by
    simp [qh, iv10, sub_mul, cos_sub, -neg_add_rev, -sub_neg_eq_add, sum_range_succ]; ring
  have f (x) : Qop (ch3 a b c) x = (qh a + (qh b + qh c)) * ch3 a b c x := by
    trans (qh a*cos (x.1*a))*(cos (x.2.1*b)*cos (x.2.2*c)) + (qh b*cos (x.2.1*b))*(cos (x.1*a)*cos (x.2.2*c)) + (qh c*cos (x.2.2*c))*(cos (x.1*a)*cos (x.2.1*b))
    --> ⊢ Qop (ch3 a b c) x = qh a * cos (↑x.1 * a) * (cos (↑x.2.1 * b) * cos (↑x.2.2 * c)) + qh b * cos (↑x.2.1 * b) * (cos (↑x.1 * a) * cos (↑x.2.2 * c)) + qh c * cos (↑x.2.2 * c) * (cos (↑x.1 * a) * cos (↑x.2.1 * b))
    · simp only [← e]; sjoin; sc j _h; simp [ch3]; ring
    --> ⊢ qh a * cos (↑x.1 * a) * (cos (↑x.2.1 * b) * cos (↑x.2.2 * c)) + qh b * cos (↑x.2.1 * b) * (cos (↑x.1 * a) * cos (↑x.2.2 * c)) + qh c * cos (↑x.2.2 * c) * (cos (↑x.1 * a) * cos (↑x.2.1 * b)) = …
    · unfold ch3; /-> ⊢ … = (qh a + (qh b + qh c)) * (cos (↑x.1 * a) * (cos (↑x.2.1 * b) * cos (↑x.2.2 * c))) -/ ring
  have g (d) : ch3 a b c (0-d) = ch3 a b c d := by simp [ch3]
  have := conv_S (ch3 a b c) 0; simp only [f, g] at this
  --> this : ∑ x ∈ Box 33, Qop (lf Mk) x * ch3 a b c x = ∑ x ∈ Box 23, lf Mk x * ((qh a + (qh b + qh c)) * ch3 a b c x)
  simp only [Sf_eq, div_mul_eq_mul_div, ← sum_div, this, Mh]; sjoin; /-> ⊢ ∑ i ∈ Box 23, lf Mk i * ((qh a + (qh b + qh c)) * ch3 a b c i) / rho = ∑ i ∈ Box 23, (qh a + (qh b + qh c)) * (lf Mk i * ch3 a b c i) / rho -/ sring
def MC (b c : ℝ) (z : ℂ) := ∑ d ∈ Box 23, lf Mk d * ((d.1*z).cos * (cos (d.2.1*b) * cos (d.2.2*c) : ℝ))
theorem MC_re (a b c : ℝ) : MC b c a = Mh a b c := by simp [MC, Mh, ch3]
variable [FF]
theorem MC_bd (b c) {z : ℂ} (h : |z.im| ≤ 1) : 1/80 ≤ (MC b c z).re ∧ ‖MC b c z‖ ≤ 1 := by
  have m : 0 ∈ Box 23 := by simp
  have a : ∑ d ∈ Box 23, |lf Mk d| * cosh d.1 ≤ 1.75*Mk 0 0 0 := by simpa [Box, sum_product, sum_iv, lf, cosh_eq] using f_Mk.2
  have l := f_Mk.1
  --> l : 5e-2 < Mk 0 0 0
  have u : |Mk 0 0 0| ≤ 0.1 := (single_le_sum (f := (|lf Mk ·|)) (by simp) m).trans ((sum_lf ..).trans_le f_box.2.2)
  have : ‖MC b c z - Mk 0 0 0‖ ≤ ∑ d ∈ (Box 23).erase 0, |lf Mk d| * cosh d.1 := by
    rw [MC, ← sum_erase_add _ _ m, add_sub_assoc, sub_eq_zero.2 (by simp [lf]), add_zero]; refine norm_sum_le_of_le _ fun d _ => ?_
    --> d : Pt;  x✝ : d ∈ (Box 23).erase 0
    --> ⊢ ‖↑(lf Mk d) * (Complex.cos (↑d.1 * z) * ↑(cos (↑d.2.1 * b) * cos (↑d.2.2 * c)))‖ ≤ |lf Mk d| * cosh ↑d.1
    simp only [norm_mul, Complex.norm_real, norm_eq_abs]; grw [abs_cos_le_one, abs_cos_le_one]; gcongr
    --> ⊢ ‖Complex.cos (↑d.1 * z)‖ * (1 * 1) ≤ cosh ↑d.1
    trans cosh (d.1*z.im)
    --> ⊢ ‖Complex.cos (↑d.1 * z)‖ * (1 * 1) ≤ cosh (↑d.1 * z.im)
    · grw [Complex.cos, norm_div, norm_add_le]; /-> ⊢ (‖Complex.exp (↑d.1 * z * Complex.I)‖ + ‖Complex.exp (-(↑d.1 * z) * Complex.I)‖) / ‖2‖ * (1 * 1) ≤ cosh (↑d.1 * z.im) -/ simp [Complex.norm_exp, cosh_eq, add_comm]
    --> ⊢ cosh (↑d.1 * z.im) ≤ cosh ↑d.1
    · grw [cosh_le_cosh, abs_mul, h, mul_one]
  rw [sum_erase_eq_sub m, show |lf Mk 0| * cosh (0:Pt).1 = |Mk 0 0 0| by simp [lf]] at this
  --> this : ‖MC b c z - ↑(Mk 0 0 0)‖ ≤ ∑ x ∈ Box 23, |lf Mk x| * cosh ↑x.1 - |Mk 0 0 0|
  have p := neg_le_of_abs_le (Complex.abs_re_le_norm (MC b c z - Mk 0 0 0)); have q := norm_sub_norm_le (MC b c z) (Mk 0 0 0)
  --> p : -‖MC b c z - ↑(Mk 0 0 0)‖ ≤ (MC b c z - ↑(Mk 0 0 0)).re
  --> q : ‖MC b c z‖ - ‖↑(Mk 0 0 0)‖ ≤ ‖MC b c z - ↑(Mk 0 0 0)‖
  simp at p q; have := le_abs_self (Mk 0 0 0); /-> p : Mk 0 0 0 ≤ (MC b c z).re + ‖MC b c z - ↑(Mk 0 0 0)‖;  q : ‖MC b c z‖ ≤ ‖MC b c z - ↑(Mk 0 0 0)‖ + |Mk 0 0 0|;  this : Mk 0 0 0 ≤ |Mk 0 0 0| -/ exact ⟨ℓ!, ℓ!⟩
theorem Mh_ge (a b c) : 1/80 ≤ Mh a b c := by simpa [MC_re] using (MC_bd b c (z := a) (by simp)).1
theorem logM_near {n} (n0 : 0 < n) (d : 64 ∣ n) : |𝔼 k ∈ cub n, log (Mh (th n k.1) (th n k.2.1) (th n k.2.2)) - LM| ≤ 3*8e-16 := by
  convert A3_near (G := 64) (φ := π/n) (ψ := 0) (f := fun a b c => log (Mh a b c)) n0.ne' ν! (fun a b c => by rw [Mh_rot]) fun b c => ?_ using 3
  --> ⊢ 𝔼 k ∈ cub n, log (Mh (th n k.1) (th n k.2.1) (th n k.2.2)) = A3 n (π / ↑n) fun a b c => log (Mh a b c)
  · simp only [cub, expect_product, A3, avg]
  --> ⊢ LM = A3 64 0 fun a b c => log (Mh a b c)
  · simp only [A3, avg, expect_eq_sum_div_card, ← sum_div, div_div, LM]; congr 1; swap; /-> ⊢ 262144 = ↑(#(range 64)) * ↑(#(range 64)) * ↑(#(range 64)) -/ norm_num
    --> ⊢ ∑ j ∈ range 64, ∑ k ∈ range 64, ∑ l ∈ range 64, log (∑ i ∈ range 47, M2 (ad i 23) k l * CS j i) = ∑ i ∈ range 64, ∑ i_1 ∈ range 64, ∑ i_2 ∈ range 64, log (Mh (0 + 2 * π * ↑i / ↑64) (0 + 2 * π * ↑i_1 / ↑64) (0 + 2 * π * ↑i_2 / ↑64))
    (iterate 3 sc j _h); congr 1; simp only [M2, M1, Mh, Box, sum_product, sum_iv, sum_mul]; (iterate 3 sc j _h); simp [lf, ch3, CS]; ring_nf
  --> b c : ℝ
  --> ⊢ |(avg n (π / ↑n) fun c_1 => log (Mh b c c_1)) - avg 64 0 fun c_1 => log (Mh b c c_1)| ≤ 8e-16
  refine (quad_le (F := fun z => (MC b c z).log) (B := 7+4) one_pos n0 d (fun x => by simp [MC_re, Complex.log_re, Mh_rot b c x]) (by simp [Mh, ch3, cos_per]) (fun z h => ?_) 40 _ _).trans (by grw [pi_lt_d2]; /-> ⊢ (2 * 3.15 / ↑64 / 4) ^ 40 * (2 * (↑(Nat.factorial 40) * (7 + 4) / 1 ^ 40)) ≤ 8e-16 -/ norm_num [Nat.factorial])
  --> z : ℂ;  h : |z.im| ≤ 1
  --> ⊢ DifferentiableAt ℂ (fun z => Complex.log (MC b c z)) z ∧ ‖Complex.log (MC b c z)‖ ≤ 7 + 4
  obtain ⟨l, u⟩ := MC_bd b c h
  --> l : 1 / 80 ≤ (MC b c z).re;  u : ‖MC b c z‖ ≤ 1
  refine ⟨.clog (by unfold MC; fun_prop) (.inl ℓ!), ?_⟩
  --> ⊢ ‖Complex.log (MC b c z)‖ ≤ 7 + 4
  grw [Complex.norm_le_abs_re_add_abs_im, Complex.log_im, Complex.abs_arg_le_pi, pi_le_four, Complex.log_re, abs_of_nonpos (log_nonpos π! u), ← l.trans (Complex.re_le_norm _), ← log_inv]
  --> ⊢ log (1 / 80)⁻¹ + 4 ≤ 7 + 4
  gcongr; grw [log_le_iff_le_exp ν!, ← pow_div_factorial_le_exp _ ν! 4]; /-> ⊢ (1 / 80)⁻¹ ≤ 7 ^ 4 / ↑(Nat.factorial 4) -/ norm_num [Nat.factorial]
open Matrix in
theorem det_torus {r n} (h : 2*r+33 < n) : |∑ k ∈ cub n, log (Qh n k * Mh (th n k.1) (th n k.2.1) (th n k.2.2)/rho) - log (SM (Box r)).det| ≤ (n^3 - (2*r+1)^3) * log (80*(4*n)^4) := by
  have n1 : (1:ℝ) ≤ n := Nat.one_le_cast.2 ω!
  let p (x : cub n) : Pt := (x.1.1, x.1.2.1, x.1.2.2)
  let c (x : Pt) (k : ℕ × ℕ × ℕ) := cas (x.1*th n k.1) * cas (x.2.1*th n k.2.1) * cas (x.2.2*th n k.2.2)/√(#(cub n))
  let H : Matrix (cub n) (cub n) ℝ := .of fun x k => c (p x) k
  let S (r F) (k : ℕ × ℕ × ℕ) := ∑ d ∈ Box r, lf F d * ch3 (th n k.1) (th n k.2.1) (th n k.2.2) d
  have O (r F x y m) (g : p x - p y ∈ Box m) (l : m+r < n) : (H * diagonal (fun k : cub n => S r F k) * Hᵀ) x y = if p x - p y ∈ Box r then lf F (p x - p y) else 0 := by
    rw [mul_apply]; simp only [mul_diagonal]; refine (sum_coe_sort _ fun k => c (p x) k * S r F k * c (p y) k).trans ?_
    --> ⊢ ∑ i ∈ cub n, c (p x) i * S r F i * c (p y) i = if p x - p y ∈ Box r then lf F (p x - p y) else 0
    generalize p x = x, p y = y at g ⊢
    --> x y : Pt;  g : x - y ∈ Box m
    --> ⊢ ∑ i ∈ cub n, c x i * S r F i * c y i = if x - y ∈ Box r then lf F (x - y) else 0
    let T (x y d : ℤ) := 𝔼 l ∈ range n, cas (x*th n l) * cas (y*th n l) * cos (d*th n l)
    trans ∑ d ∈ Box r, T x.1 y.1 d.1 * (T x.2.1 y.2.1 d.2.1 * T x.2.2 y.2.2 d.2.2) * lf F d
    --> ⊢ … = ∑ d ∈ Box r, T x.1 y.1 d.1 * (T x.2.1 y.2.1 d.2.1 * T x.2.2 y.2.2 d.2.2) * lf F d
    · simp only [T, ← expect3]; simp only [expect_eq_sum_div_card, S, c, ch3]; sjoin; rw [sum_comm]; sc d _h; sc k _h
      --> d : Pt;  _h✝ : d ∈ Box r;  k : ℕ × ℕ × ℕ;  _h : k ∈ cub n  ⊢ (long)
      conv_rhs => rw [← @sq_sqrt (#(cub n)) π!]
      ring
    --> ⊢ ∑ d ∈ Box r, T x.1 y.1 d.1 * (T x.2.1 y.2.1 d.2.1 * T x.2.2 y.2.2 d.2.2) * lf F d = …
    simp only [mem_bx, Prod.fst_sub, Prod.snd_sub, lf] at g ⊢; simp only [Box, sum_product, mul_assoc, ← mul_sum]
    --> g : (x.1 - y.1).natAbs ≤ m ∧ (x.2.1 - y.2.1).natAbs ≤ m ∧ (x.2.2 - y.2.2).natAbs ≤ m
    --> ⊢ ∑ x_1 ∈ iv r, T x.1 y.1 x_1 * ∑ x_2 ∈ iv r, T x.2.1 y.2.1 x_2 * ∑ i ∈ iv r, T x.2.2 y.2.2 i * F x_1.natAbs x_2.natAbs i.natAbs = if (x.1 - y.1).natAbs ≤ r ∧ (x.2.1 - y.2.1).natAbs ≤ r ∧ (x.2.2 - y.2.2).natAbs ≤ r then F (x.1 - y.1).natAbs (x.2.1 - y.2.1).natAbs (x.2.2 - y.2.2).natAbs else 0
    have E (x y : ℤ) (g : (x-y).natAbs ≤ m) (F : ℕ → ℝ) : ∑ d ∈ iv r, T x y d * F d.natAbs = _ := cas_orth ω! F
    --> E : ∀ (x y : ℤ), (x - y).natAbs ≤ m → ∀ (F : ℕ → ℝ), ∑ d ∈ iv r, T x y d * F d.natAbs = if (x - y).natAbs ≤ r then F (x - y).natAbs else 0
    simp only [E _ _ g.2.2]; simp only [fun a => E _ _ g.2.1 fun b => if (x.2.2-y.2.2).natAbs ≤ r then F a b (x.2.2-y.2.2).natAbs else 0, ite_and]
    --> ⊢ (∑ x_1 ∈ iv r, T x.1 y.1 x_1 * if (x.2.1 - y.2.1).natAbs ≤ r then if (x.2.2 - y.2.2).natAbs ≤ r then F x_1.natAbs (x.2.1 - y.2.1).natAbs (x.2.2 - y.2.2).natAbs else 0 else 0) = if (x.1 - y.1).natAbs ≤ r then if (x.2.1 - y.2.1).natAbs ≤ r then if (x.2.2 - y.2.2).natAbs ≤ r then … else 0 else 0 else 0
    exact E _ _ g.1 fun a => if (x.2.1-y.2.1).natAbs ≤ r then if (x.2.2-y.2.2).natAbs ≤ r then F a (x.2.1-y.2.1).natAbs (x.2.2-y.2.2).natAbs else 0 else 0
  have U : H * Hᵀ = 1 := by
    ext x y; have := mem_cub.1 x.2; have := mem_cub.1 y.2
    --> x y : ↥(cub n);  this✝ : (↑x).1 < n ∧ (↑x).2.1 < n ∧ (↑x).2.2 < n
    --> this : (↑y).1 < n ∧ (↑y).2.1 < n ∧ (↑y).2.2 < n  ⊢ (H * Hᵀ) x y = 1 x y
    have := O 0 1 x y (n-1) (by simp [p]; omega) ω!
    --> this : ((H * diagonal fun k => S 0 1 ↑k) * Hᵀ) x y = if p x - p y ∈ Box 0 then lf 1 (p x - p y) else 0
    simp only [S, show Box 0 = {0} by ext; simp [Prod.ext_iff], sum_singleton, mem_singleton, sub_eq_zero, show p x = p y ↔ x = y by rw [Subtype.ext_iff]; simp only [p, Prod.ext_iff, Nat.cast_inj]] at this
    --> this : ((H * diagonal fun k => lf 1 0 * ch3 (th n (↑k).1) (th n (↑k).2.1) (th n (↑k).2.2) 0) * Hᵀ) x y = if x = y then lf 1 (p x - p y) else 0
    simpa [lf, ch3, one_apply] using this
  let f (x : Box r) : cub n := ⟨((x.1.1+r).toNat, (x.1.2.1+r).toNat, (x.1.2.2+r).toNat), by have := mem_bx.1 x.2; simp only [mem_cub]; /-> x : ↥(Box r);  this : (↑x).1.natAbs ≤ r ∧ (↑x).2.1.natAbs ≤ r ∧ (↑x).2.2.natAbs ≤ r  ⊢ ((↑x).1 + ↑r).toNat < n ∧ ((↑x).2.1 + ↑r).toNat < n ∧ ((↑x).2.2 + ↑r).toNat < n -/ omega⟩
  have e (x) : p (f x) = x.1+r := by have := mem_bx.1 x.2; simp only [p, f, Prod.ext_iff, Prod.fst_add, Prod.snd_add, Prod.fst_natCast, Prod.snd_natCast]; /-> this : (↑x).1.natAbs ≤ r ∧ (↑x).2.1.natAbs ≤ r ∧ (↑x).2.2.natAbs ≤ r  ⊢ ↑((↑x).1 + ↑r).toNat = (↑x).1 + ↑r ∧ ↑((↑x).2.1 + ↑r).toNat = (↑x).2.1 + ↑r ∧ ↑((↑x).2.2 + ↑r).toNat = (↑x).2.2 + ↑r -/ omega
  let D := diagonal fun k : cub n => S 33 Sn k
  have E : (H*D*Hᵀ).submatrix f f = SM (Box r) := by
    ext x y; have := mem_bx.1 x.2; have := mem_bx.1 y.2
    --> x y : ↥(Box r);  this✝ : (↑x).1.natAbs ≤ r ∧ (↑x).2.1.natAbs ≤ r ∧ (↑x).2.2.natAbs ≤ r
    --> this : (↑y).1.natAbs ≤ r ∧ (↑y).2.1.natAbs ≤ r ∧ (↑y).2.2.natAbs ≤ r
    --> ⊢ (H * D * Hᵀ).submatrix f f x y = SM (Box r) x y
    refine (O _ _ _ _ _ (by simp [e]; omega) h).trans ?_
    --> ⊢ (if p (f x) - p (f y) ∈ Box 33 then lf Sn (p (f x) - p (f y)) else 0) = SM (Box r) x y
    simp only [e, add_sub_add_right_eq_sub]; /-> ⊢ (if ↑x - ↑y ∈ Box 33 then lf Sn (↑x - ↑y) else 0) = SM (Box r) x y -/ exact ite_eq_left_iff.2 fun h => (Sf_out _ h).symm
  have s (k) : S 33 Sn k = Qh n k * _/_ := Sh_eq ..
  --> s : ∀ (k : ℕ × ℕ × ℕ), S 33 Sn k = Qh n k * Mh (th n k.1) (th n k.2.1) (th n k.2.2) / rho
  have b (k : cub n) : (80*(4*n:ℝ)^4)⁻¹ ≤ S 33 Sn k ∧ S 33 Sn k ≤ 80*(4*n)^4 := by
    obtain ⟨a, b⟩ := Qh_ge k.2; have := rho0; constructor
    --> a : 0 < Qh n ↑k;  b : 1 / (4 * ↑n) ^ 4 ≤ Qh n ↑k;  this : 0 < rho
    --> ⊢ (80 * (4 * ↑n) ^ 4)⁻¹ ≤ S 33 Sn ↑k
    · grw [s, ← Mh_ge, ← b, sub_pos.1 rho1]; /-> ⊢ (80 * (4 * ↑n) ^ 4)⁻¹ ≤ 1 / (4 * ↑n) ^ 4 * (1 / 80) / 1 -/ simp
    --> a : 0 < Qh n ↑k;  b : 1 / (4 * ↑n) ^ 4 ≤ Qh n ↑k;  this : 0 < rho  ⊢ S 33 Sn ↑k ≤ 80 * (4 * ↑n) ^ 4
    trans ∑ d ∈ Box 33, |Sf d|
    --> ⊢ S 33 Sn ↑k ≤ ∑ d ∈ Box 33, |Sf d|
    · sl d _h; grw [le_abs_self (_*_), ch3]; simp only [abs_mul]; (iterate 3 grw [abs_cos_le_one]); /-> d : Pt;  _h : d ∈ Box 33  ⊢ |lf Sn d| * (1 * (1 * 1)) ≤ |Sf d| -/ simp [Sf]
    --> ⊢ ∑ d ∈ Box 33, |Sf d| ≤ 80 * (4 * ↑n) ^ 4
    · grw [S_L1 _, f_dim.2.2.2.2.1, ← n1]; /-> ⊢ 3 ≤ 80 * (4 * 1) ^ 4 -/ norm_num
  convert minor_near (M := H*D*Hᵀ) (f := f) (K := 80*(4*n)^4) (fun x y h => by simpa [e] using congrArg p h) (isHermitian_mul_mul_conjTranspose H (isHermitian_diagonal _)) π! (fun v => ?_) (E ▸ SM_pd _) using 3
  --> ⊢ ∑ k ∈ cub n, log (Qh n k * Mh (th n k.1) (th n k.2.1) (th n k.2.2) / rho) = log (H * D * Hᵀ).det
  · rw [det_mul_right_comm, U, one_mul, det_diagonal, log_prod fun k _ => (lt_of_lt_of_le π! (b k).1).ne', ← sum_coe_sort]; /-> ⊢ ∑ i, log (Qh n ↑i * Mh (th n (↑i).1) (th n (↑i).2.1) (th n (↑i).2.2) / rho) = ∑ i, log (S 33 Sn ↑i) -/ simp only [s]
  --> ⊢ log (SM (Box r)).det = log ((H * D * Hᵀ).submatrix f f).det
  · rw [E]
  --> ⊢ ↑n ^ 3 = ↑(Fintype.card ↥(cub n))
  · rw [Fintype.card_coe]; simp [cub]; /-> ⊢ ↑n ^ 3 = ↑n * (↑n * ↑n) -/ ring
  --> ⊢ (2 * ↑r + 1) ^ 3 = ↑(Fintype.card ↥(Box r))
  · rw [Fintype.card_coe]; /-> ⊢ (2 * ↑r + 1) ^ 3 = ↑(#(Box r)) -/ simp [card_Box]
  --> v : ↥(cub n) → ℝ
  --> ⊢ (80 * (4 * ↑n) ^ 4)⁻¹ * v ⬝ᵥ v ≤ v ᵥ* (H * D * Hᵀ) ⬝ᵥ v ∧ v ᵥ* (H * D * Hᵀ) ⬝ᵥ v ≤ 80 * (4 * ↑n) ^ 4 * v ⬝ᵥ v
  rw [show v ⬝ᵥ v = v ᵥ* (H*Hᵀ) ⬝ᵥ v by simp [U], ← vecMul_vecMul, ← vecMul_vecMul, ← dotProduct_mulVec _ Hᵀ, ← dotProduct_mulVec _ Hᵀ, mulVec_transpose, ← vecMul_vecMul]
  --> ⊢ (80 * (4 * ↑n) ^ 4)⁻¹ * v ᵥ* H ⬝ᵥ v ᵥ* H ≤ v ᵥ* H ᵥ* D ⬝ᵥ v ᵥ* H ∧ v ᵥ* H ᵥ* D ⬝ᵥ v ᵥ* H ≤ 80 * (4 * ↑n) ^ 4 * v ᵥ* H ⬝ᵥ v ᵥ* H
  generalize v ᵥ* H = v; simp only [dotProduct, D, vecMul_diagonal, Finset.mul_sum]; /-> ⊢ ∑ i, (80 * (4 * ↑n) ^ 4)⁻¹ * (v i * v i) ≤ ∑ x, v x * S 33 Sn ↑x * v x ∧ ∑ x, v x * S 33 Sn ↑x * v x ≤ ∑ i, 80 * (4 * ↑n) ^ 4 * (v i * v i) -/ constructor <;> sl k _h <;> nlinarith only [(b k).1, (b k).2]
theorem det_near {r : ℕ} (h : 10^100 ≤ r) : |log (CA (Box r)) + PG * (2*r+1:ℝ)^3| ≤ 5e-15 * (2*r+1:ℝ)^3 ∨ 1e-40*(r:ℝ) ≤ |PG+log (1-rho)| := by
  refine or_iff_not_imp_right.2 fun P => ?_
  --> P : ¬1e-40 * ↑r ≤ |PG + log (1 - rho)|
  --> ⊢ |log (CA (Box r)) + PG * (2 * ↑r + 1) ^ 3| ≤ 5e-15 * (2 * ↑r + 1) ^ 3
  obtain ⟨n, d, l, u⟩ : ∃ n, 2^65 ∣ n ∧ 2*r+33 < n ∧ n ≤ 2*r+2^66 := ⟨2^65*(2*r/2^65+2), ω!⟩
  have n0 : 0 < n := ω!
  have a := det_torus l; have b := abs_le.1 (logQ_near n0 d); have c := abs_le.1 (logM_near n0 ω!)
  --> a : |∑ k ∈ cub n, log (Qh n k * Mh (th n k.1) (th n k.2.1) (th n k.2.2) / rho) - log (SM (Box r)).det| ≤ (↑n ^ 3 - (2 * ↑r + 1) ^ 3) * log (80 * (4 * ↑n) ^ 4)
  --> b : -7e-15 ≤ 𝔼 k ∈ cub n, log (Qh n k) - (56 * log 2 - ∑ j ∈ range 168, lev j) ∧ 𝔼 k ∈ cub n, log (Qh n k) - (56 * log 2 - ∑ j ∈ range 168, lev j) ≤ 7e-15
  --> c : -(3 * 8e-16) ≤ 𝔼 k ∈ cub n, log (Mh (th n k.1) (th n k.2.1) (th n k.2.2)) - LM ∧ 𝔼 k ∈ cub n, log (Mh (th n k.1) (th n k.2.1) (th n k.2.2)) - LM ≤ 3 * 8e-16
  have m (a b c) : Mh a b c ≠ 0 := by linarith [Mh_ge a b c]
  rw [← card_mul_expect, expect_congr rfl fun k h => by rw [log_div (mul_ne_zero (Qh_ge h).1.ne' (m _ _ _)) rho0.ne', log_mul (Qh_ge h).1.ne' (m _ _ _)], expect_sub_distrib, expect_add_distrib, expect_const (cub_ne n0), show (#(cub n):ℝ) = n^3 by simp [cub]; ring] at a
  --> a : |↑n ^ 3 * (𝔼 i ∈ cub n, log (Qh n i) + 𝔼 i ∈ cub n, log (Mh (th n i.1) (th n i.2.1) (th n i.2.2)) - log rho) - log (SM (Box r)).det| ≤ …
  generalize e : _ - log rho = X at a
  --> X : ℝ
  --> e : 𝔼 i ∈ cub n, log (Qh n i) + 𝔼 i ∈ cub n, log (Mh (th n i.1) (th n i.2.1) (th n i.2.2)) - log rho = X
  --> a : |↑n ^ 3 * X - log (SM (Box r)).det| ≤ (↑n ^ 3 - (2 * ↑r + 1) ^ 3) * log (80 * (4 * ↑n) ^ 4)
  have x : |X - 2*(PG+log (1-rho))| ≤ 9.4e-15 := by rw [PG, abs_le]; /-> ⊢ -94e-16 ≤ X - 2 * ((LM + 56 * log 2 - ∑ j ∈ range 168, lev j - log rho) / 2 - log (1 - rho) + log (1 - rho)) ∧ X - 2 * ((LM + 56 * log 2 - ∑ j ∈ range 168, lev j - log rho) / 2 - log (1 - rho) + log (1 - rho)) ≤ 94e-16 -/ exact ⟨ℓ!, ℓ!⟩
  have := (SM_pd (Box r)).det_pos; have := rho1
  --> this✝ : 0 < (SM (Box r)).det;  this : 0 < 1 - rho
  rw [CA, log_div π! π!, log_pow, log_sqrt π!, card_Box]; clear b c e m d; rify at h l u ⊢
  --> h : 10 ^ 100 ≤ ↑r;  l : 2 * ↑r + 33 < ↑n;  u : ↑n ≤ 2 * ↑r + 2 ^ 66
  --> ⊢ |(2 * ↑r + 1) ^ 3 * log (1 - rho) - log (SM (Box r)).det / 2 + PG * (2 * ↑r + 1) ^ 3| ≤ 5e-15 * (2 * ↑r + 1) ^ 3
  have L : log (80*(4*n)^4) ≤ 1e-40*r := by
    have := @log_le_self (4*n/1e50) π!; rw [log_div π! π!] at this
    --> this : log (4 * ↑n) - log 1e50 ≤ 4 * ↑n / 1e50
    rw [log_mul π! π!, log_pow]; push_cast; /-> ⊢ log 80 + 4 * log (4 * ↑n) ≤ 1e-40 * ↑r -/ linarith [@log_le_self 80 π!, @log_le_self 1e50 π!]
  have p : (0:ℝ) ≤ n^3-(2*r+1)^3 := sub_nonneg.2 (by gcongr; /-> ⊢ 2 * ↑r + 1 ≤ ↑n -/ linarith)
  have q : (n^3-(2*r+1)^3:ℝ) ≤ 1e22*r^2 := by grw [u]; /-> ⊢ (2 * ↑r + 2 ^ 66) ^ 3 - (2 * ↑r + 1) ^ 3 ≤ 1e22 * ↑r ^ 2 -/ nlinarith only [h]
  grw [L, q] at a
  --> a : |↑n ^ 3 * X - log (SM (Box r)).det| ≤ 1e22 * ↑r ^ 2 * (1e-40 * ↑r)
  have y : |(n^3-(2*r+1:ℝ)^3)*X| ≤ 1e22*(r:ℝ)^2*(3e-40*r) := by
    grw [abs_mul, abs_of_nonneg p, q]; gcongr; rw [not_le, abs_lt] at P; rw [abs_le] at x ⊢; /-> P : -(1e-40 * ↑r) < PG + log (1 - rho) ∧ PG + log (1 - rho) < 1e-40 * ↑r;  x : -94e-16 ≤ X - 2 * (PG + log (1 - rho)) ∧ X - 2 * (PG + log (1 - rho)) ≤ 94e-16  ⊢ -(3e-40 * ↑r) ≤ X ∧ X ≤ 3e-40 * ↑r -/ exact ⟨ℓ!, ℓ!⟩
  have z : |(2*r+1:ℝ)^3*(X - 2*(PG+log (1-rho)))| ≤ (2*r+1:ℝ)^3*9.4e-15 := by grw [abs_mul, x, abs_of_nonneg π!]
  have : (r:ℝ)^3 ≤ (2*r+1)^3 := by gcongr; /-> ⊢ ↑r ≤ 2 * ↑r + 1 -/ linarith
  rw [abs_le] at *; exact ⟨ℓ!, ℓ!⟩

end
end

section -- A.Lim


/-! From the half-space ratio to the pressure. -/
noncomputable section
open Finset Real Numerics MeasureTheory Filter
abbrev Lx (x : Pt) := 0 < x.1+x.2.1+x.2.2 ∨ x.1+x.2.1+x.2.2 = 0 ∧ (0 < x.2.2 ∨ x.2.2 = 0 ∧ 0 ≤ x.2.1)
def Half (A : Finset Pt) := (∀ x ∈ A, Lx x) ∧ ∀ x ∈ Box 200, Lx x → x ∈ A
theorem ev_ge (C : ℝ) : ∀ᶠ n : ℕ in atTop, C ≤ n := tendsto_natCast_atTop_atTop.eventually_ge_atTop C
theorem telescope (f : Finset Pt → ℝ) {C} (C0 : 0 ≤ C) (z : f ∅ = 0) (t : ∀ (A : Finset Pt) a, f (A.map (addRightEmbedding a)) = f A) (c : ∀ A, ∀ x ∉ A, f (insert x A) - f A ≤ C)
    (h : ∀ A, Half A → f A ≤ f (A.erase 0)) : ∀ᶠ r : ℕ in atTop, f (Box r) ≤ 1e-15*(2*r+1)^3 := by
  filter_upwards [ev_ge (1e19*C), eventually_ge_atTop 200] with r l g
  --> r : ℕ;  l : 1e19 * C ≤ ↑r;  g : 200 ≤ r
  obtain ⟨r, rfl⟩ := Nat.exists_eq_add_of_le' g
  --> l : 1e19 * C ≤ ↑(r + 200);  g : 200 ≤ r + 200  ⊢ f (Box (r + 200)) ≤ 1e-15 * (2 * ↑(r + 200) + 1) ^ 3
  have H (A) : A ⊆ Box (r+200) → (∀ x ∈ A, ∀ y ∈ Box (r+200), Lx (y-x) → y ∈ A) → f A ≤ ∑ x ∈ A, if x ∉ Box r then C else 0 := by
    induction A using Finset.eraseInduction with | H A ih
    --> ih : ∀ s ∈ A, A.erase s ⊆ Box (r + 200) → (∀ x ∈ A.erase s, ∀ y ∈ Box (r + 200), Lx (y - x) → y ∈ A.erase s) → f (A.erase s) ≤ ∑ x ∈ A.erase s, if x ∉ Box r then C else 0
    intro s u; obtain rfl | n := A.eq_empty_or_nonempty; /-> ih : ∀ s ∈ ∅, ∅.erase s ⊆ Box (r + 200) → (∀ x ∈ ∅.erase s, ∀ y ∈ Box (r + 200), Lx (y - x) → y ∈ ∅.erase s) → f (∅.erase s) ≤ ∑ x ∈ ∅.erase s, if x ∉ Box r then C else 0;  s : ∅ ⊆ Box (r + 200);  u : ∀ x ∈ ∅, ∀ y ∈ Box (r + 200), Lx (y - x) → y ∈ ∅  ⊢ f ∅ ≤ ∑ x ∈ ∅, if x ∉ Box r then C else 0 -/ exact z.le
    --> s : A ⊆ Box (r + 200);  u : ∀ x ∈ A, ∀ y ∈ Box (r + 200), Lx (y - x) → y ∈ A;  n : A.Nonempty
    obtain ⟨x, m, k⟩ := A.exists_min_image (fun x => toLex (x.1+x.2.1+x.2.2, toLex (x.2.2, x.2.1))) n
    --> x : Pt;  m : x ∈ A
    --> k : ∀ x' ∈ A, toLex (x.1 + x.2.1 + x.2.2, toLex (x.2.2, x.2.1)) ≤ toLex (x'.1 + x'.2.1 + x'.2.2, toLex (x'.2.2, x'.2.1))
    simp only [Prod.Lex.toLex_le_toLex] at k
    --> k : ∀ x' ∈ A, x.1 + x.2.1 + x.2.2 < x'.1 + x'.2.1 + x'.2.2 ∨ x.1 + x.2.1 + x.2.2 = x'.1 + x'.2.1 + x'.2.2 ∧ (x.2.2 < x'.2.2 ∨ x.2.2 = x'.2.2 ∧ x.2.1 ≤ x'.2.1)
    grw [← sum_erase_add _ _ m, ← ih x m ((erase_subset ..).trans s) fun y a w b c => by
      --> y : Pt;  a : y ∈ A.erase x;  w : Pt;  b : w ∈ Box (r + 200);  c : Lx (w - y)  ⊢ w ∈ A.erase x
      rw [mem_erase] at *; refine ⟨?_, u y a.2 w b c⟩; rintro rfl; have := k y a.2; simp [Lx, Prod.ext_iff] at a c; omega]
    --> ⊢ f A ≤ f (A.erase x) + if x ∉ Box r then C else 0
    split_ifs with i; swap; /-> i : x ∉ Box r  ⊢ f A ≤ f (A.erase x) + C -/ linarith [insert_erase m ▸ c _ _ (notMem_erase x A)]
    --> i : x ∈ Box r  ⊢ f A ≤ f (A.erase x) + 0
    have e (y) : y ∈ A.map (addRightEmbedding (-x)) ↔ y+x ∈ A := by simp [-Prod.exists, add_neg_eq_iff_eq_add]
    rw [← t A (-x), ← t (A.erase x) (-x), map_erase]
    --> ⊢ f (Finset.map (addRightEmbedding (-x)) A) ≤ f ((Finset.map (addRightEmbedding (-x)) A).erase ((addRightEmbedding (-x)) x)) + 0
    refine (h _ ⟨fun y a => ?_, fun y a b => (e y).2 (u x m _ (by simp at a i ⊢; omega) (by simpa))⟩).trans (by simp)
    --> y : Pt;  a : y ∈ Finset.map (addRightEmbedding (-x)) A  ⊢ Lx y
    have := k _ ((e y).1 a); simp at this; unfold Lx; /-> this : x.1 + x.2.1 + x.2.2 < y.1 + x.1 + (y.2.1 + x.2.1) + (y.2.2 + x.2.2) ∨ x.1 + x.2.1 + x.2.2 = y.1 + x.1 + (y.2.1 + x.2.1) + (y.2.2 + x.2.2) ∧ (0 < y.2.2 ∨ y.2.2 = 0 ∧ 0 ≤ y.2.1)  ⊢ 0 < y.1 + y.2.1 + y.2.2 ∨ y.1 + y.2.1 + y.2.2 = 0 ∧ (0 < y.2.2 ∨ y.2.2 = 0 ∧ 0 ≤ y.2.1) -/ omega
  grw [H _ le_rfl (by tauto), ← sum_filter, ← sdiff_eq_filter, sum_const, nsmul_eq_mul, card_shell, show C ≤ 1e-19*(2*(r+200:ℕ)+1) from ℓ!]
  --> ⊢ ↑(6 * 200 * (2 * (r + 200) + 1) ^ 2) * (1e-19 * (2 * ↑(r + 200) + 1)) ≤ 1e-15 * (2 * ↑(r + 200) + 1) ^ 3
  push_cast; /-> ⊢ 1200 * (2 * (↑r + 200) + 1) ^ 2 * (1e-19 * (2 * (↑r + 200) + 1)) ≤ 1e-15 * (2 * (↑r + 200) + 1) ^ 3 -/ linarith [show (0:ℝ) ≤ (2*(r+200)+1)^3 from π!]
def zz (A : Finset Pt) (v : Pt → ℝ) (y : Pt) := -∑ x ∈ A, v x * Sf (x-y)
theorem upd_sum {A : Finset Pt} {x} (h : x ∉ A) (v s) (f : Pt → ℝ → ℝ) : ∑ y ∈ A, f y (Function.update v x s y) = ∑ y ∈ A, f y (v y) := by
  sc y l; /-> y : Pt;  l : y ∈ A  ⊢ f y (Function.update v x s y) = f y (v y) -/ simp [ne_of_mem_of_not_mem l h]
def ZK (A) := Av A fun σ => exp (-Bil Kf σ σ/2)
def emb (L) (r : ℕ) : Problem.Site L ↪ Pt := ⟨fun x => (x 0-r, x 1-r, x 2-r), fun x y h => by simp at h; ext i; /-> h : ↑(x 0) = ↑(y 0) ∧ ↑(x 1) = ↑(y 1) ∧ ↑(x 2) = ↑(y 2);  i : Fin 3  ⊢ ↑(x i) = ↑(y i) -/ fin_cases i <;> simp [h]⟩
theorem emb_eq (L r x) : emb L r x = ((x 0-r, x 1-r, x 2-r) : Pt) := rfl
theorem emb_sub {L r} (h : L ≤ 2*r+1) : univ.map (emb L r) ⊆ Box r := forall_mem_map.2 fun x _ => by simp [emb_eq]; /-> ⊢ (↑↑(x 0) - ↑r).natAbs ≤ r ∧ (↑↑(x 1) - ↑r).natAbs ≤ r ∧ (↑↑(x 2) - ↑r).natAbs ≤ r -/ omega
variable [FF]
theorem wg_ins {A x} (h : x ∉ A) (v s) : wg (insert x A) (Function.update v x s) = wg A v * exp (s * zz A v x) := by
  have e (y) (l : y ∈ A) : Function.update v x s y = v y := by simp [ne_of_mem_of_not_mem l h]
  have f (y) : Sf (x-y) = Sf (y-x) := by rw [← Sf_neg, neg_sub]
  simp +contextual only [wg, ← exp_add, sum_insert h, e, sum_add_distrib, zz, f, Function.update_self, sub_self, Sf0, mul_comm _ s]
  --> ⊢ rexp ((s * s + ∑ x ∈ A, v x * v x - (s * s * 1 + ∑ x_1 ∈ A, s * v x_1 * Sf (x_1 - x) + (∑ x_1 ∈ A, s * v x_1 * Sf (x_1 - x) + ∑ x ∈ A, ∑ x_1 ∈ A, v x * v x_1 * Sf (x - x_1)))) / 2) = rexp ((∑ x ∈ A, v x * v x - ∑ x ∈ A, ∑ x_1 ∈ A, v x * v x_1 * Sf (x - x_1)) / 2 + s * -∑ x_1 ∈ A, v x_1 * Sf (x_1 - x))
  simp only [mul_assoc s, ← mul_sum]; congr 1; /-> ⊢ (s * s + ∑ x ∈ A, v x * v x - (s * (s * 1) + s * ∑ i ∈ A, v i * Sf (i - x) + (s * ∑ i ∈ A, v i * Sf (i - x) + …))) / 2 = … + … -/ ring
theorem Om_half {A x} (h : x ∉ A) : EB A (Sv (.single x 1)) (Sv (.single x 1)) ≤ 1/2 := by
  have := S_coer (.single x 1 - Si A (Sv (.single x 1))) x; rw [EB_res] at this; simp [Si_on _ _ x h] at this; /-> this : 1 ≤ 2 * (1 - ((EB A) (Sv fun₀ | x => 1)) (Sv fun₀ | x => 1)) -/ linarith
theorem tail_h (A y H) : Av A (fun σ => if H < |Sv (Si A σ) y| then exp (-EB A σ σ/2) else 0) ≤ 2*exp (2-H)*FA A 0 := by
  let u := Sv (.single y 1)
  have b : EB A u u ≤ 1 := by simpa using (S_psd _).trans_eq (EB_res A (.single y 1))
  have c : ∑ x ∈ A, cS 1/4096*|u x| ≤ 1 := by
    simp [u, Sv_apply]; grw [← mul_sum, f_dim.2.1, S_L1.shift y A, f_dim.2.2.2.2.1]; /-> ⊢ ↑1024 / 4096 * 3 ≤ 1 -/ norm_num
  have := FA1 A
  --> this : 1 ≤ FA A 0
  trans exp (1-H)*(FA A u + FA A (-u))
  --> ⊢ … ≤ rexp (1 - H) * (FA A u + FA A (-u))
  · simp only [FA, ← Av_add, ← Av_mul]; refine Av_le fun σ _ => ?_
    --> σ : Vec;  x✝ : σ ∈ Cf A
    --> ⊢ (if H < |(Sv ((Si A) σ)) y| then rexp (-((EB A) σ) σ / 2) else 0) ≤ rexp (1 - H) * (rexp (-((EB A) (σ + u)) (σ + u) / 2) + rexp (-((EB A) (σ + -u)) (σ + -u) / 2))
    split_ifs with h; swap; /-> h : ¬H < |(Sv ((Si A) σ)) y|  ⊢ 0 ≤ rexp (1 - H) * (rexp (-((EB A) (σ + u)) (σ + u) / 2) + rexp (-((EB A) (σ + -u)) (σ + -u) / 2)) -/ positivity
    --> h : H < |(Sv ((Si A) σ)) y|  ⊢ rexp (-((EB A) σ) σ / 2) ≤ …
    rw [Sv_apply, ← EB_Sv] at h; simp only [mul_add, ← exp_add]
    --> h : H < |((EB A) (Sv fun₀ | y => 1)) σ|
    --> ⊢ rexp (-((EB A) σ) σ / 2) ≤ rexp (1 - H + -((EB A) (σ + u)) (σ + u) / 2) + rexp (1 - H + -((EB A) (σ + -u)) (σ + -u) / 2)
    rcases lt_abs.1 h with h | h; apply le_add_of_nonneg_of_le π!; swap; apply le_add_of_le_of_nonneg _ π!
    --> h : H < -((EB A) (Sv fun₀ | y => 1)) σ
    --> ⊢ rexp (-((EB A) σ) σ / 2) ≤ rexp (1 - H + -((EB A) (σ + u)) (σ + u) / 2)
    all_goals simp [EB_symm A σ u]; linarith
  --> ⊢ rexp (1 - H) * (FA A u + FA A (-u)) ≤ 2 * rexp (2 - H) * FA A 0
  · grw [FA_le (SlOk1 A) u, FA_le (SlOk1 A) (-u)]; simp only [Finsupp.neg_apply, abs_neg]; grw [c, show 2-H = 1-H+1 by ring, exp_add]; /-> ⊢ rexp (1 - H) * (FA A 0 * rexp 1 + FA A 0 * rexp 1) ≤ 2 * (rexp (1 - H) * rexp 1) * FA A 0 -/ linarith
theorem ZZ_crude : ∃ C, ∀ A, ∀ x ∉ A, |log (ZZ (insert x A)) - log (ZZ A)| ≤ C := by
  refine ⟨|log (1-rho)| + 99, fun A x h => ?_⟩
  --> A : Finset Pt;  x : Pt;  h : x ∉ A  ⊢ |log (ZZ (insert x A)) - log (ZZ A)| ≤ |log (1 - rho)| + 99
  have o (σ) : On (insert x A) (Si A σ) := fun y l => Si_on _ _ y (mt mem_insert_of_mem l)
  have := FA1 A; have := FA1 (insert x A); have := rho1; have := (SM_pd A).det_pos; have := (SM_pd (insert x A)).det_pos
  --> this✝³ : 1 ≤ FA A 0;  this✝² : 1 ≤ FA (insert x A) 0;  this✝¹ : 0 < 1 - rho;  this✝ : 0 < (SM A).det
  --> this : 0 < (SM (insert x A)).det
  have a : FA (insert x A) 0 ≤ 4*FA A 0 := by
    simp only [FA, add_zero, Av_ins h, ← Av_mul]; refine Av_le fun σ _ => ?_
    --> σ : Vec;  x✝ : σ ∈ Cf A
    --> ⊢ rexp (-((EB (insert x A)) (σ + fun₀ | x => 0)) (σ + fun₀ | x => 0) / 2) + zeta * (rexp (-((EB (insert x A)) (σ + fun₀ | x => qq)) (σ + fun₀ | x => qq) / 2) + rexp (-((EB (insert x A)) (σ + fun₀ | x => -qq)) (σ + fun₀ | x => -qq) / 2)) ≤ 4 * rexp (-((EB A) σ) σ / 2)
    have H (g) : EB A σ σ ≤ EB (insert x A) (σ + .single x g) (σ + .single x g) := by
      grw [← EB_ge (o σ), map_add, Bil_symm dl_neg, ← EB_dl, Bil_symm dl_neg, dl_single, Si_on _ _ x h, EB_eq]; /-> ⊢ ((Bil Sf) ((Si A) σ)) ((Si A) σ) ≤ 2 * (((Bil Sf) ((Si A) σ)) ((Si A) σ) + g * 0) - ((Bil Sf) ((Si A) σ)) ((Si A) σ) -/ linarith
    have := zeta1.1; grw [← H, ← H, ← H, zeta1.2]; /-> this : 1 < zeta  ⊢ rexp (-((EB A) σ) σ / 2) + 1.44 * (rexp (-((EB A) σ) σ / 2) + rexp (-((EB A) σ) σ / 2)) ≤ 4 * rexp (-((EB A) σ) σ / 2) -/ linarith [exp_pos (-EB A σ σ/2)]
  have b : FA A 0 ≤ exp 36*FA (insert x A) 0 + 2*exp (2-6)*FA A 0 := by
    grw [← tail_h A x]; simp only [FA, add_zero, Av_ins h, ← Av_mul, ← Av_add, Finsupp.single_zero]; refine Av_le fun σ m => ?_
    --> σ : Vec;  m : σ ∈ Cf A
    --> ⊢ rexp (-((EB A) σ) σ / 2) ≤ rexp 36 * (rexp (-((EB (insert x A)) σ) σ / 2) + zeta * (rexp (-((EB (insert x A)) (σ + fun₀ | x => qq)) (σ + fun₀ | x => qq) / 2) + rexp (-((EB (insert x A)) (σ + fun₀ | x => -qq)) (σ + fun₀ | x => -qq) / 2))) + if 6 < |(Sv ((Si A) σ)) x| then rexp (-((EB A) σ) σ / 2) else 0
    have := zeta1.1; split_ifs with l; /-> this : 1 < zeta;  l : 6 < |(Sv ((Si A) σ)) x|  ⊢ rexp (-((EB A) σ) σ / 2) ≤ … + rexp (-((EB A) σ) σ / 2) -/ exact le_add_of_nonneg_left π!
    --> this : 1 < zeta;  l : ¬6 < |(Sv ((Si A) σ)) x|  ⊢ rexp (-((EB A) σ) σ / 2) ≤ … + 0
    have a := S_coer (Si (insert x A) σ - Si A σ) x
    --> a : ((Si (insert x A)) σ - (Si A) σ) x ^ 2 ≤ 2 * ((Bil Sf) ((Si (insert x A)) σ - (Si A) σ)) ((Si (insert x A)) σ - (Si A) σ)
    have b : Bil Sf (Si A σ) (Si (insert x A) σ) = EB A σ σ := by rw [(o σ).Si, EB_dl, Bil_symm dl_neg]
    have c : EB A σ σ = Si (insert x A) σ x * Sv (Si A σ) x + EB (insert x A) σ σ := by
      rw [← b, Bil_symm Sf_neg, ← dl_Sv, EB_dl, Bil_symm dl_neg σ]; /-> ⊢ ((Bil dl) ((Si (insert x A)) σ)) (Sv ((Si A) σ)) = … + ((Bil dl) ((Si (insert x A)) σ)) σ -/ simp +contextual [(Si_on _ _).dot, h, Cf_on m x h, Sv_Si]
    simp [Si_on _ _ x h, Bil_symm Sf_neg _ (Si A σ), b, ← EB_eq] at a
    --> a : ((Si (insert x A)) σ) x ^ 2 ≤ 2 * (((EB (insert x A)) σ) σ - ((EB A) σ) σ)
    have := sq_le_sq' (neg_le_of_abs_le (not_lt.1 l)) (le_of_abs_le (not_lt.1 l))
    --> this : (Sv ((Si A) σ)) x ^ 2 ≤ 6 ^ 2
    rw [add_zero, mul_add, ← exp_add]; /-> ⊢ rexp (-((EB A) σ) σ / 2) ≤ rexp (36 + -((EB (insert x A)) σ) σ / 2) + rexp 36 * (zeta * …) -/ exact le_add_of_le_of_nonneg (exp_le_exp.2 (by linarith [sq_nonneg (Si (insert x A) σ x + 2*Sv (Si A σ) x)])) π!
  have e : exp (2-6) ≤ 1/4 := by grw [← neg_sub, exp_neg, ← add_one_le_exp] <;> norm_num
  grw [e] at b; replace b := log_le_log (x := FA A 0) (y := 2*(exp 36*FA (insert x A) 0)) π! ℓ!; replace a := log_le_log π! a
  --> b : log (FA A 0) ≤ log (2 * (rexp 36 * FA (insert x A) 0))
  --> a : log (FA (insert x A) 0) ≤ log (4 * FA A 0)
  have u := Om_half h; have l := EB0 A (Sv (.single x 1)); generalize e : EB A _ _ = w at u l
  --> w : ℝ;  e : ((EB A) (Sv fun₀ | x => 1)) (Sv fun₀ | x => 1) = w;  u : w ≤ 1 / 2;  l : 0 ≤ w
  have G (A) : ∫ v, wg A v ∂GA = (√(SM A).det)⁻¹ := by apply Complex.ofReal_injective; /-> ⊢ ↑(∫ (v : Pt → ℝ), wg A v ∂GA) = ↑(√(SM A).det)⁻¹ -/ simpa [EV, ← integral_complex_ofReal] using wg_int A 0 0
  have d : (√(SM (insert x A)).det)⁻¹ = (√(SM A).det)⁻¹ * (√(2*((1-w)/2)))⁻¹ := by
    rw [← G, GA, ← (upd_mp ga x).map_eq, integral_map (by fun_prop) (by fun_prop), integral_prod_symm _ (by exact (upd_mp ga x).integrable_comp_of_integrable (.of_integral_ne_zero ((G (insert x A)).trans_ne π!))), ← int_ga ℓ!, ← integral_const_mul]
    --> ⊢ ∫ (y : ℝ), ∫ (x_1 : Pt → ℝ), wg (insert x A) (Function.update (x_1, y).1 x (x_1, y).2) ∂Measure.infinitePi fun x => ga ∂ga = ∫ (a : ℝ), (√(SM A).det)⁻¹ * rexp (a ^ 2 / 2 - (1 - w) / 2 * a ^ 2) ∂ga
    congr 1; ext s; apply Complex.ofReal_injective; rw [← integral_complex_ofReal]
    --> s : ℝ
    --> ⊢ (∫ (x_1 : Pt → ℝ), ↑(wg (insert x A) (Function.update (x_1, s).1 x (x_1, s).2)) ∂Measure.infinitePi fun x => ga) = ↑((√(SM A).det)⁻¹ * rexp (s ^ 2 / 2 - (1 - w) / 2 * s ^ 2))
    convert wg_int A (-s • Sv (.single x 1)) 0 using 1
    --> ⊢ … = ∫ (v : Pt → ℝ), ↑(wg A v) * EV A (-s • Sv fun₀ | x => 1) 0 v ∂GA
    · simp [wg_ins h, EV, zz, Sv_apply, mul_left_comm, mul_sum]
    --> ⊢ … = ↑(√(SM A).det)⁻¹ * Complex.exp (↑((((EB A) (-s • Sv fun₀ | x => 1)) (-s • Sv fun₀ | x => 1) - ((EB A) 0) 0) / 2) + ↑(((EB A) (-s • Sv fun₀ | x => 1)) 0) * Complex.I)
    · simp [e, -mul_eq_mul_left_iff]; /-> ⊢ (↑√(SM A).det)⁻¹ * Complex.exp (↑s ^ 2 / 2 - (1 - ↑w) / 2 * ↑s ^ 2) = (↑√(SM A).det)⁻¹ * Complex.exp (↑s * (↑s * ↑w) / 2) -/ ring_nf
  have w0 : 0 < 1-w := ℓ!
  have := log_nonpos w0.le ℓ!; have := log_le_log (x := 2⁻¹) (y := 1-w) ν! ℓ!; replace d := congrArg log d
  --> this✝ : log (1 - w) ≤ 0;  this : log 2⁻¹ ≤ log (1 - w)
  --> d : log (√(SM (insert x A)).det)⁻¹ = log ((√(SM A).det)⁻¹ * (√(2 * ((1 - w) / 2)))⁻¹)
  simp (disch := positivity) only [ZZ_eq, CA, log_mul, log_div, log_inv, log_sqrt, log_pow, log_exp, card_insert_of_notMem h] at a b d this ⊢
  --> a : log (FA (insert x A) 0) ≤ log 4 + log (FA A 0)
  --> b : log (FA A 0) ≤ log 2 + (36 + log (FA (insert x A) 0))
  --> d : -(log (SM (insert x A)).det / 2) = -(log (SM A).det / 2) + -((log 2 + (log (1 - w) - log 2)) / 2)
  --> this : -log 2 ≤ log (1 - w)
  --> ⊢ |↑(#A + 1) * log (1 - rho) - log (SM (insert x A)).det / 2 + log (FA (insert x A) 0) - (↑(#A) * log (1 - rho) - log (SM A).det / 2 + log (FA A 0))| ≤ |log (1 - rho)| + 99
  have := @log_le_self 2 ν!; have := @log_le_self 4 ν!; have := abs_le.1 (le_refl |log (1-rho)|); push_cast; /-> this✝¹ : log 2 ≤ 2;  this✝ : log 4 ≤ 4;  this : -|log (1 - rho)| ≤ log (1 - rho) ∧ log (1 - rho) ≤ |log (1 - rho)|  ⊢ |(↑(#A) + 1) * log (1 - rho) - log (SM (insert x A)).det / 2 + log (FA (insert x A) 0) - …| ≤ |log (1 - rho)| + 99 -/ exact abs_le.2 ⟨ℓ!, ℓ!⟩
theorem FA_lim {s c : ℝ} (e : |s| = 1) (h : ∀ A, Half A → s*(log (ZZ A) - log (ZZ (A.erase 0)) - c) ≤ 0) : ∀ᶠ r : ℕ in atTop, s*(log (FA (Box r) 0) - (PG+c)*(2*r+1)^3) ≤ 6e-15*(2*r+1)^3 := by
  obtain ⟨C, H⟩ := ZZ_crude
  --> C : ℝ;  H : ∀ (A : Finset Pt), ∀ x ∉ A, |log (ZZ (insert x A)) - log (ZZ A)| ≤ C
  have k (x) : s*x ≤ |x| := by grw [le_abs_self (s*x), abs_mul, e, one_mul]
  filter_upwards [ev_ge (2e40*|PG+log (1-rho)|+1), eventually_ge_atTop (10^100), telescope (fun A => s*(log (ZZ A) - c*#A)) (C := |C|+|c|) π! (by simp [ZZ, wb, wg]) (by simp [ZZ_map])
    (fun A x h => by grw [← le_abs_self C, ← H A x h, ← abs_neg c, ← k, ← k]; simp [h]; /-> A : Finset Pt;  x : Pt;  h : x ∉ A  ⊢ s * (log (ZZ (insert x A)) - c * (↑(#A) + 1)) - s * (log (ZZ A) - c * ↑(#A)) + s * c ≤ s * (log (ZZ (insert x A)) - log (ZZ A)) -/ linarith)
    fun A g => by rw [cast_card_erase_of_mem (g.2 0 (by simp) (by simp [Lx]))]; linarith [h A g]] with r a b d
  --> r : ℕ;  a : 2e40 * |PG + log (1 - rho)| + 1 ≤ ↑r;  b : 10 ^ 100 ≤ r
  --> d : s * (log (ZZ (Box r)) - c * ↑(#(Box r))) ≤ 1e-15 * (2 * ↑r + 1) ^ 3
  have := (det_near b).resolve_right (by linarith); grw [← abs_neg, ← k] at this
  --> this : s * -(log (CA (Box r)) + PG * (2 * ↑r + 1) ^ 3) ≤ 5e-15 * (2 * ↑r + 1) ^ 3
  rw [ZZ_eq, log_mul (CA0 _).ne' (by linarith [FA1 (Box r)]), card_Box] at d; push_cast at d; /-> d : s * (log (CA (Box r)) + log (FA (Box r) 0) - c * (2 * ↑r + 1) ^ 3) ≤ 1e-15 * (2 * ↑r + 1) ^ 3 -/ linarith
theorem partition_eq (L r) : Problem.partition L = ZK (univ.map (emb L r)) := by
  let f (s : Problem.Site L → Fin 3) := vec univ (emb L r) fun x => qq*Problem.charge (s x)
  have e (s x) : f s (emb L r x) = qq*Problem.charge (s x) := by simp [f, vec_apply]
  have o (s) : On (univ.map (emb L r)) (f s) := fun x h => (vec_apply ..).trans (sum_eq_zero fun y _ => if_neg (by rintro rfl; /-> s : Problem.Site L → Fin 3;  y : Problem.Site L;  x✝ : y ∈ univ;  h : (emb L r) y ∉ Finset.map (emb L r) univ  ⊢ False -/ simp at h))
  have q := qq0.ne'
  --> q : qq ≠ 0
  refine sum_bij (fun s _ => f s) (fun s _ => mem_Cf.2 fun x => ?_) (fun s _ t _ h => funext fun x => ?_) (fun σ h => ?_) fun s _ => ?_
  --> s : Problem.Site L → Fin 3;  x✝ : s ∈ univ;  x : Pt
  --> ⊢ (f s) x = 0 ∨ x ∈ Finset.map (emb L r) univ ∧ ((f s) x = qq ∨ (f s) x = -qq)
  · by_cases h : x ∈ univ.map (emb L r); swap; /-> h : x ∉ Finset.map (emb L r) univ -/ exact .inl (o s x h)
    --> h : x ∈ Finset.map (emb L r) univ
    obtain ⟨x, -, rfl⟩ := Finset.mem_map.1 h; rw [e]; generalize s x = i; /-> x : Problem.Site L;  h : (emb L r) x ∈ Finset.map (emb L r) univ;  i : Fin 3  ⊢ qq * Problem.charge i = 0 ∨ (emb L r) x ∈ Finset.map (emb L r) univ ∧ (qq * Problem.charge i = qq ∨ qq * Problem.charge i = -qq) -/ fin_cases i <;> simp [Problem.charge]
  --> s : Problem.Site L → Fin 3;  x✝¹ : s ∈ univ;  t : Problem.Site L → Fin 3;  x✝ : t ∈ univ
  --> h : f s = f t;  x : Problem.Site L  ⊢ s x = t x
  · have := e s x; rw [h, e] at this; revert this; generalize s x = i, t x = j; simp only [mul_right_inj' q]; /-> i j : Fin 3  ⊢ Problem.charge j = Problem.charge i → i = j -/ fin_cases i <;> fin_cases j <;> norm_num [Problem.charge]
  --> σ : Vec;  h : σ ∈ Cf (Finset.map (emb L r) univ)  ⊢ ∃ a, ∃ (_ : a ∈ univ), f a = σ
  · have H (x) : ∃ i, qq*Problem.charge i = σ x := by have := mem_Cf.1 h x; simp [Fin.exists_fin_succ, Problem.charge]; /-> this : σ x = 0 ∨ x ∈ Finset.map (emb L r) univ ∧ (σ x = qq ∨ σ x = -qq)  ⊢ 0 = σ x ∨ qq = σ x ∨ -qq = σ x -/ tauto
    choose s k using H; refine ⟨s ∘ emb L r, by simp, Finsupp.ext fun x => ?_⟩
    --> s : Pt → Fin 3;  k : ∀ (x : Pt), qq * Problem.charge (s x) = σ x;  x : Pt
    --> ⊢ (f (s ∘ ⇑(emb L r))) x = σ x
    by_cases g : x ∈ univ.map (emb L r); swap; /-> g : x ∉ Finset.map (emb L r) univ -/ rw [o _ x g, Cf_on h x g]
    --> g : x ∈ Finset.map (emb L r) univ
    obtain ⟨x, -, rfl⟩ := Finset.mem_map.1 g; /-> x : Problem.Site L;  g : (emb L r) x ∈ Finset.map (emb L r) univ  ⊢ (f (s ∘ ⇑(emb L r))) ((emb L r) x) = σ ((emb L r) x) -/ simp [e, k]
  --> s : Problem.Site L → Fin 3;  x✝ : s ∈ univ
  --> ⊢ (∏ x, Problem.activity (s x)) * rexp (-(3 / 2) * Problem.energy s) = (∏ x ∈ Finset.map (emb L r) univ, zw ((f s) x)) * (fun σ => rexp (-((Bil Kf) σ) σ / 2)) (f s)
  have E : -Bil Kf (f s) (f s)/2 = ∑ x, -lam/2*Problem.charge (s x)^2 + -(3/2)*Problem.energy s := by
    simp only [f, Bil_vec, Problem.energy]; sjoin; sc x _h; rw [← Fintype.sum_ite_eq x fun x => -lam/2*Problem.charge (s x)^2]; sjoin; sc y _h
    --> x : Problem.Site L;  _h✝ : x ∈ univ;  y : Problem.Site L;  _h : y ∈ univ
    --> ⊢ -(qq * Problem.charge (s x) * (qq * Problem.charge (s y)) * Kf ((emb L r) x - (emb L r) y)) / 2 = (if x = y then -lam / 2 * Problem.charge (s y) ^ 2 else 0) + -(3 / 2) * ((if x = y then 0 else Problem.charge (s x) * Problem.charge (s y) / Problem.distance x y) / 2)
    rw [Kf, show rho = 1/qq^2 by simp [qq2]]
    --> ⊢ -(… * (1 / qq ^ 2 * (lam * dl ((emb L r) x - (emb L r) y) + 3 / 2 * Vf ((emb L r) x - (emb L r) y)))) / 2 = …
    split_ifs with h; /-> h : x = y  ⊢ … = -lam / 2 * Problem.charge (s y) ^ 2 + -(3 / 2) * (0 / 2) -/ (simp [h, dl, Vf, nsq]; /-> ⊢ -(qq * Problem.charge (s y) * (qq * Problem.charge (s y)) * ((qq ^ 2)⁻¹ * lam)) / 2 = -lam / 2 * Problem.charge (s y) ^ 2 -/ field_simp)
    --> h : ¬x = y  ⊢ … = 0 + -(3 / 2) * (… / 2)
    rw [dl, if_neg (by simpa [sub_eq_zero])]; simp [Vf, nsq, emb_eq, Problem.distance, Fin.sum_univ_three]; /-> ⊢ -(… * ((qq ^ 2)⁻¹ * (3 / 2 * (√((↑↑(x 0) - ↑↑(y 0)) ^ 2 + (↑↑(x 1) - ↑↑(y 1)) ^ 2 + (↑↑(x 2) - ↑↑(y 2)) ^ 2))⁻¹))) / 2 = -(3 / 2 * (… / √((↑↑(x 0) - ↑↑(y 0)) ^ 2 + (↑↑(x 1) - ↑↑(y 1)) ^ 2 + (↑↑(x 2) - ↑↑(y 2)) ^ 2) / 2)) -/ field_simp
  beta_reduce; rw [E, exp_add, exp_sum, prod_map, ← mul_assoc, ← prod_mul_distrib]; congr 2; ext x
  --> x : Problem.Site L
  --> ⊢ Problem.activity (s x) = zw ((f s) ((emb L r) x)) * rexp (-lam / 2 * Problem.charge (s x) ^ 2)
  have := zeta1.1; rw [e]; generalize s x = i; /-> this : 1 < zeta;  i : Fin 3  ⊢ Problem.activity i = zw (qq * Problem.charge i) * rexp (-lam / 2 * Problem.charge i ^ 2) -/ fin_cases i <;> simp [Problem.charge, Problem.activity, zw, q, lam, neg_div, exp_neg, exp_log (x := 4*zeta) π!] <;> field_simp
theorem Av_const (A c) : Av A (fun _ => exp c) ≤ exp (c + 1.39*#A) := by
  induction A using Finset.induction generalizing c with
  --> ⊢ (Av ∅ fun x => rexp c) ≤ rexp (c + 1.39 * ↑(#∅))
  | empty => simp [Av, Cf]
  | insert x A h ih =>
    --> x : Pt;  h : x ∉ A;  ih : ∀ (c : ℝ), (Av A fun x => rexp c) ≤ rexp (c + 1.39 * ↑(#A))
    --> ⊢ (Av (insert x A) fun x => rexp c) ≤ rexp (c + 1.39 * ↑(#(insert x A)))
    rw [Av_ins h]; refine (Av_le fun _ _ => ?_).trans ((ih (c + log 2 + log 2)).trans (by simp [h]; /-> ⊢ c + log 2 + log 2 + 1.39 * ↑(#A) ≤ c + 1.39 * (↑(#A) + 1) -/ linarith [log_two_lt_d9]))
    --> x✝¹ : Vec;  x✝ : x✝¹ ∈ Cf A  ⊢ rexp c + zeta * (rexp c + rexp c) ≤ rexp (c + log 2 + log 2)
    grw [zeta1.2, exp_add, exp_add, exp_log ν!]; /-> ⊢ rexp c + 1.44 * (rexp c + rexp c) ≤ rexp c * 2 * 2 -/ linarith [exp_pos c]
theorem Cf_add {A B σ t} (h : A ⊆ B) (a : σ ∈ Cf A) (b : t ∈ Cf (B \ A)) : σ+t ∈ Cf B ∧ ∏ x ∈ A, zw (σ x) ≤ ∏ x ∈ B, zw ((σ+t) x) := by
  have z (x) (g : x ∈ A) : t x = 0 := Cf_on b x (by simp [g])
  refine ⟨mem_Cf.2 fun x => ?_, le_trans (by simp +contextual [z]) (prod_le_prod_of_subset_of_one_le h (fun _ _ => zero_le_one.trans (zw1 _)) fun _ _ _ => zw1 _)⟩
  --> x : Pt  ⊢ (σ + t) x = 0 ∨ x ∈ B ∧ ((σ + t) x = qq ∨ (σ + t) x = -qq)
  by_cases g : x ∈ A; simpa [g, z, h g] using mem_Cf.1 a x; /-> g : x ∉ A -/ simpa [g, Cf_on a x g] using mem_Cf.1 b x
theorem ZK1 (A) : 1 ≤ ZK A := le_trans (by simp) (Av_one fun _ => π!)
theorem upper_of {c} (h : ∀ A, Half A → log (ZZ A) - log (ZZ (A.erase 0)) ≤ c) : value ≤ PG+c+7e-14 := by
  refine limsup_le_of_le (isCoboundedUnder_le_of_le _ (x := 0) fun L => div_nonneg (log_nonneg (partition_eq L 0 ▸ ZK1 _)) π!) ?_
  --> ⊢ ∀ᶠ (n : ℕ) in atTop, log (Problem.partition n) / ↑n ^ 3 ≤ PG + c + 7e-14
  filter_upwards [ev_ge (1e17*|PG+c|+1e17), (Nat.tendsto_div_const_atTop two_ne_zero).eventually (FA_lim (c := c) abs_one fun A g => by linarith [h A g])] with L a b
  --> L : ℕ;  a : 1e17 * |PG + c| + 1e17 ≤ ↑L
  --> b : 1 * (log (FA (Box (L / 2)) 0) - (PG + c) * (2 * ↑(L / 2) + 1) ^ 3) ≤ 6e-15 * (2 * ↑(L / 2) + 1) ^ 3
  --> ⊢ log (Problem.partition L) / ↑L ^ 3 ≤ PG + c + 7e-14
  have l : L ≤ 2*(L/2)+1 ∧ 2*(L/2) ≤ L := ω!
  generalize L/2 = r at b l; have := FA1 (Box r)
  --> r : ℕ;  b : 1 * (log (FA (Box r) 0) - (PG + c) * (2 * ↑r + 1) ^ 3) ≤ 6e-15 * (2 * ↑r + 1) ^ 3
  --> l : L ≤ 2 * r + 1 ∧ 2 * r ≤ L;  this : 1 ≤ FA (Box r) 0
  have d : ZK (univ.map (emb L r)) ≤ 2*exp (6.2e-14*#(Box r))*FA (Box r) 0 := by
    trans ZK (Box r)
    --> ⊢ ZK (Finset.map (emb L r) univ) ≤ ZK (Box r)
    · have H (σ h) := @Cf_add _ _ _ σ 0 (emb_sub l.1) h (by simp [mem_Cf]); simp only [add_zero] at H
      --> H : ∀ σ ∈ Cf (Finset.map (emb L r) univ), σ ∈ Cf (Box r) ∧ ∏ x ∈ Finset.map (emb L r) univ, zw (σ x) ≤ ∏ x ∈ Box r, zw (σ x)
      exact (sum_le_sum fun σ h => mul_le_mul_of_nonneg_right (H σ h).2 π!).trans (sum_le_sum_of_subset_of_nonneg (fun σ h => (H σ h).1) fun σ _ _ => by have := zws1 (Box r) σ; /-> σ : Vec;  x✝¹ : σ ∈ Cf (Box r);  x✝ : σ ∉ Cf (Finset.map (emb L r) univ);  this : 1 ≤ ∏ x ∈ Box r, zw (σ x)  ⊢ 0 ≤ (∏ x ∈ Box r, zw (σ x)) * rexp (-((Bil Kf) σ) σ / 2) -/ positivity)
    --> ⊢ ZK (Box r) ≤ 2 * rexp (62e-15 * ↑(#(Box r))) * FA (Box r) 0
    trans exp (6.2e-14*#(Box r))*FA (Box r) 0 + Av (Box r) fun _ => exp (-(1.39*#(Box r)))
    --> ⊢ ZK (Box r) ≤ rexp (62e-15 * ↑(#(Box r))) * FA (Box r) 0 + Av (Box r) fun x => rexp (-(1.39 * ↑(#(Box r))))
    · simp only [FA, ← Av_mul, ← Av_add, ← exp_add, add_zero]; refine Av_le fun σ _ => ?_
      --> σ : Vec;  x✝ : σ ∈ Cf (Box r)
      --> ⊢ rexp (-((Bil Kf) σ) σ / 2) ≤ rexp (62e-15 * ↑(#(Box r)) + -((EB (Box r)) σ) σ / 2) + rexp (-(1.39 * ↑(#(Box r))))
      grw [← max_le_add_of_nonneg π! π!]; simp only [le_max_iff, exp_le_exp]; have := EB_K (Box r) σ; rw [dK] at this
      --> this : ((EB (Box r)) σ) σ ≤ 1.000000000000044 * ((Bil Kf) σ) σ
      --> ⊢ -((Bil Kf) σ) σ / 2 ≤ 62e-15 * ↑(#(Box r)) + -((EB (Box r)) σ) σ / 2 ∨ -((Bil Kf) σ) σ / 2 ≤ -(1.39 * ↑(#(Box r)))
      by_contra!; /-> this : 62e-15 * ↑(#(Box r)) + -((EB (Box r)) σ) σ / 2 < -((Bil Kf) σ) σ / 2 ∧ -(1.39 * ↑(#(Box r))) < -((Bil Kf) σ) σ / 2  ⊢ False -/ linarith [(#(Box r)).cast_nonneg (α := ℝ)]
    --> ⊢ (rexp (62e-15 * ↑(#(Box r))) * FA (Box r) 0 + Av (Box r) fun x => rexp (-(1.39 * ↑(#(Box r))))) ≤ …
    · grw [Av_const, neg_add_cancel, exp_zero]; /-> ⊢ rexp (62e-15 * ↑(#(Box r))) * FA (Box r) 0 + 1 ≤ 2 * rexp (62e-15 * ↑(#(Box r))) * FA (Box r) 0 -/ linarith [one_le_mul_of_one_le_of_one_le (@one_le_exp (6.2e-14*#(Box r)) π!) this]
  replace d := log_le_log (one_pos.trans_le (ZK1 _)) d
  --> d : log (ZK (Finset.map (emb L r) univ)) ≤ log (2 * rexp (62e-15 * ↑(#(Box r))) * FA (Box r) 0)
  rw [← partition_eq, log_mul π! π!, log_mul π! π!, log_exp, card_Box] at d; rify at d l
  --> d : log (Problem.partition L) ≤ log 2 + 62e-15 * (2 * ↑r + 1) ^ 3 + log (FA (Box r) 0)
  --> l : ↑L ≤ 2 * ↑r + 1 ∧ 2 * ↑r ≤ ↑L
  have p := abs_nonneg (PG+c); have L1 : (1:ℝ) ≤ L := ℓ!
  --> p : 0 ≤ |PG + c|
  have u : (0:ℝ) ≤ (2*r+1)^3-L^3 := by grw [← l.1]; /-> ⊢ 0 ≤ ↑L ^ 3 - ↑L ^ 3 -/ simp
  have v : ((2*r+1)^3-L^3:ℝ) ≤ 7*L^2 := by grw [l.2]; /-> ⊢ (↑L + 1) ^ 3 - ↑L ^ 3 ≤ 7 * ↑L ^ 2 -/ nlinarith only [L1]
  rw [div_le_iff₀ π!]
  --> ⊢ log (Problem.partition L) ≤ (PG + c + 7e-14) * ↑L ^ 3
  linarith [mul_le_mul (le_abs_self (PG+c)) v u p, mul_le_mul_of_nonneg_left a (sq_nonneg (L:ℝ)), log_two_lt_d9, one_le_pow₀ (n := 2) L1, mul_nonneg p (sq_nonneg (L:ℝ))]
theorem ZK_ge : ∀ᶠ n : ℕ in atTop, log (FA (Box (n^25)) 0) - 2.2e-14*(2*n^25+1)^3 ≤ log (ZK (Box (n^25+99*n))) := by
  obtain ⟨C, H⟩ := surgery
  --> C : ℝ
  --> H : ∀ (n : ℕ), 0 < n → ∀ σ ∈ Cf (Box (n ^ 25)), (∀ y ∈ Box (n ^ 25 + 33), |(Sv ((Si (Box (n ^ 25))) σ)) y| ≤ ↑n) → ∃ t ∈ Cf (Box (n ^ 25 + 99 * n) \ Box (n ^ 25)), ((Bil Kf) (σ + t)) (σ + t) ≤ (1 + 15e-15) * ((EB (Box (n ^ 25))) σ) σ + C * ↑n ^ 73
  filter_upwards [ev_ge (1e16*C), ev_ge 1e16, eventually_gt_atTop 0, ev_ge (8*69^3*exp 2*Nat.factorial 76)] with n a b n0 c
  --> n : ℕ;  a : 1e16 * C ≤ ↑n;  b : 1e16 ≤ ↑n;  n0 : 0 < n
  --> c : 8 * 69 ^ 3 * rexp 2 * ↑(Nat.factorial 76) ≤ ↑n
  choose! t m k using H n n0; clear H
  --> t : Vec → Vec
  --> m : ∀ σ ∈ Cf (Box (n ^ 25)), (∀ y ∈ Box (n ^ 25 + 33), |(Sv ((Si (Box (n ^ 25))) σ)) y| ≤ ↑n) → t σ ∈ Cf (Box (n ^ 25 + 99 * n) \ Box (n ^ 25))
  --> k : ∀ σ ∈ Cf (Box (n ^ 25)), (∀ y ∈ Box (n ^ 25 + 33), |(Sv ((Si (Box (n ^ 25))) σ)) y| ≤ ↑n) → ((Bil Kf) (σ + t σ)) (σ + t σ) ≤ (1 + 15e-15) * ((EB (Box (n ^ 25))) σ) σ + C * ↑n ^ 73
  have s : Box (n^25) ⊆ Box (n^25+99*n) := Box_sub ω!
  have N := card_Box (n^25); have n1 := Nat.one_le_pow 25 n n0
  --> N : #(Box (n ^ 25)) = (2 * n ^ 25 + 1) ^ 3;  n1 : 1 ≤ n ^ 25
  have u : n*n^73 ≤ #(Box (n^25)) := by grw [N, ← show n^25 ≤ 2*n^25+1 from ω!]; ring_nf; /-> ⊢ n ^ 74 ≤ n ^ 75 -/ exact Nat.pow_le_pow_right n0 ν!
  have v := (Nat.le_mul_of_pos_right _ π!).trans u; rify at N u v; rw [← N]; clear N
  --> u : ↑n * ↑n ^ 73 ≤ ↑(#(Box (n ^ 25)));  v : ↑n ≤ ↑(#(Box (n ^ 25)))
  --> ⊢ log (FA (Box (n ^ 25)) 0) - 22e-15 * ↑(#(Box (n ^ 25))) ≤ log (ZK (Box (n ^ 25 + 99 * n)))
  generalize Box (n^25) = A, Box (n^25+99*n) = B at *
  --> A B : Finset Pt
  --> m : ∀ σ ∈ Cf A, (∀ y ∈ Box (n ^ 25 + 33), |(Sv ((Si A) σ)) y| ≤ ↑n) → t σ ∈ Cf (B \ A)
  --> k : ∀ σ ∈ Cf A, (∀ y ∈ Box (n ^ 25 + 33), |(Sv ((Si A) σ)) y| ≤ ↑n) → ((Bil Kf) (σ + t σ)) (σ + t σ) ≤ (1 + 15e-15) * ((EB A) σ) σ + C * ↑n ^ 73
  --> s : A ⊆ B;  u : ↑n * ↑n ^ 73 ≤ ↑(#A);  v : ↑n ≤ ↑(#A)  ⊢ log (FA A 0) - 22e-15 * ↑(#A) ≤ log (ZK B)
  let P σ := ∀ y ∈ Box (n^25+33), |Sv (Si A σ) y| ≤ n
  have F := FA1 A; have := ZK1 B
  --> F : 1 ≤ FA A 0;  this : 1 ≤ ZK B
  have I : Av A (fun σ => if P σ then exp (-Bil Kf (σ+t σ) (σ+t σ)/2) else 0) ≤ ZK B := by
    simp only [Av, mul_ite, mul_zero, ← sum_filter]
    --> ⊢ ∑ a ∈ Cf A with P a, (∏ x ∈ A, zw (a x)) * rexp (-((Bil Kf) (a + t a)) (a + t a) / 2) ≤ ZK B
    have H (σ) (h : σ ∈ (Cf A).filter P) := have h := mem_filter.1 h; Cf_add s h.1 (m σ h.1 h.2)
    --> H : ∀ σ ∈ filter P (Cf A), σ + t σ ∈ Cf B ∧ ∏ x ∈ A, zw (σ x) ≤ ∏ x ∈ B, zw ((σ + t σ) x)
    refine le_trans ?_ (sum_le_sum_of_subset_of_nonneg (image_subset_iff.2 fun σ h => (H σ h).1) fun σ _ _ => by have := zws1 B σ; /-> σ : Vec;  x✝¹ : σ ∈ Cf B;  x✝ : σ ∉ image (fun σ => σ + t σ) (filter P (Cf A));  this : 1 ≤ ∏ x ∈ B, zw (σ x)  ⊢ 0 ≤ (∏ x ∈ B, zw (σ x)) * (fun σ => rexp (-((Bil Kf) σ) σ / 2)) σ -/ positivity)
    --> ⊢ … ≤ ∑ i ∈ image (fun σ => σ + t σ) (filter P (Cf A)), (∏ x ∈ B, zw (i x)) * (fun σ => rexp (-((Bil Kf) σ) σ / 2)) i
    rw [sum_image]; (sl σ h; grw [(H σ h).2]); intro σ h τ g e; ext x
    --> σ : Vec;  h : σ ∈ ↑(filter P (Cf A));  τ : Vec;  g : τ ∈ ↑(filter P (Cf A))
    --> e : (fun σ => σ + t σ) σ = (fun σ => σ + t σ) τ;  x : Pt  ⊢ σ x = τ x
    rw [mem_coe, mem_filter] at h g; by_cases l : x ∈ A
    --> h : σ ∈ Cf A ∧ P σ;  g : τ ∈ Cf A ∧ P τ;  l : x ∈ A
    · simpa [Cf_on (m σ h.1 h.2) x (by simp [l]), Cf_on (m τ g.1 g.2) x (by simp [l])] using DFunLike.congr_fun e x
    --> h : σ ∈ Cf A ∧ P σ;  g : τ ∈ Cf A ∧ P τ;  l : x ∉ A
    · rw [Cf_on h.1 x l, Cf_on g.1 x l]
  have J : FA A 0 ≤ exp (2.15e-14*#A)*ZK B + Av A (fun _ => exp (-1.4*#A)) + ∑ y ∈ Box (n^25+33), 2*exp (2-n)*FA A 0 := by
    grw [← I, ← sum_le_sum fun y _ => tail_h A y n, ← Av_mul, ← Av_add]; simp only [Av]; rw [sum_comm]; simp only [← mul_sum, ← sum_add_distrib, ← mul_add]
    --> ⊢ FA A 0 ≤ ∑ x ∈ Cf A, (∏ x_1 ∈ A, zw (x x_1)) * ((rexp (215e-16 * ↑(#A)) * if P x then rexp (-((Bil Kf) (x + t x)) (x + t x) / 2) else 0) + rexp (-1.4 * ↑(#A)) + ∑ i ∈ Box (n ^ 25 + 33), if ↑n < |(Sv ((Si A) x)) i| then rexp (-((EB A) x) x / 2) else 0)
    refine Av_le fun σ h => ?_; rw [add_zero]; split_ifs with p
    --> σ : Vec;  h : σ ∈ Cf A;  p : P σ
    --> ⊢ rexp (-((EB A) σ) σ / 2) ≤ rexp (215e-16 * ↑(#A)) * rexp (-((Bil Kf) (σ + t σ)) (σ + t σ) / 2) + rexp (-1.4 * ↑(#A)) + ∑ i ∈ Box (n ^ 25 + 33), if ↑n < |(Sv ((Si A) σ)) i| then rexp (-((EB A) σ) σ / 2) else 0
    · refine le_add_of_le_of_nonneg ?_ π!
      --> ⊢ rexp (-((EB A) σ) σ / 2) ≤ …
      grw [← max_le_add_of_nonneg π! π!]; simp only [le_max_iff, exp_le_exp, ← exp_add]
      --> ⊢ -((EB A) σ) σ / 2 ≤ 215e-16 * ↑(#A) + -((Bil Kf) (σ + t σ)) (σ + t σ) / 2 ∨ -((EB A) σ) σ / 2 ≤ -1.4 * ↑(#A)
      by_contra!; /-> this : 215e-16 * ↑(#A) + -((Bil Kf) (σ + t σ)) (σ + t σ) / 2 < -((EB A) σ) σ / 2 ∧ -1.4 * ↑(#A) < -((EB A) σ) σ / 2  ⊢ False -/ linarith [k σ h p, mul_le_mul_of_nonneg_left a (pow_nonneg n.cast_nonneg 73)]
    --> σ : Vec;  h : σ ∈ Cf A;  p : ¬P σ
    --> ⊢ rexp (-((EB A) σ) σ / 2) ≤ rexp (215e-16 * ↑(#A)) * 0 + rexp (-1.4 * ↑(#A)) + ∑ i ∈ Box (n ^ 25 + 33), if ↑n < |(Sv ((Si A) σ)) i| then rexp (-((EB A) σ) σ / 2) else 0
    · simp only [P] at p; push Not at p; obtain ⟨y, l, p⟩ := p
      --> y : Pt;  l : y ∈ Box (n ^ 25 + 33);  p : ↑n < |(Sv ((Si A) σ)) y|
      exact le_add_of_nonneg_of_le π! ((single_le_sum (fun _ _ => π!) l).trans' (if_pos p).ge)
  --> J : FA A 0 ≤ (rexp (215e-16 * ↑(#A)) * ZK B + Av A fun x => rexp (-1.4 * ↑(#A))) + ∑ y ∈ Box (n ^ 25 + 33), 2 * rexp (2 - ↑n) * FA A 0
  have x : exp (-1.4*#A+1.39*#A) ≤ 1/4 := by grw [show (-1.4*#A+1.39*#A:ℝ) ≤ -3 from ℓ!, exp_neg, ← add_one_le_exp] <;> norm_num
  have y : #(Box (n^25+33))*(2*exp (2-n)) ≤ 1/4 := by
    grw [card_Box, show 2*(n^25+33)+1 ≤ 69*n^25 from ω!, exp_sub, ← pow_div_factorial_le_exp n π! 76]; push_cast; field_simp; /-> ⊢ 69 ^ 3 * 2 * rexp 2 * ↑(Nat.factorial 76) * 4 ≤ ↑n -/ linarith
  grw [Av_const, x, sum_const, nsmul_eq_mul, ← mul_assoc, y] at J
  --> J : FA A 0 ≤ rexp (215e-16 * ↑(#A)) * ZK B + 1 / 4 + 1 / 4 * FA A 0
  have := log_le_log (x := FA A 0) (y := 2*(exp (2.15e-14*#A)*ZK B)) π! ℓ!
  --> this : log (FA A 0) ≤ log (2 * (rexp (215e-16 * ↑(#A)) * ZK B))
  rw [log_mul π! π!, log_mul π! π!, log_exp] at this; /-> this : log (FA A 0) ≤ log 2 + (215e-16 * ↑(#A) + log (ZK B)) -/ linarith [log_two_lt_d9]
theorem lower_of {c} (h : ∀ A, Half A → c ≤ log (ZZ A) - log (ZZ (A.erase 0))) : PG+c-2.9e-14 ≤ value := by
  refine le_limsup_of_frequently_le ((tendsto_atTop_mono (g := fun n => 2*(n^25+99*n)+1) (by simp; omega) tendsto_id).frequently (Eventually.frequently ?_)) (isBoundedUnder_of ⟨1.39, fun L => div_le_of_le_mul₀ π! π! ?_⟩)
  swap
  --> L : ℕ  ⊢ log (Problem.partition L) ≤ 1.39 * ↑L ^ 3
  · rw [partition_eq L 0, log_le_iff_le_exp (one_pos.trans_le (ZK1 _))]
    --> ⊢ ZK (Finset.map (emb L 0) univ) ≤ rexp (1.39 * ↑L ^ 3)
    exact (Av_le fun σ _ => exp_le_exp.2 (by linarith [K_psd σ])).trans ((Av_const _ 0).trans (by simp))
  --> ⊢ ∀ᶠ (x : ℕ) in atTop, PG + c - 29e-15 ≤ log (Problem.partition (2 * (x ^ 25 + 99 * x) + 1)) / ↑(2 * (x ^ 25 + 99 * x) + 1) ^ 3
  filter_upwards [ev_ge (1e22*|PG+c-2.9e-14|), eventually_gt_atTop 0, ZK_ge, (tendsto_pow_atTop (n := 25) ν!).eventually (FA_lim (c := c) (s := -1) ν! fun A g => by linarith [h A g])] with n a n0 b d
  --> n : ℕ;  a : 1e22 * |PG + c - 29e-15| ≤ ↑n;  n0 : 0 < n
  --> b : log (FA (Box (n ^ 25)) 0) - 22e-15 * (2 * ↑n ^ 25 + 1) ^ 3 ≤ log (ZK (Box (n ^ 25 + 99 * n)))
  --> d : -1 * (log (FA (Box (n ^ 25)) 0) - (PG + c) * (2 * ↑(n ^ 25) + 1) ^ 3) ≤ 6e-15 * (2 * ↑(n ^ 25) + 1) ^ 3
  --> ⊢ PG + c - 29e-15 ≤ log (Problem.partition (2 * (n ^ 25 + 99 * n) + 1)) / ↑(2 * (n ^ 25 + 99 * n) + 1) ^ 3
  rw [partition_eq _ (n^25+99*n), eq_of_subset_of_card_le (emb_sub le_rfl) (by simp [card_Box]), le_div_iff₀ π!]
  --> ⊢ (PG + c - 29e-15) * ↑(2 * (n ^ 25 + 99 * n) + 1) ^ 3 ≤ log (ZK (Box (n ^ 25 + 99 * n)))
  have e := card_sdiff_add_card_eq_card (@Box_sub (n^25) (n^25+99*n) ω!); rw [card_Box, card_Box] at e
  --> e : #(Box (n ^ 25 + 99 * n) \ Box (n ^ 25)) + (2 * n ^ 25 + 1) ^ 3 = (2 * (n ^ 25 + 99 * n) + 1) ^ 3
  have n1 : n ≤ n^25 := Nat.le_self_pow ν! _
  have n2 : n^52 ≤ n^75 := Nat.pow_le_pow_right n0 ν!
  have f : n*#(Box (n^25+99*n) \ Box (n^25)) ≤ 10^7*(2*n^25+1)^3 := by grw [card_shell, show 2*(n^25+99*n)+1 ≤ 201*n^25 from ω!]; ring_nf; /-> ⊢ n ^ 52 * 23998194 ≤ 10000000 + n ^ 25 * 60000000 + n ^ 50 * 120000000 + n ^ 75 * 80000000 -/ omega
  generalize #_ = k at e f; rify at e f d ⊢; rw [← e]; grw [← le_abs_self] at a
  --> a : 1e22 * (PG + c - 29e-15) ≤ ↑n;  k : ℕ
  --> e : ↑k + (2 * ↑n ^ 25 + 1) ^ 3 = (2 * (↑n ^ 25 + 99 * ↑n) + 1) ^ 3
  --> f : ↑n * ↑k ≤ 10 ^ 7 * (2 * ↑n ^ 25 + 1) ^ 3
  --> d : -1 * (log (FA (Box (n ^ 25)) 0) - (PG + c) * (2 * ↑n ^ 25 + 1) ^ 3) ≤ 6e-15 * (2 * ↑n ^ 25 + 1) ^ 3
  --> ⊢ (PG + c - 29e-15) * (↑k + (2 * ↑n ^ 25 + 1) ^ 3) ≤ log (ZK (Box (n ^ 25 + 99 * n)))
  linarith [mul_le_mul_of_nonneg_left a k.cast_nonneg]

end
end

section -- A.Geo

/-! The sites that are removed, and the bound on exponential observables. -/
noncomputable section
open Finset Real Numerics MeasureTheory
def dg3 (a : ℕ) : Pt := ((a%64:ℕ)-32, (a/64%64:ℕ)-32, (a/4096:ℕ)-32)
def PP (p) := dg3 (pos p)
theorem PP_eq {a b} : PP a = PP b ↔ pos a = pos b := by simp [PP, dg3]; /-> ⊢ ↑(pos a) % 64 = ↑(pos b) % 64 ∧ ↑(pos a) / 64 % 64 = ↑(pos b) / 64 % 64 ∧ ↑(pos a) / 4096 = ↑(pos b) / 4096 ↔ pos a = pos b -/ omega
theorem lf_dg3 (f a b) : lf f (dg3 a - dg3 b) = f (ad (a%64) (b%64)) (ad (a/64%64) (b/64%64)) (ad (a/4096) (b/4096)) := by simp [lf, dg3]
theorem SP_eq (y z) : SP y z = Sf (PP y - PP z) := (lf_dg3 Sn _ _).symm
theorem SP_symm (y z) : SP y z = SP z y := by rw [SP_eq, SP_eq, ← Sf_neg, neg_sub]
theorem KP_eq (y z) : KP y z = Kf (PP y - PP z) := by
  have H (x) : lf (fun a b c => Kd (n2 a b c)) x = Kf x := by simp only [lf, Kd, n2_zero, Kf, dl, ← lf_Vk, Vk, Vs]; /-> ⊢ (rho * if x = 0 then lam else 3 / 2 * if x = 0 then 0 else 1 / √↑(n2 x.1.natAbs x.2.1.natAbs x.2.2.natAbs)) = rho * ((lam * if x = 0 then 1 else 0) + 3 / 2 * if x = 0 then 0 else 1 / √↑(n2 x.1.natAbs x.2.1.natAbs x.2.2.natAbs)) -/ split_ifs <;> simp
  rw [← H, PP, PP, lf_dg3]; /-> ⊢ KP y z = Kd (n2 (ad (pos y % 64) (pos z % 64)) (ad (pos y / 64 % 64) (pos z / 64 % 64)) (ad (pos y / 4096) (pos z / 4096))) -/ rfl
def WW (i y) := if y ≤ i then Wt y i else 0
theorem Om_eq (t y z) : Om t y z = SP y z - ∑ i ∈ range t, WW i y * WW i z := by
  simp only [Om, WW, ite_zero_mul_ite_zero, ← sum_filter, ← sum_Ico_eq_sum_range fun i => Wt y i*Wt z i]; congr 2; /-> ⊢ Ico (max y z) t = {a ∈ range t | y ≤ a ∧ z ≤ a} -/ grind
theorem OD_eq [FF] (y t) : OD y t = Om t y y := by
  induction t <;> rw [OD] <;> split_ifs with h
  --> h : 0 ≤ y  ⊢ 1 = Om 0 y y
  any_goals (simp [Om, SP_eq, Nat.sub_eq_zero_of_le h]; done)
  --> h : ¬0 ≤ y  ⊢ OD y (0 - 1) - Wt y (0 - 1) * Wt y (0 - 1) = Om 0 y y
  omega; simp [*, Om_eq, sum_range_succ, WW, show y ≤ ‹ℕ› from ω!]; /-> a✝ : OD y n✝ = Om n✝ y y;  h : ¬n✝ + 1 ≤ y  ⊢ (SP y y - ∑ i ∈ range n✝, if y ≤ i then if y ≤ i then Wt y i * Wt y i else 0 else 0) - Wt y n✝ * Wt y n✝ = SP y y - ((∑ i ∈ range n✝, if y ≤ i then if y ≤ i then Wt y i * Wt y i else 0 else 0) + Wt y n✝ * Wt y n✝) -/ ring
def slp (n : ℕ) (x : Pt) : ℝ := (cS 1 - ∑ e ∈ range n, if PP (evp e) = x then (evd e:ℝ) else 0)/4096
abbrev ZL := List (ℕ × ℂ)
def fld (z : ZL) (f : ℕ → ℝ) := (z.map fun p => p.2.re * f p.1).sum
def uv (g : ℂ → ℝ) (z : ZL) : Vec := (z.map fun p => .single (PP p.1) (g p.2)).sum
@[simp] theorem fld_nil (f) : fld [] f = 0 := rfl
@[simp] theorem fld_cons (p z f) : fld (p::z) f = p.2.re * f p.1 + fld z f := rfl
@[simp] theorem uv_nil (g) : uv g [] = 0 := rfl
@[simp] theorem uv_cons (g p z) : uv g (p::z) = .single (PP p.1) (g p.2) + uv g z := rfl
def Qf (t) (z : ZL) := (Bil Sf (uv Complex.re z) (uv Complex.re z) - ∑ i ∈ range t, fld z (WW i)^2)/2 + (z.map fun p => |p.2.im| * (NN p.1 (t+1)/4096)).sum
section
variable [FF]
theorem Qf_cons (t y ζ z) : Qf t ((y,ζ)::z) = Qf t z + ζ.re^2*OD y t/2 + ζ.re*fld z (Om t y) + |ζ.im| * (NN y (t+1)/4096) := by
  have : ∑ i ∈ range t, (ζ.re*WW i y + fld z (WW i))^2 = ∑ i ∈ range t, fld z (WW i)^2 + ζ.re^2*∑ i ∈ range t, WW i y*WW i y + 2*ζ.re*∑ i ∈ range t, WW i y*fld z (WW i) := by sjoin; /-> ⊢ … = ∑ x ∈ range t, (fld z (WW x) ^ 2 + ζ.re ^ 2 * (WW x y * WW x y) + 2 * ζ.re * (WW x y * fld z (WW x))) -/ sring
  have H : ζ.re*fld z (Om t y) = Bil Sf (.single (PP y) ζ.re) (uv Complex.re z) - ζ.re*∑ i ∈ range t, WW i y*fld z (WW i) := by
    clear this; induction z <;> simp [*, mul_add, sum_add_distrib, Om_eq, SP_eq, mul_left_comm (WW _ _) (Complex.re _), ← mul_sum]; ring
  simp [Qf, this, H, OD_eq, Om_eq, SP_eq, Bil_symm Sf_neg _ (.single ..)]; ring
theorem slp_ev {n} (h : n < NE) : slp (n+1) (PP (evp n)) = cS (evc n)/4096 := by simp [slp, ← (f_ev n h).2.1, PP_eq, apply_ite (Nat.cast (R := ℝ))]; /-> ⊢ ((∑ x ∈ range (n + 1), if evx x = evx n then ↑(evd x) else 0) + ↑(cS (evc n)) - ∑ x ∈ range (n + 1), if pos (evp x) = pos (evp n) then ↑(evd x) else 0) = ↑(cS (evc n)) -/ exact add_sub_cancel_left ..
theorem slp_sum {n} (h : n ≤ NE) (A x) : ∑ y ∈ A, slp n y * |Sf (y-x)| ≤ (cS 1*S1 - ∑ e ∈ range n, evd e * |Sf (PP (evp e)-x)|)/4096 := by
  have p (y) : 0 ≤ slp n y := by
    induction n with
    --> h : 0 ≤ NE  ⊢ 0 ≤ slp 0 y
    | zero => simp [slp]; /-> ⊢ 0 ≤ ↑(cS 1) / 4096 -/ positivity
    --> ih : n ≤ NE → 0 ≤ slp n y;  h : n + 1 ≤ NE  ⊢ 0 ≤ slp (n + 1) y
    | succ n ih => by_cases g : PP (evp n) = y; (rw [← g, slp_ev h]; positivity); /-> g : ¬PP (evp n) = y -/ simpa [slp, sum_range_succ, g] using ih ω!
  let B := A ∪ (range n).image fun e => PP (evp e)
  grw [sum_le_sum_of_subset_of_nonneg (t := B) subset_union_left fun y _ _ => mul_nonneg (p y) (abs_nonneg (Sf (y-x))), ← S_L1.shift x B]
  --> ⊢ ∑ i ∈ B, slp n i * |Sf (i - x)| ≤ (↑(cS 1) * ∑ x_1 ∈ B, |(fun x_2 => Sf (x_2 - x)) x_1| - …) / 4096
  simp only [slp, div_mul_eq_mul_div, ← sum_div, sub_mul, sum_sub_distrib, ← mul_sum, sum_mul]; rw [sum_comm]; gcongr with e g
  --> e : ℕ;  g : e ∈ range n
  --> ⊢ ↑(evd e) * |Sf (PP (evp e) - x)| ≤ ∑ x_1 ∈ B, (if PP (evp e) = x_1 then ↑(evd e) else 0) * |Sf (x_1 - x)|
  simp [show PP (evp e) ∈ B from mem_union_right _ (mem_image_of_mem _ g)]
theorem NN_eq {t} (h : t ≤ T1+1) (y) : NN y t = cS 1*S1 - ∑ e ∈ range (evn t), evd e * |Sf (PP (evp e)-PP y)| := by
  induction t with
  --> h : 0 ≤ T1 + 1  ⊢ NN y 0 = ↑(cS 1) * S1 - ∑ e ∈ range (evn 0), ↑(evd e) * |Sf (PP (evp e) - PP y)|
  | zero => simp [NN, f_evn.1]
  --> ih : t ≤ T1 + 1 → NN y t = ↑(cS 1) * S1 - ∑ e ∈ range (evn t), ↑(evd e) * |Sf (PP (evp e) - PP y)|
  --> h : t + 1 ≤ T1 + 1
  --> ⊢ NN y (t + 1) = ↑(cS 1) * S1 - ∑ e ∈ range (evn (t + 1)), ↑(evd e) * |Sf (PP (evp e) - PP y)|
  | succ t ih => rw [NN, ← Nat.add_sub_cancel' (f_evn.2 t h).1, sum_range_add]; simp [ih ω!, DN, SP_eq]; /-> ⊢ ↑(cS 1) * S1 - ∑ e ∈ range (evn t), ↑(evd e) * |Sf (PP (evp e) - PP y)| - ∑ x ∈ range (evn (t + 1) - evn t), ↑(evd (evn t + x)) * |Sf (PP (evp (evn t + x)) - PP y)| = ↑(cS 1) * S1 - (∑ e ∈ range (evn t), ↑(evd e) * |Sf (PP (evp e) - PP y)| + ∑ x ∈ range (evn (t + 1) - evn t), ↑(evd (evn t + x)) * |Sf (PP (evp (evn t + x)) - PP y)|) -/ ring
theorem Qf_mono {t u} (h : t ≤ u) (g : u ≤ T1) (z) : Qf u z ≤ Qf t z := by
  induction u, h using Nat.le_induction with
  --> g : t ≤ T1  ⊢ Qf t z ≤ Qf t z
  | base => rfl
  | succ u h ih =>
    --> ih : u ≤ T1 → Qf u z ≤ Qf t z;  g : u + 1 ≤ T1  ⊢ Qf (u + 1) z ≤ Qf t z
    grw [← ih ω!, Qf, Qf]; gcongr (_ - ?_)/2 + ?_; /-> ⊢ ∑ i ∈ range u, fld z (WW i) ^ 2 ≤ ∑ i ∈ range (u + 1), fld z (WW i) ^ 2 -/ simp [sum_range_succ, sq_nonneg]
    --> ⊢ (List.map (fun p => |p.2.im| * (NN p.1 (u + 1 + 1) / 4096)) z).sum ≤ (List.map (fun p => |p.2.im| * (NN p.1 (u + 1) / 4096)) z).sum
    refine List.sum_le_sum fun p _ => ?_; rw [NN_eq ω!, NN_eq ω!]; gcongr; /-> p : ℕ × ℂ;  x✝ : p ∈ z  ⊢ evn (u + 1) ≤ evn (u + 1 + 1) -/ exact (f_evn.2 _ ω!).1
end
class GG extends FF where
  (tA tB : ℕ) (A0 : Finset Pt)
  tAB : tA = 0 ∧ tB+1 = T0 ∨ tA = T0 ∧ tB = T1
  A0_out : ∀ p < NP, tr p ≤ tB → PP p ∈ A0 → tA ≤ p ∧ tr p = p+1
  A0_mem : ∀ p, tA ≤ p → p < tB → PP p ∈ A0
export GG (tA tB A0 tAB A0_out A0_mem)
macro "δ!" : term => `(by have := tAB; have := f_dim.2.2.2.2.2; omega)
variable [GG]
def AA (t) := A0 \ (Ico tA t).image PP
macro "Lv " t:term:max y:term:max : term => `(tA ≤ $y ∧ $y < $t ∧ $t ≤ tB)
theorem mem_AA {t x} : x ∈ AA t ↔ x ∈ A0 ∧ ∀ y, tA ≤ y → y < t → PP y ≠ x := by simp [AA]
theorem AA_out {t p} (h : t ≤ tB) (a : p < NP) (b : tr p ≤ t) : PP p ∉ AA t := fun g => by
  --> ⊢ False
  rw [mem_AA] at g; have := A0_out p a ω! g.1; /-> g : PP p ∈ A0 ∧ ∀ (y : ℕ), tA ≤ y → y < t → PP y ≠ PP p;  this : tA ≤ p ∧ tr p = p + 1 -/ exact g.2 p ω! ω! rfl
theorem AA_ins {t} (h : Lv (t+1) t) : PP t ∉ AA (t+1) ∧ AA t = insert (PP t) (AA (t+1)) := by
  rw [show AA (t+1) = (AA t).erase (PP t) by simp [AA, ← insert_Ico_right_eq_Ico_add_one h.1, sdiff_insert, -Ico_insert_right]]
  --> ⊢ PP t ∉ (AA t).erase (PP t) ∧ AA t = insert (PP t) ((AA t).erase (PP t))
  exact ⟨by simp, (insert_erase (mem_AA.2 ⟨A0_mem t ω! ω!, fun y _ g => mt PP_eq.1 ((f_tr t δ!).2.2 y g)⟩)).symm⟩
theorem slp_ok {t n} (h : t ≤ tB) (l : n ≤ evn (t+1)) : SlOk (AA t) (slp n) := by
  obtain ⟨-, N, T⟩ := f_evn.2 t δ!
  --> N : evn (t + 1) ≤ NE;  T : ∀ e < evn (t + 1), evt e ≤ t
  induction n with
  --> l : 0 ≤ evn (t + 1)  ⊢ SlOk (AA t) (slp 0)
  | zero => unfold slp; /-> ⊢ SlOk (AA t) fun x => (↑(cS 1) - ∑ e ∈ range 0, if PP (evp e) = x then ↑(evd e) else 0) / 4096 -/ simpa using SlOk1 _
  | succ n ih =>
    --> ih : n ≤ evn (t + 1) → SlOk (AA t) (slp n);  l : n + 1 ≤ evn (t + 1)  ⊢ SlOk (AA t) (slp (n + 1))
    intro x m; by_cases g : PP (evp n) = x; swap
    --> x : Pt;  m : x ∈ AA t;  g : ¬PP (evp n) = x
    --> ⊢ ∃ i, 0 < i ∧ i < NC ∧ slp (n + 1) x = ↑(cS i) / 4096 ∧ (cD i * ((EB (AA t)) fun₀ | x => 1) fun₀ | x => 1) ≤ 1 ∧ ∑ y ∈ AA t, slp (n + 1) y * |Sf (y - x)| - slp (n + 1) x ≤ cC i
    · obtain ⟨i, a, b, c, d, e⟩ := ih ω! x m
      --> i : ℕ;  a : 0 < i;  b : i < NC;  c : slp n x = ↑(cS i) / 4096
      --> d : (cD i * ((EB (AA t)) fun₀ | x => 1) fun₀ | x => 1) ≤ 1
      --> e : ∑ y ∈ AA t, slp n y * |Sf (y - x)| - slp n x ≤ cC i
      rw [show slp (n+1) x = slp n x by simp [slp, sum_range_succ, g]]
      --> ⊢ ∃ i, 0 < i ∧ i < NC ∧ slp n x = ↑(cS i) / 4096 ∧ … ∧ … - slp n x ≤ cC i
      exact ⟨i, a, b, c, d, le_trans (by unfold slp; gcongr <;> first | (intros; positivity) | simp) e⟩
    --> x : Pt;  m : x ∈ AA t;  g : PP (evp n) = x
    --> ⊢ ∃ i, 0 < i ∧ i < NC ∧ slp (n + 1) x = ↑(cS i) / 4096 ∧ (cD i * ((EB (AA t)) fun₀ | x => 1) fun₀ | x => 1) ≤ 1 ∧ ∑ y ∈ AA t, slp (n + 1) y * |Sf (y - x)| - slp (n + 1) x ≤ cC i
    subst g; obtain ⟨p, -, H⟩ := f_ev n ω!; replace T := T n l
    --> m : PP (evp n) ∈ AA t;  p : evp n < NP
    --> H : tr (evp n) ≤ evt n ∨ 0 < evc n ∧ evc n < NC ∧ (∀ i < cs (n + 1) - cs n, cp (cs n + i) < NP ∧ tr (cp (cs n + i)) ≤ evt n) ∧ dK * cD (evc n) * evK (evp n) (cs n) (cs (n + 1) - cs n) ≤ 1 ∧ ↑(cS 1) * S1 - ↑(∑ i ∈ range (n + 1), evd i * SlP (evx i) (evx n)) / 1000000000 - ↑(cS (evc n)) ≤ 4096 * cC (evc n)
    --> T : evt n ≤ t
    --> ⊢ ∃ i, 0 < i ∧ i < NC ∧ slp (n + 1) (PP (evp n)) = ↑(cS i) / 4096 ∧ (cD i * ((EB (AA t)) fun₀ | PP (evp n) => 1) fun₀ | PP (evp n) => 1) ≤ 1 ∧ ∑ y ∈ AA t, slp (n + 1) y * |Sf (y - PP (evp n))| - slp (n + 1) (PP (evp n)) ≤ cC i
    obtain ⟨a, b, c, d, e⟩ := H.resolve_left fun g => AA_out h p ω! m
    --> a : 0 < evc n;  b : evc n < NC
    --> c : ∀ i < cs (n + 1) - cs n, cp (cs n + i) < NP ∧ tr (cp (cs n + i)) ≤ evt n
    --> d : dK * cD (evc n) * evK (evp n) (cs n) (cs (n + 1) - cs n) ≤ 1
    --> e : ↑(cS 1) * S1 - ↑(∑ i ∈ range (n + 1), evd i * SlP (evx i) (evx n)) / 1000000000 - ↑(cS (evc n)) ≤ 4096 * cC (evc n)
    refine ⟨_, a, b, slp_ev ω!, ?_, ?_⟩
    --> ⊢ (cD (evc n) * ((EB (AA t)) fun₀ | PP (evp n) => 1) fun₀ | PP (evp n) => 1) ≤ 1
    · have := ((f_cls _ b).resolve_left a.ne').1
      --> this : 0.5 < cD (evc n)
      rw [EB_eq, Si_congr (k := .single (PP (evp n)) 1 + vec (range (cs (n+1)-cs n)) (fun i => PP (cp (cs n+i))) fun i => cqr (cs n+i)), ← EB_eq]
      --> ⊢ cD (evc n) * ((EB (AA t)) ((fun₀ | PP (evp n) => 1) + vec (range (cs (n + 1) - cs n)) (fun i => PP (cp (cs n + i))) fun i => cqr (cs n + i))) ((fun₀ | PP (evp n) => 1) + vec (range (cs (n + 1) - cs n)) (fun i => PP (cp (cs n + i))) fun i => cqr (cs n + i)) ≤ 1
      · grw [EB_K, ← mul_assoc, mul_comm _ dK]; refine le_trans (le_of_eq ?_) d; congr 1
        --> ⊢ ((Bil Kf) …) … = evK (evp n) (cs n) (cs (n + 1) - cs n)
        simp only [map_add, LinearMap.add_apply, Bil_symm Kf_neg (vec ..) (.single ..), Bil_vec]
        simp [vec, evK, Kd0, KP_eq, add_assoc, mul_assoc, ← mul_sum, ← sum_add_distrib]; sring
      --> ⊢ ∀ x ∈ AA t, (fun₀ | PP (evp n) => 1) x = ((fun₀ | PP (evp n) => 1) + vec (range (cs (n + 1) - cs n)) (fun i => PP (cp (cs n + i))) fun i => cqr (cs n + i)) x
      intro x g; rw [Finsupp.add_apply, vec_apply, sum_eq_zero fun i k => if_neg ?_, add_zero]
      --> g : x ∈ AA t;  i : ℕ;  k : i ∈ range (cs (n + 1) - cs n)  ⊢ ¬PP (cp (cs n + i)) = x
      rintro rfl; have := c i (mem_range.1 k); /-> g : PP (cp (cs n + i)) ∈ AA t;  this : cp (cs n + i) < NP ∧ tr (cp (cs n + i)) ≤ evt n  ⊢ False -/ exact AA_out h ω! ω! g
    --> ⊢ ∑ y ∈ AA t, slp (n + 1) y * |Sf (y - PP (evp n))| - slp (n + 1) (PP (evp n)) ≤ cC (evc n)
    have H (i) : SlP (evx i) (evx n)/1000000000 ≤ |Sf (PP (evp i)-PP (evp n))| := by
      rw [SlP, div_le_iff₀ ν!, ← SP_eq]; split_ifs with g; swap; /-> g : ¬DP (evx i) (evx n) < 64  ⊢ ↑0 ≤ |SP (evp i) (evp n)| * 1000000000 -/ simp
      --> g : DP (evx i) (evx n) < 64
      --> ⊢ ↑(Sl (ad (evx i % 64) (evx n % 64)) (ad (evx i / 64 % 64) (evx n / 64 % 64)) (ad (evx i / 4096) (evx n / 4096))) ≤ |SP (evp i) (evp n)| * 1000000000
      obtain ⟨a, b, c⟩ := n2_lt 8 g; /-> a : ad (evx i % 64) (evx n % 64) < 8;  b : ad (evx i / 64 % 64) (evx n / 64 % 64) < 8;  c : ad (evx i / 4096) (evx n / 4096) < 8 -/ exact f_Sl _ a _ b _ c
    grw [slp_sum ω!, slp_ev ω!, ← sum_le_sum fun i _ => mul_le_mul_of_nonneg_left (H i) (evd i).cast_nonneg]
    --> ⊢ (↑(cS 1) * S1 - ∑ i ∈ range (n + 1), ↑(evd i) * (↑(SlP (evx i) (evx n)) / 1000000000)) / 4096 - ↑(cS (evc n)) / 4096 ≤ cC (evc n)
    simp only [← mul_div_assoc, ← sum_div]; push_cast at e; /-> e : ↑(cS 1) * S1 - (∑ x ∈ range (n + 1), ↑(evd x) * ↑(SlP (evx x) (evx n))) / 1000000000 - ↑(cS (evc n)) ≤ 4096 * cC (evc n)  ⊢ (↑(cS 1) * S1 - (∑ i ∈ range (n + 1), ↑(evd i) * ↑(SlP (evx i) (evx n))) / 1000000000) / 4096 - ↑(cS (evc n)) / 4096 ≤ cC (evc n) -/ linarith
def KJ := lf fun a b c => (KI (n2 a b c)%4611686018427387904:ℕ)/2^61
theorem KJ_le {f S} (h : On S f) (e : S = (range NR).image PP) : dK*Bil Kf f f ≤ dK*Bil KJ f f := by
  have H (x) (a : x ∈ S) (y) (b : y ∈ S) : f x*f y*Kf (x-y) ≤ f x*f y*KJ (x-y) + (f x^2+f y^2 - if x = y then 16384*(f x*f y) else 0)/2^61 := by
    have : |2^61*(KJ (x-y)-Kf (x-y)) - if x = y then 16384 else 0| ≤ 1 := by
      simp only [e, mem_image, mem_range] at a b; obtain ⟨p, a, rfl⟩ := a; obtain ⟨q, b, rfl⟩ := b
      --> p : ℕ;  a : p < NR;  q : ℕ;  b : q < NR
      --> ⊢ |2 ^ 61 * (KJ (PP p - PP q) - Kf (PP p - PP q)) - if PP p = PP q then 16384 else 0| ≤ 1
      have z := lf_dg3 (fun a b c => if n2 a b c = 0 then 16384 else 0) (pos p) (pos q); conv_lhs at z => simp only [lf, n2_zero, sub_eq_zero]
      --> z : (if dg3 (pos p) = dg3 (pos q) then 16384 else 0) = if n2 (ad (pos p % 64) (pos q % 64)) (ad (pos p / 64 % 64) (pos q / 64 % 64)) (ad (pos p / 4096) (pos q / 4096)) = 0 then 16384 else 0
      refine le_trans (le_of_eq (congrArg _ (congr_arg₂ _ ?_ z))) (f_KI.2.2 _ (f_KI.2.1 p a q b)); rw [← KP_eq, KJ, PP, PP, lf_dg3, KP, DP]; ring
    generalize f x = u, f y = v; obtain ⟨a, b⟩ := abs_le.1 this; /-> u v : ℝ;  a : -1 ≤ 2 ^ 61 * (KJ (x - y) - Kf (x - y)) - if x = y then 16384 else 0;  b : (2 ^ 61 * (KJ (x - y) - Kf (x - y)) - if x = y then 16384 else 0) ≤ 1  ⊢ u * v * Kf (x - y) ≤ u * v * KJ (x - y) + (u ^ 2 + v ^ 2 - if x = y then 16384 * (u * v) else 0) / 2 ^ 61 -/ split_ifs at a b ⊢ <;> linear_combination (u+v)^2/2^63*a + (u-v)^2/2^63*b + (sq_nonneg u + sq_nonneg v)/2^62
  refine mul_le_mul_of_nonneg_left ?_ (by norm_num [dK]); grw [Bil_on h h, Bil_on h h, sum_le_sum fun x a => sum_le_sum (H x a)]
  --> ⊢ ∑ i ∈ S, ∑ i_1 ∈ S, (f i * f i_1 * KJ (i - i_1) + (f i ^ 2 + f i_1 ^ 2 - if i = i_1 then 16384 * (f i * f i_1) else 0) / 2 ^ 61) ≤ ∑ x ∈ S, ∑ y ∈ S, f x * f y * KJ (x - y)
  simp [sum_add_distrib, ← sum_div, ← mul_sum, ← sq]; grw [show #S ≤ 8192 by grw [e, card_image_le, card_range, f_KI.1]]; push_cast; /-> ⊢ (8192 * ∑ x ∈ S, f x ^ 2 + 8192 * ∑ x ∈ S, f x ^ 2 - 16384 * ∑ x ∈ S, f x ^ 2) / 2 ^ 61 ≤ 0 -/ linarith
theorem KY_eq (y p) : KY y p = ∑ l ∈ range (xs (y+1)-xs y), xq (xs y+l)*((D2 (p*NR+xp (xs y+l))%4611686018427387904:ℕ)/2^61) := by
  have H (u k) : (kxt u k:ℝ) = (u/2:ℕ)*2^31 + (if u%2 = 0 then ((u/2:ℕ):ℝ) else -(u/2:ℕ))*(k%2147483648:ℕ) := by
    rw [kxt]; have := @Nat.mod_lt k 2147483648 ν!; generalize k%_ = k at *; /-> this : k < 2147483648  ⊢ ↑(u / 2 * (2147483648 + k - u % 2 * (2 * k))) = ↑(u / 2) * 2 ^ 31 + … * ↑k -/ rcases u.mod_two_eq_zero_or_one with h | h <;> rw [h, Nat.cast_mul, Nat.cast_sub ω!] <;> simp <;> ring
  simp only [KY, KX, XA, Nat.cast_sum, H]; sjoin; sc l _h; rw [@Nat.mod_mul 2147483648 2147483648, xq]; push_cast; /-> l : ℕ;  _h : l ∈ range (xs (y + 1) - xs y)  ⊢ (long) -/ ring
theorem gram_le {w} (h : On A0 w) : ∑ i ∈ range tB, (∑ y ∈ Ico tA tB, w (PP y)*WW i y)^2 ≤ Bil Sf w w := by
  let X (y) := vec (range (xs (y+1)-xs y)) (fun l => PP (xp (xs y+l))) fun l => xq (xs y+l)
  have T {y} (g : y ∈ Ico tA tB) : (if y < T0 then T0-1 else T1) = tB := by rw [mem_Ico] at g; /-> g : tA ≤ y ∧ y < tB -/ split_ifs <;> exact δ!
  have x {y l} (g : y ∈ Ico tA tB) (k : l ∈ range (xs (y+1)-xs y)) := T g ▸ f_xs.2 y (have := mem_Ico.1 g; δ!) l (mem_range.1 k)
  --> x : ∀ {y l : ℕ}, y ∈ Ico tA tB → l ∈ range (xs (y + 1) - xs y) → xp (xs y + l) < NR ∧ tr (xp (xs y + l)) ≤ tB
  have K {y z} (a : y ∈ Ico tA tB) (l : y ≤ z) : XK y z = -∑ i ∈ range tB, WW i y*WW i z - dK*Bil KJ (X z) (X y) := by
    simp only [XK, if_neg l.not_gt, T a, Om_eq, sub_sub_cancel_left, X, Bil_vec, kys, KY_eq]; congr 2; sc i _h; rw [mul_sum]; sc j k
    --> i : ℕ;  _h : i ∈ range (xs (z + 1) - xs z);  j : ℕ;  k : j ∈ range (xs (y + 1) - xs y)
    --> ⊢ xq (xs z + i) * (xq (xs y + j) * (↑(D2 (xp (xs z + i) * NR + xp (xs y + j)) % 4611686018427387904) / 2 ^ 61)) = xq (xs z + i) * xq (xs y + j) * KJ (PP (xp (xs z + i)) - PP (xp (xs y + j)))
    have := (x a k).1; rw [KJ, PP, PP, lf_dg3, D2, mul_comm _ NR, Nat.mul_add_div ω!, Nat.mul_add_mod, Nat.div_eq_of_lt this, Nat.mod_eq_of_lt this, mul_assoc]; rfl
  have P : 0 ≤ ∑ y ∈ Ico tA tB, ∑ z ∈ Ico tA tB, w (PP y)*Gm y z*w (PP z) := by
    simp only [sum_Ico_eq_sum_range]; obtain ⟨a, b⟩ | ⟨a, b⟩ := tAB
    --> a : tA = 0;  b : tB + 1 = T0
    --> ⊢ 0 ≤ ∑ k ∈ range (tB - tA), ∑ k_1 ∈ range (tB - tA), w (PP (tA + k)) * Gm (tA + k) (tA + k_1) * w (PP (tA + k_1))
    · simpa [a, ← b] using f_psd.1 fun y => w (PP y)
    --> a : tA = T0;  b : tB = T1
    --> ⊢ 0 ≤ ∑ k ∈ range (tB - tA), ∑ k_1 ∈ range (tB - tA), w (PP (tA + k)) * Gm (tA + k) (tA + k_1) * w (PP (tA + k_1))
    · rw [a, b]; /-> ⊢ 0 ≤ ∑ k ∈ range (T1 - T0), ∑ k_1 ∈ range (T1 - T0), w (PP (T0 + k)) * Gm (T0 + k) (T0 + k_1) * w (PP (T0 + k_1)) -/ exact f_psd.2 _
  have D (y) (a : y ∈ Ico tA tB) : Bil dl (X y) w = ∑ z ∈ Ico tA tB, (∑ l ∈ range (xs (y+1)-xs y), if xp (xs y+l) = z then xq (xs y+l) else 0)*w (PP z) := by
    simp only [X, Bil_dl, sum_mul]; rw [sum_comm]; sc l k; simp only [ite_mul, zero_mul, sum_ite_eq, mem_Ico]; split_ifs; /-> l : ℕ;  k : l ∈ range (xs (y + 1) - xs y);  h✝ : tA ≤ xp (xs y + l) ∧ xp (xs y + l) < tB  ⊢ xq (xs y + l) * w (PP (xp (xs y + l))) = xq (xs y + l) * w (PP (xp (xs y + l))) -/ rfl
    --> l : ℕ;  k : l ∈ range (xs (y + 1) - xs y);  h✝ : ¬(tA ≤ xp (xs y + l) ∧ xp (xs y + l) < tB)
    --> ⊢ xq (xs y + l) * w (PP (xp (xs y + l))) = 0
    rw [h _ fun g => by have b := x a k; have := A0_out _ (b.1.trans_le f_xs.1) b.2 g; omega, mul_zero]
  have L := KJ_le (f := ∑ y ∈ Ico tA tB, w (PP y) • X y) (fun z g => by
    --> z : Pt;  g : z ∉ image PP (range NR)  ⊢ (∑ y ∈ Ico tA tB, w (PP y) • X y) z = 0
    rw [Finsupp.finset_sum_apply]; refine sum_eq_zero fun y a => mul_eq_zero_of_right _ ((vec_apply ..).trans (sum_eq_zero fun l k => if_neg ?_))
    --> y : ℕ;  a : y ∈ Ico tA tB;  l : ℕ;  k : l ∈ range (xs (y + 1) - xs y)  ⊢ ¬PP (xp (xs y + l)) = z
    rintro rfl; exact g (mem_image_of_mem _ (mem_range.2 (x a k).1))) rfl
  --> L : dK * ((Bil Kf) (∑ y ∈ Ico tA tB, w (PP y) • X y)) (∑ y ∈ Ico tA tB, w (PP y) • X y) ≤ dK * ((Bil KJ) (∑ y ∈ Ico tA tB, w (PP y) • X y)) (∑ y ∈ Ico tA tB, w (PP y) • X y)
  refine le_trans (sub_nonneg.1 (P.trans_eq ?_)) (sub_le_iff_le_add.2 ((K1_ _ w).trans (add_le_add le_rfl L))); clear L
  --> ⊢ ∑ y ∈ Ico tA tB, ∑ z ∈ Ico tA tB, w (PP y) * Gm y z * w (PP z) = 2 * ((Bil dl) (∑ y ∈ Ico tA tB, w (PP y) • X y)) w - dK * ((Bil KJ) (∑ y ∈ Ico tA tB, w (PP y) • X y)) (∑ y ∈ Ico tA tB, w (PP y) • X y) - …
  simp only [sq, sum_mul_sum, sum_comm (s := range tB), map_sum, map_smul, LinearMap.sum_apply, LinearMap.smul_apply, smul_eq_mul]
  --> ⊢ … = 2 * ∑ x ∈ Ico tA tB, w (PP x) * ((Bil dl) (X x)) w - dK * ∑ x ∈ Ico tA tB, w (PP x) * ∑ x_1 ∈ Ico tA tB, w (PP x_1) * ((Bil KJ) (X x_1)) (X x) - ∑ x ∈ Ico tA tB, ∑ y ∈ Ico tA tB, ∑ x_1 ∈ range tB, w (PP x) * WW x_1 x * (w (PP y) * WW x_1 y)
  sjoin; sc y a; simp only [D y a, mul_sum (Ico _ _), ← sum_sub_distrib]; sc z b
  --> y : ℕ;  a : y ∈ Ico tA tB;  z : ℕ;  b : z ∈ Ico tA tB
  --> ⊢ w (PP y) * Gm y z * w (PP z) = 2 * (w (PP y) * ((∑ l ∈ range (xs (y + 1) - xs y), if xp (xs y + l) = z then xq (xs y + l) else 0) * w (PP z))) - dK * (w (PP y) * (w (PP z) * ((Bil KJ) (X z)) (X y))) - ∑ x ∈ range tB, w (PP y) * WW x y * (w (PP z) * WW x z)
  rw [Gm, show XK _ _ = -∑ i ∈ range tB, WW i y*WW i z - dK*Bil KJ (X z) (X y) by
    rcases le_total y z with l | l; simp [l, K a l]; /-> l : z ≤ y -/ simp [l, K b l, mul_comm, Bil_symm (M := KJ) (lf_neg _) (X y)]]
  --> ⊢ w (PP y) * ((2 * ∑ l ∈ range (xs (y + 1) - xs y), …) + (-∑ i ∈ range tB, WW i y * WW i z - dK * ((Bil KJ) (X z)) (X y))) * w (PP z) = 2 * (w (PP y) * ((∑ l ∈ range (xs (y + 1) - xs y), if xp (xs y + l) = z then xq (xs y + l) else 0) * w (PP z))) - … - …
  simp only [mul_mul_mul_comm _ (WW _ _), ← mul_sum]; /-> ⊢ … = … - w (PP y) * w (PP z) * ∑ i ∈ range tB, WW i y * WW i z -/ ring
theorem EB_le {t} {z : ZL} (h : t ≤ tB) (l : ∀ p ∈ z, Lv t p.1) : EB (AA t) (Sv (uv Complex.re z)) (Sv (uv Complex.re z)) ≤ Bil Sf (uv Complex.re z) (uv Complex.re z) - ∑ i ∈ range t, fld z (WW i)^2 := by
  have o : On A0 (uv Complex.re z) ∧ ∀ f, fld z f = ∑ y ∈ Ico tA tB, uv Complex.re z (PP y)*f y := by
    induction z with
    --> l : ∀ p ∈ [], tA ≤ p.1 ∧ p.1 < t ∧ t ≤ tB
    --> ⊢ On A0 (uv Complex.re []) ∧ ∀ (f : ℕ → ℝ), fld [] f = ∑ y ∈ Ico tA tB, (uv Complex.re []) (PP y) * f y
    | nil => simp [On]
    | cons p z ih =>
      --> p : ℕ × ℂ;  z : List (ℕ × ℂ)
      --> ih : (∀ p ∈ z, tA ≤ p.1 ∧ p.1 < t ∧ t ≤ tB) → On A0 (uv Complex.re z) ∧ ∀ (f : ℕ → ℝ), fld z f = ∑ y ∈ Ico tA tB, (uv Complex.re z) (PP y) * f y
      --> l : ∀ p_1 ∈ p :: z, tA ≤ p_1.1 ∧ p_1.1 < t ∧ t ≤ tB
      --> ⊢ On A0 (uv Complex.re (p :: z)) ∧ ∀ (f : ℕ → ℝ), fld (p :: z) f = ∑ y ∈ Ico tA tB, (uv Complex.re (p :: z)) (PP y) * f y
      obtain ⟨a, l⟩ := List.forall_mem_cons.1 l
      --> a : tA ≤ p.1 ∧ p.1 < t ∧ t ≤ tB;  l : ∀ x ∈ z, tA ≤ x.1 ∧ x.1 < t ∧ t ≤ tB
      refine ⟨fun x g => by simp [(ih l).1 x g, ne_of_mem_of_not_mem (A0_mem p.1 ω! ω!) g], fun f => ?_⟩
      --> f : ℕ → ℝ
      simp [(ih l).2, add_mul, sum_add_distrib]; rw [sum_eq_single_of_mem p.1 (mem_Ico.2 ω!) fun y g n => ?_]; /-> ⊢ p.2.re * f p.1 = (fun₀ | PP p.1 => p.2.re) (PP p.1) * f p.1 -/ simp
      --> y : ℕ;  g : y ∈ Ico tA tB;  n : y ≠ p.1  ⊢ (fun₀ | PP p.1 => p.2.re) (PP y) * f y = 0
      rw [mem_Ico] at g; have := (f_tr y δ!).2.2 p.1; have := (f_tr p.1 δ!).2.2 y; simp [Finsupp.single_apply, PP_eq]; /-> g : tA ≤ y ∧ y < tB;  this✝ : p.1 < y → pos p.1 ≠ pos y;  this : y < p.1 → pos y ≠ pos p.1  ⊢ pos p.1 = pos y → p.2.re = 0 ∨ f y = 0 -/ omega
  have G := gram_le (w := uv Complex.re z - Si (AA t) (Sv (uv Complex.re z))) fun x g => by simp [o.1 x g, Si_on (AA t) _ x (by simp [AA, g])]
  --> G : ∑ i ∈ range tB, (∑ y ∈ Ico tA tB, (uv Complex.re z - (Si (AA t)) (Sv (uv Complex.re z))) (PP y) * WW i y) ^ 2 ≤ ((Bil Sf) (uv Complex.re z - (Si (AA t)) (Sv (uv Complex.re z)))) (uv Complex.re z - (Si (AA t)) (Sv (uv Complex.re z)))
  grw [le_sub_comm, ← EB_res, ← G, ← sum_le_sum_of_subset_of_nonneg (range_mono h) fun _ _ _ => sq_nonneg _]
  --> ⊢ ∑ i ∈ range t, fld z (WW i) ^ 2 ≤ ∑ i ∈ range t, (∑ y ∈ Ico tA tB, (uv Complex.re z - (Si (AA t)) (Sv (uv Complex.re z))) (PP y) * WW i y) ^ 2
  sl i g; rw [o.2]; apply le_of_eq; congr 1; sc y k; unfold WW; split_ifs; swap; /-> i : ℕ;  g : i ∈ range t;  y : ℕ;  k : y ∈ Ico tA tB;  h✝ : ¬y ≤ i  ⊢ (uv Complex.re z) (PP y) * 0 = (uv Complex.re z - (Si (AA t)) (Sv (uv Complex.re z))) (PP y) * 0 -/ simp
  --> i : ℕ;  g : i ∈ range t;  y : ℕ;  k : y ∈ Ico tA tB;  h✝ : y ≤ i
  --> ⊢ (uv Complex.re z) (PP y) * Wt y i = (uv Complex.re z - (Si (AA t)) (Sv (uv Complex.re z))) (PP y) * Wt y i
  rw [mem_Ico] at k; rw [mem_range] at g; /-> g : i < t;  k : tA ≤ y ∧ y < tB -/ simp [Si_on (AA t) _ (PP y) fun m => (mem_AA.1 m).2 y ω! ω! rfl]
theorem base_le {t} {z : ZL} (h : t ≤ tB) (l : ∀ p ∈ z, Lv t p.1) : ‖∫ v, wb (AA t) v * (z.map fun p : ℕ × ℂ => (p.2*zz (AA t) v (PP p.1)).exp).prod ∂GA‖ ≤ ZZ (AA t) * exp (Qf t z) := by
  have e (v) : (z.map fun p : ℕ × ℂ => (p.2*zz (AA t) v (PP p.1)).exp).prod = EV (AA t) (-Sv (uv Complex.re z)) (-Sv (uv Complex.im z)) v := by
    clear l; induction z with
    --> ⊢ (List.map … []).prod = EV (AA t) (-Sv (uv Complex.re [])) (-Sv (uv Complex.im [])) v
    | nil => simp [EV, Sv_apply]
    | cons p z ih =>
      --> p : ℕ × ℂ;  z : List (ℕ × ℂ)
      --> ih : (List.map (fun p => Complex.exp (p.2 * ↑(zz (AA t) v (PP p.1)))) z).prod = EV (AA t) (-Sv (uv Complex.re z)) (-Sv (uv Complex.im z)) v
      --> ⊢ (List.map … (p :: z)).prod = EV (AA t) (-Sv (uv Complex.re (p :: z))) (-Sv (uv Complex.im (p :: z))) v
      rw [List.map_cons, List.prod_cons, ih, EV, ← Complex.exp_add, ← p.2.re_add_im]; congr 1; simp [Sv_apply, zz]; sjoin; nth_rw 1 [← p.2.re_add_im]; sring
  have := CA0 (AA t); have := FA1 (AA t); have S := slp_ok h le_rfl
  --> this✝ : 0 < CA (AA t);  this : 1 ≤ FA (AA t) 0;  S : SlOk (AA t) (slp (evn (t + 1)))
  simp only [e]; grw [wb_le, FA_le S, ZZ_eq, mul_assoc, mul_left_comm (exp _), ← exp_add, Qf]; gcongr _*(_*exp (?_/2 + ?_))
  --> ⊢ ((EB (AA t)) (-Sv (uv Complex.re z))) (-Sv (uv Complex.re z)) ≤ ((Bil Sf) (uv Complex.re z)) (uv Complex.re z) - ∑ i ∈ range t, fld z (WW i) ^ 2
  · simpa using EB_le h l
  --> ⊢ ∑ x ∈ AA t, slp (evn (t + 1)) x * |(-Sv (uv Complex.im z)) x| ≤ (List.map (fun p => |p.2.im| * (NN p.1 (t + 1) / 4096)) z).sum
  simp only [Finsupp.neg_apply, abs_neg, Sv_apply]; clear e l; induction z with
  --> ⊢ ∑ x ∈ AA t, slp (evn (t + 1)) x * |((Bil Sf) fun₀ | x => 1) (uv Complex.im [])| ≤ (List.map … []).sum
  | nil => simp
  | cons p z ih =>
    --> p : ℕ × ℂ;  z : List (ℕ × ℂ)
    --> ih : ∑ x ∈ AA t, slp (evn (t + 1)) x * |((Bil Sf) fun₀ | x => 1) (uv Complex.im z)| ≤ (List.map (fun p => |p.2.im| * (NN p.1 (t + 1) / 4096)) z).sum
    --> ⊢ ∑ x ∈ AA t, slp (evn (t + 1)) x * |((Bil Sf) fun₀ | x => 1) (uv Complex.im (p :: z))| ≤ (List.map … (p :: z)).sum
    grw [List.map_cons, List.sum_cons, ← ih, NN_eq δ!, ← slp_sum (f_evn.2 t δ!).2.1 (AA t)]; sjoin; sl x g
    --> x : Pt;  g : x ∈ AA t
    --> ⊢ … ≤ |p.2.im| * (slp (evn (t + 1)) x * |Sf (x - PP p.1)|) + slp (evn (t + 1)) x * |((Bil Sf) fun₀ | x => 1) (uv Complex.im z)|
    obtain ⟨i, -, -, e, -⟩ := S x g; grw [e, uv_cons, map_add, abs_add_le]; simp; /-> i : ℕ;  e : slp (evn (t + 1)) x = ↑(cS i) / 4096  ⊢ ↑(cS i) / 4096 * (|p.2.im| * |Sf (x - PP p.1)| + …) ≤ |p.2.im| * (↑(cS i) / 4096 * |Sf (x - PP p.1)|) + ↑(cS i) / 4096 * |((Bil Sf) fun₀ | x => 1) (uv Complex.im z)| -/ linarith

end
end

section -- A.Site

/-! Cauchy estimates at one site. -/
noncomputable section
open Finset Real Numerics MeasureTheory
def xe (z : ℤ) := exp (z/128)
theorem xe0 (z) : 0 < xe z := exp_pos _
open Qq Mathlib.Meta.Positivity in
@[positivity xe _] def evalXe : PositivityExt where eval {u α} _ p e := do
  match p, u, α, e with
  | some _, 0, ~q(ℝ), ~q(xe $a) => assertInstancesCommute; pure (.positive q(xe0 $a))
  | _, _, _, _ => failure
theorem xe_mul (a b) : xe a * xe b = xe (a+b) := by simp [xe, add_div, exp_add]
theorem xe_pow (a) (n : ℕ) : xe a^n = xe (n*a) := by simp [xe, ← exp_nat_mul, mul_div_assoc]
@[gcongr] theorem xe_le {a b} (h : a ≤ b) : xe a ≤ xe b := by unfold xe; /-> ⊢ rexp (↑a / 128) ≤ rexp (↑b / 128) -/ gcongr
@[simp] theorem xe_zero : xe 0 = 1 := by simp [xe]
theorem ex_sub (a b : ℕ) : ex (a-b) = xe (a-b) := by simp [ex, xe]
macro "xx" : tactic => `(tactic| ((try simp only [xe_pow, xe_mul]); apply xe_le; first | omega | lia))
theorem la_le (a b) {u v w : ℤ} (h : u + la a b ≤ w + a ∧ v + la a b ≤ w + b) [FF] : xe u + xe v ≤ xe w := by
  have := mul_le_mul_of_nonneg_left (f_EXT.2.2 (min (max a b - min a b) 640) ω!) (xe0 (w + max a b - la a b)).le
  --> this : xe (w + ↑(max a b) - ↑(la a b)) * (1 + ex (-↑(min (max a b - min a b) 640))) ≤ xe (w + ↑(max a b) - ↑(la a b)) * ex ↑(LA (min (max a b - min a b) 640))
  unfold la at *; generalize e : min _ 640 = i at *
  --> i : ℕ;  e : min (max a b - min a b) 640 = i
  --> h : u + ↑(max a b + LA i) ≤ w + ↑a ∧ v + ↑(max a b + LA i) ≤ w + ↑b
  --> this : xe (w + ↑(max a b) - ↑(max a b + LA i)) * (1 + ex (-↑i)) ≤ xe (w + ↑(max a b) - ↑(max a b + LA i)) * ex ↑(LA i)
  rw [show ex (-i) = xe (-i) by simp [xe, ex], mul_one_add] at this
  --> this : … + … * xe (-↑i) ≤ xe (w + ↑(max a b) - ↑(max a b + LA i)) * ex ↑(LA i)
  refine le_trans ?_ (this.trans (by change _ * xe (LA i) ≤ _; /-> ⊢ xe (w + ↑(max a b) - ↑(max a b + LA i)) * xe ↑(LA i) ≤ xe w -/ xx))
  --> ⊢ xe u + xe v ≤ xe (w + ↑(max a b) - ↑(max a b + LA i)) + xe (w + ↑(max a b) - ↑(max a b + LA i)) * xe (-↑i)
  rcases le_total a b with g | g; rw [add_comm]; /-> g : a ≤ b  ⊢ xe v + xe u ≤ xe (w + ↑(max a b) - ↑(max a b + LA i)) + xe (w + ↑(max a b) - ↑(max a b + LA i)) * xe (-↑i) -/ all_goals apply add_le_add <;> xx
theorem la_ge (a b) : a ≤ la a b ∧ b ≤ la a b := by unfold la; /-> ⊢ a ≤ max a b + LA (min (max a b - min a b) 640) ∧ b ≤ max a b + LA (min (max a b - min a b) 640) -/ omega
def Gen (c : ℕ → ℂ) (a σ β s w : ℝ) := ∃ b, |b| ≤ β ∧ ∀ ζ : ℂ, ∃ f, HasSum (fun k => c k*ζ^k) f ∧ (σ*|ζ.re| ≤ a → ‖f‖ ≤ w*exp (σ^2*ζ.re^2/2 + b*ζ.re + s*|ζ.im|))
def SO (n : ℕ) (a σ β s u : ℝ) := 0 ≤ u ∧ ∀ c w, 0 ≤ w → Gen c a σ β s w → ‖c n‖ ≤ w*u
theorem SO.mono {n a σ β s u a' σ' β' s' u'} (h : SO n a σ β s u) (_ : 0 ≤ σ') (ha : a ≤ a') (hσ : σ' ≤ σ) (hβ : β' ≤ β) (hs : s' ≤ s) (hu : u ≤ u') : SO n a' σ' β' s' u' :=
  ⟨h.1.trans hu, fun c w p ⟨b, l, H⟩ => (h.2 c w p ⟨b, l.trans hβ, fun ζ => (H ζ).imp fun f g => ⟨g.1, fun k => (g.2 (by grw [hσ, k, ha])).trans (by gcongr)⟩⟩).trans (by gcongr)⟩
theorem SO.scale {n a σ β s u} (h : SO n a 1 β s u) (p : 0 < σ) : SO n a σ (β*σ) (s*σ) (u*σ^n) := by
  refine ⟨mul_nonneg h.1 π!, fun c w q ⟨b, l, H⟩ => ?_⟩
  --> c : ℕ → ℂ;  w : ℝ;  q : 0 ≤ w;  x✝ : Gen c a σ (β * σ) (s * σ) w;  b : ℝ;  l : |b| ≤ β * σ
  --> H : ∀ (ζ : ℂ), ∃ f, HasSum (fun k => c k * ζ ^ k) f ∧ (σ * |ζ.re| ≤ a → ‖f‖ ≤ w * rexp (σ ^ 2 * ζ.re ^ 2 / 2 + b * ζ.re + s * σ * |ζ.im|))
  --> ⊢ ‖c n‖ ≤ w * (u * σ ^ n)
  have := h.2 (fun k => c k/σ^k) w q ⟨b/σ, by rwa [abs_div, abs_of_pos p, div_le_iff₀ p], fun ζ => by
    --> ζ : ℂ
    --> ⊢ ∃ f, HasSum (fun k => (fun k => c k / ↑σ ^ k) k * ζ ^ k) f ∧ (1 * |ζ.re| ≤ a → ‖f‖ ≤ w * rexp (1 ^ 2 * ζ.re ^ 2 / 2 + b / σ * ζ.re + s * |ζ.im|))
    convert H (ζ/σ) using 5 <;> simp [abs_div, abs_of_pos p, div_pow] <;> field_simp; /-> a✝ : σ * |(ζ / ↑σ).re| ≤ a  ⊢ True ∨ w = 0 -/ simp⟩
  --> this : ‖c n / ↑σ ^ n‖ ≤ w * u
  simpa [abs_of_pos p, div_le_iff₀, p, mul_assoc] using this
theorem int_fold {f : ℝ → ℝ} (h : Continuous f) (p) : ∫ x in 0..p, f x = ∫ x in 0..p/2, f x + f (p-x) := by
  rw [intervalIntegral.integral_add, intervalIntegral.integral_comp_sub_left, sub_half, sub_zero, intervalIntegral.integral_add_adjacent_intervals] <;> apply Continuous.intervalIntegrable <;> fun_prop
def COO (m i : ℕ) := cos (π/2*i/(max m 1:ℕ))
def SNN (m i : ℕ) := sin (π/2*i/(max m 1:ℕ))
def cint' (n β s a b m) := (∑ i ∈ range m, piece n β s a b (COO m i) (SNN m (i+1)))/(2*m)
theorem ellipse (n m) {a b β s} (a0 : 0 < a) (ab : a ≤ b) (s0 : 0 ≤ s) : SO n a 1 β s (cint' n β s a b (m+1)) := by
  refine ⟨by simp only [cint', piece]; positivity, fun c w w0 ⟨e, l, H⟩ => ?_⟩
  --> c : ℕ → ℂ;  w : ℝ;  w0 : 0 ≤ w;  x✝ : Gen c a 1 β s w;  e : ℝ;  l : |e| ≤ β
  --> H : ∀ (ζ : ℂ), ∃ f, HasSum (fun k => c k * ζ ^ k) f ∧ (1 * |ζ.re| ≤ a → ‖f‖ ≤ w * rexp (1 ^ 2 * ζ.re ^ 2 / 2 + e * ζ.re + s * |ζ.im|))
  --> ⊢ ‖c n‖ ≤ w * cint' n β s a b (m + 1)
  choose f S B using H; have b0 : 0 < b := ℓ!
  --> f : ℂ → ℂ;  S : ∀ (ζ : ℂ), HasSum (fun k => c k * ζ ^ k) (f ζ)
  --> B : ∀ (ζ : ℂ), 1 * |ζ.re| ≤ a → ‖f ζ‖ ≤ w * rexp (1 ^ 2 * ζ.re ^ 2 / 2 + e * ζ.re + s * |ζ.im|)
  let z (t : ℝ) : ℂ := (a*cos t:ℝ) + (b*sin t:ℝ) * .I
  let y (t : ℝ) : ℂ := (a * -sin t:ℝ) + (b*cos t:ℝ) * .I
  have D (t) : HasDerivAt z (y t) t := ((hasDerivAt_cos t).const_mul a).ofReal_comp.add (((hasDerivAt_sin t).const_mul b).ofReal_comp.mul_const _)
  have Z (t) : z t = ⟨_, _⟩ := (Complex.mk_eq_add_mul_I ..).symm
  --> Z : ∀ (t : ℝ), z t = { re := a * cos t, im := b * sin t }
  have R (t) : 0 < (z t * (t * -Complex.I).exp).re := by
    simp [Z, Complex.exp_re, Complex.exp_im]; /-> ⊢ 0 < a * cos t * cos t + b * sin t * sin t -/ linear_combination a0 + sin t^2*ab - a*sin_sq_add_cos_sq t
  have ne (t) : z t ≠ 0 := fun h => by simpa [h] using R t
  have C : Continuous fun t => y t/z t^(n+1) := by fun_prop (disch := simp [ne])
  have I (k : ℕ) := Continuous.intervalIntegrable (μ := volume) (u := fun t => z t^k*(y t/z t^(n+1))) (.mul (by fun_prop) C) 0 (2*π)
  --> I : ∀ (k : ℕ), IntervalIntegrable (fun t => z t ^ k * (y t / z t ^ (n + 1))) volume 0 (2 * π)
  have J (k) : ∫ t in 0..2*π, z t^k*(y t/z t^(n+1)) = if k = n then 2*π*Complex.I else 0 := by
    split_ifs with h
    --> h : k = n  ⊢ ∫ (t : ℝ) in 0..2 * π, z t ^ k * (y t / z t ^ (n + 1)) = 2 * ↑π * Complex.I
    · have d (t : ℝ) := (hasDerivAt_id' t).ofReal_comp.mul_const (-Complex.I)
      --> d : ∀ (t : ℝ), HasDerivAt (fun y => ↑y * -Complex.I) (↑1 * -Complex.I) t
      rw [intervalIntegral.integral_eq_sub_of_hasDerivAt (fun t _ => ((((D t).fun_mul (d t).cexp).clog_real (.inl (R t))).fun_sub (d t)).congr_deriv (by have := ne t; simp [h]; field_simp; ring)) (I k)]
      --> ⊢ Complex.log (z (2 * π) * Complex.exp (↑(2 * π) * -Complex.I)) - ↑(2 * π) * -Complex.I - (Complex.log (z 0 * Complex.exp (↑0 * -Complex.I)) - ↑0 * -Complex.I) = 2 * ↑π * Complex.I
      simp [Z, Complex.exp_neg]
    --> h : ¬k = n  ⊢ ∫ (t : ℝ) in 0..2 * π, z t ^ k * (y t / z t ^ (n + 1)) = 0
    · have : (k-n:ℂ) ≠ 0 := by simpa [sub_eq_zero]
      rw [intervalIntegral.integral_eq_sub_of_hasDerivAt (fun t _ => (((hasDerivAt_zpow (k-n) _ (.inl (ne t))).comp t (D t)).div_const (k-n:ℂ)).congr_deriv (by simp [zpow_sub₀ (ne t)]; field_simp; ring)) (I k)]
      --> ⊢ ((fun x => x ^ (↑k - ↑n)) ∘ z) (2 * π) / (↑k - ↑n) - ((fun x => x ^ (↑k - ↑n)) ∘ z) 0 / (↑k - ↑n) = 0
      simp [Z]
  have bd (k t) : ‖c k*z t^k*(y t/z t^(n+1))‖ ≤ ‖c k*(a+b:ℝ)^k‖*‖y t/z t^(n+1)‖ := by
    simp only [norm_mul, norm_pow]; gcongr; grw [Complex.norm_of_nonneg π!, Complex.norm_le_abs_re_add_abs_im, Z, abs_mul, abs_mul, abs_cos_le_one, abs_sin_le_one]; /-> ⊢ |a| * 1 + |b| * 1 ≤ a + b -/ simp [abs_of_pos, a0, b0]
  have K := intervalIntegral.hasSum_integral_of_dominated_convergence (μ := volume) (a := 0) (b := 2*π) _ (fun k => (Continuous.mul (by fun_prop) C).aestronglyMeasurable) (fun k => .of_forall fun t _ => bd k t)
    (.of_forall fun t _ => (S _).summable.norm.mul_right _) (by simp only [tsum_mul_right]; exact (C.norm.intervalIntegrable ..).const_mul _) (.of_forall fun t _ => (S _).mul_right _)
  --> K : HasSum (fun n_1 => ∫ (t : ℝ) in 0..2 * π, ((fun t => c n_1 * z t ^ n_1) * fun t => y t / z t ^ (n + 1)) t) (∫ (t : ℝ) in 0..2 * π, f (z t) * (fun t => y t / z t ^ (n + 1)) t)
  simp only [Pi.mul_apply, mul_assoc (c _), intervalIntegral.integral_const_mul, J] at K
  --> K : HasSum (fun n_1 => c n_1 * if n_1 = n then 2 * ↑π * Complex.I else 0) (∫ (t : ℝ) in 0..2 * π, f (z t) * (y t / z t ^ (n + 1)))
  let N (x : ℝ) := √(a*a+(b*b-a*a)*(x*x))/√(b*b-(b*b-a*a)*(x*x))^(n+1)
  have E (t) : ‖y t/z t^(n+1)‖ = N (cos t) := by simp only [norm_div, norm_pow, y, z, N, Complex.norm_add_mul_I, mul_pow, neg_sq, sin_sq]; congr 2; ring; congr 1; /-> ⊢ a ^ 2 * cos t ^ 2 + b ^ 2 * (1 - cos t ^ 2) = b * b - (b * b - a * a) * (cos t * cos t) -/ ring
  let φ (t) := w*exp (1^2*(a*cos t)^2/2 + e*(a*cos t) + s*|b*sin t|)*N (cos t)
  have F : Continuous φ := .mul (by fun_prop) (C.norm.congr E)
  have L := intervalIntegral.norm_integral_le_of_norm_le (μ := volume) (f := fun t => f (z t)*(y t/z t^(n+1))) two_pi_pos.le (.of_forall fun t _ => by
    --> t : ℝ;  x✝ : t ∈ Set.Ioc 0 (2 * π)  ⊢ ‖f (z t) * (y t / z t ^ (n + 1))‖ ≤ φ t
    grw [norm_mul, E, Z, B]; simp [abs_of_pos, a0, abs_cos_le_one]) (F.intervalIntegrable ..)
  --> L : ‖∫ (t : ℝ) in 0..2 * π, f (z t) * (y t / z t ^ (n + 1))‖ ≤ ∫ (t : ℝ) in 0..2 * π, φ t
  have G : Continuous fun x => φ x + φ (2*π-x) + (φ (π-x) + φ (2*π-(π-x))) := by clear_value φ; fun_prop
  have M := intervalIntegral.sum_integral_adjacent_intervals (μ := volume) (a := fun i => π/2*i/(m+1)) (n := m+1) fun _ _ => G.intervalIntegrable ..
  --> M : ∑ k ∈ range (m + 1), ∫ (x : ℝ) in π / 2 * ↑k / (↑m + 1)..π / 2 * ↑(k + 1) / (↑m + 1), φ x + φ (2 * π - x) + (φ (π - x) + φ (2 * π - (π - x))) = ∫ (x : ℝ) in π / 2 * ↑0 / (↑m + 1)..π / 2 * ↑(m + 1) / (↑m + 1), φ x + φ (2 * π - x) + (φ (π - x) + φ (2 * π - (π - x)))
  push_cast at M; rw [mul_div_cancel_right₀ _ π!, mul_zero, zero_div] at M
  --> M : ∑ x ∈ range (m + 1), ∫ (x : ℝ) in π / 2 * ↑x / (↑m + 1)..π / 2 * (↑x + 1) / (↑m + 1), … = ∫ (x : ℝ) in 0..π / 2, …
  rw [K.unique (hasSum_single n (by simp +contextual)), int_fold F, int_fold (by clear_value φ; fun_prop), mul_div_cancel_left₀ _ ν!, ← M, show ‖_‖ = ‖c n‖*(2*π) by simp [pi_pos.le], ← le_div_iff₀ π!] at L
  --> L : ‖c n‖ ≤ (∑ x ∈ range (m + 1), ∫ (x : ℝ) in π / 2 * ↑x / (↑m + 1)..π / 2 * (↑x + 1) / (↑m + 1), φ x + φ (2 * π - x) + (φ (π - x) + φ (2 * π - (π - x)))) / (2 * π)
  grw [L, cint']; sjoin; sl i g
  --> i : ℕ;  g : i ∈ range (m + 1)
  --> ⊢ (∫ (x : ℝ) in π / 2 * ↑i / (↑m + 1)..π / 2 * (↑i + 1) / (↑m + 1), φ x + φ (2 * π - x) + (φ (π - x) + φ (2 * π - (π - x)))) / (2 * π) ≤ w * (piece n β s a b (COO (m + 1) i) (SNN (m + 1) (i + 1)) / (2 * ↑(m + 1)))
  replace g : (i+1:ℝ) ≤ m+1 := mod_cast mem_range.1 g
  grw [intervalIntegral.integral_mono_on (g := fun _ => 2*w*piece n β s a b (COO (m+1) i) (SNN (m+1) (i+1))) (by gcongr; simp) (G.intervalIntegrable ..) (by simp), intervalIntegral.integral_const, smul_eq_mul]
  --> ⊢ (π / 2 * (↑i + 1) / (↑m + 1) - π / 2 * ↑i / (↑m + 1)) * (2 * w * …) / (2 * π) ≤ w * (piece n β s a b (COO (m + 1) i) (SNN (m + 1) (i + 1)) / (2 * ↑(m + 1)))
  · apply le_of_eq; push_cast; field_simp; /-> ⊢ (↑i + 1 - ↑i) * w * … = w * … -/ ring
  --> ⊢ ∀ x ∈ Set.Icc (π / 2 * ↑i / (↑m + 1)) (π / 2 * (↑i + 1) / (↑m + 1)), … ≤ 2 * w * …
  intro t ⟨u, v⟩
  --> t : ℝ;  u : π / 2 * ↑i / (↑m + 1) ≤ t;  v : t ≤ π / 2 * (↑i + 1) / (↑m + 1)
  --> ⊢ φ t + φ (2 * π - t) + (φ (π - t) + φ (2 * π - (π - t))) ≤ …
  have p : 0 ≤ π/2*i/(m+1) := π!
  have q : π/2*(i+1)/(m+1) ≤ π/2 := by field_simp; /-> ⊢ ↑i + 1 ≤ ↑m + 1 -/ exact g
  have c0 : 0 ≤ cos t := cos_nonneg_of_mem_Icc ⟨ℓ!, ℓ!⟩
  have c1 : cos t ≤ COO (m+1) i := cos_le_cos_of_nonneg_of_le_pi π! ℓ! (by simpa)
  have c2 : COO (m+1) i ≤ 1 := cos_le_one _
  have c3 := c0.trans c1
  --> c3 : 0 ≤ COO (m + 1) i
  have d1 : |sin t| ≤ SNN (m+1) (i+1) := (abs_of_nonneg (sin_nonneg_of_mem_Icc ⟨ℓ!, ℓ!⟩)).trans_le (sin_le_sin_of_le_of_le_pi_div_two ℓ! (by simpa) (by simpa))
  have : 0 ≤ b*b-a*a := sub_nonneg.2 (by gcongr)
  trans 4*w*exp ((a*cos t)^2/2 + s*b*|sin t|)*cosh (e*a*cos t)*N (cos t)
  --> ⊢ … ≤ 4 * w * rexp ((a * cos t) ^ 2 / 2 + s * b * |sin t|) * cosh (e * a * cos t) * N (cos t)
  · simp [φ, N, cosh_eq, exp_add, abs_of_pos b0, mul_assoc]; linarith
  --> ⊢ 4 * w * rexp ((a * cos t) ^ 2 / 2 + s * b * |sin t|) * cosh (e * a * cos t) * N (cos t) ≤ …
  trans 4*w*exp ((a*COO (m+1) i)^2/2 + s*b*SNN (m+1) (i+1))*cosh (β*a*COO (m+1) i)*N (COO (m+1) i)
  --> ⊢ … ≤ 4 * w * rexp ((a * COO (m + 1) i) ^ 2 / 2 + s * b * SNN (m + 1) (i + 1)) * cosh (β * a * COO (m + 1) i) * N (COO (m + 1) i)
  · simp only [N]; gcongr
    --> ⊢ cosh (e * a * cos t) ≤ cosh (β * a * COO (m + 1) i)
    · grw [cosh_le_cosh, ← le_abs_self (β*_*_), ← l, ← c1]; /-> ⊢ |e * a * cos t| ≤ |e| * a * cos t -/ simp [abs_of_nonneg, a0.le, c0]
    --> ⊢ 0 < √(b * b - (b * b - a * a) * (COO (m + 1) i * COO (m + 1) i)) ^ (n + 1)
    · exact pow_pos (sqrt_pos.2 (by grw [c2, c2]; nlinarith only [a0])) _
  --> ⊢ 4 * w * rexp ((a * COO (m + 1) i) ^ 2 / 2 + s * b * SNN (m + 1) (i + 1)) * cosh (β * a * COO (m + 1) i) * N (COO (m + 1) i) ≤ …
  · simp only [piece, N, cosh_eq, exp_neg, one_div]; apply le_of_eq; ring
theorem circle (n) {r β s} (p : 0 < r) (b0 : 0 ≤ β) (s0 : 0 ≤ s) : SO n r 1 β s (exp (r^2/2+(β+s)*r)/r^n) := by
  refine (ellipse n 0 p le_rfl s0).mono ν! le_rfl le_rfl le_rfl le_rfl ?_
  --> ⊢ cint' n β s r r (0 + 1) ≤ rexp (r ^ 2 / 2 + (β + s) * r) / r ^ n
  simp [cint', piece, COO, SNN, p.le, ← exp_neg]; grw [neg_le_self π!]; simp only [add_mul, exp_add]; apply le_of_eq; field_simp; /-> ⊢ r * (1 + 1) * r ^ n = 2 * r ^ (n + 1) -/ ring
def mom (n) := CF 0 n + 0^n
theorem CF_mom {k} (h : k < 2) (n) : CF k n = mom n - 0^n - k*AV*(VV^n + (-VV)^n) := by
  interval_cases k <;> simp [mom, CF]; split_ifs with g; simp [(Nat.odd_iff.2 g).neg_pow]; /-> h : 1 < 2;  g : ¬n % 2 = 1;  h✝ : n < 4  ⊢ 0 - 2 * AV * VV ^ n = 0 - AV * (VV ^ n + (-VV) ^ n) -/ all_goals rw [(Nat.even_iff.2 ω! : Even n).neg_pow]; ring
def KG (u : ℕ) (c : ℕ → ℂ) (w : ℝ) := 0 < w ∧ ∀ k a v, SO k a 1 (BV (u/128%256)/65536) (SV (u/536870912%16)) v → ‖c k‖ ≤ w*(v*SG (u/32768%16384)^k)
def KV (k j q : ℕ) (c : ℕ → ℂ) := ∑' i, CF k (j+i)*c i - ∑ i ∈ range q, CF k (j+i)*c i
theorem KV_succ (k j q c) : KV k j q c = CF k (j+q)*c q + KV k j (q+1) c := by simp only [KV, sum_range_succ]; /-> ⊢ ∑' (i : ℕ), ↑(CF k (j + i)) * c i - ∑ i ∈ range q, ↑(CF k (j + i)) * c i = ↑(CF k (j + q)) * c q + (∑' (i : ℕ), ↑(CF k (j + i)) * c i - (∑ i ∈ range q, ↑(CF k (j + i)) * c i + ↑(CF k (j + q)) * c q)) -/ ring
theorem CF_skip {k u q i} (h : min k 2 = u/8589934592) (a : q ≤ i) (b : i < knext u q) : CF k (u%128+i) = 0 := by
  obtain ⟨a, b, c | c⟩ : k ≠ 2 ∧ k ≠ 3 ∧ ((u%128+i)%2 = 1 ∨ k = 0 ∧ u%128+i < 4) := by unfold knext at b; /-> b : i < if u / 8589934592 = 2 then q else if u / 8589934592 = 0 ∧ u % 128 + q < 4 then 4 - u % 128 else q + (u % 128 + q) % 2 -/ split_ifs at b <;> omega
  all_goals simp [CF, a, b, c]
theorem VV0 : 0 < VV ∧ 0 < AV := by norm_num [VV, AV]
theorem SG0 (l) : 0 < SG l := exp_pos _
variable [FF]
theorem mom_eq (n) : HI (fun x => bb x*x^n) (mom n) := by
  have H (k n : ℕ) : Mg n (k*qq * .I) = .I^n*(He k n*exp (-(k*qq)^2/2):ℝ) := by
    induction n using Nat.strong_induction_on with | _ n ih
    --> ih : ∀ m < n, Mg m (↑k * ↑qq * Complex.I) = Complex.I ^ m * ↑(He k m * rexp (-(↑k * qq) ^ 2 / 2))
    obtain _ | n := n; /-> ih : ∀ m < 0, Mg m (↑k * ↑qq * Complex.I) = Complex.I ^ m * ↑(He k m * rexp (-(↑k * qq) ^ 2 / 2))  ⊢ Mg 0 (↑k * ↑qq * Complex.I) = Complex.I ^ 0 * ↑(He k 0 * rexp (-(↑k * qq) ^ 2 / 2)) -/ simp [Mg0, He, mul_pow]
    --> ih : ∀ m < n + 1, Mg m (↑k * ↑qq * Complex.I) = Complex.I ^ m * ↑(He k m * rexp (-(↑k * qq) ^ 2 / 2))
    --> ⊢ Mg (n + 1) (↑k * ↑qq * Complex.I) = Complex.I ^ (n + 1) * ↑(He k (n + 1) * rexp (-(↑k * qq) ^ 2 / 2))
    rw [Mg_rec, He, ih _ ω!, ih _ ω!]; cases n <;> simp [pow_succ Complex.I, mul_assoc] <;> ring_nf; /-> ih : ∀ m < n✝ + 1 + 1, Mg m (↑k * ↑qq * Complex.I) = Complex.I ^ m * ↑(He k m * rexp (-(↑k * qq) ^ 2 / 2))  ⊢ (long) -/ simp
  refine (((HI_Mg n ((0:ℕ)*qq * .I)).mul (1-rho)).add ((HI_Mg n ((1:ℕ)*qq * .I)).mul (rho*exp (1/(2*rho))))).cg (fun x => by simp [bb]; ring) ?_
  --> ⊢ (1 - rho) * (Mg n (↑0 * ↑qq * Complex.I)).re + rho * rexp (1 / (2 * rho)) * (Mg n (↑1 * ↑qq * Complex.I)).re = mom n
  have := rho0
  --> this : 0 < rho
  trans (Complex.I^n).re*((1-rho)*He 0 n + rho*He 1 n)
  --> ⊢ … = (Complex.I ^ n).re * ((1 - rho) * He 0 n + rho * He 1 n)
  · simp only [H, Complex.re_mul_ofReal]; simp [qq2, neg_div, exp_neg]; /-> ⊢ (1 - rho) * ((Complex.I ^ n).re * He 0 n) + rho * rexp (rho⁻¹ * 2⁻¹) * ((Complex.I ^ n).re * (He 1 n * (rexp (rho⁻¹ / 2))⁻¹)) = … -/ field_simp
  --> ⊢ (Complex.I ^ n).re * ((1 - rho) * He 0 n + rho * He 1 n) = mom n
  by_cases h : n < 4
  --> h : n < 4
  · interval_cases n <;> simp [mom, CF, He, ← sq, qq2]; field_simp; /-> h : 2 < 4  ⊢ (1 - rho) * (-1 + 1) = 0 -/ ring
  --> h : ¬n < 4
  nth_rw 1 [← n.div_add_mod 2]; rw [pow_add, pow_mul, Complex.I_sq, show (-1:ℂ)^(n/2) = ((-1)^(n/2):ℝ) by simp, Complex.re_ofReal_mul]
  --> ⊢ (-1) ^ (n / 2) * (Complex.I ^ (n % 2)).re * ((1 - rho) * He 0 n + rho * He 1 n) = mom n
  rcases n.mod_two_eq_zero_or_one with g | g <;> simp [mom, CF, h, g, show n ≠ 0 from ω!]
theorem mom_le {c g b w : ℝ} {k : ℕ} (j : ℕ) (c0 : 0 ≤ c) (w0 : 0 < w) (k0 : k ≠ 0) (l : g^2 < 0.99) (h : ∀ x > 0, x^k*c ≤ exp ((g*x)^2/2+b*g*x)) :
    |mom (j+k)| * c ≤ 20*(w/exp 1)^j*exp ((g*b+j/w)^2/(2*(0.99-g*g))) := by
  rw [← abs_of_nonneg c0, ← abs_mul, mul_comm, ← ((mom_eq _).mul c).2, ← norm_eq_abs]
  --> ⊢ ‖∫ (x : ℝ), (fun x => c * (bb x * x ^ (j + k))) x ∂ga‖ ≤ …
  refine (norm_integral_le_of_norm_le ((intb_ga (c := 1/200) ν!).const_mul (2*(w/exp 1)^j*exp ((g*b+j/w)^2/(2*(0.99-g*g))))) (.of_forall fun x => ?_)).trans_eq (by rw [integral_const_mul, int_ga ν!]; norm_num; /-> ⊢ 2 * (w / rexp 1) ^ j * rexp ((g * b + ↑j / w) ^ 2 / (2 * (99 / 100 - g * g))) * 10 = 20 * (w / rexp 1) ^ j * rexp ((g * b + ↑j / w) ^ 2 / (2 * (99 / 100 - g * g))) -/ ring)
  --> x : ℝ  ⊢ ‖c * (bb x * x ^ (j + k))‖ ≤ 2 * (w / rexp 1) ^ j * … * rexp (x ^ 2 / 2 - 1 / 200 * x ^ 2)
  by_cases z : x = 0; /-> z : x = 0 -/ (simp [z, k0]; /-> ⊢ 0 ≤ 2 * (w / rexp 1) ^ j * rexp ((g * b + ↑j / w) ^ 2 / (2 * (0.99 - g * g))) -/ positivity)
  --> z : ¬x = 0
  have a : |x| ≤ w/exp 1*exp (|x|/w) := by grw [mul_comm_div, ← exp_sub, ← add_one_le_exp]; field_simp; /-> ⊢ |x| ≤ |x| - w + w -/ simp
  have : 0 < 0.99-g*g := ℓ!
  rw [show ‖_‖ = |bb x| * |x|^j*(|x|^k*c) by simp [abs_of_nonneg c0]; ring]; grw [h _ π!, bb_le]; nth_grw 1 [a]
  --> ⊢ 2 * (w / rexp 1 * rexp (|x| / w)) ^ j * rexp ((g * |x|) ^ 2 / 2 + b * g * |x|) ≤ …
  simp only [mul_pow, mul_assoc, ← exp_nat_mul, ← exp_add]; gcongr _*(_*exp ?_)
  --> ⊢ ↑j * (|x| / w) + (g ^ 2 * |x| ^ 2 / 2 + b * (g * |x|)) ≤ (g * b + ↑j / w) ^ 2 / (2 * (0.99 - g * g)) + (x ^ 2 / 2 - 1 / 200 * x ^ 2)
  rw [← sub_le_iff_le_add, le_div_iff₀ π!, ← sq_abs x]; /-> ⊢ (… - (|x| ^ 2 / 2 - 1 / 200 * |x| ^ 2)) * (2 * (0.99 - g * g)) ≤ (g * b + ↑j / w) ^ 2 -/ linear_combination sq_nonneg (g*b+j/w-(0.99-g*g)*|x|)
theorem SV0 {s} (h : s < 16) : 0 ≤ SV s := (f_CI.1 s h).1
theorem KV_tail {l c w k} (h : l < NL) (G : KG (LP l) c w) (k4 : k < 4) (e : min k 2 = LP l/8589934592) : ‖KV k (LP l%128) 128 c‖ ≤ w*TB l := by
  have L := (f_KL l h).2.2.2.1; obtain ⟨w0, G⟩ := G; unfold TB tail; rw [← e] at L ⊢
  --> L : min k 2 = 2 ∨ ((1 + ↑(lth l + 1) / 64) * SG (LP l / 32768 % 16384)) ^ 2 < 0.99;  w0 : 0 < w
  --> G : ∀ (k : ℕ) (a v : ℝ), SO k a 1 (↑(BV (LP l / 128 % 256)) / 65536) (SV (LP l / 536870912 % 16)) v → ‖c k‖ ≤ w * (v * SG (LP l / 32768 % 16384) ^ k)
  --> ⊢ (long)
  have t1 : (1:ℝ) < 1+(lth l+1:ℕ)/64 := lt_add_of_pos_right _ π!
  have s0 := SV0 (s := LP l/536870912%16) ω!; have σ0 := SG0 (LP l/32768%16384); obtain ⟨V, A⟩ := VV0
  --> s0 : 0 ≤ SV (LP l / 536870912 % 16);  σ0 : 0 < SG (LP l / 32768 % 16384);  V : 0 < VV;  A : 0 < AV
  --> ⊢ (long)
  generalize (1+(lth l+1:ℕ)/64:ℝ) = t, SG _ = σ, SV _ = s, LP l%128 = j at *
  --> t σ s : ℝ;  j : ℕ;  L : min k 2 = 2 ∨ (t * σ) ^ 2 < 0.99
  --> G : ∀ (k : ℕ) (a v : ℝ), SO k a 1 (↑(BV (LP l / 128 % 256)) / 65536) s v → ‖c k‖ ≤ w * (v * σ ^ k)
  --> t1 : 1 < t;  s0 : 0 ≤ s;  σ0 : 0 < σ
  --> ⊢ ‖KV k j 128 c‖ ≤ w * (((if min k 2 = 2 then 0 else 20 * (↑(lw0 l + 1) / 4 / rexp 1) ^ j * rexp ((t * σ * (↑(BV (LP l / 128 % 256)) / 65536 + s) + ↑j / (↑(lw0 l + 1) / 4)) ^ 2 / (2 * (0.99 - t * σ * (t * σ))))) + (if min k 2 = 2 then 1 else ↑(2 * min k 2) * AV) * VV ^ j * rexp ((t * σ * VV) ^ 2 / 2 + (↑(BV (LP l / 128 % 256)) / 65536 + s) * (t * σ) * VV)) / (t ^ 127 * (t - 1)))
  generalize hN : (ite (min k 2 = 2) 0 _ + _ : ℝ) = N
  --> N : ℝ
  --> hN : (if min k 2 = 2 then 0 else 20 * (↑(lw0 l + 1) / 4 / rexp 1) ^ j * rexp ((t * σ * (↑(BV (LP l / 128 % 256)) / 65536 + s) + ↑j / (↑(lw0 l + 1) / 4)) ^ 2 / (2 * (0.99 - t * σ * (t * σ))))) + (if min k 2 = 2 then 1 else ↑(2 * min k 2) * AV) * VV ^ j * rexp ((t * σ * VV) ^ 2 / 2 + (↑(BV (LP l / 128 % 256)) / 65536 + s) * (t * σ) * VV) = N
  --> ⊢ ‖KV k j 128 c‖ ≤ w * (N / (t ^ 127 * (t - 1)))
  have H (i) (i0 : i ≠ 0) : |CF k (j+i)| * (t^i*‖c i‖/w) ≤ N := by
    have B (x) (p : x > 0) : x^i*(t^i*‖c i‖/w) ≤ exp ((t*σ*x)^2/2+(BV (LP l/128%256)/65536+s)*(t*σ)*x) := by
      grw [G _ _ _ (circle i (r := t*σ*x) π! π! s0)]; simp only [mul_pow, mul_assoc]; field_simp; rfl
    grw [← hN, ← B VV V]; split_ifs with g
    --> g : min k 2 = 2
    --> ⊢ |CF k (j + i)| * (t ^ i * ‖c i‖ / w) ≤ 0 + 1 * VV ^ j * (VV ^ i * (t ^ i * ‖c i‖ / w))
    · obtain rfl | rfl : k = 2 ∨ k = 3 := ω!
      --> ⊢ |CF 2 (j + i)| * (t ^ i * ‖c i‖ / w) ≤ 0 + 1 * VV ^ j * (VV ^ i * (t ^ i * ‖c i‖ / w))
      all_goals simp [CF, abs_of_pos V, pow_add, mul_assoc]
    --> g : ¬min k 2 = 2
    --> ⊢ … ≤ 20 * (↑(lw0 l + 1) / 4 / rexp 1) ^ j * rexp ((t * σ * (↑(BV (LP l / 128 % 256)) / 65536 + s) + ↑j / (↑(lw0 l + 1) / 4)) ^ 2 / (2 * (0.99 - t * σ * (t * σ)))) + ↑(2 * min k 2) * AV * VV ^ j * (VV ^ i * (t ^ i * ‖c i‖ / w))
    grw [← mom_le j π! π! i0 (L.resolve_left g) B, CF_mom ω!, zero_pow ω!, abs_sub, abs_mul, abs_add_le, min_eq_left ω!]
    --> ⊢ (|mom (j + i) - 0| + |↑k * AV| * (|VV ^ (j + i)| + |(-VV) ^ (j + i)|)) * (t ^ i * ‖c i‖ / w) ≤ |mom (j + i)| * (t ^ i * ‖c i‖ / w) + ↑(2 * k) * AV * VV ^ j * (VV ^ i * (t ^ i * ‖c i‖ / w))
    simp [abs_of_pos, V, A, pow_add]; /-> ⊢ (|mom (j + i)| + ↑k * AV * (VV ^ j * VV ^ i + VV ^ j * VV ^ i)) * (t ^ i * ‖c i‖ / w) ≤ |mom (j + i)| * (t ^ i * ‖c i‖ / w) + 2 * ↑k * AV * VV ^ j * (VV ^ i * (t ^ i * ‖c i‖ / w)) -/ linarith
  have B (i) : ‖CF k (j+(i+128))*c (i+128)‖ ≤ w*N/t^128*t⁻¹^i := by
    grw [← H (i+128) ω!]; simp [pow_add]; field_simp; /-> ⊢ |CF k (j + (i + 128))| * ‖c (i + 128)‖ ≤ |CF k (j + (i + 128))| * ‖c (i + 128)‖ -/ rfl
  have S := (hasSum_geometric_of_lt_one π! (inv_lt_one_of_one_lt₀ t1)).mul_left (w*N/t^128)
  --> S : HasSum (fun i => w * N / t ^ 128 * t⁻¹ ^ i) (w * N / t ^ 128 * (1 - t⁻¹)⁻¹)
  exact (((hasSum_nat_add_iff' 128).2 ((summable_nat_add_iff (f := fun i => CF k (j+i)*c i) 128).1 (S.summable.of_norm_bounded B)).hasSum).norm_le_of_bounded S B).trans_eq (by field_simp)
theorem KV_le {l c w k} (h : l < NL) (G : KG (LP l) c w) (k4 : k < 4) (e : min k 2 = LP l/8589934592) (T : ∀ i < 128, ‖CF k (LP l%128+i)*c i‖ ≤ w*xe (kterm (LP l) i - 1048576)) (i) (g : i ≤ 128) :
    ‖KV k (LP l%128) (128-i) c‖ ≤ w*xe (KL l i - 1048576) := by
  have := G.1
  --> this : 0 < w
  induction i with
  --> g : 0 ≤ 128  ⊢ ‖KV k (LP l % 128) (128 - 0) c‖ ≤ w * xe (↑(KL l 0) - 1048576)
  | zero => grw [KV_tail h G k4 e, (f_KL l h).2.2.1.trans_eq (ex_sub _ 1048576), KL, if_pos rfl]; /-> ⊢ w * xe (↑(TU l) - ↑1048576) ≤ w * xe (↑(TU l) - 1048576) -/ rfl
  | succ i ih =>
    --> ih : i ≤ 128 → ‖KV k (LP l % 128) (128 - i) c‖ ≤ w * xe (↑(KL l i) - 1048576);  g : i + 1 ≤ 128
    --> ⊢ ‖KV k (LP l % 128) (128 - (i + 1)) c‖ ≤ w * xe (↑(KL l (i + 1)) - 1048576)
    grw [KV_succ, norm_add_le, show 128-(i+1)+1 = 128-i from ω!, ih ω!, KL.eq_def l (i+1), if_neg ω!, Nat.add_sub_cancel]; split_ifs with n
    --> n : knext (LP l) (128 - (i + 1)) = 128 - (i + 1)
    --> ⊢ ‖↑(CF k (LP l % 128 + (128 - (i + 1)))) * c (128 - (i + 1))‖ + w * xe (↑(KL l i) - 1048576) ≤ w * xe (↑(la (kterm (LP l) (128 - (i + 1))) (KL l i)) - 1048576)
    · grw [T _ ω!, ← mul_add]; gcongr; /-> ⊢ xe (↑(kterm (LP l) (128 - (i + 1))) - 1048576) + xe (↑(KL l i) - 1048576) ≤ … -/ exact la_le (kterm (LP l) (128-(i+1))) (KL l i) ω!
    --> n : ¬knext (LP l) (128 - (i + 1)) = 128 - (i + 1)
    --> ⊢ ‖↑(CF k (LP l % 128 + (128 - (i + 1)))) * c (128 - (i + 1))‖ + w * xe (↑(KL l i) - 1048576) ≤ w * xe (↑(KL l i) - 1048576)
    · rw [CF_skip e le_rfl (by unfold knext at *; split_ifs at * <;> omega)]; /-> ⊢ ‖↑0 * c (128 - (i + 1))‖ + w * xe (↑(KL l i) - 1048576) ≤ w * xe (↑(KL l i) - 1048576) -/ simp
theorem SO_CL {b s n} (hb : b < 170) (hs : s < 16) (hn : n < 128) : SO n (ca b s n/64) 1 (BC b/65536) (SV s) (xe (CL b s n - 147456)) := by
  by_cases z : n = 0
  --> z : n = 0
  · refine ⟨π!, fun c w _ ⟨_, _, H⟩ => ?_⟩; obtain ⟨f, a, b⟩ := H 0
    --> hb : b✝ < 170;  c : ℕ → ℂ;  w : ℝ;  x✝¹ : 0 ≤ w
    --> x✝ : Gen c (↑(ca b✝ s n) / 64) 1 (↑(BC b✝) / 65536) (SV s) w;  w✝ : ℝ
    --> left✝ : |w✝| ≤ ↑(BC b✝) / 65536
    --> H : ∀ (ζ : ℂ), ∃ f, HasSum (fun k => c k * ζ ^ k) f ∧ (1 * |ζ.re| ≤ ↑(ca b✝ s n) / 64 → ‖f‖ ≤ w * rexp (1 ^ 2 * ζ.re ^ 2 / 2 + w✝ * ζ.re + SV s * |ζ.im|))
    --> f : ℂ;  a : HasSum (fun k => c k * 0 ^ k) f
    --> b : 1 * |Complex.re 0| ≤ ↑(ca b✝ s n) / 64 → ‖f‖ ≤ w * rexp (1 ^ 2 * Complex.re 0 ^ 2 / 2 + w✝ * Complex.re 0 + SV s * |Complex.im 0|)
    --> ⊢ ‖c n‖ ≤ w * xe (↑(CL b✝ s n) - 147456)
    simpa [a.unique (hasSum_single 0 (by simp +contextual)), z, CL] using b (by simp; /-> ⊢ 0 ≤ ↑(ca b✝ s n) / 64 -/ positivity)
  --> z : ¬n = 0
  obtain ⟨p, l⟩ := (f_CI.2 b hb s hs n hn).resolve_left z
  --> p : 0 < ca b s n;  l : CI b s n ≤ ex (↑(CL b s n) - 147456)
  have : 0 < cra b s n := div_pos π! π!
  exact (ellipse n (cN b s n*cN b s n) this (le_mul_of_one_le_right π! (le_add_of_nonneg_right π!)) (SV0 hs)).mono ν! (by unfold cra; gcongr; simp) le_rfl le_rfl le_rfl ((if_neg z).ge.trans (l.trans_eq (ex_sub _ 147456)))
omit [FF] in
theorem SG_pow (l n) : SG l^n ≤ xe (-(n*l/8:ℕ)) := by
  rw [SG, ← exp_nat_mul, xe, exp_le_exp, Int.cast_neg, Int.cast_natCast]; grw [Nat.cast_div_le]; push_cast; /-> ⊢ ↑n * (-↑l / 1024) ≤ -(↑n * ↑l / 8) / 128 -/ linarith
theorem kterm_le {l c w k} (h : l < NL) (G : KG (LP l) c w) (k4 : k < 4) (e : min k 2 = LP l/8589934592) (i) (g : i < 128) : ‖CF k (LP l%128+i)*c i‖ ≤ w*xe (kterm (LP l) i - 1048576) := by
  have H (n) : ‖(CF k n:ℂ)‖ = |CF (min k 2) n| := by rw [Complex.norm_real]; /-> ⊢ ‖CF k n‖ = |CF (min k 2) n| -/ interval_cases k <;> first | rfl | simp [CF]
  have := SG0 (LP l/32768%16384); obtain ⟨_, G⟩ := G
  --> this : 0 < SG (LP l / 32768 % 16384);  left✝ : 0 < w
  --> G : ∀ (k : ℕ) (a v : ℝ), SO k a 1 (↑(BV (LP l / 128 % 256)) / 65536) (SV (LP l / 536870912 % 16)) v → ‖c k‖ ≤ w * (v * SG (LP l / 32768 % 16384) ^ k)
  have b := (f_KL l h).2.1; have S := SO_CL (s := LP l/536870912%16) (b.trans ν!) ω! g; rw [BC, Nat.sub_eq_zero_of_le ω!, mul_zero, add_zero] at S
  --> b : LP l / 128 % 256 < 160
  --> S : SO i (↑(ca (LP l / 128 % 256) (LP l / 536870912 % 16) i) / 64) 1 (↑(BV (LP l / 128 % 256)) / 65536) (SV (LP l / 536870912 % 16)) (xe (↑(CL (LP l / 128 % 256) (LP l / 536870912 % 16) i) - 147456))
  grw [norm_mul, H, e, (f_CU (LP l/8589934592) ω! (LP l%128+i) ω!).trans_eq (ex_sub _ 1048576), G _ _ _ S, SG_pow, kterm, mul_left_comm]; gcongr; /-> ⊢ xe (↑(CU2 (LP l / 8589934592) (LP l % 128 + i)) - ↑1048576) * (xe (↑(CL (LP l / 128 % 256) (LP l / 536870912 % 16) i) - 147456) * xe (-↑(i * (LP l / 32768 % 16384) / 8))) ≤ xe (↑(CU2 (LP l / 8589934592) (LP l % 128 + i) + CL (LP l / 128 % 256) (LP l / 536870912 % 16) i - (147456 + i * (LP l / 32768 % 16384) / 8)) - 1048576) -/ xx
theorem SO.up {n a β s u r} (h : SO n a 1 β s u) (p : 0 ≤ s) (l : 1 ≤ r) {b v} (g : b ≤ β*r) (k : u*r^n ≤ v) : SO n a 1 b s v := (h.scale π!).mono ν! le_rfl l g (le_mul_of_one_le_right p l) k
theorem SO_LW {b s n} (hb : b < 832) (hs : s < 16) (hn : n < 64) : SO n (ca (BB b) s n/64) 1 (BV b/65536) (SV s) (xe (LW b s n - 147456)) := by
  obtain ⟨p, q, -, r⟩ := (f_UP b hb).1
  --> p : 0 < BC (BB b);  q : BC (BB b) ≤ BV b;  r : ∀ n < 64, (↑(BV b) / ↑(BC (BB b))) ^ n ≤ ex ↑(UP b n)
  exact (SO_CL (b := BB b) (by unfold BB; omega) hs ω!).up (SV0 hs) ((one_le_div π!).2 (Nat.cast_le.2 q)) (by field_simp; rfl) (by grw [show _ ≤ xe (UP b n) from r n hn, LW]; /-> ⊢ xe (↑(CL (BB b) s n) - 147456) * xe ↑(UP b n) ≤ xe (↑(CL (BB b) s n + UP b n) - 147456) -/ xx)
def SU (n s u : ℕ) (β : ℝ) := 2269814212194729984 ≤ u ∧ ∀ m ≤ n, SO (n-m) ((u/268435456%512:ℕ)/64) 1 (β/65536) (SV s) (xe ((u/17592186044416:ℕ) - 147456 - DL n m + m*(4*(u%1024:ℕ)-2560)))
theorem SU_ST {b s n z : ℕ} (h : b < 832 ∧ s < 16 ∧ n < 64) (x : ℕ) {r : ℝ} (p : 0 ≤ r) (l : z ≤ BV b*(r+1)) (g : n*r ≤ x/128) : SU n s (Numerics.ST ((n*16+s)*840+b) + x*17592186044416) z := by
  have S := f_ST b ω! s ω! n ω!; rw [stok, one_ne_zero.ite_eq_left_iff] at S; generalize Numerics.ST _ = u at S ⊢
  --> u : ℕ
  --> S : 2269814212194729984 ≤ u ∧ ∀ m < n + 1, ca (BB b) s (n - m) ≤ u / 268435456 % 512 ∧ LW b s (n - m) + DL n m + 2560 * m ≤ u / 17592186044416 + 4 * m * (u % 1024)
  --> ⊢ SU n s (u + x * 17592186044416) ↑z
  refine ⟨le_add_right S.1, fun m k => ?_⟩; obtain ⟨a, S⟩ := S.2 m ω!
  --> m : ℕ;  k : m ≤ n;  a : ca (BB b) s (n - m) ≤ u / 268435456 % 512
  --> S : LW b s (n - m) + DL n m + 2560 * m ≤ u / 17592186044416 + 4 * m * (u % 1024)
  --> ⊢ SO (n - m) (↑((u + x * 17592186044416) / 268435456 % 512) / 64) 1 (↑z / 65536) (SV s) (xe (↑((u + x * 17592186044416) / 17592186044416) - 147456 - ↑(DL n m) + ↑m * (4 * ↑((u + x * 17592186044416) % 1024) - 2560)))
  refine ((SO_LW (n := n-m) h.1 h.2.1 ω!).up (r := r+1) (b := z/65536) (SV0 ω!) ℓ! ℓ! le_rfl).mono ν! (by gcongr; clear * - a; omega) le_rfl le_rfl le_rfl ?_
  --> ⊢ xe (↑(LW b s (n - m)) - 147456) * (r + 1) ^ (n - m) ≤ xe …
  grw [show (r+1)^(n-m) ≤ xe x by grw [add_one_le_exp, ← exp_nat_mul, n.sub_le, g]; rfl, xe_mul, Nat.add_mul_div_right _ _ ν!, show (u+x*17592186044416)%1024 = u%1024 by clear * -; omega]
  --> ⊢ xe (↑(LW b s (n - m)) - 147456 + ↑x) ≤ xe (↑(u / 17592186044416 + x) - 147456 - ↑(DL n m) + ↑m * (4 * ↑(u % 1024) - 2560))
  apply xe_le; zify at S ⊢; /-> S : ↑(LW b s (n - m)) + ↑(DL n m) + 2560 * ↑m ≤ ↑u / 17592186044416 + 4 * ↑m * (↑u % 1024)  ⊢ ↑(LW b s (n - m)) - 147456 + ↑x ≤ ↑u / 17592186044416 + ↑x - 147456 - ↑(DL n m) + ↑m * (4 * (↑u % 1024) - 2560) -/ linarith only [S]
theorem stu_ok (ty e) {z} (h : z < 2^50) : SU (e/2048%64) (ty/16384%16) (stu ty e z) z := by
  rw [stu, sty]; have a := @Nat.mod_lt (e/2048) 64 ν!; have b := @Nat.mod_lt (ty/16384) 16 ν!; generalize e/2048%64 = n, ty/16384%16 = s at *; split
  --> n s : ℕ;  a : n < 64;  b : s < 16;  h✝ : z < 262144
  --> ⊢ SU n s (Numerics.ST ((n * 16 + s) * 840 + z / 2048)) ↑z
  · simpa using SU_ST (b := z/2048) (z := z) ⟨ω!, b, a⟩ 0 le_rfl (by rw [BV, if_pos ω!]; norm_cast; omega) ν!
  --> n s : ℕ;  a : n < 64;  b : s < 16;  h✝ : ¬z < 262144
  --> ⊢ SU n s (stx 40 ((n * 16 + s) * 840) n (z / 256)) ↑z
  have H (k c y) (l : c+k = 40 ∧ 1024 ≤ y ∧ y < 1024*2^k) (g : z ≤ (y+1)*256*2^c) : SU n s (stx k ((n*16+s)*840+16*c) n y) z := by
    clear * - a b l g; induction k generalizing c y with | zero => omega | succ k ih => ?_
    --> ih : ∀ (c y : ℕ), c + k = 40 ∧ 1024 ≤ y ∧ y < 1024 * 2 ^ k → z ≤ (y + 1) * 256 * 2 ^ c → SU n s (stx k ((n * 16 + s) * 840 + 16 * c) n y) ↑z
    --> l : c + (k + 1) = 40 ∧ 1024 ≤ y ∧ y < 1024 * 2 ^ (k + 1)
    --> ⊢ SU n s (stx (k + 1) ((n * 16 + s) * 840 + 16 * c) n y) ↑z
    rw [stx, if_neg ω!, add_assoc, add_assoc]; split; swap; /-> h✝ : ¬y < 2048  ⊢ SU n s (stx (k + 1 - 1) ((n * 16 + s) * 840 + (16 * c + 16)) n (y / 2)) ↑z -/ exact ih (c+1) (y/2) ω! (by grw [g, pow_succ', ← mul_assoc]; gcongr ?_*_; /-> ⊢ (y + 1) * 256 ≤ (y / 2 + 1) * 256 * 2 -/ omega)
    --> h✝ : y < 2048
    --> ⊢ SU n s (Numerics.ST ((n * 16 + s) * 840 + (16 * c + (y / 64 + 111))) + ((2 * n * (y % 64 + 1) - 1) / (y / 64) + 1) * 17592186044416) ↑z
    have p : 0 < y/64 := ω!
    refine SU_ST (r := (y%64+1:ℕ)/(64*(y/64:ℕ))) ω! _ π! ?_ ?_
    --> ⊢ ↑z ≤ ↑(BV (16 * c + (y / 64 + 111))) * (↑(y % 64 + 1) / (64 * ↑(y / 64)) + 1)
    · rw [(f_UP _ ω!).1.2.2.1.resolve_left ω!, show (16*c+(y/64+111)-127)/16 = c from ω!, show (16*c+(y/64+111)-127)%16+16 = y/64 from ω!]
      --> ⊢ ↑z ≤ ↑(y / 64 * 16384 * 2 ^ c) * (↑(y % 64 + 1) / (64 * ↑(y / 64)) + 1)
      rw [← y.div_add_mod 64] at g; generalize y/64 = q, y%64 = r at *; grw [g]; push_cast; field_simp; /-> q r : ℕ;  g : z ≤ (64 * q + r + 1) * 256 * 2 ^ c;  p : 0 < q  ⊢ 64 * (64 * ↑q + ↑r + 1) * 256 ≤ 16384 * (↑r + 1 + 64 * ↑q) -/ linarith
    --> ⊢ ↑n * (↑(y % 64 + 1) / (64 * ↑(y / 64))) ≤ ↑((2 * n * (y % 64 + 1) - 1) / (y / 64) + 1) / 128
    have : 2*n*(y%64+1) ≤ _ := Nat.le_of_pred_lt (Nat.lt_mul_div_succ (2*n*(y%64+1)-1) p); generalize y/64 = q, y%64 = r at *; generalize _/q = x at *; rify at this ⊢; field_simp; /-> q r : ℕ;  p : 0 < q;  x : ℕ;  this : 2 * ↑n * (↑r + 1) ≤ ↑q * (↑x + 1)  ⊢ ↑n * (↑r + 1) * 128 ≤ 64 * ↑q * (↑x + 1) -/ linarith
  simpa using H 40 0 (z/256) ω! ω!

end
end

section -- A.Body

/-! One step of the walker, for any version. -/
noncomputable section
open Numerics Finset Chance
macro "eY " e:term:max : term => `($e / 131072 % 2048)
macro "eN " e:term:max : term => `($e / 2048 % 64)
structure Sta where
  (md t L M lb g W CW p q r lp lm dg nc c0 c1 s : ℕ) (e : ℕ → ℕ)
structure An where
  (A f ty : ℕ → ℕ) (sm : (ℕ → ℕ) → ℕ) (h : ℕ → ℕ → ℕ)
structure Ops where
  S : ℕ
  (sel sN : ℕ → (ℕ → ℕ) → ℕ)
  (sT sI : ℕ → ℕ → (ℕ → ℕ) → ℕ)
  lgr (u W Q s : ℕ) (e : ℕ → ℕ) : ℕ
  rst (n g dg W Q r s : ℕ) (e : ℕ → ℕ) : ℕ
  pot (t p nc c0 c1 s : ℕ) (e : ℕ → ℕ) : ℕ
  cvb (n l c q t p nc c0 c1 s : ℕ) (e : ℕ → ℕ) : ℕ
  cpo (z t L nc c0 c1 s : ℕ) (e : ℕ → ℕ) : ℕ
  hs (t l r a b nc c0 c1 s : ℕ) (e : ℕ → ℕ) : ℕ
  vv (k x t nc c0 c1 s : ℕ) (e : ℕ → ℕ) : ℕ
  VA (t nc c0 c1 : ℕ) (e : ℕ → ℕ) : ℕ → ℕ
  PA (t nc c0 c1 s : ℕ) (e : ℕ → ℕ) : An
  A (t p nc c0 c1 s : ℕ) (e : ℕ → ℕ) : An
def unr (f : ℕ → ℕ) (s : ℕ) (n : ℕ) : ℕ → ℕ := n.rec (fun _ => 0) fun _ r i => if i < s then f i + r (i+1) else 0
theorem unr_eq (f s n) (h : s ≤ n) : unr f s n 0 = ∑ i ∈ range s, f i := by
  have H (n) : ∀ i, s ≤ n + i → unr f s n i = ∑ i ∈ Ico i s, f i := by
    induction n with
    --> h : s ≤ n  ⊢ ∀ (i : ℕ), s ≤ 0 + i → unr f s 0 i = ∑ i ∈ Ico i s, f i
    | zero => intro i h; rw [Ico_eq_empty (by omega)]; /-> i : ℕ;  h : s ≤ 0 + i  ⊢ unr f s 0 i = ∑ i ∈ ∅, f i -/ rfl
    | succ n ih =>
      --> ih : ∀ (i : ℕ), s ≤ n + i → unr f s n i = ∑ i ∈ Ico i s, f i
      --> ⊢ ∀ (i : ℕ), s ≤ n + 1 + i → unr f s (n + 1) i = ∑ i ∈ Ico i s, f i
      intro i h; change (if i < s then f i + unr f s n (i+1) else 0) = _
      --> i : ℕ;  h : s ≤ n + 1 + i  ⊢ (if i < s then f i + unr f s n (i + 1) else 0) = ∑ i ∈ Ico i s, f i
      split_ifs with g
      --> g : i < s  ⊢ f i + unr f s n (i + 1) = ∑ i ∈ Ico i s, f i
      · rw [ih _ (by omega), sum_eq_sum_Ico_succ_bot g]
      --> g : ¬i < s  ⊢ 0 = ∑ i ∈ Ico i s, f i
      · rw [Ico_eq_empty g]; /-> ⊢ 0 = ∑ i ∈ ∅, f i -/ rfl
  rw [H n 0 h, range_eq_Ico]
abbrev Ops.dc (V : Ops) (p n : ℕ) (e : ℕ → ℕ) (k : ℕ) := dec k p n (e k) (e (min (k+1) (V.S-1)))
section
variable (A : ℕ → ℕ) (t : ℕ) (k : ℕ → ℕ) (nc c0 c1 s : ℕ) (e : ℕ → ℕ)
abbrev sit (i e) := site (TY (t*2056+eY e)) e (shf t (eY e) (k i) nc c0 c1 + ∑ j ∈ range i, prx t (eY e) (A j))
def An.Ok (a : An) := (∀ i < s, a.A i = sit a.A t k nc c0 c1 i (e i)) ∧ (∀ g, a.sm g = ∑ i ∈ range s, g i) ∧ ∀ i < s, a.f i = a.A i ∧ (eY (a.A i) = eY (e i) → a.ty i = TY (t*2056+eY (a.A i)))
def anT : An := ⟨A, fun i => if i < s then A i else 0, fun i => TY (t*2056+eY (A i)), fun g => ∑ i ∈ range s, g i, fun _ i => let _ := e; hsite 0 (A i) (TY (t*2056+eY (A i))) (shf t (eY (A i)) (k i) nc c0 c1) 65536⟩
def anF : An := {anT A t k nc c0 c1 s e with sm g := ∑ i : Fin s, g i}
def lsm (n : ℕ) (f : ℕ → ℕ) : ℕ := n.rec 0 fun i r => r + f i
def gsm (n : ℕ) (f : ℕ → ℕ) : ℕ := n.rec 0 fun i r => if i < s then r + f i else r
def anU : An :=
  let ty i := if i < s then TY (t*2056+eY (e i)) else 0
  let sh i := if i < s then if nc = 0 then 0 else shf t (eY (e i)) (k i) nc c0 c1 else 0
  let be i (f : ℕ → ℕ) := if i < s then lsm i fun j => pry t (eY (e i)) (if i < s then pib (TO t%4294967296) t (eY (e i)) else 0) (f j) else 0
  let f : ℕ → ℕ := Nat.rec (fun _ => 0) (fun _ f i => if i < s then swd (if i < s then stu (ty i) (e i) (sh i + be i f) else 0) (ty i) (e i) else 0) 9
  ⟨f, f, ty, gsm s 9, fun k i => hsite k (f i) (ty i) (sh i) (be i f)⟩
variable {A t k nc c0 c1 s e}
theorem gen_eq.{u} {α : Sort u} (a : α) (P : α → Prop) (h : P a) (c) (e : a = c) : P c := e ▸ h
theorem fix_unf {α : Type} {β : α → Type} (h F) (x) (f : ∀ x, β x) (e : f = WellFounded.Nat.fix h F) : f x = F x fun y _ => f y := e ▸ WellFounded.Nat.fix_eq ..
open Lean Meta in
/-- `rfl`, with large numerals and tables generalised so that the kernel cannot evaluate them. With `fix`, it first unfolds a recursion. -/
elab "krfl" xs:(colGt ident)* : tactic => Elab.Tactic.liftMetaFinishingTactic fun g => do
  let env ← getEnv; let mut N := INL.splitOn ++ xs.toList.map (·.getId.toString); let mut T := (← instantiateMVars (← g.getType)).consumeMData
  let some (α, a, z) := T.eq? | failure
  let mut K : Expr → Expr := id; let mut l := a
  while N.contains "fix" do
    let some r ← delta? l | failure
    if r.isAppOf ``WellFounded.Nat.fix then
      let f := l.appFn!; let p := mkAppN (mkConst ``fix_unf) (r.getAppArgs ++ #[f, ← mkEqRefl f]); let b := (← inferType p).appArg!
      T := mkApp3 (.const ``Eq [1]) α b z; K := mkApp6 (.const ``Eq.trans [1]) α a b z p; break
    N := l.getAppFn.constName!.getString! :: N; l := r
  let gen (e : Expr) : Bool := match e with
    | .fvar _ => true
    | .const n [] => (env.getModuleIdxFor? n).all (env.header.modules[·.toNat]!.module.getRoot == `A) && !env.isProjectionFn n && n.getRoot != `Chance && (env.find? n).any fun c => c.isDefinition && !c.type.isSort
    | _ => e.nat?.any (31 < ·) && (e.getArg! 0).isConstOf ``Nat
  let val (e : Expr) := if let .const n [] := e then if n.getRoot != `Numerics || N.contains n.getString! then (env.find? n).bind (·.value?) else none else none
  let mut S : Std.HashSet Expr := {}; let mut st := [(T, false)]; let mut C := #[]
  for _ in [0:10000000] do
    let (e, b) :: r := st | break
    st := r
    if b then C := C.push e else if !S.contains e then
      S := S.insert e
      st := if gen e then (val e).toList.map (·, false) ++ (e, true) :: r else (match e with | .app a b | .lam _ a b _ | .forallE _ a b _ | .letE _ _ a b _ => [a, b] | .mdata _ a | .proj _ _ a => [a] | _ => []).map (·, false) ++ r
  let O := C.filter (val · |>.isNone); let D := C.filter (val · |>.isSome); let mut H : Std.HashMap Expr Expr := {}
  for c in C do H := H.insert c (.fvar (← mkFreshFVarId))
  let mut Y : Std.HashMap Expr Expr := {}
  for c in C do Y := Y.insert c (← inferType c)
  let sb (e : Expr) := let e := e.replace (H[·]?); let s := (collectFVars {} e).fvarSet; let U := C.filter (s.contains H[·]!.fvarId!); let X := U.map (H[·]!)
    mkAppN (U.foldr (.lam `x Y[·]! · .default) (e.abstract X)) X
  T := sb T; let mut p := mkApp2 (.const ``Eq.refl [1]) α (sb z)
  for c in D.reverse do
    let α ← inferType c; let x := H[c]!; let u ← getLevel α; let v := sb (val c).get!
    p := mkApp4 (.const ``gen_eq [u]) α v (.lam `x α (T.abstract #[x]) .default) p
    T := .forallE `x α (.abstract (.forallE `h (mkApp3 (.const ``Eq [u]) α v x) T .default) #[x]) .default
  let mut X := (O ++ D).map (H[·]!); p := p.abstract X
  for c in (O ++ D).reverse do
    let α ← inferType c; X := X.pop; p := (val c).elim (.lam `x α p .default) fun v => .letE `x α ((sb v).abstract X) p false
  g.assign <| K (← D.foldlM (fun p c => return mkApp2 p c (← mkEqRefl c)) (mkAppN p O))
theorem anT_ok {S : ℕ → ℕ} (h : ∀ i < s, S i = e i) (g : ∀ i, A i = sit A t k nc c0 c1 i (S i)) : (anT A t k nc c0 c1 s e).Ok t k nc c0 c1 s e :=
  ⟨fun i l => h i l ▸ g i, fun _ => rfl, fun _ l => ⟨if_pos l, fun _ => rfl⟩⟩
theorem anF_ok (h : (anT A t k nc c0 c1 s e).Ok t k nc c0 c1 s e) : (anF A t k nc c0 c1 s e).Ok t k nc c0 c1 s e := ⟨h.1, fun g => (sum_range g).symm, h.2.2⟩
theorem anU_ok (h : s ≤ 9) : (anU t k nc c0 c1 s e).Ok t k nc c0 c1 s e := by
  have L (n f) : lsm n f = ∑ i ∈ range n, f i := by induction n with | zero => rfl | succ n ih => rw [sum_range_succ, ← ih]; /-> ih : lsm n f = ∑ i ∈ range n, f i  ⊢ lsm (n + 1) f = lsm n f + f n -/ rfl
  have G (n f) : gsm s n f = ∑ i ∈ range n, if i < s then f i else 0 := by induction n with | zero => rfl | succ n ih => rw [sum_range_succ, ← ih, add_ite]; /-> ih : gsm s n f = ∑ i ∈ range n, if i < s then f i else 0  ⊢ gsm s (n + 1) f = if n < s then gsm s n f + f n else gsm s n f + 0 -/ rfl
  refine ⟨fun i l => ?_, fun g => (G 9 g).trans (by rw [← sum_filter]; congr 1; ext; simp; omega), fun i l => ⟨rfl, fun g => g ▸ if_pos l⟩⟩
  --> i : ℕ;  l : i < s  ⊢ (anU t k nc c0 c1 s e).A i = sit (anU t k nc c0 c1 s e).A t k nc c0 c1 i (e i)
  generalize E : An.A _ = A
  --> A : ℕ → ℕ;  E : (anU t k nc c0 c1 s e).A = A  ⊢ A i = sit A t k nc c0 c1 i (e i)
  have : A i = if i < s then swd (if i < s then stu (if i < s then TY (t*2056+eY (e i)) else 0) (e i) ((if i < s then if nc = 0 then 0 else shf t (eY (e i)) (k i) nc c0 c1 else 0) + if i < s then lsm i fun j => pry t (eY (e i)) (if i < s then pib (TO t%4294967296) t (eY (e i)) else 0) (A j) else 0) else 0) (if i < s then TY (t*2056+eY (e i)) else 0) (e i) else 0 := by
    subst E; replace l := l.trans_le h; /-> l : i < 9  ⊢ (anU t k nc c0 c1 s e).A i = if i < s then swd (if i < s then stu … (e i) (… + if i < s then lsm i fun j => pry t (e i / 131072 % 2048) … ((anU t k nc c0 c1 s e).A j) else 0) else 0) … (e i) else 0 -/ interval_cases i <;> krfl
  rw [this, show ite (nc = 0) 0 _ = shf t (eY (e i)) (k i) nc c0 c1 from ite_eq_right_iff.2 fun h => by rw [shf, if_pos h]]; simp only [if_pos l, L]; /-> ⊢ swd (stu (TY (t * 2056 + e i / 131072 % 2048)) (e i) (shf t (e i / 131072 % 2048) (k i) nc c0 c1 + ∑ j ∈ range i, pry t (e i / 131072 % 2048) (pib (TO t % 4294967296) t (e i / 131072 % 2048)) (A j))) (TY (t * 2056 + e i / 131072 % 2048)) (e i) = sit A t k nc c0 c1 i (e i) -/ krfl site prx
end
abbrev sW (s) (A : ℕ → ℕ) := ∑ i ∈ range s, A i / 17592186044416
abbrev sDg (s) (A : ℕ → ℕ) := ∑ i ∈ range s, eN (A i)
structure Ops.Ok (V : Ops) : Prop where
  S : V.S ≤ 31
  sel : ∀ i e, i < V.S → V.sel i e = e i
  sT : ∀ o s e, s ≤ V.S → V.sT o s e = ∑ i ∈ range s, TQ o (e i)
  sN : ∀ s e, s ≤ V.S → V.sN s e = sDg s e
  lgr : ∀ u W Q s e, V.lgr u W Q s e =
    let o := u/65536%256
    let f := if o = 32 then Q%2097152 else if o = 48 then Q/2097152%2097152 else if o = 64 then Q/4398046511104 else 65535
    W + u/16777216 + (if 0 < Q ∧ f < 65535 then f else V.sT o s e) - 1048576
  rst : ∀ n g dg W Q r s e, V.rst n g dg W Q r s e = if n = 0 ∨ dg < GR g/256%256 then r else la (V.lgr (GR (gnx g)) W Q s e) (V.rst (n-1) (gnx g) dg W Q r s e)
  pot : ∀ t p nc c0 c1 s e, V.pot t p nc c0 c1 s e =
    let a := V.A (t%2048) p nc c0 c1 s e
    (4194304 + ZU t + a.sm (a.A ·/17592186044416) + cqf t nc c0 c1 - s*147456)*65536 + hnode 0 (a.sm (a.h 0)) (a.sm fun i => eN (a.A i)) (cqf t nc c0 c1) s nc (e 0) t%65536
  cvb : ∀ n l c q t p nc c0 c1 s e, V.cvb n l c q t p nc c0 c1 s e = if n = 0 then l + V.pot t p nc c0 c1 s e/65536 - 4194304 else
    la (l + V.pot t (p+1) nc c0 c1 s e/65536 - 4194304) (V.cvb (n-1) (cvl l c q) c (q+1) t p nc c0 c1 (if n = 1 then s-1 else s) (V.dc p n e))
  cpo : ∀ z t L nc c0 c1 s e, V.cpo z t L nc c0 c1 s e =
    let u := V.pot (t+1) 0 (nc+1) (c1*4096+(2*t+z)) c0 s e
    (crs L + cfa z t nc c0 c1/35184372088832 + u/65536 - 4325374)*65536 + u%65536
  vv : ∀ k x t nc c0 c1 s e, V.vv k x t nc c0 c1 s e = if k = 0 then sW s (V.VA t nc c0 c1 e) else ∑ i ∈ range s, prx t x (V.VA t nc c0 c1 e i)
  PA : ∀ t nc c0 c1 s e, s ≤ V.S → (V.PA t nc c0 c1 s e).Ok t (fun _ => 0) nc c0 c1 s e
  VA : ∀ t nc c0 c1 s e, s ≤ V.S → (anT (V.VA t nc c0 c1 e) t (fun _ => 1) nc c0 c1 s e).Ok t (fun _ => 1) nc c0 c1 s e
  A : ∀ t p nc c0 c1 s e, s ≤ V.S → (V.A t p nc c0 c1 s e).Ok t (fun i => if i < p then 1 else 0) nc c0 c1 s e
inductive Ins | pay | zero | vac | up | next (x : Sta) | split (x y : Sta) | keep (x y z : Sta)
section
variable {α : Type} (V : Ops) (H : Ins → α) (wr wu : α → α) (te : ℕ) (x : Sta)
abbrev lz (p q) := if q = 0 then p else la p q
abbrev Sta.nx (lb : ℕ) : Sta := {x with md := if x.q = 0 then 6 else 4, M := lz x.p x.q, lb, W := if x.q = 0 then x.p else x.W, CW := if x.q = 0 then GR x.g/65536%256 else x.CW, p := if x.q = 0 then 0 else x.p, lp := if x.q = 0 then x.t-1 else x.lp}
abbrev mP (t1 : ℕ) (a : An) : α :=
  let z := if x.nc = 0 then 0 else cqf t1 x.nc x.c0 x.c1
  let sx := if x.nc = 0 then 0 else shf t1 x.t 0 x.nc x.c0 x.c1
  let W := crs x.L + ZU t1 + a.sm (a.A ·/17592186044416) + z - x.s*147456
  let bx := bin (sx + a.sm fun i => a.ty i/268435456%2048*(a.A i/268435456%512))
  let dg := a.sm fun i => eN (a.A i)
  let Q := a.sm fun i => PQ (a.A i%131072)
  let ty := if hty x.nc dg Q sx = 0 ∨ x.nc < dg%2 then 0 else 1
  let ro := ROW ((t1*2+ty)*160 + min bx 159)
  let g := ro*128 + hsel (RH ro) Q%4
  let up := if ty = 0 then 0 else V.cpo 0 x.t x.L x.nc x.c0 x.c1 x.s a.f
  let um := if ty = 0 ∨ x.nc = 0 then 0 else V.cpo 1 x.t x.L x.nc x.c0 x.c1 x.s a.f
  let r := if ty = 0 then 0 else la (up/65536) (um/65536)
  let p := V.lgr (GR g) W Q x.s a.f
  let q := if dg < GR g/256%256 then r else V.rst 128 g dg W Q r x.s a.f
  let b2 := if hon x.lb = 0 then hlow (if hon x.lb = 0 then hnode 1 (a.sm fun i => if hon x.lb = 0 then a.h 1 i else 0) dg z x.s x.nc (x.e 0) t1 else 0) else x.lb%65536+1099511627776
  let b0 := if pSu%65536 < t1 ∨ pS1%65536 < b2/256%256+(lz p q+256-x.M)/64 then V.hs t1 (W+4194304-crs x.L) (lz p q+256-x.M) x.lb b2 x.nc x.c0 x.c1 x.s a.f else b2
  let lb := hgrp x.lb b0 (x.M-W) (lz p q+704-W) dg Q x.nc ty up (q+640-p)
  let y := {x with md := 3+x.md, t := t1, lb, g, W, CW := Q, p, q, r, lp := up/65536, lm := um/65536, dg, e := a.f}
  if 159 < bx ∨ 127 < dg ∨ b0/256%256 = 255 then H .pay else H (.keep {x with md := 9*x.md, t := t1, M := if x.md = 0 then W else 0, lb := b0, p := 0} (y.nx lb) y)
abbrev mV : α :=
  let lp := x.c0%4096/2
  let bx := bin (shf x.t lp 1 (x.nc-1) x.c1 (x.c0/4096) + V.vv 1 lp x.t (x.nc-1) x.c1 (x.c0/4096) x.s x.e)
  let g := hdl (TY (x.t*2056+lp)) bx
  if g < NL ∧ okl (LP g) 2 (TY (x.t*2056+lp)) bx = 1 then H (.next {x with md := 7, lb := x.lb%65536+V.sN x.s x.e*65536, nc := x.nc-1, c0 := x.c1, c1 := x.c0/4096, g, W := crs x.L + ZU x.t + V.vv 0 lp x.t (x.nc-1) x.c1 (x.c0/4096) x.s x.e + cqf x.t (x.nc-1) x.c1 (x.c0/4096) - x.s*147456, q := 0, r := (2 + x.c0%4096%2)*256, lp}) else H .pay
abbrev mS : α := H (.split {x with md := 0, M := x.W, lb := x.lb/4294967296%256+x.lb/256%256*256} (x.nx (x.lb%9223372036854775808)))
abbrev mB : α :=
  let h := hB x.lb x.p x.q x.lp (GR x.g) x.dg x.nc
  H (.split {x with md := 6, M := x.p, lb := hn1 x.lb h, W := x.p, CW := GR x.g/65536%256, p := 0, q := 0, r := 0, lp := x.t-1}
    {x with md := if x.dg < GR x.g/256%256 then 5 else 4, M := x.q, lb := hn2 x.lb h, g := gnx x.g, p := if x.dg < GR x.g/256%256 then 0 else V.lgr (GR (gnx x.g)) x.W x.CW x.s x.e, q := if x.dg < GR x.g/256%256 then 0 else V.rst 128 (gnx x.g) x.dg x.W x.CW x.r x.s x.e})
abbrev mA : α := H (.split {x with t := T0+1, M := crs x.L+ZU (T0+1), lb := lbA} {x with md := 9, t := T0+1, L := mulL x.L LNG, M := crs x.L+VB x.t-1048576+LN (x.t-(T0+1)), lb := lbB, W := crs x.L+VB x.t-1048576, p := x.t-(T0+1)})
abbrev mC : α := H (.split {x with md := 1, M := x.W, lb := lbB} {x with t := x.t+1, p := x.p-1, M := x.W+LN (x.p-1), lb := lbB})
abbrev Sta.push (z M lb : ℕ) : Sta := {x with md := 0, L := mulL x.L (cfa z (x.t-1) x.nc x.c0 x.c1), M, lb, nc := x.nc+1, c0 := x.c1*4096+(2*(x.t-1)+z), c1 := x.c0}
abbrev mD : α := H (.split (x.push 0 x.lp (hn1 x.lb (hD x.lb x.lp x.lm))) (x.push 1 x.lm (hn2 x.lb (hD x.lb x.lp x.lm))))
abbrev Sta.dc (n c M lb : ℕ) : Sta := {x with M, lb, L := mulL (mulL x.L c) (LI x.q), s := if n = 1 then x.s-1 else x.s, q := if n = 1 then 0 else x.q+1, e := V.dc x.p n x.e}
abbrev mE : α :=
  let e := V.sel x.p x.e
  let u := EN ((x.q*64 + eN e)*2176 + (e%2048 + x.CW))
  let h := hEs x.lb u e (eN e) x.q x.r x.CW x.nc (x.lb/65536%256) x.dg
  H (.split {x with W := x.W - u%65536, M := x.W - u%65536, lb := hn1 x.lb h + eN e*65536, p := x.p+1, q := 0}
    {x.dc V (eN e) (LJ (x.lp*2056 + eY e)) (x.W - u/65536%65536) (hn2 x.lb h) with W := x.W - u/65536%65536, r := x.r+1})
abbrev mX : α :=
  let n := eN (V.sel x.p x.e)
  let c := cvf (eY (V.sel x.p x.e)) x.nc x.c0 x.c1
  let a := crs x.L + V.pot x.t (x.p+1) x.nc x.c0 x.c1 x.s x.e/65536 - 4194304
  let b := V.cvb (n-1) (cvl (crs x.L) c x.q) c (x.q+1) x.t x.p x.nc x.c0 x.c1 (if n = 1 then x.s-1 else x.s) (V.dc x.p n x.e)
  let h := hX (x.lb/65536%256) n a b
  H (.split {x with M := a, lb := hn1 x.lb h + n*65536, p := x.p+1, q := 0} (x.dc V n c b (hn2 x.lb h)))
abbrev mF : α := if x.r < GR x.g%256 ∨ GR x.g/256%256 ≤ x.r then H .zero else
  H (.next {x with md := 7, g := x.g/128*128 + x.r, q := 0, r := LP (x.g/128*128)/8589934592*256 + x.r, W := x.W + 1048576 - (GR x.g/16777216 + 4*x.CW*x.r)})
abbrev mK : α :=
  let u := KT (x.q*NL + x.g)
  let k := u/4398046511104%64
  let ip := if k = 0 then x.s else min x.s (if x.r < 512 then 0 else V.sI x.lp x.s x.e)
  let h := hK x.lb u k x.r x.nc (x.lb/65536%256) x.s
  H (.split {x with md := if x.r < 512 then 0 else 2, L := mulL x.L (LC (x.r+k)), M := x.W + u%2097152 - 1048576, lb := hnew (hn1 x.lb h) k x.s x.nc, s := if k = 0 then x.s else x.s+1, e := fun i => ins i ip ((x.lp*64+k)*2048) (x.e i) (x.e (i-1))}
    {x with L := if k < 62 then x.L else 0, M := x.W + u/2097152%2097152 - 1048576, lb := hn2 x.lb h, q := k+1})
abbrev mL : α := H (.next {x with md := if x.md = 0 then 8 else if x.md = 8 then 2 else 0, p := 0, q := 0})
abbrev mN : α := if x.s + x.nc = 0 ∧ x.md = 0 ∧ te ≤ x.t then if T0+1 < x.t ∧ x.t < pTv%65536 then mA H x else H .vac else if x.md = 0 ∧ (x.t = T1 ∨ x.t+1 = T0) then H .pay else
  mP V H x (x.t%2048+1) (V.PA (x.t%2048+1) x.nc x.c0 x.c1 x.s x.e)
def body (fu : ℕ) : α := if fu = 0 ∨ x.L = 0 ∨ x.M < 524288 then H .pay else
  if x.md < 2 then if 0 < x.nc ∧ x.md = 0 ∧ hcv x.t x.lb x.nc x.c0 x.c1 = 1 then mL H x else wr (mN V H te x) else
  if x.md = 6 then if x.p < x.s then wu (mE V H x) else mF H x else
  if x.md = 7 then if x.s < V.S then mK V H x else H .up else
  if x.md = 3 then mS H x else
  if x.md = 4 then mB V H x else
  if x.md = 5 then if x.nc < 10 then mD H x else H .pay else
  if x.md = 8 then if x.p < x.s then mX V H x else mL H x else
  if x.md = 9 then if x.p = 0 then H .zero else mC H x else
  if 0 < x.nc then mV V H x else if V.sN x.s x.e%2 = 1 then H .zero else mL H x
end
section
variable (V : Ops) (up : ℕ) (wu : ℕ → ℕ) (go : Draw → (R U w lw hh : ℕ) → Sta → ℕ) (fu : ℕ) (d : Draw) (R U w lw hh : ℕ) (x : Sta)
def walkR : ℕ :=
  let R1 := if R < 536870912 then R*65536 else R
  let sc := if R < 536870912 then hh/4096+15 else hh/4096-1
  let m := cost x.M R1 sc
  let rv := hrv w m x.lb hh
  let w1 := if w < 2*m+4096+rv ∨ w%4194304 < 4096 ∨ hh < 4096 ∨ 8000 < sc then 0 else w - rv - m - hdc x.t%4096
  let f := fun i w => go (part d i) R1 (randint d i R1) w (lwf w sc) (sc*4096 + hhw w%4096) x
  if w1 = 0 then pay w (cost x.M R (hh/4096)) x.t else min 144115188075855872 (rv + f 1 (if w1 = 0 then 0 else min 144115188075855872 (m + f 0 w1)))
def walkS (a b : Sta) (c : ℕ) : ℕ :=
  let n1 := need (a.M-lw)
  let m2 := need (b.M-lw)
  let hx := hh0 a.lb hh
  let fr := R-(n1+m2)
  let ra := hro (fr - hth (n1+m2) hx (pHf%65536) - 16) (hd n1 a.lb hx + hd m2 b.lb hx)
  let r1 := n1 + min fr (hal ra (hd n1 a.lb hx) (hth n1 hx (pHf%65536)))
  let r2 := min (R-r1) (m2 + hd m2 b.lb hx)
  if R < n1+m2 ∨ hrs ra fr (n1+m2) hx (x.M-b.M) = 1 then c else if U < r1 then go d r1 U w lw hh a else if U-r1 < r2 then go d r2 (U-r1) w lw hh b else w
abbrev Sta.ac (i a b : ℕ) := if x.p ≤ i ∧ i < x.s then a else b
def flr (n : ℕ) : ℕ := n.rec 16 fun n F => x.ac (7-n) (F*(eN (x.e (7-n))+1)) F
abbrev SL := ℕ × (ℕ → ℕ)
abbrev SL.cons (c : Prop) [Decidable c] (n e : ℕ) (z : SL) : SL := (if c then z.1+1 else z.1, fun j => (j.ble n).rec 0 (if c then j.rec e fun j _ => z.2 j else z.2 j))
def fus0 (A U j W L : ℕ) (c : SL → SL) : ℕ :=
  let g := x.g/128*128+j
  let W := W+1048576-(GR x.g/16777216+4*x.CW*j)
  let M := W+K0 g-1048576
  let lb := hU x.lb j (x.dg-j) x.r x.CW
  let r := min (A+16) (need (M-lw) + hd (need (M-lw)) lb (hh0 x.lb hh))
  if j < GR x.g%256 ∨ GR x.g/256%256 ≤ j then w else if U < r then go d r U w lw hh {x with md := 7, L, M, lb, g, W, r := LP (x.g/128*128)/8589934592*256+j, s := (c (0, fun _ => 0)).1, e := (c (0, fun _ => 0)).2} else w
def fus1 (n : ℕ) (f : (A U j W L : ℕ) → (SL → SL) → ℕ) (A U j W L : ℕ) (c : SL → SL) : ℕ :=
  let e := x.e (7-n)
  let i := eN e*2176+(e%2048+x.CW)
  let v := x.ac (7-n) (srch (eN e) i A (flr x n) U) 0
  let u := x.ac (7-n) (EU (v%64*139264+i)) 0
  f (x.ac (7-n) (A*(u%131072)/65536) A) (x.ac (7-n) (v/64) U) (j+v%64) (W-u/131072) (if v%64 = 0 then L else mulP (v%64) L (LJ (x.lp*2056+eY e))) fun z => c (.cons (7-n < x.s ∧ v%64 < eN e) n (e-v%64*2048) z)
def fus (n : ℕ) : (A U j W L : ℕ) → (SL → SL) → ℕ := n.rec (fus0 go d w lw hh x) (fus1 x)
def walkU (z : ℕ) : ℕ := if x.q = 0 ∧ x.s < 9 ∧ 16 < fu ∧ hfu x.lb x.dg R = 1 then
  if R < need (x.W+8-lw)+flr x 8 ∨ R/16 < flr x 8 then go d R U w 0 hh x else fus go d w lw hh x 8 (R-flr x 8) U x.r x.W x.L fun z => z else z
abbrev walkH : Ins → ℕ
  | .pay => pay w (cost x.M R (hh/4096)) x.t
  | .zero => w
  | .vac => win0 fu x.t x.L w (hh/4096) R
  | .up => up
  | .next a => go d R U w lw hh a
  | .split a b => walkS go d R U w lw hh x a b (go d R U w 0 hh x)
  | .keep a b c => walkS go d R U w lw hh x a b (go d R U w 0 hh c)
def walkB : ℕ := if lw = 0 then walkR go d R w hh x else body V (walkH up go fu d R U w lw hh x) (fun z => z) wu 0 x fu
end
variable (V : Ops) (sH : ℕ → (ℕ → ℕ) → ℕ) (em : ℕ → ℕ → ℝ) (one : ℝ) (many : ℕ → ℝ) (go : Draw → Draw → (R U kp te : ℕ) → Sta → ℝ) (fu : ℕ) (d h : Draw) (R U kp te : ℕ) (x : Sta)
def topC (i : ℕ) (a : Sta) : ℝ :=
  let r := dlen a.M a.lb a.md
  let u := if r = 0 then 0 else randint d i 17592186044416
  if r = 0 ∨ u < r then go (part d i) h r u kp te a else 0
abbrev topH : Ins → ℝ
  | .pay => -ex (x.M - 1048576)
  | .zero => 0
  | .vac => vac fu x.t x.L
  | .up => if 1054085 < x.M then -ex (x.M - 1048576) else many (2*need (x.M-1049285))
  | .next a => go d h 0 0 kp te a
  | .split a b => topC go d h kp (hte te a.M a.lb) 1 a + topC go d h kp (hte te b.M b.lb) 2 b
  | .keep a b _ => topC go d h kp te 1 a + topC go d h kp (hte te b.M b.lb) 2 b
def topM (r : ℝ) : ℝ :=
  let u := V.pot x.t 0 x.nc x.c0 x.c1 x.s x.e
  let k := hk x.L (hlq u) te x.t x.s x.nc (sH x.s x.e)
  let L := if k = 0 then 0 else min (hrem x.L k (hlq u)) 4611686018427387904
  let z := mag x.L
  if 0 < te ∧ te ≤ x.t ∧ x.md = 0 ∧ U = 0 then if L = 0 then go d h 0 1 kp te x else
    em k (hlq u) - (z*(err fu - 1) + |sgn x.L z - sgn k (k/2:ℕ)*QT (hlq u) - sgn L (mag L)|)*QT (u/65536-4128768) +
    topC go d h kp 0 1 {x with L, M := crs L + u/65536 - 4194304, lb := u%65536} else r
def topB : ℝ := if 0 < R then if R ≤ 17592186044416 then one else many R else
  body V (topH many go fu d h kp te x) (topM V sH em go fu d h U kp te x) (fun z => z) te x fu

end
end

section -- A.Obs



/-! Observables, the removal of one site, and iterated Cauchy estimates. -/
noncomputable section
open Finset Real Numerics MeasureTheory
abbrev Ob := MvPolynomial (ℕ × Option ℂ) ℂ
def ev (z : ℕ → ℝ) : Ob →+* ℂ := MvPolynomial.eval fun p => p.2.elim (z p.1) fun ζ => (ζ*z p.1).exp
def oC : ℝ →+* Ob := algebraMap _ _
def oE (p : ℕ × ℂ) : Ob := .X (p.1, some p.2)
def pw (c : ℕ → ℝ) (y n : ℕ) : Ob := (.X (y, none) + oC (c y))^n * oC (n.factorial)⁻¹
@[simp] theorem ev_oC (z a) : ev z (oC a) = a := by simp [ev, oC]
@[simp] theorem ev_oE (z p) : ev z (oE p) = (p.2*z p.1).exp := by simp [ev, oE]
theorem ev_pw (z c y n) : ev z (pw c y n) = (z y + c y:ℝ)^n/n.factorial := by simp [ev, pw, oC, div_eq_mul_inv]
@[simp] theorem pw0 (c y) : pw c y 0 = 1 := by simp [pw]
def ez (l : ZL) := (l.map oE).prod
@[simp] theorem ez_nil : ez [] = 1 := rfl
@[simp] theorem ez_cons (p l) : ez (p::l) = ez l * oE p := mul_comm ..
def mon (c s) (e : ℕ → ℕ) := ∏ i ∈ range s, pw c (eY (e i)) (eN (e i))
def tm (c) (w : ℝ) (y n m : ℕ) := oC (w^m/m.factorial) * pw c y (n-m)
theorem pw_add {z c z' c' : ℕ → ℝ} {y} (s w) (h : z' y + c' y = s*w + (z y + c y)) (n) : ev z' (pw c' y n) = ∑ m ∈ range (n+1), s^m*ev z (tm c w y n m) := by
  rw [ev_pw, h, Complex.ofReal_add, add_pow, sum_div]; sc m g
  --> m : ℕ;  g : m ∈ range (n + 1)
  --> ⊢ ↑(s * w) ^ m * ↑(z y + c y) ^ (n - m) * ↑(n.choose m) / ↑n.factorial = ↑s ^ m * (ev z) (tm c w y n m)
  have : (n.factorial:ℂ) ≠ 0 := mod_cast n.factorial_ne_zero
  simp [tm, ev_pw, Nat.cast_choose ℂ (mem_range_succ_iff.1 g), mul_pow]; /-> ⊢ ↑s ^ m * ↑w ^ m * (↑(z y) + ↑(c y)) ^ (n - m) * (↑n.factorial / (↑m.factorial * ↑(n - m).factorial)) / ↑n.factorial = ↑s ^ m * (↑w ^ m / ↑m.factorial * ((↑(z y) + ↑(c y)) ^ (n - m) / ↑(n - m).factorial)) -/ field_simp
def EXP (c : ℕ → ℝ) (x : ℕ) (φ : ℕ → Ob → ℂ) : ℕ → (ℕ → ℕ) → ℕ → Ob → ℂ
  | 0, _, r, G => φ r G
  | d+1, A, r, G => ∑ m ∈ range (eN (A 0)+1), EXP c x φ d (fun i => A (i+1)) (r+m) (G*tm c (-SP (eY (A 0)) x) (eY (A 0)) (eN (A 0)) m)
theorem EXP_sub {φ f g : ℕ → Ob → ℂ} {d A r} (h : ∀ j ≤ r + sDg d A, ∀ G, φ j G = f j G - g j G) (c x G) : EXP c x φ d A r G = EXP c x f d A r G - EXP c x g d A r G := by
  induction d generalizing A r G with
  --> h : ∀ j ≤ r + sDg 0 A, ∀ (G : Ob), φ j G = f j G - g j G
  --> ⊢ EXP c x φ 0 A r G = EXP c x f 0 A r G - EXP c x g 0 A r G
  | zero => exact h r ω! G
  --> ih : ∀ {A : ℕ → ℕ} {r : ℕ}, (∀ j ≤ r + sDg d A, ∀ (G : Ob), φ j G = f j G - g j G) → ∀ (G : Ob), EXP c x φ d A r G = EXP c x f d A r G - EXP c x g d A r G
  --> h : ∀ j ≤ r + sDg (d + 1) A, ∀ (G : Ob), φ j G = f j G - g j G
  --> ⊢ EXP c x φ (d + 1) A r G = EXP c x f (d + 1) A r G - EXP c x g (d + 1) A r G
  | succ d ih => simp only [EXP]; sjoin; sc m l; exact ih (fun j k => h j (by simp only [sDg, sum_range_succ', mem_range] at *; omega)) _
def zl : ℕ → ℕ → ℕ → ZL
  | 0, _, _ => []
  | n+1, a, b => (a%4096/2, sgn (a%4096) VV) :: zl n b (a/4096)
def dr (k : ℕ) (K : ZL) (y : ℕ) := if k = 1 then 0 else -fld K (SP y)
def Tm (A : Finset Pt) : Subalgebra ℂ ((Pt → ℝ) → ℂ) where
  carrier f := Measurable f ∧ ∃ C D : NNReal, ∀ v, ‖f v‖ ≤ C*exp (D*∑ x ∈ A, |v x|)
  mul_mem' := fun ⟨m, a, b, h⟩ ⟨n, c, d, g⟩ => ⟨m.mul n, a*c, b+d, fun v => by grw [Pi.mul_apply, norm_mul, h, g]; simp [add_mul, exp_add]; /-> ⊢ ↑a * rexp (↑b * ∑ x ∈ A, |v x|) * (↑c * rexp (↑d * ∑ x ∈ A, |v x|)) ≤ ↑a * ↑c * (rexp (↑b * ∑ x ∈ A, |v x|) * rexp (↑d * ∑ x ∈ A, |v x|)) -/ linarith⟩
  add_mem' := fun ⟨m, a, b, h⟩ ⟨n, c, d, g⟩ => ⟨m.add n, a+c, b+d, fun v => by grw [Pi.add_apply, norm_add_le, h, g, NNReal.coe_add, add_mul]; /-> ⊢ ↑a * rexp (↑b * ∑ x ∈ A, |v x|) + ↑c * rexp (↑d * ∑ x ∈ A, |v x|) ≤ ↑a * rexp (↑(b + d) * ∑ x ∈ A, |v x|) + ↑c * rexp (↑(b + d) * ∑ x ∈ A, |v x|) -/ gcongr <;> simp⟩
  algebraMap_mem' c := ⟨measurable_const (a := c), ‖c‖₊, 0, by simp⟩
theorem Tm_var {A} {g : (Pt → ℝ) → ℝ} (h : ∀ v, |g v| ≤ ∑ x ∈ A, |v x|) (m : Measurable g) : ∀ o : Option ℂ, (fun v => o.elim (g v:ℂ) fun ζ => (ζ*g v).exp) ∈ Tm A
  | none => ⟨by dsimp; fun_prop, 1, 1, fun v => by grw [← add_one_le_exp]; simp; /-> ⊢ |g v| ≤ ∑ x ∈ A, |v x| + 1 -/ linarith [h v]⟩
  | some ζ => ⟨by dsimp; fun_prop, 1, ‖ζ‖₊, fun v => by dsimp; grw [Complex.norm_exp_le_exp_norm, ← h]; /-> ⊢ rexp ‖ζ * ↑(g v)‖ ≤ 1 * rexp (‖ζ‖ * |g v|) -/ simp⟩
@[fun_prop] theorem zz_m (A y) : Measurable (zz A · y) := by unfold zz; /-> ⊢ Measurable fun x => -∑ x_1 ∈ A, x x_1 * Sf (x_1 - y) -/ fun_prop
theorem real_series {Ω : Type} [MeasurableSpace Ω] {μ : Measure Ω} (G : Ω → ℂ) (u : Ω → ℝ) (ζ : ℂ) (g : Measurable G) (m : Measurable u) (i : ∀ r : ℝ, |r| = ‖ζ‖ → Integrable (fun v => G v * Complex.exp (r*u v)) μ) :
    HasSum (fun k => ∫ v, G v * ((ζ*u v)^k/k.factorial) ∂μ) (∫ v, G v * (ζ*u v).exp ∂μ) :=
  (int_series ((i ‖ζ‖ (by simp)).norm.add (i (-‖ζ‖) (by simp)).norm) g (by fun_prop) fun v => by
    --> ⊢ ‖G v‖ * rexp ‖ζ * ↑(u v)‖ ≤ ((fun a => ‖G a * Complex.exp (↑‖ζ‖ * ↑(u a))‖) + fun a => ‖G a * Complex.exp (↑(-‖ζ‖) * ↑(u a))‖) v
    simp [Complex.norm_exp, ← mul_add]; grw [← exp_abs_le]; simp).2
def Rl (k : ℕ) (h : ℝ → ℂ) (v : ℂ) := Integrable (fun s => bb s*h s) ga ∧ ∫ s, bb s*h s ∂ga = h 0 + (v + k*AV*(h VV + h (-VV)))
def rad (t s : ℕ) (A : ℕ → ℕ) (f : ℕ → ℝ) := ∑ i ∈ range s, (A i/268435456%512:ℕ)/64*|f (eY (A i))|/sg t (eY (A i))
def PS (t K A s l) := ∀ f, |fld l f - fld K f| ≤ rad t s A f
theorem PS.le {t K A s l} (h : PS t K A s l) (f c) : |fld l f + c| ≤ |fld K f + c| + rad t s A f := by grw [← h f, ← abs_add_le]; ring_nf; /-> ⊢ |fld l f + c| ≤ |fld l f + c| -/ rfl
theorem sg0 (t y) : 0 < sg t y := exp_pos _
open Qq Mathlib.Meta.Positivity in
@[positivity sg _ _] def evalSg : PositivityExt where eval {u α} _ p e := do
  match p, u, α, e with
  | some _, 0, ~q(ℝ), ~q(sg $a $b) => assertInstancesCommute; pure (.positive q(sg0 $a $b))
  | _, _, _, _ => failure
@[simp] theorem re_npow (n : ℕ) : ((-1:ℂ)^n).re = (-1)^n := by norm_cast
class HH extends GG where
  (tR : ℕ) (N0 : ℝ) (tR0 : tR ≤ T0) (N00 : 0 < N0)
  Zb : ∀ t, tR < t → t ≤ tB → Zl t ≤ N0*ZZ (AA t) ∧ N0*ZZ (AA t) ≤ Zh t
export HH (tR N0 tR0 N00 Zb)
variable [HH]
theorem S_le1 (x) : |Sf x| ≤ 1 := by
  have a := S_psd (.single x 1 + .single 0 1); have b := S_psd (.single x 1 - .single 0 1); simp [Sf_neg] at a b; /-> a : 0 ≤ 1 + Sf x + (Sf x + 1);  b : Sf x ≤ 1 - Sf x + 1 -/ exact abs_le.2 ⟨ℓ!, ℓ!⟩
def zv (t v y) := zz (AA t) v (PP y)
theorem Tm_ev {t A} (h : AA t ⊆ A) (F) : (fun v => ev (zv t v) F) ∈ Tm A := by
  induction F using MvPolynomial.induction_on with simp [ev]
  --> a : ℂ  ⊢ (fun v => a) ∈ Tm A
  | C a => exact (Tm A).algebraMap_mem a
  --> p✝ q✝ : MvPolynomial (ℕ × Option ℂ) ℂ;  a : (fun v => (ev (zv t v)) p✝) ∈ Tm A
  --> b : (fun v => (ev (zv t v)) q✝) ∈ Tm A
  --> ⊢ (fun v => (MvPolynomial.eval fun p => p.2.elim ↑(zv t v p.1) fun ζ => Complex.exp (ζ * ↑(zv t v p.1))) p✝ + (MvPolynomial.eval fun p => p.2.elim ↑(zv t v p.1) fun ζ => Complex.exp (ζ * ↑(zv t v p.1))) q✝) ∈ Tm A
  | add _ _ a b => exact add_mem a b
  --> p✝ : MvPolynomial (ℕ × Option ℂ) ℂ;  p : ℕ × Option ℂ;  a : (fun v => (ev (zv t v)) p✝) ∈ Tm A
  --> ⊢ (fun v => (MvPolynomial.eval fun p => p.2.elim ↑(zv t v p.1) fun ζ => Complex.exp (ζ * ↑(zv t v p.1))) p✝ * p.2.elim ↑(zv t v p.1) fun ζ => Complex.exp (ζ * ↑(zv t v p.1))) ∈ Tm A
  | mul_X _ p a => exact mul_mem a (Tm_var (fun v => by grw [zz, abs_neg, abs_sum_le_sum_abs, ← h]; sl x _h; grw [abs_mul, S_le1, mul_one]) (zz_m ..) _)
@[fun_prop] theorem ev_m (t F) : Measurable fun v => ev (zv t v) F := (Tm_ev le_rfl F).1
theorem Tm_int {A f} (h : f ∈ Tm A) : Integrable (fun v => wb A v*f v) GA := by
  obtain ⟨m, a, b, h⟩ := h
  --> m : Measurable f;  a b : NNReal;  h : ∀ (v : Pt → ℝ), ‖f v‖ ≤ ↑a * rexp (↑b * ∑ x ∈ A, |v x|)
  refine ((wg_intb A b).const_mul (2^#A*a)).mono' (by fun_prop) (.of_forall fun v => ?_); have := wg0 A v
  --> v : Pt → ℝ;  this : 0 < wg A v
  --> ⊢ ‖↑(wb A v) * f v‖ ≤ 2 ^ #A * ↑a * (wg A v * rexp (↑b * ∑ x ∈ A, |v x|))
  grw [norm_mul, h, wb, Complex.norm_real, norm_eq_abs, abs_mul, abs_prod, abs_of_pos this, prod_le_prod (by simp) fun _ _ => bb_le _, prod_const]; /-> ⊢ 2 ^ #A * wg A v * (↑a * rexp (↑b * ∑ x ∈ A, |v x|)) ≤ 2 ^ #A * ↑a * (wg A v * rexp (↑b * ∑ x ∈ A, |v x|)) -/ linarith
def II (t F) := N0 * ∫ v, wb (AA t) v * ev (zv t v) F ∂GA
theorem II_mul {F G} (t a) (h : ∀ z, ev z F = a*ev z G) : II t F = a*II t G := by simp only [II, h, mul_left_comm _ a, integral_const_mul]
theorem II_C (t a F) : II t (oC a*F) = a*II t F := II_mul _ _ (by simp)
theorem II_sum {F s} {G : ℕ → Ob} (t) (h : ∀ z, ev z F = ∑ i ∈ s, ev z (G i)) : II t F = ∑ i ∈ s, II t (G i) := by
  simp only [II, h, mul_sum, integral_finsetSum _ fun _ _ => Tm_int (Tm_ev le_rfl _)]
def JJ (t) (c : ℕ → ℝ) (y G) (ζ : ℂ) := II t (G*oE (y,ζ))*(ζ*c y).exp
theorem II_series (t c y G ζ) : HasSum (fun k => II t (G*pw c y k)*ζ^k) (JJ t c y G ζ) := by
  simp only [JJ, II, mul_assoc, ← integral_mul_const]; apply HasSum.mul_left
  --> ⊢ HasSum (fun i => ∫ (a : Pt → ℝ), ↑(wb (AA t) a) * ((ev (zv t a)) (G * pw c y i) * ζ ^ i) ∂GA) (∫ (a : Pt → ℝ), ↑(wb (AA t) a) * ((ev (zv t a)) (G * oE (y, ζ)) * Complex.exp (ζ * ↑(c y))) ∂GA)
  have H := real_series (μ := GA) (fun v => wb (AA t) v*ev (zv t v) G) (fun v => zv t v y + c y) ζ (by fun_prop) (by unfold zv; fun_prop) fun r _ => ?_
  --> H : HasSum (fun k => ∫ (v : Pt → ℝ), ↑(wb (AA t) v) * (ev (zv t v)) G * ((ζ * ↑(zv t v y + c y)) ^ k / ↑k.factorial) ∂GA) (∫ (v : Pt → ℝ), ↑(wb (AA t) v) * (ev (zv t v)) G * Complex.exp (ζ * ↑(zv t v y + c y)) ∂GA)
  · simp only [Complex.ofReal_add, mul_add ζ, Complex.exp_add, mul_assoc, map_mul, ev_oE] at H ⊢
    --> H : HasSum (fun k => ∫ (v : Pt → ℝ), ↑(wb (AA t) v) * ((ev (zv t v)) G * ((ζ * ↑(zv t v y) + ζ * ↑(c y)) ^ k / ↑k.factorial)) ∂GA) (∫ (v : Pt → ℝ), ↑(wb (AA t) v) * ((ev (zv t v)) G * (Complex.exp (ζ * ↑(zv t v y)) * Complex.exp (ζ * ↑(c y)))) ∂GA)
    --> ⊢ HasSum (fun i => ∫ (a : Pt → ℝ), ↑(wb (AA t) a) * ((ev (zv t a)) G * ((ev (zv t a)) (pw c y i) * ζ ^ i)) ∂GA) (∫ (a : Pt → ℝ), ↑(wb (AA t) a) * ((ev (zv t a)) G * (Complex.exp (ζ * ↑(zv t a y)) * Complex.exp (ζ * ↑(c y)))) ∂GA)
    exact H.congr_fun fun k => by congr 1; ext v; simp [ev_pw, ← mul_add, mul_pow, -mul_eq_mul_left_iff]; /-> k : ℕ;  v : Pt → ℝ  ⊢ ↑(wb (AA t) v) * ((ev (zv t v)) G * ((↑(zv t v y) + ↑(c y)) ^ k / ↑k.factorial * ζ ^ k)) = ↑(wb (AA t) v) * ((ev (zv t v)) G * (ζ ^ k * (↑(zv t v y) + ↑(c y)) ^ k / ↑k.factorial)) -/ ring
  --> r : ℝ;  x✝ : |r| = ‖ζ‖
  --> ⊢ Integrable (fun v => ↑(wb (AA t) v) * (ev (zv t v)) G * Complex.exp (↑r * ↑(zv t v y + c y))) GA
  · simpa [mul_add, Complex.exp_add, mul_assoc] using (Tm_int (Tm_ev (t := t) le_rfl (G*oE (y,r)))).mul_const (Complex.exp (r*c y))
theorem wb_step {t} (h : Lv (t+1) t) (v s) : wb (AA t) (Function.update v (PP t) s) = bb s*wb (AA (t+1)) v*exp (s*zv (t+1) v t) ∧
    zv (t+1) (Function.update v (PP t) s) = zv (t+1) v ∧ zv t (Function.update v (PP t) s) = fun y => zv (t+1) v y - s*SP y t := by
  obtain ⟨a, b⟩ := AA_ins h
  --> a : PP t ∉ AA (t + 1);  b : AA t = insert (PP t) (AA (t + 1))
  have e (y) (l : y ∈ AA (t+1)) : Function.update v (PP t) s y = v y := by simp [ne_of_mem_of_not_mem l a]
  simp +contextual [funext_iff, zv, zz, wb, b, a, wg_ins, e, mul_assoc, ← SP_eq, SP_symm t, ← sub_eq_add_neg]
theorem Rl_KV {t k} (h : Lv (t+1) t) (k2 : k < 2) (c j G) : Rl k (fun s => s^j*JJ (t+1) c t G s) (KV k j 0 fun i => II (t+1) (G*pw c t i)) := by
  let F (p : (Pt → ℝ) × ℝ) := N0*(wb (AA (t+1)) p.1*ev (zv (t+1) p.1) G)*(bb p.2*p.2^j)
  let u (p : (Pt → ℝ) × ℝ) := p.2*(zv (t+1) p.1 t + c t)
  have I (r : ℝ) (g : |r| = ‖(1:ℂ)‖) : Integrable (fun p => F p*Complex.exp (r*u p)) (GA.prod ga) := by
    obtain ⟨a, b⟩ := insert_subset_iff.1 (AA_ins h).2.ge
    --> a : PP t ∈ AA t;  b : AA (t + 1) ⊆ AA t
    have V := Tm_var (fun v => single_le_sum (f := (|v ·|)) (by simp) a) (by fun_prop)
    --> V : ∀ (o : Option ℂ), (fun v => o.elim ↑(v (PP t)) fun ζ => Complex.exp (ζ * ↑(v (PP t)))) ∈ Tm (AA t)
    rw [norm_one, abs_eq ν!] at g
    --> g : r = 1 ∨ r = -1
    have m : MeasurePreserving (r*·) ga ga := ⟨by fun_prop, by rcases g with g | g <;> simp [g, ProbabilityTheory.gaussianReal_map_neg]⟩
    refine ((((upd_mp ga (PP t)).comp ((MeasurePreserving.id GA).prod m)).integrable_comp_of_integrable (Tm_int (mul_mem (Tm_ev b G) (mul_mem (pow_mem (V none) j) (V (some (c t))))))).const_mul (N0*r^j)).congr (.of_forall fun p => ?_)
    --> p : (Pt → ℝ) × ℝ
    --> ⊢ (fun x => ↑N0 * ↑r ^ j * ((fun v => ↑(wb (AA t) v) * ((fun v => (ev (zv (t + 1) v)) G) * ((fun v => none.elim ↑(v (PP t)) fun ζ => Complex.exp (ζ * ↑(v (PP t)))) ^ j * fun v => (some ↑(c t)).elim ↑(v (PP t)) fun ζ => Complex.exp (ζ * ↑(v (PP t))))) v) ∘ (fun p => Function.update p.1 (PP t) p.2) ∘ Prod.map id fun x => r * x) x) p = … p
    rcases g with g | g <;> simp [wb_step h, g, F, u, mul_add, Complex.exp_add, bb] <;> ring_nf; /-> g : r = -1  ⊢ (long) -/ simp [mul_comm j]
  have S := real_series F u 1 (.mul (.const_mul (.mul (by fun_prop) ((ev_m _ G).comp measurable_fst)) _) (by fun_prop)) (by unfold u zv; fun_prop) I
  --> S : HasSum (fun k => ∫ (v : (Pt → ℝ) × ℝ), F v * ((1 * ↑(u v)) ^ k / ↑k.factorial) ∂GA.prod ga) (∫ (v : (Pt → ℝ) × ℝ), F v * Complex.exp (1 * ↑(u v)) ∂GA.prod ga)
  replace I := I 1 (by simp); rw [Complex.ofReal_one] at I
  --> I : Integrable (fun p => F p * Complex.exp (1 * ↑(u p))) (GA.prod ga)
  have e (s) : ∫ v, F (v,s)*Complex.exp (1*u (v,s)) ∂GA = bb s*(s^j*JJ (t+1) c t G s) := by
    simp only [JJ, II, ← integral_const_mul, ← integral_mul_const]; congr 1; ext v; simp [F, u, mul_add, Complex.exp_add]; /-> v : Pt → ℝ  ⊢ ↑N0 * (↑(wb (AA (t + 1)) v) * (ev (zv (t + 1) v)) G) * (↑(bb s) * ↑s ^ j) * (Complex.exp (↑s * ↑(zv (t + 1) v t)) * Complex.exp (↑s * ↑(c t))) = ↑(bb s) * (↑s ^ j * (↑N0 * (↑(wb (AA (t + 1)) v) * ((ev (zv (t + 1) v)) G * Complex.exp (↑s * ↑(zv (t + 1) v t)))) * Complex.exp (↑s * ↑(c t)))) -/ ring
  have f (i) : ∫ p, F p*((1*u p)^i/i.factorial) ∂GA.prod ga = II (t+1) (G*pw c t i)*mom (j+i) := by
    rw [II, ← (mom_eq _).2, ← integral_complex_ofReal, ← integral_const_mul (N0:ℂ), ← integral_prod_mul]; congr 1; ext v; simp [F, u, ev_pw, mul_pow]; /-> v : (Pt → ℝ) × ℝ  ⊢ ↑N0 * (↑(wb (AA (t + 1)) v.1) * (ev (zv (t + 1) v.1)) G) * (↑(bb v.2) * ↑v.2 ^ j) * (↑v.2 ^ i * (↑(zv (t + 1) v.1 t) + ↑(c t)) ^ i / ↑i.factorial) = ↑N0 * (↑(wb (AA (t + 1)) v.1) * ((ev (zv (t + 1) v.1)) G * ((↑(zv (t + 1) v.1 t) + ↑(c t)) ^ i / ↑i.factorial))) * (↑(bb v.2) * ↑v.2 ^ (j + i)) -/ ring
  refine ⟨by simpa only [e] using I.integral_prod_right, ?_⟩
  --> ⊢ ∫ (s : ℝ), ↑(bb s) * … s ∂ga = (fun s => ↑s ^ j * JJ (t + 1) c t G ↑s) 0 + (… + ↑k * ↑AV * ((fun s => ↑s ^ j * JJ (t + 1) c t G ↑s) VV + (fun s => ↑s ^ j * JJ (t + 1) c t G ↑s) (-VV)))
  simp only [integral_prod_symm _ I, e, f] at S
  --> S : HasSum (fun k => II (t + 1) (G * pw c t k) * ↑(mom (j + k))) (∫ (y : ℝ), ↑(bb y) * (↑y ^ j * JJ (t + 1) c t G ↑y) ∂ga)
  have T (s) := (II_series (t+1) c t G s).mul_left (s^j)
  --> T : ∀ (s : ℂ), HasSum (fun i => s ^ j * (II (t + 1) (G * pw c t i) * s ^ i)) (s ^ j * JJ (t + 1) c t G s)
  rw [KV, (((S.sub (T 0)).sub (((T VV).add (T (-VV))).mul_left (k*AV:ℂ))).congr_fun fun i => by rw [CF_mom k2]; push_cast; simp only [pow_add]; ring).tsum_eq]; /-> ⊢ … = … + (∫ (y : ℝ), ↑(bb y) * (↑y ^ j * JJ (t + 1) c t G ↑y) ∂ga - 0 ^ j * JJ (t + 1) c t G 0 - ↑k * ↑AV * (↑VV ^ j * JJ (t + 1) c t G ↑VV + (-↑VV) ^ j * JJ (t + 1) c t G (-↑VV)) - ∑ i ∈ range 0, ↑(CF k (j + i)) * II (t + 1) (G * pw c t i) + …) -/ simp
def Nv (t k a K s e) := II t (oC a*ez K*mon (dr k K) s e)
theorem Nv_amp (t k a K s e) : Nv t k a K s e = a*Nv t k 1 K s e := II_mul _ _ (by simp [mul_assoc])
def Dv (t a K s e) (v : ℝ) := Nv (t+1) 0 (a*exp (v*dr 0 K t)) ((t,v)::K) s e
theorem Nv_step {t k} (h : Lv (t+1) t) (k2 : k < 2) (a n c0 c1 s A) {K} (e : K = zl n c0 c1) : Nv t 0 a K s A = Nv (t+1) 0 a K s A +
    (EXP (dr 0 K) t (fun j G => KV k j 0 fun i => II (t+1) (G*pw (dr 0 K) t i)) s A 0 (oC a*ez K) + k*(Dv t (a*AV) K s A VV + Dv t (a*AV) K s A (-VV))) := by
  have d (x : ℝ) (y) : dr 0 ((t,x)::K) y = dr 0 K y - x*SP y t := by simp [dr]; /-> ⊢ -fld K (SP y) + -(x * SP y t) = -fld K (SP y) - x * SP y t -/ ring
  have R (r G) : Rl k (fun x => x^r*JJ (t+1) (dr 0 K) t (G*mon (dr 0 ((t,x)::K)) s A) x) (EXP (dr 0 K) t (fun j G => KV k j 0 fun i => II (t+1) (G*pw (dr 0 K) t i)) s A r G) := by
    induction s generalizing A r G with
    --> ⊢ Rl k (fun x => ↑x ^ r * JJ (t + 1) (dr 0 K) t (G * mon (dr 0 ((t, ↑x) :: K)) 0 A) ↑x) (EXP (dr 0 K) t … 0 A r G)
    | zero => simpa [mon, EXP] using Rl_KV h k2 _ r G
    | succ s ih =>
      --> ih : ∀ (A : ℕ → ℕ) (r : ℕ) (G : Ob), Rl k (fun x => ↑x ^ r * JJ (t + 1) (dr 0 K) t (G * mon (dr 0 ((t, ↑x) :: K)) s A) ↑x) (EXP (dr 0 K) t (fun j G => KV k j 0 fun i => II (t + 1) (G * pw (dr 0 K) t i)) s A r G)
      --> ⊢ Rl k (fun x => ↑x ^ r * JJ (t + 1) (dr 0 K) t (G * mon (dr 0 ((t, ↑x) :: K)) (s + 1) A) ↑x) (EXP (dr 0 K) t … (s + 1) A r G)
      have S {s : Finset ℕ} {f : ℕ → ℝ → ℂ} {v : ℕ → ℂ} {g} (h : ∀ i, Rl k (f i) (v i)) (e : ∀ x, g x = ∑ i ∈ s, f i x) : Rl k g (∑ i ∈ s, v i) := by
        simp only [Rl, e, mul_sum, integral_finsetSum _ fun i _ => (h i).1, (h _).2]; /-> ⊢ Integrable (fun s_1 => ∑ i ∈ s, ↑(bb s_1) * f i s_1) ga ∧ ∑ x ∈ s, (f x 0 + (v x + ↑k * ↑AV * (f x VV + f x (-VV)))) = ∑ i ∈ s, f i 0 + (∑ i ∈ s, v i + ↑k * ↑AV * (∑ i ∈ s, f i VV + ∑ i ∈ s, f i (-VV))) -/ exact ⟨integrable_finsetSum _ fun i _ => (h i).1, by sjoin⟩
      refine S (fun _ => ih _ _ _) fun x => ?_
      --> x : ℝ
      --> ⊢ … = ∑ i ∈ range (A 0 / 2048 % 64 + 1), ↑x ^ (r + i) * JJ (t + 1) (dr 0 K) t (G * tm (dr 0 K) (-SP (A 0 / 131072 % 2048) t) (A 0 / 131072 % 2048) (A 0 / 2048 % 64) i * mon (dr 0 ((t, ↑x) :: K)) s fun i => A (i + 1)) ↑x
      simp only [JJ, ← mul_assoc, ← sum_mul, ← Complex.ofReal_pow, ← II_C]; congr 1; refine II_sum _ fun z => ?_
      --> z : ℕ → ℝ
      --> ⊢ (ev z) (oC (x ^ r) * G * mon (dr 0 ((t, ↑x) :: K)) (s + 1) A * oE (t, ↑x)) = ∑ i ∈ range (A 0 / 2048 % 64 + 1), (ev z) ((oC (x ^ (r + i)) * G * … * …) * oE (t, ↑x))
      simp only [mon, prod_range_succ', map_mul]; rw [pw_add (z := z) (c := dr 0 K) x (-SP (eY (A 0)) t) (by rw [d]; ring)]; sjoin; simp; sring
  have D (x : ℝ) : JJ (t+1) (dr 0 K) t (oC a*ez K*mon (dr 0 ((t,x)::K)) s A) x = Dv t a K s A x := (mul_comm ..).trans (II_mul _ _ fun z => by simp; ring).symm
  replace R := (R 0 (oC a*ez K)).2; simp only [pow_zero, one_mul, D] at R
  --> R : ∫ (s_1 : ℝ), ↑(bb s_1) * Dv t a K s A s_1 ∂ga = Dv t a K s A 0 + (EXP (dr 0 K) t … s A 0 (oC a * ez K) + ↑k * ↑AV * (Dv t a K s A VV + Dv t a K s A (-VV)))
  refine Eq.trans ?_ (R.trans ?_); swap
  --> ⊢ Dv t a K s A 0 + (… + ↑k * ↑AV * (Dv t a K s A VV + Dv t a K s A (-VV))) = Nv (t + 1) 0 a K s A + (EXP (dr 0 K) t (fun j G => KV k j 0 fun i => II (t + 1) (G * pw (dr 0 K) t i)) s A 0 (oC a * ez K) + …)
  · refine congr_arg₂ _ ((II_mul _ 1 (by simp [mon, ev_pw, dr])).trans (one_mul _)) ?_
    --> ⊢ EXP (dr 0 K) t (fun j G => KV k j 0 fun i => II (t + 1) (G * pw (dr 0 K) t i)) s A 0 (oC a * ez K) + ↑k * ↑AV * (Dv t a K s A VV + Dv t a K s A (-VV)) = EXP (dr 0 K) t (fun j G => KV k j 0 fun i => II (t + 1) (G * pw (dr 0 K) t i)) s A 0 (oC a * ez K) + ↑k * (Dv t (a * AV) K s A VV + Dv t (a * AV) K s A (-VV))
    simp only [Dv, Nv_amp _ _ (_*_)]; push_cast; /-> ⊢ … + ↑k * ↑AV * (↑a * Complex.exp (↑VV * ↑(dr 0 K t)) * Nv (t + 1) 0 1 ((t, ↑VV) :: K) s A + ↑a * Complex.exp (-↑VV * ↑(dr 0 K t)) * Nv (t + 1) 0 1 ((t, -↑VV) :: K) s A) = … + ↑k * (↑a * ↑AV * Complex.exp (↑VV * ↑(dr 0 K t)) * Nv (t + 1) 0 1 ((t, ↑VV) :: K) s A + ↑a * ↑AV * Complex.exp (-↑VV * ↑(dr 0 K t)) * Nv (t + 1) 0 1 ((t, -↑VV) :: K) s A) -/ ring
  --> ⊢ Nv t 0 a K s A = ∫ (s_1 : ℝ), ↑(bb s_1) * Dv t a K s A s_1 ∂ga
  have E (z x) : ev (fun y => z y - x*SP y t) (ez K) = ev z (ez K)*exp (x*dr 0 K t) := by
    rw [e]; clear e; induction n generalizing c0 c1 with
    --> ⊢ (ev fun y => z y - x * SP y t) (ez (zl 0 c0 c1)) = (ev z) (ez (zl 0 c0 c1)) * ↑(rexp (x * dr 0 (zl 0 c0 c1) t))
    | zero => simp [zl, dr]
    --> ih : ∀ (c0 c1 : ℕ), (ev fun y => z y - x * SP y t) (ez (zl n c0 c1)) = (ev z) (ez (zl n c0 c1)) * ↑(rexp (x * dr 0 (zl n c0 c1) t))
    --> ⊢ (ev fun y => z y - x * SP y t) (ez (zl (n + 1) c0 c1)) = (ev z) (ez (zl (n + 1) c0 c1)) * ↑(rexp (x * dr 0 (zl (n + 1) c0 c1) t))
    | succ n ih => simp [zl, ih, dr, mul_assoc, ← Complex.exp_add, SP_symm t, -mul_eq_mul_left_iff]; /-> ⊢ (ev z) (ez (zl n c1 (c0 / 4096))) * Complex.exp (-(↑x * ↑(fld (zl n c1 (c0 / 4096)) (SP t))) + ↑(sgn (c0 % 4096) VV) * (↑(z (c0 % 4096 / 2)) - ↑x * ↑(SP (c0 % 4096 / 2) t))) = (ev z) (ez (zl n c1 (c0 / 4096))) * Complex.exp (↑(sgn (c0 % 4096) VV) * ↑(z (c0 % 4096 / 2)) + ↑x * (-↑(fld (zl n c1 (c0 / 4096)) (SP t)) + -(↑(sgn (c0 % 4096) VV) * ↑(SP (c0 % 4096 / 2) t)))) -/ ring_nf
  rw [Nv, II, GA, ← (upd_mp ga (PP t)).map_eq, integral_map (by fun_prop) (by fun_prop), integral_prod_symm _ (by exact (upd_mp ga _).integrable_comp_of_integrable (Tm_int (Tm_ev le_rfl _)))]
  --> ⊢ ↑N0 * ∫ (y : ℝ), ∫ (x : Pt → ℝ), ↑(wb (AA t) (Function.update (x, y).1 (PP t) (x, y).2)) * (ev (zv t (Function.update (x, y).1 (PP t) (x, y).2))) (oC a * ez K * mon (dr 0 K) s A) ∂Measure.infinitePi fun x => ga ∂ga = …
  simp only [Dv, Nv, II, ← integral_const_mul, wb_step h]; congr 1; ext x; congr 1; ext v
  --> x : ℝ;  v : Pt → ℝ
  --> ⊢ ↑N0 * (↑(bb x * wb (AA (t + 1)) v * rexp (x * zv (t + 1) v t)) * (ev fun y => zv (t + 1) v y - x * SP y t) (oC a * ez K * mon (dr 0 K) s A)) = ↑(bb x) * (↑N0 * (↑(wb (AA (t + 1)) v) * (ev (zv (t + 1) v)) (oC (a * rexp (x * dr 0 K t)) * ez ((t, ↑x) :: K) * mon (dr 0 ((t, ↑x) :: K)) s A)))
  simp only [map_mul, E, mon, map_prod, ev_pw, d, sub_add_eq_add_sub, add_sub_assoc]; simp; ring
theorem Nv_neg (t k a K s e) : Nv t k a (.map (fun p : ℕ × ℂ => (p.1,-p.2)) K) s e = (-1)^sDg s e*Nv t k a K s e := by
  have m : GA.map (fun v x => -v x) = GA := by simp [Measure.infinitePi_map_pi _ fun _ => measurable_neg, ProbabilityTheory.gaussianReal_map_neg]
  have H (z) : ev (-z) (ez (K.map fun p => (p.1,-p.2))) = ev z (ez K) ∧ fld (K.map fun p => (p.1,-p.2)) z = -fld K z := by induction K <;> simp [*, add_comm]
  rw [Nv, Nv, II, II, mul_left_comm, ← integral_const_mul (_^_)]; nth_rw 1 [← m]; rw [integral_map (Measurable.aemeasurable (by fun_prop)) (by fun_prop)]; congr 2; ext v
  --> v : Pt → ℝ
  --> ⊢ ↑(wb (AA t) fun x => -v x) * (ev (zv t fun x => -v x)) (oC a * ez (List.map (fun p => (p.1, -p.2)) K) * mon (dr k (List.map (fun p => (p.1, -p.2)) K)) s e) = (-1) ^ sDg s e * (↑(wb (AA t) v) * (ev (zv t v)) (oC a * ez K * mon (dr k K) s e))
  rw [show zv t _ = -zv t v by ext; simp [zv, zz], show wb _ _ = wb (AA t) v by simp [wb, wg, bb]]
  --> ⊢ ↑(wb (AA t) v) * (ev (-zv t v)) … = …
  simp only [map_mul, H, mul_left_comm ((-1:ℂ)^_), ev_oC]; congr 2
  --> ⊢ (ev (-zv t v)) (mon … s e) = (-1) ^ sDg s e * (ev (zv t v)) (mon (dr k K) s e)
  simp only [mon, map_prod, ← prod_pow_eq_pow_sum, ← prod_mul_distrib, ev_pw, ← mul_div_assoc, ← mul_pow, dr, H]; /-> ⊢ ∏ x ∈ range s, ↑((-zv t v) (e x / 131072 % 2048) + if k = 1 then 0 else - -fld K (SP (e x / 131072 % 2048))) ^ (e x / 2048 % 64) / ↑(e x / 2048 % 64).factorial = ∏ x ∈ range s, (-1 * ↑(zv t v (e x / 131072 % 2048) + if k = 1 then 0 else -fld K (SP (e x / 131072 % 2048)))) ^ (e x / 2048 % 64) / ↑(e x / 2048 % 64).factorial -/ split_ifs <;> simp [add_comm]
theorem II_ez {t l} (h : tR < t ∧ t ≤ tB) (g : ∀ p ∈ l, Lv t p.1) : ‖II t (ez l)‖ ≤ Zh t*exp (Qf t l) := by
  have := N00; grw [← (Zb t h.1 h.2).2, mul_assoc, ← base_le h.2 g]; /-> this : 0 < N0  ⊢ ‖II t (ez l)‖ ≤ N0 * ‖∫ (v : Pt → ℝ), ↑(wb (AA t) v) * (List.map (fun p => Complex.exp (p.2 * ↑(zz (AA t) v (PP p.1)))) l).prod ∂GA‖ -/ simp [II, abs_of_pos this, ez, map_list_prod, Function.comp_def, zv]
theorem TY_ok {t y} (h : Lv t y) : OD y t ≤ sg t y^2 ∧ TY (t*2056+y)/268435456%2048 = prs t (t-1) y ∧ NN y (t+1) ≤ 4096*SV (TY (t*2056+y)/16384%16)*sg t y ∧ |SP y (t-1)| ≤ sg t y*GV (TY (t*2056+y)/262144%1024) :=
  (f_TY t δ! y ω!).resolve_left δ!
theorem site_le {t y n a β v c l u F w} (h : Lv t y) (S : SO n a (sg t y) β (NN y (t+1)/4096) v) (b : |fld l (Om t y) + c y| ≤ β) (w0 : 0 ≤ w)
    (H : ∀ ζ : ℂ, sg t y*|ζ.re| ≤ a → ‖II u (F*ez ((y,ζ)::l))‖ ≤ w*exp (Qf t ((y,ζ)::l))) : ‖II u (pw c y n*F*ez l)‖ ≤ w*v*exp (Qf t l) := by
  rw [mul_rotate, mul_right_comm w]; refine S.2 (fun n => II u (F*ez l*pw c y n)) _ π! ⟨_, b, fun ζ => ⟨_, II_series .., fun g => ?_⟩⟩
  --> ζ : ℂ;  g : sg t y * |ζ.re| ≤ a
  --> ⊢ ‖JJ u c y (F * ez l) ζ‖ ≤ w * rexp (Qf t l) * rexp (sg t y ^ 2 * ζ.re ^ 2 / 2 + (fld l (Om t y) + c y) * ζ.re + NN y (t + 1) / 4096 * |ζ.im|)
  grw [JJ, norm_mul, mul_assoc, ← ez_cons, H ζ g, Qf_cons, (TY_ok h).1]; simp [Complex.norm_exp, mul_assoc, ← exp_add]; ring_nf; /-> ⊢ w * rexp (Qf t l + ζ.re * fld l (Om t y) + ζ.re * c y + ζ.re ^ 2 * sg t y ^ 2 * (1 / 2) + |ζ.im| * NN y (1 + t) * (1 / 4096)) ≤ w * rexp (Qf t l + ζ.re * fld l (Om t y) + ζ.re * c y + ζ.re ^ 2 * sg t y ^ 2 * (1 / 2) + |ζ.im| * NN y (1 + t) * (1 / 4096)) -/ rfl
def Pf (t) (P : ZL → Prop) (G) (z : ℝ) := 0 ≤ z ∧ ∀ u F w, 0 ≤ w → (∀ l, P l → (∀ p ∈ l, Lv t p.1) → ‖II u (F*ez l)‖ ≤ w*exp (Qf t l)) → ‖II u (G*F)‖ ≤ w*z
theorem Pf.mono {t P G z G' z'} (h : Pf t P G z) (e : G = G') (l : z ≤ z') : Pf t P G' z' := e ▸ ⟨h.1.trans l, fun u F w p g => by grw [h.2 u F w p g, l]⟩
theorem Pf.C {t P G z} (h : Pf t P G z) (a) : Pf t P (oC a*G) (|a| * z) := ⟨mul_nonneg π! h.1, fun u F w p g => by grw [mul_assoc, II_C, norm_mul, h.2 u F w p g]; /-> ⊢ ‖↑a‖ * (w * z) ≤ w * (|a| * z) -/ simp [mul_left_comm]⟩
theorem Pf0 {t K} (h : ∀ p ∈ K, Lv t p.1) (A) : Pf t (PS t K A 0) (ez K) (exp (Qf t K)) := ⟨π!, fun u F w _ g => mul_comm F _ ▸ g K (by simp [PS, rad]) h⟩
theorem Pf.step {t K A i G z n c v y} (h : Pf t (PS t K A i) G z) (e : eY (A i) = y) (L : Lv t y)
    (S : SO n ((A i/268435456%512:ℕ)/64) (sg t y) (|fld K (Om t y) + c y| + rad t i A (Om t y)) (NN y (t+1)/4096) v) : Pf t (PS t K A (i+1)) (G*pw c y n) (v*z) := by
  refine ⟨mul_nonneg S.1 h.1, fun u F w p g => ?_⟩
  --> u : ℕ;  F : Ob;  w : ℝ;  p : 0 ≤ w
  --> g : ∀ (l : ZL), PS t K A (i + 1) l → (∀ p ∈ l, tA ≤ p.1 ∧ p.1 < t ∧ t ≤ tB) → ‖II u (F * ez l)‖ ≤ w * rexp (Qf t l)
  --> ⊢ ‖II u (G * pw c y n * F)‖ ≤ w * (v * z)
  rw [mul_assoc, ← mul_assoc w]; refine h.2 _ _ _ (mul_nonneg p S.1) fun l P Q => site_le L S (P.le ..) p fun ζ k => g _ (fun f => ?_) (List.forall_mem_cons.2 ⟨L, Q⟩)
  --> l : ZL;  P : PS t K A i l;  Q : ∀ p ∈ l, tA ≤ p.1 ∧ p.1 < t ∧ t ≤ tB;  ζ : ℂ
  --> k : sg t y * |ζ.re| ≤ ↑(A i / 268435456 % 512) / 64;  f : ℕ → ℝ
  --> ⊢ |fld ((y, ζ) :: l) f - fld K f| ≤ rad t (i + 1) A f
  have := sg0 t y; grw [fld_cons, add_sub_assoc, abs_add_le, P f, abs_mul, add_comm, rad, rad, sum_range_succ, e, ← k]; field_simp; /-> this : 0 < sg t y  ⊢ ∑ x ∈ range i, ↑(A x / 268435456 % 512) * |f (A x / 131072 % 2048)| / (64 * sg t (A x / 131072 % 2048)) + |ζ.re| * |f y| ≤ ∑ x ∈ range i, ↑(A x / 268435456 % 512) * |f (A x / 131072 % 2048)| / (64 * sg t (A x / 131072 % 2048)) + |ζ.re| * |f y| -/ rfl
macro "Tu " t:term:max u:term:max : term => `(tR < $t ∧ $t ≤ $u ∧ $u ≤ tB ∧ $u = $t)
theorem Zh_le {t u} (h : Tu t u) : Zh u ≤ xe (ZU t) := h.2.2.2 ▸ (f_ZU u δ!).2.2.1
theorem Pf.fin {t P G z u} (h : Pf t P G z) (T : Tu t u) : ‖II u G‖ ≤ xe (ZU t)*z := by
  rw [← mul_one G]; /-> ⊢ ‖II u (G * 1)‖ ≤ xe ↑(ZU t) * z -/ exact h.2 u 1 (xe (ZU t)) π! fun l _ g => by grw [one_mul, II_ez ω! fun p k => have := g p k; ω!, Zh_le T, Qf_mono T.2.1 δ!]
theorem BV_le {a b} (h : a ≤ b) (g : b < 832) : BV a ≤ BV b := h.eq_or_lt.elim (· ▸ le_rfl) ((f_UP b g).2 a)
theorem Pf.KG {t K A s G z u y c b g k v} (h : Pf t (PS t K A s) G z) (z0 : 0 < z) (T : Tu t u) (L : Lv u y) (B : |fld K (Om u y) + c y| + rad t s A (Om u y) ≤ BV b/65536*sg u y)
    (o : okl v k (TY (u*2056+y)) b = 1) (l : g < NL) (e : LP g/128 = v/128) : KG (LP g) (fun i => II u (G*pw c y i)) (xe (ZU t)*z) := by
  refine ⟨π!, fun n a w S => ?_⟩; simp [okl] at o
  --> n : ℕ;  a w : ℝ;  S : SO n a 1 (↑(BV (LP g / 128 % 256)) / 65536) (SV (LP g / 536870912 % 16)) w
  --> o : v / 8589934592 = k ∧ v % 128 = 0 ∧ v / 32768 % 16384 ≤ TY (u * 2056 + y) % 16384 ∧ TY (u * 2056 + y) / 16384 % 16 ≤ v / 536870912 % 16 ∧ b ≤ v / 128 % 256
  --> ⊢ ‖(fun i => II u (G * pw c y i)) n‖ ≤ xe ↑(ZU t) * z * (w * SG (LP g / 32768 % 16384) ^ n)
  have := (f_KL g l).2.1; have := sg0 u y; have := SV0 (s := LP g/536870912%16) ω!
  --> this✝¹ : LP g / 128 % 256 < 160;  this✝ : 0 < sg u y;  this : 0 ≤ SV (LP g / 536870912 % 16)
  have σ : sg u y ≤ SG (LP g/32768%16384) := by unfold sg SG; gcongr exp (-Nat.cast ?_/_); /-> ⊢ LP g / 32768 % 16384 ≤ TY (u * 2056 + y) % 16384 -/ omega
  have s : SV (TY (u*2056+y)/16384%16) ≤ SV (LP g/536870912%16) := (Nat.eq_or_lt_of_le ω!).elim (fun h => (congrArg SV h).le) ((f_CI.1 _ ω!).2 _)
  replace S := (S.scale (SG0 _)).mono (β' := BV b/65536*sg u y) (s' := NN y (u+1)/4096) π! le_rfl σ (by gcongr; exact BV_le ω! ω!) (by grw [← σ, ← s]; linarith [(TY_ok L).2.2.1]) le_rfl
  --> S : SO n a (sg u y) (↑(BV b) / 65536 * sg u y) (NN y (u + 1) / 4096) (w * SG (LP g / 32768 % 16384) ^ n)
  rw [mul_right_comm _ z]; refine h.2 _ _ _ (mul_nonneg π! S.1) fun l P Q => ?_
  --> l : ZL;  P : PS t K A s✝ l;  Q : ∀ p ∈ l, tA ≤ p.1 ∧ p.1 < t ∧ t ≤ tB
  --> ⊢ ‖II u (pw c y n * ez l)‖ ≤ xe ↑(ZU t) * (w * SG (LP g / 32768 % 16384) ^ n) * rexp (Qf t l)
  have := S.1; grw [← Qf_mono T.2.1 δ!, ← mul_one (pw ..)]; refine site_le L S ((P.le ..).trans B) π! fun ζ _ => ?_
  --> this : 0 ≤ w * SG (LP g / 32768 % 16384) ^ n;  ζ : ℂ;  x✝ : sg u y * |ζ.re| ≤ a
  --> ⊢ ‖II u (1 * ez ((y, ζ) :: l))‖ ≤ xe ↑(ZU t) * rexp (Qf u ((y, ζ) :: l))
  grw [one_mul, II_ez ω! (List.forall_mem_cons.2 ⟨L, fun p k => have := Q p k; ω!⟩), Zh_le T]

end
end

section -- A.Ann

/-! What the tables and the annotations of sites mean. -/
noncomputable section
open Finset Real Numerics
set_option maxHeartbeats 400000
theorem bs_ok (n z lo) : let b := bs n z lo (2^n/2); b < lo+2^n ∧ (lo ≤ z → b ≤ z) ∧ (z < b+1 ∨ (lo+2^n:ℕ) ≤ z ∧ b+1 = lo+2^n) := by
  induction n generalizing lo with
  --> ⊢ let b := bs 0 z lo (2 ^ 0 / 2); b < lo + 2 ^ 0 ∧ (↑lo ≤ z → ↑b ≤ z) ∧ (z < ↑b + 1 ∨ ↑(lo + 2 ^ 0) ≤ z ∧ b + 1 = lo + 2 ^ 0)
  | zero => simp [bs, lt_or_ge]
  | succ n ih =>
    --> ih : ∀ (lo : ℕ), let b := bs n z lo (2 ^ n / 2); b < lo + 2 ^ n ∧ (↑lo ≤ z → ↑b ≤ z) ∧ (z < ↑b + 1 ∨ ↑(lo + 2 ^ n) ≤ z ∧ b + 1 = lo + 2 ^ n)
    --> ⊢ let b := bs (n + 1) z lo (2 ^ (n + 1) / 2); b < lo + 2 ^ (n + 1) ∧ (↑lo ≤ z → ↑b ≤ z) ∧ (z < ↑b + 1 ∨ ↑(lo + 2 ^ (n + 1)) ≤ z ∧ b + 1 = lo + 2 ^ (n + 1))
    rw [bs, if_neg ω!, pow_succ, Nat.mul_div_cancel _ ν!, Nat.add_sub_cancel, mul_two, ← add_assoc]; split_ifs with h
    --> h : z < ↑(lo + 2 ^ n)
    --> ⊢ have b := bs n z lo (2 ^ n / 2); b < lo + 2 ^ n + 2 ^ n ∧ (↑lo ≤ z → ↑b ≤ z) ∧ (z < ↑b + 1 ∨ ↑(lo + 2 ^ n + 2 ^ n) ≤ z ∧ b + 1 = lo + 2 ^ n + 2 ^ n)
    · obtain ⟨a, b, c⟩ := ih lo; /-> a : bs n z lo (2 ^ n / 2) < lo + 2 ^ n;  b : ↑lo ≤ z → ↑(bs n z lo (2 ^ n / 2)) ≤ z;  c : z < ↑(bs n z lo (2 ^ n / 2)) + 1 ∨ ↑(lo + 2 ^ n) ≤ z ∧ bs n z lo (2 ^ n / 2) + 1 = lo + 2 ^ n -/ exact ⟨Nat.lt_add_right _ a, b, .inl (c.resolve_right (h.not_ge ·.1))⟩
    --> h : ¬z < ↑(lo + 2 ^ n)
    --> ⊢ have b := bs n z (lo + 2 ^ n) (2 ^ n / 2); b < lo + 2 ^ n + 2 ^ n ∧ (↑lo ≤ z → ↑b ≤ z) ∧ (z < ↑b + 1 ∨ ↑(lo + 2 ^ n + 2 ^ n) ≤ z ∧ b + 1 = lo + 2 ^ n + 2 ^ n)
    · obtain ⟨a, b, c⟩ := ih (lo+2^n); /-> a : bs n z (lo + 2 ^ n) (2 ^ n / 2) < lo + 2 ^ n + 2 ^ n;  b : ↑(lo + 2 ^ n) ≤ z → ↑(bs n z (lo + 2 ^ n) (2 ^ n / 2)) ≤ z;  c : z < ↑(bs n z (lo + 2 ^ n) (2 ^ n / 2)) + 1 ∨ ↑(lo + 2 ^ n + 2 ^ n) ≤ z ∧ bs n z (lo + 2 ^ n) (2 ^ n / 2) + 1 = lo + 2 ^ n + 2 ^ n -/ exact ⟨a, fun _ => b ℓ!, c⟩
theorem fl_gt (n z) : z < fl n z+1 ∨ 2^n < z+1 ∧ fl n z+1 = 2^n :=
  (bs_ok n (z+0.0001237) 0).2.2.imp (lt_trans ℓ!) fun ⟨a, b⟩ => ⟨by push_cast at a; linarith, b.trans ω!⟩
theorem fl_near {n z} (a : 0 ≤ z) (b : z+1 ≤ 2^n) : |fl n z - z| ≤ 1 := by
  have : fl n z ≤ z+0.0001237 := (bs_ok ..).2.1 (by push_cast; /-> ⊢ 0 ≤ z + 1237e-7 -/ linarith)
  have := (fl_gt n z).resolve_right (b.not_gt ·.1); /-> this : z < ↑(fl n z) + 1 -/ exact abs_le.2 ⟨ℓ!, ℓ!⟩
theorem sgn_eq (k z) : sgn k z = (-1)^k*z := by rw [neg_one_pow_eq_pow_mod_two, sgn]; rcases k.mod_two_eq_zero_or_one with h | h <;> simp [h]
theorem bin_ok {z} (h : z < 2^50) : bin z < 832 ∧ z ≤ BV (bin z) := by
  have H (k z) (a : 16 ≤ z) (b : z < 16*2^k) : hb z < 128+16*k ∧ 128 ≤ hb z ∧ (z+1)*16384 ≤ BV (hb z) := by
    induction k generalizing z with
    --> b : z < 16 * 2 ^ 0  ⊢ hb z < 128 + 16 * 0 ∧ 128 ≤ hb z ∧ (z + 1) * 16384 ≤ BV (hb z)
    | zero => omega
    | succ k ih =>
      --> ih : ∀ (z : ℕ), 16 ≤ z → z < 16 * 2 ^ k → hb z < 128 + 16 * k ∧ 128 ≤ hb z ∧ (z + 1) * 16384 ≤ BV (hb z)
      --> b : z < 16 * 2 ^ (k + 1)  ⊢ hb z < 128 + 16 * (k + 1) ∧ 128 ≤ hb z ∧ (z + 1) * 16384 ≤ BV (hb z)
      rw [hb]; split_ifs; /-> h✝ : z < 32  ⊢ z + 112 < 128 + 16 * (k + 1) ∧ 128 ≤ z + 112 ∧ (z + 1) * 16384 ≤ BV (z + 112) -/ (rw [BV, if_neg ω!, if_pos ω!]; /-> ⊢ z + 112 < 128 + 16 * (k + 1) ∧ 128 ≤ z + 112 ∧ (z + 1) * 16384 ≤ (z + 112 - 111) * 16384 -/ omega)
      --> h✝ : ¬z < 32
      --> ⊢ 16 + hb (z / 2) < 128 + 16 * (k + 1) ∧ 128 ≤ 16 + hb (z / 2) ∧ (z + 1) * 16384 ≤ BV (16 + hb (z / 2))
      have := ih (z/2) ω! ω!; rw [BV, if_neg ω!, if_neg ω!, Nat.add_sub_cancel_left]; /-> this : hb (z / 2) < 128 + 16 * k ∧ 128 ≤ hb (z / 2) ∧ (z / 2 + 1) * 16384 ≤ BV (hb (z / 2))  ⊢ 16 + hb (z / 2) < 128 + 16 * (k + 1) ∧ 128 ≤ 16 + hb (z / 2) ∧ (z + 1) * 16384 ≤ 2 * BV (hb (z / 2)) -/ omega
  rw [bin]; split_ifs; (rw [BV, if_pos ω!]; omega); have := H 40 (z/16384); /-> h✝ : ¬z < 262144;  this : 16 ≤ z / 16384 → z / 16384 < 16 * 2 ^ 40 → hb (z / 16384) < 128 + 16 * 40 ∧ 128 ≤ hb (z / 16384) ∧ (z / 16384 + 1) * 16384 ≤ BV (hb (z / 16384))  ⊢ hb (z / 16384) < 832 ∧ z ≤ BV (hb (z / 16384)) -/ omega
theorem co_sum {F : ℕ → ℕ → ℕ → ℕ} (g : ℕ → ℕ) (f : ℕ → ℝ) {z} (e r : ℝ) (H : ∀ n a b, F n a b = if n = 0 then 0 else flp (a%4096) z (g (a%4096/2)) + F (n-1) b (a/4096)) {n a b}
    (h : ∀ p ∈ zl n a b, g p.1 ≤ z ∧ |g p.1 - (z/2 + r*VV*f p.1)| ≤ e) : F n a b ≤ n*z ∧ |F n a b - ((n*z:ℕ)/2 + r*fld (zl n a b) f)| ≤ n*e := by
  induction n generalizing a b with rw [H]
  --> h : ∀ p ∈ zl 0 a b, g p.1 ≤ z ∧ |↑(g p.1) - (↑z / 2 + r * VV * f p.1)| ≤ e
  --> ⊢ (if 0 = 0 then 0 else flp (a % 4096) z (g (a % 4096 / 2)) + F (0 - 1) b (a / 4096)) ≤ 0 * z ∧ |↑(if 0 = 0 then 0 else flp (a % 4096) z (g (a % 4096 / 2)) + F (0 - 1) b (a / 4096)) - (↑(0 * z) / 2 + r * fld (zl 0 a b) f)| ≤ ↑0 * e
  | zero => simp [zl]
  | succ n ih =>
    --> ih : ∀ {a b : ℕ}, (∀ p ∈ zl n a b, g p.1 ≤ z ∧ |↑(g p.1) - (↑z / 2 + r * VV * f p.1)| ≤ e) → F n a b ≤ n * z ∧ |↑(F n a b) - (↑(n * z) / 2 + r * fld (zl n a b) f)| ≤ ↑n * e
    --> h : ∀ p ∈ zl (n + 1) a b, g p.1 ≤ z ∧ |↑(g p.1) - (↑z / 2 + r * VV * f p.1)| ≤ e
    --> ⊢ (if n + 1 = 0 then 0 else flp (a % 4096) z (g (a % 4096 / 2)) + F (n + 1 - 1) b (a / 4096)) ≤ (n + 1) * z ∧ |↑(if n + 1 = 0 then 0 else flp (a % 4096) z (g (a % 4096 / 2)) + F (n + 1 - 1) b (a / 4096)) - (↑((n + 1) * z) / 2 + r * fld (zl (n + 1) a b) f)| ≤ ↑(n + 1) * e
    obtain ⟨⟨u, v⟩, h⟩ := List.forall_mem_cons.1 h; obtain ⟨x, y⟩ := ih h; dsimp only at u v
    --> h : ∀ x ∈ zl n b (a / 4096), g x.1 ≤ z ∧ |↑(g x.1) - (↑z / 2 + r * VV * f x.1)| ≤ e
    --> u : g (a % 4096 / 2) ≤ z;  v : |↑(g (a % 4096 / 2)) - (↑z / 2 + r * VV * f (a % 4096 / 2))| ≤ e
    --> x : F n b (a / 4096) ≤ n * z
    --> y : |↑(F n b (a / 4096)) - (↑(n * z) / 2 + r * fld (zl n b (a / 4096)) f)| ≤ ↑n * e
    rw [if_neg ω!, Nat.add_sub_cancel, zl, fld_cons, flp, sgn]; rw [abs_le] at *; /-> v : -e ≤ … ∧ ↑(g (a % 4096 / 2)) - (↑z / 2 + r * VV * f (a % 4096 / 2)) ≤ e;  y : -(↑n * e) ≤ … ∧ ↑(F n b (a / 4096)) - (↑(n * z) / 2 + r * fld (zl n b (a / 4096)) f) ≤ ↑n * e  ⊢ (long) -/ split_ifs <;> refine ⟨by lia, ?_⟩ <;> simp [Nat.cast_sub u] <;> exact ⟨by push_cast at y; linarith, by push_cast at y; linarith⟩
theorem Om_symm (t y z) : Om t y z = Om t z y := by simp [Om_eq, SP_symm y, mul_comm]
theorem Qf_zl [FF] (t n a b) : Qf t (zl n a b) = fld (zl n a b) (fun y => fld (zl n a b) (Om t y))/2 := by
  have H (K a) (f g : ℕ → ℝ) : fld K (fun y => a*f y + g y) = a*fld K f + fld K g := by induction K <;> simp [*]; /-> head✝ : ℕ × ℂ;  tail✝ : List (ℕ × ℂ);  tail_ih✝ : (fld tail✝ fun y => a * f y + g y) = a * fld tail✝ f + fld tail✝ g  ⊢ head✝.2.re * (a * f head✝.1 + g head✝.1) + (a * fld tail✝ f + fld tail✝ g) = a * (head✝.2.re * f head✝.1 + fld tail✝ f) + (head✝.2.re * g head✝.1 + fld tail✝ g) -/ ring
  induction n generalizing a b with
  --> ⊢ Qf t (zl 0 a b) = (fld (zl 0 a b) fun y => fld (zl 0 a b) (Om t y)) / 2
  | zero => simp [zl, Qf]
  --> ih : ∀ (a b : ℕ), Qf t (zl n a b) = (fld (zl n a b) fun y => fld (zl n a b) (Om t y)) / 2
  --> ⊢ Qf t (zl (n + 1) a b) = (fld (zl (n + 1) a b) fun y => fld (zl (n + 1) a b) (Om t y)) / 2
  | succ n ih => simp [zl, Qf_cons, ih, H, OD_eq, Om_symm t _ (_/_)]; ring
def pf (t y k z : ℕ) := if k = 3 then VV*Om t y z else (Om t y z - if k = 1 then 0 else SP y z)/sg t y
theorem fld_pf (K t y k) : fld K (pf t y k) = if k = 3 then VV*fld K (Om t y) else (fld K (Om t y) + dr k K y)/sg t y := by
  induction K <;> simp [*, dr, pf]; /-> head✝ : ℕ × ℂ;  tail✝ : List (ℕ × ℂ);  tail_ih✝ : fld tail✝ (pf t y k) = if k = 3 then VV * fld tail✝ (Om t y) else (fld tail✝ (Om t y) + dr k tail✝ y) / sg t y  ⊢ (long) -/ split_ifs <;> ring
def Ap (o E : ℝ) (L : ℕ) (a : ℝ) := L ≠ 0 → ∃ l, |l| ≤ E ∧ a = (-1)^L*exp ((L+l)/2^52 - o)
theorem Ap.mono {o E F L a} (h : Ap o E L a) (l : E ≤ F) : Ap o F L a := fun g => (h g).imp fun _ => .imp_left (·.trans l)
theorem Ap.mul {E F L f a c} (h : Ap 512 E L a) (g : Ap 1024 F f c) : Ap 512 (E+F) (mulL L f) (a*c) := fun z => by
  --> ⊢ ∃ l, |l| ≤ E + F ∧ a * c = (-1) ^ mulL L f * rexp ((↑(mulL L f) + l) / 2 ^ 52 - 512)
  obtain ⟨u, v, e⟩ : L ≠ 0 ∧ f ≠ 0 ∧ L+f = mulL L f + 2*2^61 := by unfold mulL at *; /-> z : (if 0 < L ∧ L < 4611686018427387904 then L + f - 4611686018427387904 else 0) ≠ 0  ⊢ L ≠ 0 ∧ f ≠ 0 ∧ L + f = (if 0 < L ∧ L < 4611686018427387904 then L + f - 4611686018427387904 else 0) + 2 * 2 ^ 61 -/ split_ifs at * <;> omega
  obtain ⟨l, a, rfl⟩ := h u; obtain ⟨m, b, rfl⟩ := g v; refine ⟨l+m, by grw [abs_add_le, a, b], ?_⟩
  --> l : ℝ;  a : |l| ≤ E;  h : Ap 512 E L ((-1) ^ L * rexp ((↑L + l) / 2 ^ 52 - 512));  m : ℝ;  b : |m| ≤ F
  --> g : Ap 1024 F f ((-1) ^ f * rexp ((↑f + m) / 2 ^ 52 - 1024))
  --> ⊢ (-1) ^ L * rexp ((↑L + l) / 2 ^ 52 - 512) * ((-1) ^ f * rexp ((↑f + m) / 2 ^ 52 - 1024)) = (-1) ^ mulL L f * rexp ((↑(mulL L f) + (l + m)) / 2 ^ 52 - 512)
  rw [mul_mul_mul_comm, ← pow_add, e, pow_add, (even_two_mul _).neg_one_pow, mul_one, ← exp_add]; rify at e; congr 2; /-> e : ↑L + ↑f = ↑(mulL L f) + 2 * 2 ^ 61  ⊢ (↑L + l) / 2 ^ 52 - 512 + ((↑f + m) / 2 ^ 52 - 1024) = (↑(mulL L f) + (l + m)) / 2 ^ 52 - 512 -/ linarith
theorem Ap.le {o E L a} (h : Ap o E L a) (z : L ≠ 0) {w : ℤ} (k : ℤ) (b : E ≤ o*2^52-k) (c : L ≤ w*2^45+k) : |a| ≤ xe w := by
  obtain ⟨l, a, rfl⟩ := h z; rify at c; simp [xe]; /-> l : ℝ;  a : |l| ≤ E;  h : Ap o E L ((-1) ^ L * rexp ((↑L + l) / 2 ^ 52 - o));  c : ↑L ≤ ↑w * 2 ^ 45 + ↑k  ⊢ (↑L + l) / 2 ^ 52 ≤ ↑w / 128 + o -/ linarith [le_abs_self l]
theorem plog_ok (z) : Ap 1024 3 (plog z) z ∧ (1e-30 < |z| → |z| ≤ 99 → plog z ≠ 0) := by
  rw [plog]; split; swap; exact ⟨(·.irrefl.elim), fun a b => absurd ⟨a, ℓ!⟩ ‹¬(_ ∧ _)›⟩
  obtain ⟨a, b⟩ := ‹_›; have p : 0 < |z| := ℓ!
  replace a := log_le_log (x := (2^100)⁻¹) (y := |z|) π! ℓ!; replace b := log_le_log (y := 2^250*(2^250*(2^250*2^250))) p ℓ!
  simp [log_mul, -log_abs] at a b; have := log_two_lt_d9
  have H := abs_le.1 (@fl_near 62 ((log |z|+1024)*2251799813685248) ℓ! ℓ!); generalize fl _ _ = f at *
  refine ⟨fun _ => ⟨(log |z|+1024)*2^52 - (2*f + if z < 0 then 1 else 0:ℕ), by split_ifs <;> push_cast <;> exact abs_le.2 ⟨ℓ!, ℓ!⟩, ?_⟩, fun _ _ => have : 0 < f := (by rify; linarith [log_abs z]); ω!⟩
  rw [add_sub_cancel, mul_div_cancel_right₀ _ π!, add_sub_cancel_right, exp_log p]; split_ifs with h <;> simp [pow_succ, abs_of_neg, abs_of_nonneg, not_lt.1, h]
theorem LI_le {q : ℕ} (h : q ≤ 99) : |1/(q+1:ℝ)| ≤ xe ((LI q/35184372088832:ℕ) - 131070) :=
  (plog_ok _).1.le ((plog_ok _).2 (by grw [abs_of_pos π!, h]; norm_num) (by grw [abs_of_pos π!, ← q.zero_le]; norm_num)) (2^62-3) ν! (by rw [← LI]; /-> ⊢ ↑(LI q) ≤ (↑(LI q / 35184372088832) - 131070) * 2 ^ 45 + (2 ^ 62 - 3) -/ omega)
def Am (n : ℕ) (L a) := n < 4096 ∧ Ap 512 (64*(4096-n)) L a
theorem Am.mono {n m L a} (h : Am n L a) (l : m ≤ n) : Am m L a := ⟨l.trans_lt h.1, h.2.mono (by gcongr)⟩
theorem Am.mul {n m L a f c} (h : Am n L a) (l : m+1 ≤ n) (g : Ap 1024 64 f c) : Am m (mulL L f) (a*c) := ⟨have := h.1; ω!, (h.2.mul g).mono (by rify at l; /-> l : ↑m + 1 ≤ ↑n  ⊢ 64 * (4096 - ↑n) + 64 ≤ 64 * (4096 - ↑m) -/ linarith)⟩
theorem Am.dc {n m L a} (h : Am n L a) (l : m+1 ≤ n) (c q) : Am m (mulL (mulL L (plog c)) (LI q)) (a*c*(1/(q+1))) :=
  ⟨have := h.1; ω!, ((h.2.mul (plog_ok _).1).mul (plog_ok _).1).mono (by rify at l; /-> l : ↑m + 1 ≤ ↑n  ⊢ 64 * (4096 - ↑n) + 3 + 3 ≤ 64 * (4096 - ↑m) -/ linarith)⟩
theorem Am.le {n L a} (h : Am n L a) (z : L ≠ 0) : |a| ≤ xe (crs L - 1048576) := (h.mono n.zero_le).2.le z (2^61-2^20) ν! (by unfold crs; /-> ⊢ ↑L ≤ (↑((L + 1048576) / 35184372088832 + 983041) - 1048576) * 2 ^ 45 + (2 ^ 61 - 2 ^ 20) -/ omega)
theorem mag_eq (L) : mag L = exp (L/2^52 - 512) := by
  have : (L:ℝ) = (L/35184372088832*2^45 + L/1073741824%32768*2^30 + L/32768%32768*2^15 + L%32768:ℕ) := congrArg _ ω!
  simp only [mag, QT, QF, ← exp_add, this]; push_cast; congr 1; /-> ⊢ ↑(L / 35184372088832) / 128 - 512 + ↑(L / 1073741824 % 32768) * 1073741824 / 4503599627370496 + ↑(L / 32768 % 32768) * 32768 / 4503599627370496 + ↑(L % 32768) * 1 / 4503599627370496 = (↑(L / 35184372088832) * 35184372088832 + ↑(L / 1073741824 % 32768) * 1073741824 + ↑(L / 32768 % 32768) * 32768 + ↑(L % 32768)) / 2 ^ 52 - 512 -/ ring
theorem Am.of {n L a} (h : Ap 512 3 L a) (l : n ≤ 4095) : Am n L a := Am.mono ⟨ν!, h.mono ν!⟩ l
theorem cvg_eq (y n a b) : cvg y n a b = plog (cvs y n a b) := by
  rw [cvg]; refine ite_eq_right_iff.2 fun h => ?_; rw [CV, if_pos (by omega)]; /-> h : n = 2 ∧ T0 ≤ y ∧ y < T0 + 80 ∧ 2 * T0 ≤ b ∧ b < a ∧ a < 2 * T0 + 160 ∧ b % 2 = 0  ⊢ plog (cvs (T0 + (y - T0)) 2 (2 * T0 + (a - 2 * T0)) (2 * (T0 + (b / 2 - T0)))) = plog (cvs y n a b) -/ congr 2 <;> omega
theorem cvf_eq (y n a b) : cvf y n a b = plog (dr 0 (zl n a b) y) := by
  rw [cvf]; split_ifs with h; /-> h : n = 1 ∧ a % 4096 % 2 = 0  ⊢ PSP (pos y) (pos (a % 4096 / 2)) 1 = plog (dr 0 (zl n a b) y) -/ exact congrArg plog (show -VV*SP _ _ = _ by simp [-Nat.mod_mod_of_dvd, dr, zl, sgn, h])
  --> h : ¬(n = 1 ∧ a % 4096 % 2 = 0)  ⊢ cvg y n a b = plog (dr 0 (zl n a b) y)
  rw [cvg_eq]; congr 1; clear h; induction n generalizing a b <;> rw [cvs] <;> simp [*, dr, zl, sgn_eq]; /-> a✝ : ∀ (a b : ℕ), cvs y n✝ a b = dr 0 (zl n✝ a b) y  ⊢ -((-1) ^ (a % 4096) * (VV * SP y (a % 4096 / 2))) + -fld (zl n✝ b (a / 4096)) (SP y) = -fld (zl n✝ b (a / 4096)) (SP y) + -((-1) ^ (a % 4096) * VV * SP y (a % 4096 / 2)) -/ ring
theorem mh_near (a b) : |(mh a b - a*b/2^52:ℝ)| ≤ 2 := by
  have : mh a b*2^52 ≤ a*b ∧ a*b ≤ (mh a b+2)*2^52 := by
    have : a%67108864*(b%67108864) ≤ 2^26*2^26 := Nat.mul_le_mul ω! ω!
    rw [← congr($(a.div_add_mod 67108864)*$(b.div_add_mod 67108864)), mh]; generalize a/_ = x, a%_ = y, b/_ = z, b%_ = w at *; /-> x y z w : ℕ;  this : y * w ≤ 2 ^ 26 * 2 ^ 26  ⊢ (x * z + (x * w + y * z) / 67108864) * 2 ^ 52 ≤ (67108864 * x + y) * (67108864 * z + w) ∧ (67108864 * x + y) * (67108864 * z + w) ≤ (x * z + (x * w + y * z) / 67108864 + 2) * 2 ^ 52 -/ lia
  rify at this; /-> this : ↑(mh a b) * 2 ^ 52 ≤ ↑a * ↑b ∧ ↑a * ↑b ≤ (↑(mh a b) + 2) * 2 ^ 52 -/ exact abs_le.2 ⟨ℓ!, ℓ!⟩
theorem sub_near {a b : ℕ} {x e : ℝ} (h : |a-b-x| ≤ e) (p : 0 ≤ x) : |(a-b:ℕ)-x| ≤ e := by
  rcases le_total a b with l | l; swap; /-> l : b ≤ a -/ rwa [Nat.cast_sub l]
  --> l : a ≤ b
  rw [Nat.sub_eq_zero_of_le l, Nat.cast_zero]; rify at l; rw [abs_le] at *; /-> h : -e ≤ ↑a - ↑b - x ∧ ↑a - ↑b - x ≤ e;  l : ↑a ≤ ↑b  ⊢ -e ≤ 0 - x ∧ 0 - x ≤ e -/ exact ⟨ℓ!, ℓ!⟩
theorem off_near {a b c : ℕ} {x r : ℝ} (h : |a-b-x*2^52| ≤ 2^15) (g : |c-r*2^20| ≤ 1) (l : c ≤ 45000000000000) (u : |x| ≤ 2) (v : |x*r| ≤ 5e7) : |off a b c - (2^36+1024*(x*r))| ≤ 1 := by
  have : |(a-b-x*2^52)*c + x*(c-r*2^20)*2^52| ≤ 2e18 := by grw [abs_add_le, abs_mul, abs_mul, abs_mul, h, g, u, Nat.abs_cast, l]; /-> ⊢ 2 ^ 15 * ↑45000000000000 + 2 * 1 * |2 ^ 52| ≤ 2e18 -/ norm_num
  have e : ((a-b)+b)*c = ((b-a)+a)*c := congrArg (·*c) ω!
  have p := mh_near (a-b) c; have q := mh_near (b-a) c; unfold off; clear h g l u; generalize a-b = i, b-a = j at *; generalize mh i c = m, mh j c = n at *
  --> i j : ℕ;  e : (i + b) * c = (j + a) * c;  m n : ℕ;  p : |↑m - ↑i * ↑c / 2 ^ 52| ≤ 2
  --> q : |↑n - ↑j * ↑c / 2 ^ 52| ≤ 2
  --> ⊢ |↑((70368744178176 + m - n) / 1024) - (2 ^ 36 + 1024 * (x * r))| ≤ 1
  rw [abs_le] at *; rify at e; have : n ≤ 2^46+m := by rify; /-> v : -5e7 ≤ x * r ∧ x * r ≤ 5e7;  this : -2e18 ≤ … ∧ (↑a - ↑b - x * 2 ^ 52) * ↑c + x * (↑c - r * 2 ^ 20) * 2 ^ 52 ≤ 2e18;  p : -2 ≤ ↑m - ↑i * ↑c / 2 ^ 52 ∧ ↑m - ↑i * ↑c / 2 ^ 52 ≤ 2;  q : -2 ≤ ↑n - ↑j * ↑c / 2 ^ 52 ∧ ↑n - ↑j * ↑c / 2 ^ 52 ≤ 2;  e : (↑i + ↑b) * ↑c = (↑j + ↑a) * ↑c  ⊢ ↑n ≤ 2 ^ 46 + ↑m -/ linarith
  --> v : -5e7 ≤ x * r ∧ x * r ≤ 5e7;  p : -2 ≤ ↑m - ↑i * ↑c / 2 ^ 52 ∧ ↑m - ↑i * ↑c / 2 ^ 52 ≤ 2
  --> q : -2 ≤ ↑n - ↑j * ↑c / 2 ^ 52 ∧ ↑n - ↑j * ↑c / 2 ^ 52 ≤ 2;  e : (↑i + ↑b) * ↑c = (↑j + ↑a) * ↑c
  --> ⊢ -1 ≤ … ∧ ↑((70368744178176 + m - n) / 1024) - (2 ^ 36 + 1024 * (x * r)) ≤ 1
  generalize k : _/1024 = o; replace k : 1024*o+n ≤ 2^46+512+m ∧ 2^46+m ≤ 1024*o+n+512 := ω!
  --> o : ℕ  ⊢ -1 ≤ ↑o - (2 ^ 36 + 1024 * (x * r)) ∧ ↑o - (2 ^ 36 + 1024 * (x * r)) ≤ 1
  rify at k; /-> k : 1024 * ↑o + ↑n ≤ 2 ^ 46 + 512 + ↑m ∧ 2 ^ 46 + ↑m ≤ 1024 * ↑o + ↑n + 512 -/ exact ⟨ℓ!, ℓ!⟩
variable [HH]
theorem SP1 (y z) : |SP y z| ≤ 1 := SP_eq y z ▸ S_le1 _
theorem dr_le (n a b y) : |fld (zl n a b) (SP y)| ≤ n*VV := by
  induction n generalizing a b with simp [zl, sgn_eq] | succ n ih => grw [abs_add_le, ih, abs_mul, SP1]; simp [abs_of_pos VV0.1]; /-> ih : ∀ (a b : ℕ), |fld (zl n a b) (SP y)| ≤ ↑n * VV  ⊢ VV + ↑n * VV ≤ (↑n + 1) * VV -/ linarith
theorem cvl_le {a l q n} (h : |a| ≤ xe ((l:ℕ) - 1048576)) (k : q ≤ 99) (g : n ≤ 10) (y c0 c1) : |a*dr 0 (zl n c0 c1) y*(1/((q:ℕ)+1))| ≤ xe (cvl l (cvf y n c0 c1) q - 1048576) := by
  have : |dr 0 (zl n c0 c1) y| ≤ 99 := by simp [dr]; grw [dr_le, VV, g]; /-> ⊢ ↑10 * 4.5606 ≤ 99 -/ norm_num
  rw [cvf_eq]; generalize dr 0 _ y = z at *
  --> z : ℝ;  this : |z| ≤ 99  ⊢ |a * z * (1 / (↑q + 1))| ≤ xe (↑(cvl l (plog z) q) - 1048576)
  unfold cvl; grw [abs_mul, abs_mul, h, LI_le k, show |z| ≤ xe ((max (plog z) 4323455642275676160/35184372088832:ℕ) - 131070) from ?_]; /-> ⊢ xe (↑l - 1048576) * xe (↑(max (plog z) 4323455642275676160 / 35184372088832) - 131070) * xe (↑(LI q / 35184372088832) - 131070) ≤ xe (↑(l + max (plog z) 4323455642275676160 / 35184372088832 + LI q / 35184372088832 - 262140) - 1048576) -/ xx
  --> ⊢ |z| ≤ xe (↑(max (plog z) 4323455642275676160 / 35184372088832) - 131070)
  by_cases! s : 1e-30 < |z|; /-> s : 1e-30 < |z| -/ exact (plog_ok _).1.le ((plog_ok _).2 s this) (2^62-3) ν! ω!
  --> s : |z| ≤ 1e-30
  refine le_trans ?_ (xe_le (a := -8192) ω!); grw [s, show xe _ = (exp 1^64)⁻¹ by norm_num [xe, exp_neg], exp_one_lt_d9]; /-> ⊢ 1e-30 ≤ (2.7182818286 ^ 64)⁻¹ -/ norm_num
theorem cfa_ok {z n} (h : z < 2) (g : n ≤ 10) (x a b) : cfa z x n a b ≠ 0 ∧ Ap 1024 64 (cfa z x n a b) ((if n = 0 then 2 else 1)*AV*exp (sgn z VV*dr 0 (zl n a b) x)) := by
  have L := f_LA; by_cases n0 : n = 0
  --> L : 4539628424389459968 < LA1 ∧ 4539628424389459968 < LA2;  n0 : n = 0
  · simp [cfa, n0, zl, dr]; /-> ⊢ ¬LA2 = 0 ∧ Ap 1024 64 LA2 (2 * AV) -/ exact ⟨ω!, (plog_ok _).1.mono ν!⟩
  --> L : 4539628424389459968 < LA1 ∧ 4539628424389459968 < LA2;  n0 : ¬n = 0
  have E : cjv x n a b%2 = 0 := by clear g n0; fun_induction cjv; rfl; simp [flp, PSP, PS3]; /-> h✝ : ¬nc✝ = 0;  ih1✝ : cjv x (nc✝ - 1) c1✝ (c0✝ / 4096) % 2 = 0  ⊢ (long) -/ split_ifs <;> omega
  obtain ⟨u, v⟩ := co_sum (fun y => PSP (pos y) (pos x) 2) (SP x) 2 (-2^52*VV) (cjv.eq_def x) (n := n) (a := a) (b := b) fun p _ => by
    --> p : ℕ × ℂ;  x✝ : p ∈ zl n a b
    --> ⊢ PSP (pos p.1) (pos x) 2 ≤ 288230376151711744 ∧ |↑(PSP (pos p.1) (pos x) 2) - (↑288230376151711744 / 2 + -2 ^ 52 * VV * VV * SP x p.1)| ≤ 2
    rw [show PSP _ _ 2 = 2*fl 57 ((32-VV*VV*SP p.1 x)*2251799813685248) from rfl, SP_symm x, VV]; have := abs_le.1 (SP1 p.1 x)
    --> this : -1 ≤ SP p.1 x ∧ SP p.1 x ≤ 1
    --> ⊢ 2 * fl 57 ((32 - 4.5606 * 4.5606 * SP p.1 x) * 2251799813685248) ≤ 288230376151711744 ∧ |↑(2 * fl 57 ((32 - 4.5606 * 4.5606 * SP p.1 x) * 2251799813685248)) - (↑288230376151711744 / 2 + -2 ^ 52 * 4.5606 * 4.5606 * SP p.1 x)| ≤ 2
    generalize e : (32-_:ℝ)*_ = z; have := abs_le.1 (@fl_near 57 z ℓ! ℓ!); rify; /-> h : z✝ < 2;  z : ℝ;  e : (32 - 4.5606 * 4.5606 * SP p.1 x) * 2251799813685248 = z;  this : -1 ≤ ↑(fl 57 z) - z ∧ ↑(fl 57 z) - z ≤ 1  ⊢ 2 * ↑(fl 57 z) ≤ 288230376151711744 ∧ |2 * ↑(fl 57 z) - (288230376151711744 / 2 + …)| ≤ 2 -/ exact ⟨ℓ!, abs_le.2 ⟨ℓ!, ℓ!⟩⟩
  --> u : cjv x n a b ≤ n * 288230376151711744
  --> v : |↑(cjv x n a b) - (↑(n * 288230376151711744) / 2 + -2 ^ 52 * VV * fld (zl n a b) (SP x))| ≤ ↑n * 2
  obtain ⟨l, k, e⟩ := (plog_ok AV).1 (show LA1 ≠ 0 from ω!)
  --> l : ℝ;  k : |l| ≤ 3;  e : AV = (-1) ^ plog AV * rexp ((↑(plog AV) + l) / 2 ^ 52 - 1024)
  obtain ⟨p, q, r⟩ : cfa z x n a b ≠ 0 ∧ cfa z x n a b%2 = LA1%2 ∧ (cfa z x n a b:ℤ) = LA1 + (-1)^z*(cjv x n a b - n*2^57) := by interval_cases z <;> simp [cfa, n0] <;> omega
  generalize f : (cjv x n a b:ℝ) - _ = w at v
  --> w : ℝ
  --> f : ↑(cjv x n a b) - (↑(n * 288230376151711744) / 2 + -2 ^ 52 * VV * fld (zl n a b) (SP x)) = w
  --> v : |w| ≤ ↑n * 2
  refine ⟨p, fun _ => ⟨l - (-1)^z*w, by grw [abs_sub, abs_mul, k, v, g]; norm_num, ?_⟩⟩
  --> ⊢ (if n = 0 then 2 else 1) * AV * rexp (sgn z VV * dr 0 (zl n a b) x) = (-1) ^ cfa z x n a b * rexp ((↑(cfa z x n a b) + (l - (-1) ^ z * w)) / 2 ^ 52 - 1024)
  rify at r; rw [if_neg n0, one_mul, e, ← LA1, mul_assoc, ← exp_add, r, ← f]; congr 1
  --> ⊢ (-1) ^ LA1 = (-1) ^ cfa z x n a b
  rw [neg_one_pow_eq_pow_mod_two, ← q, ← neg_one_pow_eq_pow_mod_two]; simp [sgn_eq, dr]; /-> ⊢ (↑LA1 + l) / 2 ^ 52 - 1024 + -((-1) ^ z * VV * fld (zl n a b) (SP x)) = (↑LA1 + (-1) ^ z * (↑(cjv x n a b) - ↑n * 2 ^ 57) + (l - (-1) ^ z * (↑(cjv x n a b) - (↑n * 288230376151711744 / 2 + -(2 ^ 52 * VV * fld (zl n a b) (SP x)))))) / 2 ^ 52 - 1024 -/ ring
theorem Om_le {t y z} (a : Lv t y) (b : Lv t z) : |Om t y z| ≤ sg t y*sg t z := by
  have H (r s : ℝ) : 0 ≤ Qf t [(y,r), (z,s)] := by
    have := (EB0 ..).trans (EB_le (z := [(y,r), (z,s)]) a.2.2 (by simp; omega)); /-> this : 0 ≤ ((Bil Sf) (uv Complex.re [(y, ↑r), (z, ↑s)])) (uv Complex.re [(y, ↑r), (z, ↑s)]) - ∑ i ∈ range t, fld [(y, ↑r), (z, ↑s)] (WW i) ^ 2 -/ exact add_nonneg π! (by simp)
  have u := H (sg t z) (sg t y); have v := H (sg t z) (-sg t y); simp [Qf_cons] at u v; simp [Qf] at u v
  --> u : 0 ≤ sg t y ^ 2 * OD z t / 2 + sg t z ^ 2 * OD y t / 2 + sg t z * (sg t y * Om t y z)
  --> v : sg t z * (sg t y * Om t y z) ≤ sg t y ^ 2 * OD z t / 2 + sg t z ^ 2 * OD y t / 2
  grw [(TY_ok a).1, (TY_ok b).1] at u v; rw [abs_le]; /-> u : 0 ≤ sg t y ^ 2 * sg t z ^ 2 / 2 + sg t z ^ 2 * sg t y ^ 2 / 2 + sg t z * (sg t y * Om t y z);  v : sg t z * (sg t y * Om t y z) ≤ sg t y ^ 2 * sg t z ^ 2 / 2 + sg t z ^ 2 * sg t y ^ 2 / 2  ⊢ -(sg t y * sg t z) ≤ Om t y z ∧ Om t y z ≤ sg t y * sg t z -/ constructor <;> exact le_of_mul_le_mul_left ℓ! (mul_pos (sg0 t y) (sg0 t z))
theorem SI_near (y z) : |SI y z - (2+SP y z)*4503599627370496| ≤ 1 := have := abs_le.1 (SP1 y z); @fl_near 54 ((2+SP y z)*4503599627370496) ℓ! ℓ!
theorem sg1 (t y) : sg t y ≤ 1 := by simp [sg, SG, neg_div]; /-> ⊢ 0 ≤ ↑(TY (t * 2056 + y) % 16384) / 1024 -/ positivity
theorem Om1 {t y z} (a : Lv t y) (b : Lv t z) : |Om t y z| ≤ sg t y := (Om_le a b).trans (mul_le_of_le_one_right π! (sg1 ..))
theorem oi_near {t y z} (a : Lv t y) (b : Lv t z) : |oi t y z - (2+Om t y z)*2^52| ≤ 8*(t:ℝ) := by
  wlog l : z ≤ y; /-> this : ∀ [inst : HH] {t y z : ℕ}, tA ≤ y ∧ y < t ∧ t ≤ tB → tA ≤ z ∧ z < t ∧ t ≤ tB → z ≤ y → |↑(oi t y z) - (2 + Om t y z) * 2 ^ 52| ≤ 8 * ↑t;  l : ¬z ≤ y -/ (rw [oi, max_comm, min_comm, Om_symm]; /-> ⊢ |↑(oj (t - max z y) (max z y) (min z y)) - (2 + Om t z y) * 2 ^ 52| ≤ 8 * ↑t -/ exact this b a ω!)
  --> l : z ≤ y
  have A (a b) : ws y z y a + ws y z (y+a) b = ws y z y (a+b) := by simp only [ws, sum_range_add, add_assoc]
  have B (k) (h : y+32*k ≤ T1) : ∑ k ∈ range k, OB y z k = ws y z y (32*k) := by
    induction k with | zero => rfl | succ k ih => rw [sum_range_succ, ih ω!, OB, if_neg ω!, A, mul_add_one]
  have W (i) (h : i < T1) : |wq y z i - (4503599627370504+Wt y i*Wt z i*2^52)| ≤ 5 := by
    obtain ⟨p, q⟩ := f_IS.2 y δ! i h; obtain ⟨r, s⟩ := f_IS.2 z δ! i h
    --> p : |Wt y i| ≤ 1;  q : |↑(WI y i) - (1 + Wt y i) * 4503599627370496| ≤ 1;  r : |Wt z i| ≤ 1
    --> s : |↑(WI z i) - (1 + Wt z i) * 4503599627370496| ≤ 1
    have M {a b : ℝ} (h : |a| ≤ 1) (g : |b| ≤ 1) := abs_le.1 ((abs_mul a b).trans_le (mul_le_one₀ h π! g))
    --> M : ∀ {a b : ℝ}, |a| ≤ 1 → |b| ≤ 1 → -1 ≤ a * b ∧ a * b ≤ 1
    have := M p r; have := M p s; have := M q r; have := M q s; have := abs_le.1 (mh_near (WI y i) (WI z i))
    --> this✝³ : -1 ≤ Wt y i * Wt z i ∧ Wt y i * Wt z i ≤ 1
    --> this✝² : -1 ≤ Wt y i * (↑(WI z i) - (1 + Wt z i) * 4503599627370496) ∧ Wt y i * (↑(WI z i) - (1 + Wt z i) * 4503599627370496) ≤ 1
    --> this✝¹ : -1 ≤ (↑(WI y i) - (1 + Wt y i) * 4503599627370496) * Wt z i ∧ (↑(WI y i) - (1 + Wt y i) * 4503599627370496) * Wt z i ≤ 1
    --> this✝ : -1 ≤ (↑(WI y i) - (1 + Wt y i) * 4503599627370496) * (↑(WI z i) - (1 + Wt z i) * 4503599627370496) ∧ (↑(WI y i) - (1 + Wt y i) * 4503599627370496) * (↑(WI z i) - (1 + Wt z i) * 4503599627370496) ≤ 1
    --> this : -2 ≤ ↑(mh (WI y i) (WI z i)) - ↑(WI y i) * ↑(WI z i) / 2 ^ 52 ∧ ↑(mh (WI y i) (WI z i)) - ↑(WI y i) * ↑(WI z i) / 2 ^ 52 ≤ 2
    rw [show wq y z i = mh (WI y i) (WI z i)+9007199254741000-(WI y i+WI z i) by krfl wq]; /-> ⊢ |↑(mh (WI y i) (WI z i) + 9007199254741000 - (WI y i + WI z i)) - …| ≤ 5 -/ exact sub_near (by push_cast; exact abs_le.2 ⟨ℓ!, ℓ!⟩) ℓ!
  replace W := abs_le.1 ((abs_sum_le_sum_abs _ (range (t-y))).trans (sum_le_sum fun i k => W (y+i) (have := mem_range.1 k; δ!)))
  --> W : -∑ i ∈ range (t - y), 5 ≤ ∑ i ∈ range (t - y), (↑(wq y z (y + i)) - (4503599627370504 + Wt y (y + i) * Wt z (y + i) * 2 ^ 52)) ∧ ∑ i ∈ range (t - y), (↑(wq y z (y + i)) - (4503599627370504 + Wt y (y + i) * Wt z (y + i) * 2 ^ 52)) ≤ ∑ i ∈ range (t - y), 5
  rw [oi, max_eq_left l, min_eq_right l, oj, B _ δ!, A, Nat.div_add_mod]; refine sub_near ?_ (by linarith [abs_le.1 (Om1 a b), sg1 t y])
  --> ⊢ |↑(SI y z + (t - y) * 4503599627370504) - ↑(ws y z y (t - y)) - (2 + Om t y z) * 2 ^ 52| ≤ 8 * ↑t
  have := abs_le.1 (SI_near y z); have k : 1+5*(t-y) ≤ 8*t := ω!
  --> this : -1 ≤ ↑(SI y z) - (2 + SP y z) * 4503599627370496 ∧ ↑(SI y z) - (2 + SP y z) * 4503599627370496 ≤ 1
  simp only [Om, max_eq_left l, ws, sum_sub_distrib, sum_add_distrib, ← sum_mul, sum_const, card_range, nsmul_eq_mul] at W ⊢; rify at k ⊢; exact abs_le.2 ⟨ℓ!, ℓ!⟩
theorem pcs_near {t y z} (a : Lv t y) (b : Lv t z) : |pcs t y z 3 - (2^36+1024*(Om t y z*VV^2))| ≤ 1 ∧
    |pcs t y z 0 - (2^36+1024*((Om t y z-SP y z)*(VV/sg t y)))| ≤ 1 ∧ |pcq t y z 0 9007199254740992 - (2^36+1024*((0-SP y z)*(VV/sg t y)))| ≤ 1 := by
  have o := (oi_near a b).trans (c := 16384) (by grw [show t ≤ 2048 from δ!]; norm_num); have O := (Om1 a b).trans (sg1 ..)
  --> o : |↑(oi t y z) - (2 + Om t y z) * 2 ^ 52| ≤ 16384;  O : |Om t y z| ≤ 1
  have H {o : ℕ} {x : ℝ} (h : |o - (2+x)*2^52| ≤ 16384) (g : |x| ≤ sg t y) : |pcq t y z 0 o - (2^36+1024*((x-SP y z)*(VV/sg t y)))| ≤ 1 := by
    obtain ⟨-, u, v⟩ := f_IS.1 (TY (t*2056+y)%16384) ω!; have := sg0 t y; have := VV0.1; rw [← sg] at u
    --> u : |↑(IV (TY (t * 2056 + y) % 16384)) - 1048576 * VV / sg t y| ≤ 1
    --> v : IV (TY (t * 2056 + y) % 16384) ≤ 45000000000000;  this✝ : 0 < sg t y;  this : 0 < VV
    rw [pcq, if_neg ν!]; refine off_near (have := abs_le.1 h; have := abs_le.1 (SI_near y z); abs_le.2 ⟨ℓ!, ℓ!⟩) (by convert u using 3; ring) v (by grw [abs_sub, g, sg1, SP1]; norm_num) ?_
    --> ⊢ |(x - SP y z) * (VV / sg t y)| ≤ 5e7
    grw [abs_mul, abs_sub, g, SP1, abs_of_pos π!, add_mul, mul_div_cancel₀ _ π!]; rw [abs_le, mul_div_assoc, VV] at u; rify at v; rw [VV]; /-> u : -1 ≤ ↑(IV (TY (t * 2056 + y) % 16384)) - 1048576 * (4.5606 / sg t y) ∧ ↑(IV (TY (t * 2056 + y) % 16384)) - 1048576 * (4.5606 / sg t y) ≤ 1;  v : ↑(IV (TY (t * 2056 + y) % 16384)) ≤ 45000000000000  ⊢ 4.5606 + 1 * (4.5606 / sg t y) ≤ 5e7 -/ linarith
  unfold pcs; refine ⟨?_, H o (Om1 a b), H ν! (by simp [(sg0 ..).le])⟩; rw [pcq, if_pos rfl, VV]
  --> ⊢ |↑(off (oi t y z) 9007199254740992 21809408) - (2 ^ 36 + 1024 * (Om t y z * 4.5606 ^ 2))| ≤ 1
  exact off_near (by push_cast; rw [abs_le] at o ⊢; exact ⟨ℓ!, ℓ!⟩) ν! ν! ℓ! (by grw [abs_mul, O]; /-> ⊢ 1 * |4.5606 ^ 2| ≤ 5e7 -/ norm_num)
theorem PR_eq {t y z} (a : Lv t y) (b : Lv t z) : (if t < TC then PR (pix t y z) else prs t y z)%2048 = prs t y z ∧ ∀ k, pc0 t y z k = if k = 3 then pcs t y z 3 else pcs t y z 0 := by
  have l : prs t y z ≤ 1024 := by rw [prs, prq]; /-> ⊢ min 1024 (((ad (oi t y z) 9007199254740992 + 8 * t) * IS (TY (t * 2056 + y) % 16384) / 1048576 + 1) * IS (TY (t * 2056 + z) % 16384) / 4398046511104 + 1) ≤ 1024 -/ exact min_le_left ..
  unfold pc0; by_cases! h : TC ≤ t; /-> h : TC ≤ t  ⊢ … ∧ ∀ (k : ℕ), (if TC ≤ t then pcs t y z k else if k = 3 then PR (pix t y z) / 2048 % 65536 + 68719443968 else PR (pix t y z) / 134217728) = … -/ (simp only [if_pos h, if_neg h.not_gt, pcs, pcq, Nat.reduceEqDiff, if_true, if_false, implies_true, and_true]; /-> ⊢ prs t y z % 2048 = prs t y z -/ omega)
  --> h : t < TC
  --> ⊢ … ∧ ∀ (k : ℕ), (if TC ≤ t then pcs t y z k else if k = 3 then PR (pix t y z) / 2048 % 65536 + 68719443968 else PR (pix t y z) / 134217728) = …
  have : 68719443968 ≤ pcs t y z 3 ∧ pcs t y z 3 < 2^36+2^15 := by
    have u := abs_le.1 (pcs_near a b).1; have := abs_le.1 ((Om1 a b).trans (sg1 ..)); rw [VV] at u; rify; /-> u : -1 ≤ ↑(pcs t y z 3) - (2 ^ 36 + 1024 * (Om t y z * 4.5606 ^ 2)) ∧ ↑(pcs t y z 3) - (2 ^ 36 + 1024 * (Om t y z * 4.5606 ^ 2)) ≤ 1;  this : -1 ≤ Om t y z ∧ Om t y z ≤ 1  ⊢ 68719443968 ≤ ↑(pcs t y z 3) ∧ ↑(pcs t y z 3) < 2 ^ 36 + 2 ^ 15 -/ exact ⟨ℓ!, ℓ!⟩
  have e : PR (pix t y z) = prs t y z + (pcs t y z 3-68719443968)*2048 + pcs t y z 0*134217728 := by
    rw [PR, ((f_PR t h y ω! z ω!).resolve_left δ!).resolve_left δ!, prv]; /-> ⊢ prw (((t * 2048 + y) * 2048 + z) / 4194304) (((t * 2048 + y) * 2048 + z) / 2048 % 2048) (((t * 2048 + y) * 2048 + z) % 2048) = … -/ exact .trans (b := prw t y z) (by congr 1 <;> exact δ!) (by krfl prw prs pcs)
  simp only [if_pos h, if_neg h.not_ge]; /-> ⊢ PR (pix t y z) % 2048 = prs t y z ∧ ∀ (k : ℕ), (if k = 3 then … else PR (pix t y z) / 134217728) = … -/ exact ⟨ω!, fun k => by split <;> omega⟩
theorem prx_eq {t y e} (a : Lv t y) (b : Lv t (eY e)) : prx t y e = prs t y (eY e)*(e/268435456%512) := by rw [← (PR_eq a b).1]; /-> ⊢ prx t y e = (if t < TC then PR (pix t y (e / 131072 % 2048)) else prs t y (e / 131072 % 2048)) % 2048 * (e / 268435456 % 512) -/ krfl prx
theorem prx_le {t y e} (a : Lv t y) (b : Lv t (eY e)) : prx t y e ≤ 1024*512 ∧ (e/268435456%512:ℕ)/64*|Om t y (eY e)|/sg t (eY e) ≤ prx t y e/65536*sg t y := by
  rw [prx_eq a b]; generalize eY e = z at *; have := sg0 t y; have := sg0 t z; generalize g : prs .. = p; rw [prs, prq] at g
  --> z : ℕ;  b : tA ≤ z ∧ z < t ∧ t ≤ tB;  this✝ : 0 < sg t y;  this : 0 < sg t z;  p : ℕ
  --> g : min 1024 (((ad (oi t y z) 9007199254740992 + 8 * t) * IS (TY (t * 2056 + y) % 16384) / 1048576 + 1) * IS (TY (t * 2056 + z) % 16384) / 4398046511104 + 1) = p
  --> ⊢ p * (e / 268435456 % 512) ≤ 1024 * 512 ∧ ↑(e / 268435456 % 512) / 64 * |Om t y z| / sg t z ≤ ↑(p * (e / 268435456 % 512)) / 65536 * sg t y
  suffices h : 1024*|Om t y z| ≤ p*(sg t y*sg t z) from ⟨Nat.mul_le_mul (g ▸ min_le_left ..) (Nat.mod_lt _ ν!).le, by push_cast; rw [div_le_iff₀ π!]; /-> h : 1024 * |Om t y z| ≤ ↑p * (sg t y * sg t z)  ⊢ ↑(e / 268435456 % 512) / 64 * |Om t y z| ≤ ↑p * ↑(e / 268435456 % 512) / 65536 * sg t y * sg t z -/ linear_combination (e/268435456%512:ℕ)/65536*h⟩
  --> ⊢ 1024 * |Om t y z| ≤ ↑p * (sg t y * sg t z)
  rw [← g, min_def]; split; /-> h✝ : 1024 ≤ ((ad (oi t y z) 9007199254740992 + 8 * t) * IS (TY (t * 2056 + y) % 16384) / 1048576 + 1) * IS (TY (t * 2056 + z) % 16384) / 4398046511104 + 1  ⊢ 1024 * |Om t y z| ≤ ↑1024 * (sg t y * sg t z) -/ (grw [Om_le a b]; /-> ⊢ 1024 * (sg t y * sg t z) ≤ ↑1024 * (sg t y * sg t z) -/ simp)
  --> h✝ : ¬1024 ≤ ((ad (oi t y z) 9007199254740992 + 8 * t) * IS (TY (t * 2056 + y) % 16384) / 1048576 + 1) * IS (TY (t * 2056 + z) % 16384) / 4398046511104 + 1
  --> ⊢ 1024 * |Om t y z| ≤ ↑(((ad (oi t y z) 9007199254740992 + 8 * t) * IS (TY (t * 2056 + y) % 16384) / 1048576 + 1) * IS (TY (t * 2056 + z) % 16384) / 4398046511104 + 1) * (sg t y * sg t z)
  have D (a b : ℕ) : (a/b:ℝ) ≤ (a/b+1:ℕ) := by simpa [Nat.floor_div_eq_div] using (Nat.lt_floor_add_one (a/b:ℝ)).le
  have S (y) : 1024/sg t y ≤ IS (TY (t*2056+y)%16384) := (div_le_iff₀ π!).2 (f_IS.1 _ (Nat.mod_lt _ ν!)).1
  have O : (|Om t y z*2^52|:ℝ) ≤ (ad (oi t y z) 9007199254740992+8*t:ℕ) := by push_cast [ad_eq, Nat.cast_natAbs]; grw [← oi_near a b, ← abs_sub]; ring_nf; /-> ⊢ |Om t y z * 4503599627370496| ≤ |Om t y z * 4503599627370496| -/ rfl
  grw [← D, Nat.cast_mul, ← D, Nat.cast_mul, ← S, ← S, ← O, abs_mul]; norm_num; field_simp; /-> ⊢ |Om t y z| * 1048576 * 4398046511104 ≤ 1024 * |Om t y z| * 4503599627370496 -/ linarith
theorem pc_near {t y z} (a : Lv t y) (b : Lv t z) (k) : pc t y z k ≤ 137438953472 ∧ |pc t y z k - ((137438953472:ℕ)/2 + 1024*VV*pf t y k z)| ≤ 2 := by
  obtain ⟨-, u, v⟩ := f_IS.1 (TY (t*2056+y)%16384) ω!; rw [← sg] at u; rify at v; have s := sg0 t y
  --> u : |↑(IV (TY (t * 2056 + y) % 16384)) - 1048576 * VV / sg t y| ≤ 1
  --> v : ↑(IV (TY (t * 2056 + y) % 16384)) ≤ 45000000000000;  s : 0 < sg t y
  have p : |Om t y z/sg t y| ≤ 1 ∧ |SP y z/sg t y| ≤ 1/sg t y ∧ |Om t y z| ≤ 1 := by simp only [abs_div, abs_of_pos s]; grw [Om1 a b, SP1]; /-> ⊢ sg t y / sg t y ≤ 1 ∧ 1 / sg t y ≤ 1 / sg t y ∧ sg t y ≤ 1 -/ simp [s.ne', sg1]
  have q := pcs_near a b; refine (and_iff_right_of_imp fun h => ?_).2 ?_
  --> q : |↑(pcs t y z 3) - (2 ^ 36 + 1024 * (Om t y z * VV ^ 2))| ≤ 1 ∧ |↑(pcs t y z 0) - (2 ^ 36 + 1024 * ((Om t y z - SP y z) * (VV / sg t y)))| ≤ 1 ∧ |↑(pcq t y z 0 9007199254740992) - (2 ^ 36 + 1024 * ((0 - SP y z) * (VV / sg t y)))| ≤ 1
  --> h : |↑(pc t y z k) - (↑137438953472 / 2 + 1024 * VV * pf t y k z)| ≤ 2  ⊢ pc t y z k ≤ 137438953472
  · rify; simp only [abs_le, VV, pf, div_eq_mul_inv] at h p u; split_ifs at h <;> push_cast at h <;> linarith
  --> q : |↑(pcs t y z 3) - (2 ^ 36 + 1024 * (Om t y z * VV ^ 2))| ≤ 1 ∧ |↑(pcs t y z 0) - (2 ^ 36 + 1024 * ((Om t y z - SP y z) * (VV / sg t y)))| ≤ 1 ∧ |↑(pcq t y z 0 9007199254740992) - (2 ^ 36 + 1024 * ((0 - SP y z) * (VV / sg t y)))| ≤ 1
  --> ⊢ |↑(pc t y z k) - (↑137438953472 / 2 + 1024 * VV * pf t y k z)| ≤ 2
  simp only [pc, (PR_eq a b).2, pf, Nat.reduceEqDiff, if_false]; split_ifs; omega; apply sub_near
  --> h✝¹ : k = 1;  h✝ : ¬k = 3
  --> ⊢ |↑(pcs t y z 0 + 68719476736) - ↑(pcq t y z 0 9007199254740992) - (↑137438953472 / 2 + 1024 * VV * ((Om t y z - 0) / sg t y))| ≤ 2
  all_goals simp only [abs_le, VV, div_eq_mul_inv] at p q u ⊢; push_cast; and_intros <;> linarith
theorem csm_ok {t y n a b} (h : ∀ p ∈ zl n a b, Lv t p.1) (l : Lv t y) (k) : csm t y k n a b ≤ n*137438953472 ∧ |csm t y k n a b - ((n*137438953472:ℕ)/2 + 1024*fld (zl n a b) (pf t y k))| ≤ n*2 :=
  co_sum (pc t y · k) _ _ _ (fun n a b => (csm.eq_def t y k n a b).trans (by krfl)) fun p g => pc_near l (h p g) k
theorem cqf_ok {t n a b} (h : ∀ p ∈ zl n a b, Lv t p.1) (A) : Pf t (PS t (zl n a b) A 0) (ez (zl n a b)) (xe (cqf t n a b)) := by
  refine (Pf0 h A).mono rfl (exp_le_exp.2 ?_); rw [Qf_zl, cqf]; split_ifs with z; /-> z : n = 0  ⊢ (fld (zl n a b) fun y => fld (zl n a b) (Om t y)) / 2 ≤ ↑↑0 / 128 -/ simp [z, zl]
  --> z : ¬n = 0
  --> ⊢ (fld (zl n a b) fun y => fld (zl n a b) (Om t y)) / 2 ≤ ↑↑((cqs t n a b n a b + 15 - n * n * 68719476734) / 16) / 128
  have := neg_le_of_abs_le (co_sum (csm t · 3 n a b) (fun y => fld (zl n a b) (Om t y)) (n*2) 1024 (cqs.eq_def t n a b) fun p g => by simpa only [fld_pf, if_true, mul_assoc] using csm_ok h (h p g) 3).2
  --> this : -(↑n * (↑n * 2)) ≤ ↑(cqs t n a b n a b) - (↑(n * (n * 137438953472)) / 2 + 1024 * fld (zl n a b) fun y => fld (zl n a b) (Om t y))
  generalize e : _/16 = c; have : cqs t n a b n a b ≤ 16*c + n*n*68719476734 := ω!
  --> c : ℕ;  e : (cqs t n a b n a b + 15 - n * n * 68719476734) / 16 = c
  --> ⊢ (fld (zl n a b) fun y => fld (zl n a b) (Om t y)) / 2 ≤ ↑↑c / 128
  rify at *; /-> h : ∀ p ∈ zl n a b, ↑tA ≤ ↑p.1 ∧ ↑p.1 < ↑t ∧ ↑t ≤ ↑tB;  z : ¬↑n = 0;  this✝ : -(↑n * (↑n * 2)) ≤ ↑(cqs t n a b n a b) - (↑n * (↑n * 137438953472) / 2 + …);  e : ↑(↑(cqs t n a b n a b + 15 - n * n * 68719476734) / 16) = ↑c;  this : ↑(cqs t n a b n a b) ≤ 16 * ↑c + ↑n * ↑n * 68719476734  ⊢ (fld (zl n a b) fun y => fld (zl n a b) (Om t y)) / 2 ≤ ↑c / 128 -/ linarith
theorem shf_ok {t y n a b k} (h : ∀ p ∈ zl n a b, Lv t p.1) (l : Lv t y) (g : k ≠ 3) : shf t y k n a b ≤ n*2^43 ∧ |fld (zl n a b) (Om t y) + dr k (zl n a b) y| ≤ shf t y k n a b/65536*sg t y := by
  rw [shf]; split_ifs with z; /-> z : n = 0  ⊢ 0 ≤ n * 2 ^ 43 ∧ |fld (zl n a b) (Om t y) + dr k (zl n a b) y| ≤ ↑0 / 65536 * sg t y -/ simp [z, zl, dr]
  --> z : ¬n = 0
  --> ⊢ 64 * (ad (csm t y k n a b) (n * 68719476736) + 2 * n) ≤ n * 2 ^ 43 ∧ … ≤ ↑(64 * (ad (csm t y k n a b) (n * 68719476736) + 2 * n)) / 65536 * sg t y
  obtain ⟨u, v⟩ := csm_ok h l k; refine ⟨by unfold ad; omega, ?_⟩
  --> u : csm t y k n a b ≤ n * 137438953472
  --> v : |↑(csm t y k n a b) - (↑(n * 137438953472) / 2 + 1024 * fld (zl n a b) (pf t y k))| ≤ ↑n * 2
  --> ⊢ |fld (zl n a b) (Om t y) + dr k (zl n a b) y| ≤ ↑(64 * (ad (csm t y k n a b) (n * 68719476736) + 2 * n)) / 65536 * sg t y
  rw [fld_pf, if_neg g, abs_le] at v; rw [← div_le_iff₀ (sg0 ..), ← abs_of_pos (sg0 ..), ← abs_div]; simp [Nat.cast_natAbs] at v ⊢
  --> v : ↑n * 137438953472 / 2 + 1024 * ((fld (zl n a b) (Om t y) + dr k (zl n a b) y) / sg t y) ≤ ↑(csm t y k n a b) + ↑n * 2 ∧ ↑(csm t y k n a b) ≤ ↑n * 2 + (↑n * 137438953472 / 2 + 1024 * ((fld (zl n a b) (Om t y) + dr k (zl n a b) y) / sg t y))
  --> ⊢ |(fld (zl n a b) (Om t y) + dr k (zl n a b) y) / sg t y| ≤ 64 * (|↑(csm t y k n a b) - ↑n * 68719476736| + 2 * ↑n) / 65536
  have := abs_le.1 (le_refl |(csm t y k n a b:ℝ) - n*68719476736|); /-> this : -|↑(csm t y k n a b) - ↑n * 68719476736| ≤ ↑(csm t y k n a b) - ↑n * 68719476736 ∧ ↑(csm t y k n a b) - ↑n * 68719476736 ≤ |↑(csm t y k n a b) - ↑n * 68719476736| -/ exact abs_le.2 ⟨ℓ!, ℓ!⟩
theorem field_le {t y n a b k s B} {A : ℕ → ℕ} (h : ∀ p ∈ zl n a b, Lv t p.1) (H : ∀ i < s, Lv t (eY (A i))) (l : Lv t y) (g : k ≠ 3 ∧ n ≤ 11 ∧ s ≤ 31) (e : shf t y k n a b + ∑ i ∈ range s, prx t y (A i) = B) :
    B < 2^50 ∧ |fld (zl n a b) (Om t y) + dr k (zl n a b) y| + rad t s A (Om t y) ≤ B/65536*sg t y := by
  obtain ⟨u, v⟩ := shf_ok h l g.1; have P (i k) := prx_le l (H i (mem_range.1 k))
  --> u : shf t y k n a b ≤ n * 2 ^ 43
  --> v : |fld (zl n a b) (Om t y) + dr k (zl n a b) y| ≤ ↑(shf t y k n a b) / 65536 * sg t y
  --> P : ∀ i ∈ range s, prx t y (A i) ≤ 1024 * 512 ∧ ↑(A i / 268435456 % 512) / 64 * |Om t y (A i / 131072 % 2048)| / sg t (A i / 131072 % 2048) ≤ ↑(prx t y (A i)) / 65536 * sg t y
  have := sum_le_card_nsmul _ _ _ fun i k => (P i k).1; simp at this
  --> this : ∑ i ∈ range s, prx t y (A i) ≤ s * 524288
  refine ⟨ω!, ?_⟩; grw [← e, v, rad, sum_le_sum fun i k => (P i k).2]; /-> ⊢ ↑(shf t y k n a b) / 65536 * sg t y + ∑ i ∈ range s, ↑(prx t y (A i)) / 65536 * sg t y ≤ ↑(shf t y k n a b + ∑ i ∈ range s, prx t y (A i)) / 65536 * sg t y -/ simp [add_div, add_mul, sum_div, sum_mul]
theorem field_ok {t y n a b k s B} {A : ℕ → ℕ} (h : ∀ p ∈ zl n a b, Lv t p.1) (H : ∀ i < s, Lv t (eY (A i))) (l : Lv t y) (g : k ≠ 3 ∧ n ≤ 11 ∧ s ≤ 31) (e : bin (shf t y k n a b + ∑ i ∈ range s, prx t y (A i)) = B) :
    B < 832 ∧ |fld (zl n a b) (Om t y) + dr k (zl n a b) y| + rad t s A (Om t y) ≤ BV B/65536*sg t y := by
  obtain ⟨u, v⟩ := field_le h H l g rfl; obtain ⟨x, y⟩ := e ▸ bin_ok u; exact ⟨x, by grw [← y, v]⟩
def St (t c P Q e) := ∃ u : ℕ, u + TY (t*2056+eY e)/262144%1024 ≤ e%2048+768 ∧ ∀ m ≤ eN e, ∀ w {G z}, Pf t P G z →
  Pf t Q (G*tm c w (eY e) (eN e) m) (xe ((e/17592186044416:ℕ) - 147456 - DL (eN e) m)*((|w|/sg t (eY e)*xe (4*u-2560))^m/m.factorial)*z)
theorem site_ok {t K i c e sh be} {A : ℕ → ℕ} (l : Lv t (eY e)) (E : A i = site (TY (t*2056+eY e)) e (sh+be)) (h : sh+be < 2^50 ∧ |fld K (Om t (eY e)) + c (eY e)| + rad t i A (Om t (eY e)) ≤ (sh+be:ℕ)/65536*sg t (eY e)) :
    (eY (A i) = eY e ∧ eN (A i) = eN e) ∧ St t c (PS t K A i) (PS t K A (i+1)) (A i) := by
  obtain ⟨-, -, N, -⟩ := TY_ok l; have P : sg t (eY e)^(eN e) ≤ _ := SG_pow ..
  --> N : NN (e / 131072 % 2048) (t + 1) ≤ 4096 * SV (TY (t * 2056 + e / 131072 % 2048) / 16384 % 16) * sg t (e / 131072 % 2048)
  --> P : sg t (e / 131072 % 2048) ^ (e / 2048 % 64) ≤ xe (-↑(e / 2048 % 64 * (TY (t * 2056 + e / 131072 % 2048) % 16384) / 8))
  have S := stu_ok (TY (t*2056+eY e)) e h.1
  --> S : SU (e / 2048 % 64) (TY (t * 2056 + e / 131072 % 2048) / 16384 % 16) (stu (TY (t * 2056 + e / 131072 % 2048)) e (sh + be)) ↑(sh + be)
  have : eN e*(TY (t*2056+eY e)%16384) ≤ 63*16384 := Nat.mul_le_mul ω! ω!
  rw [site, swd] at E; generalize stu .. = u at E S; generalize ht : TY _ = ty, sh+be = b at *; generalize eN e*(ty%16384) = d at *
  --> u ty b : ℕ;  ht : TY (t * 2056 + e / 131072 % 2048) = ty
  --> h : b < 2 ^ 50 ∧ … ≤ ↑b / 65536 * sg t (e / 131072 % 2048)
  --> N : NN (e / 131072 % 2048) (t + 1) ≤ 4096 * SV (ty / 16384 % 16) * sg t (e / 131072 % 2048)
  --> S : SU (e / 2048 % 64) (ty / 16384 % 16) u ↑b;  d : ℕ
  --> P : sg t (e / 131072 % 2048) ^ (e / 2048 % 64) ≤ xe (-↑(d / 8));  this : d ≤ 63 * 16384
  --> E : A i = (u / 268435456 - d / 8 * 65536) * 268435456 + e / 2048 % 131072 * 2048 + (u % 1024 + ty / 262144 % 1024 - 768)
  obtain ⟨s1, S⟩ := S
  --> s1 : 2269814212194729984 ≤ u
  --> S : ∀ m ≤ e / 2048 % 64, SO (e / 2048 % 64 - m) (↑(u / 268435456 % 512) / 64) 1 (↑b / 65536) (SV (ty / 16384 % 16)) (xe (↑(u / 17592186044416) - 147456 - ↑(DL (e / 2048 % 64) m) + ↑m * (4 * ↑(u % 1024) - 2560)))
  generalize hv : u/268435456 - _ = v at E
  --> v : ℕ;  hv : u / 268435456 - d / 8 * 65536 = v
  --> E : A i = v * 268435456 + e / 2048 % 131072 * 2048 + (u % 1024 + ty / 262144 % 1024 - 768)
  replace hv : v/65536 + d/8 = u/17592186044416 ∧ v%512 = u/268435456%512 := by clear * - hv s1 this; omega
  replace E : A i/268435456 = v ∧ A i/2048%131072 = e/2048%131072 ∧ u%1024 + ty/262144%1024 ≤ A i%2048+768 := by clear * - E; omega
  have Y : eY (A i) = eY e ∧ eN (A i) = eN e := by replace E := E.2.1; clear * - E; /-> E : A i / 2048 % 131072 = e / 2048 % 131072 -/ omega
  refine ⟨Y, u%1024, ?_⟩; rw [Y.1, Y.2, ht]; refine ⟨E.2.2, fun m k w G z p => ?_⟩
  --> m : ℕ;  k : m ≤ e / 2048 % 64;  w : ℝ;  G : Ob;  z : ℝ;  p : Pf t (PS t K A i) G z
  --> ⊢ Pf t (PS t K A (i + 1)) (G * tm c w (e / 131072 % 2048) (e / 2048 % 64) m) (xe (↑(A i / 17592186044416) - 147456 - ↑(DL (e / 2048 % 64) m)) * ((|w| / sg t (e / 131072 % 2048) * xe (4 * ↑(u % 1024) - 2560)) ^ m / ↑m.factorial) * z)
  replace S := S m k; have := sg0 t (eY e); have := p.1
  --> S : SO (e / 2048 % 64 - m) (↑(u / 268435456 % 512) / 64) 1 (↑b / 65536) (SV (ty / 16384 % 16)) (xe (↑(u / 17592186044416) - 147456 - ↑(DL (e / 2048 % 64) m) + ↑m * (4 * ↑(u % 1024) - 2560)))
  --> this✝ : 0 < sg t (e / 131072 % 2048);  this : 0 ≤ z
  refine ((p.step Y.1 l ((S.scale ‹_›).mono π! (by rw [E.1, hv.2]) le_rfl h.2 ℓ! le_rfl)).C _).mono (mul_left_comm ..) ?_
  --> ⊢ |w ^ m / ↑m.factorial| * (xe (↑(u / 17592186044416) - 147456 - ↑(DL (e / 2048 % 64) m) + ↑m * (4 * ↑(u % 1024) - 2560)) * sg t (e / 131072 % 2048) ^ (e / 2048 % 64 - m) * z) ≤ … * z
  grw [pow_sub₀ _ π! k, P, abs_div, abs_pow, Nat.abs_cast, mul_pow, div_pow, show A i/17592186044416 = v/65536 by rw [← E.1, Nat.div_div_eq_div_mul]]
  --> ⊢ |w| ^ m / ↑m.factorial * (… * (xe (-↑(d / 8)) * (sg t (e / 131072 % 2048) ^ m)⁻¹) * z) ≤ xe (↑(v / 65536) - 147456 - ↑(DL (e / 2048 % 64) m)) * (|w| ^ m / sg t (e / 131072 % 2048) ^ m * xe (4 * ↑(u % 1024) - 2560) ^ m / ↑m.factorial) * z
  have X : xe ((u/17592186044416:ℕ) - 147456 - DL (eN e) m + m*(4*(u%1024:ℕ)-2560))*xe (-(d/8:ℕ)) ≤ xe ((v/65536:ℕ) - 147456 - DL (eN e) m)*xe (4*(u%1024:ℕ)-2560)^m := by rw [← hv.1, Nat.cast_add]; simp only [xe_pow, xe_mul]; apply xe_le; /-> ⊢ ↑(v / 65536) + ↑(d / 8) - 147456 - ↑(DL (e / 2048 % 64) m) + ↑m * (4 * ↑(u % 1024) - 2560) + -↑(d / 8) ≤ ↑(v / 65536) - 147456 - ↑(DL (e / 2048 % 64) m) + ↑m * (4 * ↑(u % 1024) - 2560) -/ linarith only []
  linear_combination |w|^m/m.factorial/sg t (eY e)^m*z*X
structure W0 (t n a b s : ℕ) (e : ℕ → ℕ) : Prop where
  ht : tA ≤ t ∧ t ≤ tB ∧ n ≤ 11
  hc : ∀ p ∈ zl n a b, Lv t p.1
  he : ∀ i < s, Lv t (eY (e i)) ∧ 0 < eN (e i)
def Sme (s) (A e : ℕ → ℕ) := ∀ i < s, eY (A i) = eY (e i) ∧ eN (A i) = eN (e i)
omit [HH] in
theorem Sme.mon {s A e} (h : Sme s A e) (c) : mon c s A = mon c s e := prod_congr rfl fun i g => by simp only [h i (mem_range.1 g)]
theorem W0.cg {t n a b s e u A} (w : W0 t n a b s e) (l : t ≤ u ∧ u ≤ tB) (h : Sme s A e) : W0 u n a b s A :=
  ⟨have := w.1; ω!, fun p g => have := w.2 p g; ω!, fun i g => by simp only [h i g]; have := w.3 i g; /-> this : (tA ≤ e i / 131072 % 2048 ∧ e i / 131072 % 2048 < t ∧ t ≤ tB) ∧ 0 < e i / 2048 % 64  ⊢ (tA ≤ e i / 131072 % 2048 ∧ e i / 131072 % 2048 < u ∧ u ≤ tB) ∧ 0 < e i / 2048 % 64 -/ omega⟩
theorem W0.ann {t n a b s e k A} (w : W0 t n a b s e) (l : s ≤ 31) (h : ∀ i < s, A i = sit A t k n a b i (e i)) (g : ∀ i, k i ≠ 3) :
    Sme s A e ∧ (∀ i < s, St t (dr (k i) (zl n a b)) (PS t (zl n a b) A i) (PS t (zl n a b) A (i+1)) (A i)) ∧
    Pf t (PS t (zl n a b) A s) (ez (zl n a b)*∏ i ∈ range s, pw (dr (k i) (zl n a b)) (eY (e i)) (eN (e i))) (xe (cqf t n a b + sW s A - s*147456)) := by
  induction s with
  --> w : W0 t n a b 0 e;  l : 0 ≤ 31;  h : ∀ i < 0, A i = sit A t k n a b i (e i)
  --> ⊢ Sme 0 A e ∧ (∀ i < 0, …) ∧ Pf t (PS t (zl n a b) A 0) (ez (zl n a b) * ∏ i ∈ range 0, …) (xe (↑(cqf t n a b) + ↑(sW 0 A) - ↑0 * 147456))
  | zero => simpa [Sme] using cqf_ok w.2 A
  | succ s ih =>
    --> ih : W0 t n a b s e → s ≤ 31 → (∀ i < s, A i = sit A t k n a b i (e i)) → Sme s A e ∧ (∀ i < s, St t (dr (k i) (zl n a b)) (PS t (zl n a b) A i) (PS t (zl n a b) A (i + 1)) (A i)) ∧ Pf t (PS t (zl n a b) A s) (ez (zl n a b) * ∏ i ∈ range s, pw (dr (k i) (zl n a b)) (e i / 131072 % 2048) (e i / 2048 % 64)) (xe (↑(cqf t n a b) + ↑(sW s A) - ↑s * 147456))
    --> w : W0 t n a b (s + 1) e;  l : s + 1 ≤ 31;  h : ∀ i < s + 1, A i = sit A t k n a b i (e i)
    --> ⊢ Sme (s + 1) A e ∧ (∀ i < s + 1, …) ∧ Pf t (PS t (zl n a b) A (s + 1)) (ez (zl n a b) * ∏ i ∈ range (s + 1), …) (xe (↑(cqf t n a b) + ↑(sW (s + 1) A) - ↑(s + 1) * 147456))
    obtain ⟨e1, e2⟩ := Nat.forall_lt_succ_right.1 w.3; obtain ⟨x, y, z⟩ := ih ⟨w.1, w.2, e1⟩ ω! fun i _ => h i ω!
    --> e1 : ∀ m < s, (tA ≤ e m / 131072 % 2048 ∧ e m / 131072 % 2048 < t ∧ t ≤ tB) ∧ 0 < e m / 2048 % 64
    --> e2 : (tA ≤ e s / 131072 % 2048 ∧ e s / 131072 % 2048 < t ∧ t ≤ tB) ∧ 0 < e s / 2048 % 64
    --> x : Sme s A e
    --> y : ∀ i < s, St t (dr (k i) (zl n a b)) (PS t (zl n a b) A i) (PS t (zl n a b) A (i + 1)) (A i)
    --> z : Pf t (PS t (zl n a b) A s) (ez (zl n a b) * ∏ i ∈ range s, pw (dr (k i) (zl n a b)) (e i / 131072 % 2048) (e i / 2048 % 64)) (xe (↑(cqf t n a b) + ↑(sW s A) - ↑s * 147456))
    have := h s ω!
    --> this : A s = sit A t k n a b s (e s)
    obtain ⟨Y, S⟩ := site_ok e2.1 this (field_le w.2 (fun i k => (x i k).1 ▸ (e1 i k).1) e2.1 ⟨g s, w.1.2.2, ω!⟩ rfl)
    --> Y : A s / 131072 % 2048 = e s / 131072 % 2048 ∧ A s / 2048 % 64 = e s / 2048 % 64
    --> S : St t (dr (k s) (zl n a b)) (PS t (zl n a b) A s) (PS t (zl n a b) A (s + 1)) (A s)
    refine ⟨Nat.forall_lt_succ_right.2 ⟨x, Y⟩, Nat.forall_lt_succ_right.2 ⟨y, S⟩, ?_⟩; obtain ⟨_, -, S⟩ := S
    --> S : ∀ m ≤ A s / 2048 % 64, ∀ (w : ℝ) {G : Ob} {z : ℝ}, Pf t (PS t (zl n a b) A s) G z → Pf t (PS t (zl n a b) A (s + 1)) (G * tm (dr (k s) (zl n a b)) w (A s / 131072 % 2048) (A s / 2048 % 64) m) (xe (↑(A s / 17592186044416) - 147456 - ↑(DL (A s / 2048 % 64) m)) * ((|w| / sg t (A s / 131072 % 2048) * xe (4 * ↑w✝ - 2560)) ^ m / ↑m.factorial) * z)
    --> ⊢ Pf t (PS t (zl n a b) A (s + 1)) (ez (zl n a b) * ∏ i ∈ range (s + 1), pw (dr (k i) (zl n a b)) (e i / 131072 % 2048) (e i / 2048 % 64)) (xe (↑(cqf t n a b) + ↑(sW (s + 1) A) - ↑(s + 1) * 147456))
    exact (S 0 ω! 0 z).mono (by simp [tm, Y, prod_range_succ, mul_assoc]) (by simp [sW, sum_range_succ]; /-> ⊢ xe (↑(A s) / 17592186044416 - 147456 - ↑(DL (A s / 2048 % 64) 0)) * xe (↑(cqf t n a b) + ∑ x ∈ range s, ↑(A x) / 17592186044416 - ↑s * 147456) ≤ xe (↑(cqf t n a b) + (∑ x ∈ range s, ↑(A x) / 17592186044416 + ↑(A s) / 17592186044416) - (↑s + 1) * 147456) -/ xx)
def Mx (K p s) (e : ℕ → ℕ) := ez K*∏ i ∈ range s, pw (dr (if i < p then 1 else 0) K) (eY (e i)) (eN (e i))
theorem W0.pot {t n a b s e} {V : Ops} (w : W0 t n a b s e) (o : V.Ok) (l : s ≤ V.S) (h : tR < t) (p) : ‖II t (Mx (zl n a b) p s e)‖ ≤ xe ((V.pot t p n a b s e/65536:ℕ) - 4194304) := by
  have O := o.A t p n a b s e l
  --> O : An.Ok t (fun i => if i < p then 1 else 0) n a b s e (V.A t p n a b s e)
  grw [Mx, (w.ann (l.trans o.S) O.1 fun _ => by split <;> simp).2.2.fin (have := w.1; ω!), o.pot]; simp only [show t%2048 = t from have := w.1; δ!, O.2.1]; /-> ⊢ xe ↑(ZU t) * xe (↑(cqf t n a b) + ↑(sW s (V.A t p n a b s e).A) - ↑s * 147456) ≤ xe (↑(((4194304 + ZU t + ∑ x ∈ range s, (V.A t p n a b s e).A x / 17592186044416 + cqf t n a b - s * 147456) * 65536 + hnode 0 (∑ i ∈ range s, (V.A t p n a b s e).h 0 i) (∑ i ∈ range s, (V.A t p n a b s e).A i / 2048 % 64) (cqf t n a b) s n (e 0) t % 65536) / 65536) - 4194304) -/ xx

end
end

section -- A.Modes

/-! Every state of the walker has a value, and its children add up to it. -/
noncomputable section
open Finset Real Numerics
set_option maxHeartbeats 400000
abbrev Bn (M : ℕ) (v : ℂ) := ‖v‖ ≤ xe (M - 1048576)
abbrev Sta.K (x : Sta) := zl x.nc x.c0 x.c1
def Vd (S : ℕ) (G : Sta → ℂ → Prop) (n : ℕ) (x : Sta) (v : ℂ) : Ins → Prop
  | .pay => True
  | .zero => v = 0
  | .vac => vac n x.t x.L ≤ v.re
  | .up => G {x with e := fun i => if i < S then x.e i else 0} v
  | .next y => G y v
  | .split a b => ∃ u w, v = u+w ∧ G a u ∧ G b w
  | .keep a b c => (∃ u w, v = u+w ∧ G a u ∧ G b w) ∧ G c v
theorem ite_i {c p q : Prop} {_ : Decidable c} (a : c → p) (b : ¬c → q) : ite c p q := by grind
theorem ite_p {c p q : Prop} {_ : Decidable c} (h : c) (a : p) : ite c p q := by grind
theorem ite_n {c p q : Prop} {_ : Decidable c} (h : ¬c) (a : q) : ite c p q := by grind
macro "ifs " h:term : tactic => `(tactic| repeat first | (apply ite_n; focus (simp [$h:term]; done)) | (apply ite_p; focus (simp [$h:term]; done)))
macro "ρ!" : term => `(by dsimp only; omega)
def Cur (k q y d : ℕ) (A : ℕ → ℕ) (p s q' : ℕ) (e : ℕ → ℕ) := ((k = 0 ∧ q' = 0 ∨ 0 < k ∧ q' = q ∧ eY (e p) = eY y ∧ eN (e p) = k ∧ e p%2048 = y%2048) ∧ p + min k 1 + d = s) ∧ ∀ i < d, e (p + min k 1 + i) = A i
theorem Cur.dc {k q y d A p s q' e} {V : Ops} (h : Cur (k+1) q y d A p s q' e) (l : s ≤ V.S) : (p < s ∧ q' = q ∧ eY (e p) = eY y ∧ eN (e p) = k+1 ∧ e p%2048 = y%2048) ∧
    Cur 0 q y d A (p+1) s 0 e ∧ Cur k (q+1) y d A p (if k+1 = 1 then s-1 else s) (if k+1 = 1 then 0 else q+1) (V.dc p (k+1) e) := by
  simp [Cur] at h; obtain ⟨a, b⟩ := h; refine ⟨⟨ω!, a.1⟩, ⟨ω!, b⟩, ?_, fun i g => ?_⟩
  --> a : (q' = q ∧ e p / 131072 % 2048 = y / 131072 % 2048 ∧ e p / 2048 % 64 = k + 1 ∧ e p % 2048 = y % 2048) ∧ p + 1 + d = s
  --> b : ∀ i < d, e (p + 1 + i) = A i
  --> ⊢ (k = 0 ∧ (if k + 1 = 1 then 0 else q + 1) = 0 ∨ 0 < k ∧ (if k + 1 = 1 then 0 else q + 1) = q + 1 ∧ V.dc p (k + 1) e p / 131072 % 2048 = y / 131072 % 2048 ∧ V.dc p (k + 1) e p / 2048 % 64 = k ∧ V.dc p (k + 1) e p % 2048 = y % 2048) ∧ p + min k 1 + d = if k + 1 = 1 then s - 1 else s
  · cases k <;> simp [Ops.dc, dec] <;> omega
  --> a : (q' = q ∧ e p / 131072 % 2048 = y / 131072 % 2048 ∧ e p / 2048 % 64 = k + 1 ∧ e p % 2048 = y % 2048) ∧ p + 1 + d = s
  --> b : ∀ i < d, e (p + 1 + i) = A i;  i : ℕ;  g : i < d  ⊢ V.dc p (k + 1) e (p + min k 1 + i) = A i
  · replace a := a.2; rw [← b i g, Ops.dc, dec]; /-> a : p + 1 + d = s  ⊢ (if p + min k 1 + i < p then e (p + min k 1 + i) else if k + 1 = 1 then e (min (p + min k 1 + i + 1) (V.S - 1)) else if p + min k 1 + i = p then e (p + min k 1 + i) - 2048 else e (p + min k 1 + i)) = e (p + 1 + i) -/ split_ifs <;> first | omega | exact congrArg e ω!
theorem Cur.start {q y d A p s q' e} (h : Cur 0 q y (d+1) A p s q' e) (g : ∀ i < s, 0 < eN (e i)) : Cur (eN (A 0)) 0 (A 0) d (fun i => A (i+1)) p s q' e := by
  obtain ⟨a, b⟩ := h; have := g p ω!; rw [show A 0 = e p from (b 0 ω!).symm]; /-> a : (0 = 0 ∧ q' = 0 ∨ 0 < 0 ∧ q' = q ∧ e p / 131072 % 2048 = y / 131072 % 2048 ∧ e p / 2048 % 64 = 0 ∧ e p % 2048 = y % 2048) ∧ p + min 0 1 + (d + 1) = s;  b : ∀ i < d + 1, e (p + min 0 1 + i) = A i;  this : 0 < e p / 2048 % 64  ⊢ Cur (e p / 2048 % 64) 0 (e p) d (fun i => A (i + 1)) p s q' e -/ exact ⟨ω!, fun i k => (congrArg e ω!).trans (b _ ω!)⟩
theorem mon_dc (c p) (V : Ops) (n e) : mon c p (V.dc p n e) = mon c p e := Sme.mon (fun i h => by simp [Ops.dc, dec, h]) c
theorem mon_succ (c p e) : mon c (p+1) e = mon c p e*pw c (eY (e p)) (eN (e p)) := prod_range_succ ..
theorem mon_ins {p s} (h : p ≤ s) (c z) (e : ℕ → ℕ) : mon c (s+1) (fun i => ins i p z (e i) (e (i-1))) = mon c s e*pw c (eY z) (eN z) := by
  induction s, h using Nat.le_induction with rw [mon_succ]
  --> ⊢ (mon c p …) * pw c (ins p p z (e p) (e (p - 1)) / 131072 % 2048) (ins p p z (e p) (e (p - 1)) / 2048 % 64) = mon c p e * …
  | base => rw [Sme.mon (e := e) fun i h => by simp [ins, h]]; /-> ⊢ mon c p e * … = … -/ simp [ins]
  --> ih : (mon c (s + 1) fun i => ins i p z (e i) (e (i - 1))) = mon c s e * pw c (z / 131072 % 2048) (z / 2048 % 64)
  --> ⊢ … * pw c (ins (s + 1) p z (e (s + 1)) (e (s + 1 - 1)) / 131072 % 2048) (ins (s + 1) p z (e (s + 1)) (e (s + 1 - 1)) / 2048 % 64) = mon c (s + 1) e * …
  | succ s h ih => rw [ih, mon_succ, ins, if_neg ω!, if_neg ω!, mul_right_comm]; /-> ⊢ mon c s e * pw c (e (s + 1 - 1) / 131072 % 2048) (e (s + 1 - 1) / 2048 % 64) * … = mon c s e * pw c (e s / 131072 % 2048) (e s / 2048 % 64) * pw c (z / 131072 % 2048) (z / 2048 % 64) -/ rfl
theorem amp_succ (a w : ℝ) (q : ℕ) : a*(w^(q+1)/(q+1).factorial) = a*(w^q/q.factorial)*w*(1/(q+1)) := by push_cast [Nat.factorial]; field_simp; /-> ⊢ a * w ^ (q + 1) = a * w ^ q * w -/ ring
theorem TL_succ {k q} (h : k+q < 63) (b) : TL (k+1) q b = la (term (k+1) q b) (TL k (q+1) b) := by rw [TL, if_neg ω!, if_neg ω!]; /-> ⊢ la (term (k + 1) q b) (TL (k + 1 - 1) (q + 1) b) = la (term (k + 1) q b) (TL k (q + 1) b) -/ rfl
theorem EN_ok {k q b u} (h : k+q < 63) (g : b < 2176) (e : EN ((q*64+(k+1))*2176+b) = u) : u%65536 + term (k+1) q b ≤ TL (k+1) q b ∧ u/65536%65536 + TL k (q+1) b ≤ TL (k+1) q b := by
  have := TL_succ h b ▸ la_ge (term (k+1) q b) (TL k (q+1) b)
  --> this : term (k + 1) q b ≤ TL (k + 1) q b ∧ TL k (q + 1) b ≤ TL (k + 1) q b
  rw [EN, show _%64 = k+1 from ?_, show _/64 = q from ?_, show _%2176 = b from ?_, env, if_neg ω!, enw, Nat.add_sub_cancel] at e
  --> e : min (TL (k + 1) q b - term (k + 1) q b) 65535 + min (TL (k + 1) q b - TL k (q + 1) b) 65535 * 65536 + (hE 0 (k + 1) q b 0 + 256 * hE 0 (k + 1) q b 1) * 4294967296 = u
  generalize hE ..+_ = z at e; /-> z : ℕ;  e : … + z * 4294967296 = u -/ all_goals omega
theorem LP_ok {r j} (h : r < NRW) (g : j < 128) : r*128+j < NL ∧ LP (r*128+j) = rowp r*128+j ∧ LP (r*128) = rowp r*128 := by
  rw [LP, LP, NL, if_pos ω!, if_pos ω!, show (r*128+j)/128 = r from ω!, show r*128/128 = r from ω!]; /-> ⊢ r * 128 + j < NRW * 128 + NDL ∧ rowp r * 128 + (r * 128 + j) % 128 = rowp r * 128 + j ∧ rowp r * 128 + r * 128 % 128 = rowp r * 128 -/ omega
variable [HH]
theorem W0.dc {t n a b s e p k} {V : Ops} (w : W0 t n a b s e) (h : p < s) (l : s ≤ V.S) (g : eN (e p) = k) : W0 t n a b (if k = 1 then s-1 else s) (V.dc p k e) := by
  refine ⟨w.1, w.2, fun i u => ?_⟩; have := w.3 i (by split_ifs at u <;> omega); rw [Ops.dc, dec]; split_ifs at u ⊢ <;> first | exact this | exact w.3 _ (by clear this g; omega) | (subst i; omega)
theorem LJ_eq {x y} (h : y ≤ T1) : LJ (x*2056+y) = plog (-SP y x) := by
  rw [LJ, show (x*2056+y)/2056 = x from δ!, show (x*2056+y)%2056 = y from δ!, min_eq_left h]; /-> ⊢ PSP (pos y) (pos x) 0 = plog (-SP y x) -/ rfl
theorem Bn.la {a b u v} (h : Bn a u) (g : Bn b v) : Bn (la a b) (u+v) := (norm_add_le_of_le h g).trans (la_le a b ω!)
theorem Bn_mul {a : ℝ} {v : ℂ} {x y} {M : ℕ} (h : |a| ≤ xe x) (g : ‖v‖ ≤ xe y) (l : x+y+1048576 ≤ M) : Bn M (a*v) := by grw [Bn, norm_mul, Complex.norm_real, norm_eq_abs, h, g]; /-> ⊢ xe x * xe y ≤ xe (↑M - 1048576) -/ xx
def SR (t c x) (ρ : ℤ) (P Q e) (u : ℕ → ℝ) := ∀ m ≤ eN e, 0 < u m ∧ ∀ {G z}, Pf t P G z → Pf t Q (G*tm c (-SP (eY e) x) (eY e) (eN e) m) (u m*xe (-(ρ*m))*z)
theorem EXP_le {t c x ρ d φ r G z K} {A : ℕ → ℕ} {P : ℕ → ZL → Prop} (h : ℕ → ℝ) (S : ∀ i < d, ∃ u, SR t c x ρ (P i) (P (i+1)) (A i) u ∧ ∑ m ∈ range (eN (A i)+1), u m ≤ exp (h i/128))
    (T : ∀ j ≤ r+sDg d A, ∀ G z, 0 < z → Pf t (P d) G z → ‖φ j G‖ ≤ z*xe (K+ρ*j)) (z0 : 0 < z) (p : Pf t (P 0) G z) : ‖EXP c x φ d A r G‖ ≤ z*xe (K+ρ*r)*exp ((∑ i ∈ range d, h i)/128) := by
  induction d generalizing A P r G z h with
  --> S : ∀ i < 0, ∃ u, SR t c x ρ (P i) (P (i + 1)) (A i) u ∧ ∑ m ∈ range (A i / 2048 % 64 + 1), u m ≤ rexp (h i / 128)
  --> T : ∀ j ≤ r + sDg 0 A, ∀ (G : Ob) (z : ℝ), 0 < z → Pf t (P 0) G z → ‖φ j G‖ ≤ z * xe (K + ρ * ↑j)
  --> ⊢ ‖EXP c x φ 0 A r G‖ ≤ z * xe (K + ρ * ↑r) * rexp ((∑ i ∈ range 0, h i) / 128)
  | zero => simpa [EXP] using T r ω! G z z0 p
  | succ d ih =>
    --> ih : ∀ {r : ℕ} {G : Ob} {z : ℝ} {A : ℕ → ℕ} {P : ℕ → ZL → Prop} (h : ℕ → ℝ), (∀ i < d, ∃ u, SR t c x ρ (P i) (P (i + 1)) (A i) u ∧ ∑ m ∈ range (A i / 2048 % 64 + 1), u m ≤ rexp (h i / 128)) → (∀ j ≤ r + sDg d A, ∀ (G : Ob) (z : ℝ), 0 < z → Pf t (P d) G z → ‖φ j G‖ ≤ z * xe (K + ρ * ↑j)) → 0 < z → Pf t (P 0) G z → ‖EXP c x φ d A r G‖ ≤ z * xe (K + ρ * ↑r) * rexp ((∑ i ∈ range d, h i) / 128)
    --> S : ∀ i < d + 1, …
    --> T : ∀ j ≤ r + sDg (d + 1) A, ∀ (G : Ob) (z : ℝ), 0 < z → Pf t (P (d + 1)) G z → ‖φ j G‖ ≤ z * xe (K + ρ * ↑j)
    --> ⊢ ‖EXP c x φ (d + 1) A r G‖ ≤ z * xe (K + ρ * ↑r) * rexp ((∑ i ∈ range (d + 1), h i) / 128)
    obtain ⟨u, a, b⟩ := S 0 ω!; grw [sum_range_succ', add_div, exp_add, ← b, mul_sum, mul_sum]; refine norm_sum_le_of_le _ fun m g => ?_
    --> u : ℕ → ℝ;  a : SR t c x ρ (P 0) (P (0 + 1)) (A 0) u
    --> b : ∑ m ∈ range (A 0 / 2048 % 64 + 1), u m ≤ rexp (h 0 / 128);  m : ℕ
    --> g : m ∈ range (A 0 / 2048 % 64 + 1)
    --> ⊢ ‖EXP c x φ d (fun i => A (i + 1)) (r + m) (G * tm c (-SP (A 0 / 131072 % 2048) x) (A 0 / 131072 % 2048) (A 0 / 2048 % 64) m)‖ ≤ z * xe (K + ρ * ↑r) * (rexp ((∑ k ∈ range d, h (k + 1)) / 128) * u m)
    rw [mem_range] at g; obtain ⟨_, a⟩ := a m ω!
    --> g : m < A 0 / 2048 % 64 + 1;  left✝ : 0 < u m
    --> a : ∀ {G : Ob} {z : ℝ}, Pf t (P 0) G z → Pf t (P (0 + 1)) (G * tm c (-SP (A 0 / 131072 % 2048) x) (A 0 / 131072 % 2048) (A 0 / 2048 % 64) m) (u m * xe (-(ρ * ↑m)) * z)
    grw [ih (P := fun i => P (i+1)) (A := fun i => A (i+1)) (r := r+m) (fun i => h (i+1)) (fun i _ => S (i+1) ω!) (fun j k => T j (by simp only [sDg, sum_range_succ'] at k ⊢; omega)) π! (a p), show xe (K+ρ*r) = xe (-(ρ*m))*xe (K+ρ*(r+m:ℕ)) by rw [xe_mul]; push_cast; ring_nf]; /-> ⊢ u m * xe (-(ρ * ↑m)) * z * xe (K + ρ * ↑(r + m)) * rexp ((∑ i ∈ range d, h (i + 1)) / 128) ≤ z * (xe (-(ρ * ↑m)) * xe (K + ρ * ↑(r + m))) * … -/ linarith
theorem St.E {t c P Q e} (h : St t c P Q e) (l : Lv t (eY e)) (o : ℕ) : SR t c (t-1) (4*o) P Q e fun m => xe ((e/17592186044416:ℕ) - 278528 + term (eN e-m) m (e%2048+o)) := by
  obtain ⟨u, a, h⟩ := h; refine fun m g => ⟨π!, fun p => (h m g _ p).mono rfl (mul_le_mul_of_nonneg_right ?_ p.1)⟩
  --> u : ℕ;  a : u + TY (t * 2056 + e / 131072 % 2048) / 262144 % 1024 ≤ e % 2048 + 768
  --> h : ∀ m ≤ e / 2048 % 64, ∀ (w : ℝ) {G : Ob} {z : ℝ}, Pf t P G z → Pf t Q (G * tm c w (e / 131072 % 2048) (e / 2048 % 64) m) (xe (↑(e / 17592186044416) - 147456 - ↑(DL (e / 2048 % 64) m)) * ((|w| / sg t (e / 131072 % 2048) * xe (4 * ↑u - 2560)) ^ m / ↑m.factorial) * z)
  --> m : ℕ;  g : m ≤ e / 2048 % 64;  G✝ : Ob;  z✝ : ℝ;  p : Pf t P G✝ z✝
  --> ⊢ xe (↑(e / 17592186044416) - 147456 - ↑(DL (e / 2048 % 64) m)) * ((|(-SP (e / 131072 % 2048) (t - 1))| / sg t (e / 131072 % 2048) * xe (4 * ↑u - 2560)) ^ m / ↑m.factorial) ≤ (fun m => …) m * xe (-(4 * ↑o * ↑m))
  have F : xe (LF m) ≤ m.factorial := (f_LF m ω!).elim (fun h => by simp [LF, h]; exact m.factorial_pos) id
  have S : |-SP (eY e) (t-1)|/sg t (eY e) ≤ xe (4*(e%2048:ℕ)+1536-4*u) := by
    grw [abs_neg, (TY_ok l).2.2.2, mul_div_cancel_left₀ _ π!, GV, xe, exp_le_exp]; generalize TY _/_%_ = x, e%2048 = y at a ⊢; rify at a ⊢; /-> x y : ℕ;  a : ↑u + ↑x ≤ ↑y + 768  ⊢ (↑x - 384) / 32 ≤ (4 * ↑y + 1536 - 4 * ↑u) / 128 -/ linarith
  grw [S, ← mul_div_assoc, div_le_iff₀ π!, ← F]; simp only [xe_pow, xe_mul]; apply xe_le
  --> ⊢ ↑(e / 17592186044416) - 147456 - ↑(DL (e / 2048 % 64) m) + ↑m * (4 * ↑(e % 2048) + 1536 - 4 * ↑u + (4 * ↑u - 2560)) ≤ ↑(e / 17592186044416) - 278528 + … + -(4 * ↑o * ↑m) + ↑(LF m)
  have : _ ≤ term (eN e-m) m (e%2048+o) + _ := le_tsub_add; rw [Nat.sub_add_cancel g] at this; zify at this ⊢; /-> this : 131072 + 4 * ↑m * (↑e % 2048 + ↑o) ≤ ↑(term (e / 2048 % 64 - m) m (e % 2048 + o)) + (1024 * ↑m + ↑(DL (e / 2048 % 64) m) + ↑(LF m))  ⊢ ↑e / 17592186044416 - 147456 - ↑(DL (e / 2048 % 64) m) + ↑m * (4 * (↑e % 2048) + 1536 - 4 * ↑u + (4 * ↑u - 2560)) ≤ ↑e / 17592186044416 - 278528 + … + -(4 * ↑o * ↑m) + ↑(LF m) -/ linarith
theorem TL_le {k q N} (h : k+q = N) (g : N < 64) (Z b) : ∑ m ∈ Ico q (N+1), xe (Z + term (N-m) m b) ≤ xe (Z + TL k q b) := by
  induction k generalizing q with rw [sum_eq_sum_Ico_succ_bot ω!, Nat.sub_eq_of_eq_add h.symm]
  --> h : 0 + q = N
  --> ⊢ xe (Z + ↑(term 0 q b)) + ∑ k ∈ Ico (q + 1) (N + 1), xe (Z + ↑(term (N - k) k b)) ≤ xe (Z + ↑(TL 0 q b))
  | zero => rw [Ico_eq_empty ω!, TL, if_neg ω!]; /-> ⊢ xe (Z + ↑(term 0 q b)) + ∑ k ∈ ∅, xe (Z + ↑(term (N - k) k b)) ≤ xe (Z + ↑(if 0 = 0 then term 0 q b else la (term 0 q b) (TL (0 - 1) (q + 1) b))) -/ simp
  --> ih : ∀ {q : ℕ}, k + q = N → ∑ m ∈ Ico q (N + 1), xe (Z + ↑(term (N - m) m b)) ≤ xe (Z + ↑(TL k q b))
  --> h : k + 1 + q = N
  --> ⊢ xe (Z + ↑(term (k + 1) q b)) + ∑ k ∈ Ico (q + 1) (N + 1), xe (Z + ↑(term (N - k) k b)) ≤ xe (Z + ↑(TL (k + 1) q b))
  | succ k ih => grw [ih ω!, TL_succ ω!]; /-> ⊢ xe (Z + ↑(term (k + 1) q b)) + xe (Z + ↑(TL k (q + 1) b)) ≤ xe (Z + ↑(la (term (k + 1) q b) (TL k (q + 1) b))) -/ exact la_le (term (k+1) q b) (TL k (q+1) b) ω!
def KW (c u k j G) := KV k j 0 fun i => II (u+1) (G*pw c u i)
def RwOk (t u c P r k) := (r < NRW ∧ k < 2 ∧ LP (r*128)/8589934592 = k) ∧ ∀ j < 128, ∀ {G z}, 0 < z → Pf t P G z → KG (LP (r*128+j)) (fun i => II (u+1) (G*pw c u i)) (xe (ZU t)*z)
theorem row_ok {t u c K A s b k} (T : Tu t (u+1)) (h : tA ≤ u ∧ b < 160 ∧ k < 2) (B : |fld K (Om (u+1) u) + c u| + rad t s A (Om (u+1) u) ≤ BV b/65536*sg (u+1) u) : RwOk t u c (PS t K A s) (ROW (((u+1)*2+k)*160+b)) k := by
  obtain ⟨r, o⟩ := ((f_ROW (u+1) δ! k ω! b ω!).resolve_left ω!).resolve_left δ!
  --> r : ROW (((u + 1) * 2 + k) * 160 + b) < NRW
  --> o : okl (LP (ROW (((u + 1) * 2 + k) * 160 + b) * 128)) k (TY ((u + 1) * 2056 + (u + 1 - 1))) b = 1
  exact ⟨⟨r, ω!, (one_ne_zero.ite_eq_left_iff.1 o).1⟩, fun j g G z z0 p => have := LP_ok r g; p.KG z0 T ω! B o ω! ω!⟩
theorem RwOk.le {t u c P r k j G z} (h : RwOk t u c P r k) (g : j < 128) (z0 : 0 < z) (p : Pf t P G z) : ‖KW c u k j G‖ ≤ z*xe (ZU t + K0 (r*128+j) - 1048576) := by
  obtain ⟨a, h⟩ := h; replace h := h j g z0 p; have := LP_ok a.1 g
  --> a : r < NRW ∧ k < 2 ∧ LP (r * 128) / 8589934592 = k
  --> h : KG (LP (r * 128 + j)) (fun i => II (u + 1) (G * pw c u i)) (xe ↑(ZU t) * z)
  --> this : r * 128 + j < NL ∧ LP (r * 128 + j) = rowp r * 128 + j ∧ LP (r * 128) = rowp r * 128
  have := KV_le (k := k) ω! h ω! ω! (kterm_le ω! h ω! ω!) 128 le_rfl
  --> this : ‖KV k (LP (r * 128 + j) % 128) (128 - 128) fun i => II (u + 1) (G * pw c u i)‖ ≤ xe ↑(ZU t) * z * xe (↑(KL (r * 128 + j) 128) - 1048576)
  rwa [show LP (r*128+j)%128 = j from ω!, mul_comm _ z, mul_assoc, xe_mul, ← add_sub_assoc] at this
def GW (c u k g j G) := if j < GR g%256 ∨ GR g/256%256 ≤ j then 0 else KW c u k j G
def hT (o e : ℕ) : ℤ := (e/17592186044416:ℕ) - 147456 + TQ o e
theorem GW_le {t c d r G Z g k} {A : ℕ → ℕ} {P : ℕ → ZL → Prop} (S : ∀ i < d, St t c (P i) (P (i+1)) (A i) ∧ Lv t (eY (A i))) (R : RwOk t (t-1) c (P d) (g/128) k) (p : Pf t (P 0) G (xe Z)) {o} (e : o = GR g/65536%256) :
    ‖EXP c (t-1) (GW c (t-1) k g) d A r G‖ ≤ xe (Z + (ZU t + (GR g/16777216:ℕ) - 1048576 + 4*o*r) + ∑ i ∈ range d, hT o (A i)) := by
  rw [← xe_mul, ← xe_mul, xe.eq_def (∑ _ ∈ _, _), Int.cast_sum]
  --> ⊢ … ≤ xe Z * xe … * rexp ((∑ x ∈ range d, ↑(hT o (A x))) / 128)
  refine EXP_le _ (fun i h => ⟨_, (S i h).1.E (S i h).2 o, ?_⟩) (fun j _ G z z0 p => ?_) π! p
  --> i : ℕ;  h : i < d
  --> ⊢ ∑ m ∈ range (A i / 2048 % 64 + 1), xe (↑(A i / 17592186044416) - 278528 + ↑(term (A i / 2048 % 64 - m) m (A i % 2048 + o))) ≤ rexp (↑(hT o (A i)) / 128)
  · grw [range_eq_Ico, TL_le (add_zero _) ω!]; apply xe_le; unfold hT TQ; /-> ⊢ ↑(A i / 17592186044416) - 278528 + ↑(TL (A i / 2048 % 64) 0 (A i % 2048 + o)) ≤ ↑(A i / 17592186044416) - 147456 + ↑(TL (A i / 2048 % 64) 0 (A i % 2048 + o) - 131072) -/ omega
  --> p✝ : Pf t (P 0) G✝ (xe Z);  j : ℕ;  x✝ : j ≤ r + sDg d A;  z : ℝ;  z0 : 0 < z;  p : Pf t (P d) G z
  --> ⊢ ‖GW c (t - 1) k g j G‖ ≤ z * xe (↑(ZU t) + ↑(GR g / 16777216) - 1048576 + 4 * ↑o * ↑j)
  rw [GW]; split; /-> h✝ : j < GR g % 256 ∨ GR g / 256 % 256 ≤ j  ⊢ ‖0‖ ≤ z * xe (↑(ZU t) + ↑(GR g / 16777216) - 1048576 + 4 * ↑o * ↑j) -/ (rw [norm_zero]; /-> ⊢ 0 ≤ z * xe (↑(ZU t) + ↑(GR g / 16777216) - 1048576 + 4 * ↑o * ↑j) -/ positivity)
  --> h✝ : ¬(j < GR g % 256 ∨ GR g / 256 % 256 ≤ j)
  --> ⊢ ‖KW c (t - 1) k j G‖ ≤ z * xe (↑(ZU t) + ↑(GR g / 16777216) - 1048576 + 4 * ↑o * ↑j)
  obtain ⟨-, -, a, -, b⟩ := f_GR g (have := R.1.1; ω!); replace b := (b j ω!).resolve_left ω!
  --> a : GR g / 256 % 256 ≤ 128
  --> b : K0 (g / 128 * 128 + j) ≤ GR g / 16777216 + 4 * (GR g / 65536 % 256) * j
  grw [R.le ω! z0 p, b, ← e]; gcongr; push_cast; /-> ⊢ ↑(ZU t) + (↑(GR g) / 16777216 + 4 * ↑o * ↑j) - 1048576 ≤ ↑(ZU t) + ↑(GR g) / 16777216 - 1048576 + 4 * ↑o * ↑j -/ linarith
def Ev (t K g o lp d) (A : ℕ → ℕ) (r : ℕ) (G) (W : ℤ) (v) := (tR < t ∧ tA < t ∧ lp = t-1 ∧ o = GR g/65536%256) ∧ ∃ (k Z : _) (P : ℕ → ZL → Prop),
  (∀ i < d, St t (dr 0 K) (P i) (P (i+1)) (A i) ∧ Lv t (eY (A i))) ∧ RwOk t (t-1) (dr 0 K) (P d) (g/128) k ∧ Pf t (P 0) G (xe Z) ∧
  v = EXP (dr 0 K) (t-1) (GW (dr 0 K) (t-1) k g) d A r G ∧ Z + (ZU t + (GR g/16777216:ℕ) + 4*o*r) + ∑ i ∈ range d, hT o (A i) ≤ W
abbrev Sta.Ev (x : Sta) := _root_.Ev x.t x.K x.g x.CW x.lp
theorem Ev.bn {t K g o l d A r G W v} (h : Ev t K g o l d A r G W v) : ‖v‖ ≤ xe (W-1048576) := by
  obtain ⟨h, k, Z, P, S, R, p, rfl, B⟩ := h; exact (GW_le S R p h.2.2.2).trans (xe_le ω!)
theorem Ev.lt {t K g o l d A r G W v} (h : Ev t K g o l d A r G W v) : o < 128 := by
  obtain ⟨_, _, _, _, -, ⟨_, -⟩, -⟩ := h; have := (f_GR g ω!).2.2.2.1; /-> left✝¹ : tR < t ∧ tA < t ∧ l = t - 1 ∧ o = GR g / 65536 % 256;  w✝ : ℕ → ZL → Prop;  left✝ : g / 128 < NRW ∧ w✝² < 2 ∧ LP (g / 128 * 128) / 8589934592 = w✝²;  this : GR g / 65536 % 256 < 128 -/ omega
theorem Ev.mono {t K g o l d A r G W v B H X} (h : Ev t K g o l d A r G W v) (a : ∀ i < d, (B : ℕ → ℕ) i = A i) (b : G = H) (c : W ≤ X) : Ev t K g o l d B r H X v := by
  obtain ⟨h, k, Z, P, S, R, p, rfl, L⟩ := h; subst b
  --> h : tR < t ∧ tA < t ∧ l = t - 1 ∧ o = GR g / 65536 % 256;  k : ℕ;  Z : ℤ;  P : ℕ → ZL → Prop
  --> S : ∀ i < d, St t (dr 0 K) (P i) (P (i + 1)) (A i) ∧ tA ≤ A i / 131072 % 2048 ∧ A i / 131072 % 2048 < t ∧ t ≤ tB
  --> R : RwOk t (t - 1) (dr 0 K) (P d) (g / 128) k;  p : Pf t (P 0) G (xe Z)
  --> L : Z + (↑(ZU t) + ↑(GR g / 16777216) + 4 * ↑o * ↑r) + ∑ i ∈ range d, hT o (A i) ≤ W
  --> ⊢ Ev t K g o l d B r G X (EXP (dr 0 K) (t - 1) (GW (dr 0 K) (t - 1) k g) d A r G)
  refine ⟨h, k, Z, P, fun i k => a i k ▸ S i k, R, p, ?_, by rw [sum_congr rfl fun i k => congrArg (hT o) (a i (mem_range.1 k))]; /-> ⊢ Z + (↑(ZU t) + ↑(GR g / 16777216) + 4 * ↑o * ↑r) + ∑ i ∈ range d, hT o (A i) ≤ X -/ exact L.trans c⟩
  --> ⊢ EXP (dr 0 K) (t - 1) (GW (dr 0 K) (t - 1) k g) d A r G = EXP (dr 0 K) (t - 1) (GW (dr 0 K) (t - 1) k g) d B r G
  clear * - a; induction d generalizing A B r G with | zero => rfl | succ d ih => rw [EXP, EXP, a 0 ω!]; sc m _h; exact ih fun i _ => a _ ω!
theorem Ev.succ {t K g o l d A r G W v} (h : Ev t K g o l (d+1) A r G W v) : LJ (l*2056+eY (A 0)) = plog (-SP (eY (A 0)) l) ∧ ∃ f : ℕ → ℂ, v = ∑ m ∈ Ico 0 (eN (A 0)+1), f m ∧ ∀ m ≤ eN (A 0),
    Ev t K g o l d (fun i => A (i+1)) (r+m) (G*tm (dr 0 K) (-SP (eY (A 0)) l) (eY (A 0)) (eN (A 0)) m) (W - TL (eN (A 0)) 0 (A 0%2048+o) + term (eN (A 0)-m) m (A 0%2048+o)) (f m) := by
  obtain ⟨h, k, Z, P, S, R, p, rfl, B⟩ := h; obtain ⟨a, b⟩ := S 0 ω!; obtain rfl := h.2.2.1
  --> k : ℕ;  Z : ℤ;  P : ℕ → ZL → Prop
  --> S : ∀ i < d + 1, St t (dr 0 K) (P i) (P (i + 1)) (A i) ∧ tA ≤ A i / 131072 % 2048 ∧ A i / 131072 % 2048 < t ∧ t ≤ tB
  --> R : RwOk t (t - 1) (dr 0 K) (P (d + 1)) (g / 128) k;  p : Pf t (P 0) G (xe Z)
  --> B : Z + (↑(ZU t) + ↑(GR g / 16777216) + 4 * ↑o * ↑r) + ∑ i ∈ range (d + 1), hT o (A i) ≤ W
  --> a : St t (dr 0 K) (P 0) (P (0 + 1)) (A 0)
  --> b : tA ≤ A 0 / 131072 % 2048 ∧ A 0 / 131072 % 2048 < t ∧ t ≤ tB
  --> h : tR < t ∧ tA < t ∧ t - 1 = t - 1 ∧ o = GR g / 65536 % 256
  --> ⊢ LJ ((t - 1) * 2056 + A 0 / 131072 % 2048) = plog (-SP (A 0 / 131072 % 2048) (t - 1)) ∧ ∃ f, EXP (dr 0 K) (t - 1) (GW (dr 0 K) (t - 1) k g) (d + 1) A r G = … ∧ ∀ m ≤ A 0 / 2048 % 64, Ev t K g o (t - 1) d (fun i => A (i + 1)) (r + m) (G * tm (dr 0 K) (-SP (A 0 / 131072 % 2048) (t - 1)) (A 0 / 131072 % 2048) (A 0 / 2048 % 64) m) … (f m)
  refine ⟨LJ_eq δ!, _, by rw [EXP, range_eq_Ico], fun m g => ?_⟩; have Q := (a.E b o m g).2 p; simp only [xe_mul] at Q
  --> R : RwOk t (t - 1) (dr 0 K) (P (d + 1)) (g✝ / 128) k
  --> B : Z + (↑(ZU t) + ↑(GR g✝ / 16777216) + 4 * ↑o * ↑r) + ∑ i ∈ range (d + 1), hT o (A i) ≤ W
  --> h : tR < t ∧ tA < t ∧ t - 1 = t - 1 ∧ o = GR g✝ / 65536 % 256;  m : ℕ;  g : m ≤ A 0 / 2048 % 64
  --> Q : Pf t (P (0 + 1)) (G * tm (dr 0 K) (-SP (A 0 / 131072 % 2048) (t - 1)) (A 0 / 131072 % 2048) (A 0 / 2048 % 64) m) (xe (↑(A 0 / 17592186044416) - 278528 + ↑(term (A 0 / 2048 % 64 - m) m (A 0 % 2048 + o)) + -(4 * ↑o * ↑m) + Z))
  --> ⊢ Ev t K g✝ o (t - 1) d (fun i => A (i + 1)) (r + m) … … (EXP (dr 0 K) (t - 1) (GW (dr 0 K) (t - 1) k g✝) d (fun i => A (i + 1)) (r + m) (G * tm (dr 0 K) (-SP (A 0 / 131072 % 2048) (t - 1)) (A 0 / 131072 % 2048) (A 0 / 2048 % 64) m))
  refine ⟨h, k, _, fun i => P (i+1), fun i _ => S (i+1) ω!, R, Q, rfl, ?_⟩
  --> ⊢ ↑(A 0 / 17592186044416) - 278528 + … + -(4 * ↑o * ↑m) + Z + (↑(ZU t) + ↑(GR g✝ / 16777216) + 4 * ↑o * ↑(r + m)) + ∑ i ∈ range d, hT o ((fun i => A (i + 1)) i) ≤ W - ↑(TL (A 0 / 2048 % 64) 0 (A 0 % 2048 + o)) + ↑(term (A 0 / 2048 % 64 - m) m (A 0 % 2048 + o))
  have : TL .. ≤ TQ o (A 0) + 131072 := le_tsub_add
  rw [sum_range_succ', hT] at B; zify at this B ⊢; /-> B : Z + (↑(ZU t) + ↑(GR g✝) / 16777216 + 4 * ↑o * ↑r) + (∑ k ∈ range d, hT o (A (k + 1)) + (↑(A 0) / 17592186044416 - 147456 + ↑(TQ o (A 0)))) ≤ W;  this : ↑(TL (A 0 / 2048 % 64) 0 (A 0 % 2048 + o)) ≤ ↑(TQ o (A 0)) + 131072  ⊢ ↑(A 0) / 17592186044416 - 278528 + … + -(4 * ↑o * ↑m) + Z + (↑(ZU t) + ↑(GR g✝) / 16777216 + 4 * ↑o * (↑r + ↑m)) + ∑ x ∈ range d, hT o (A (x + 1)) ≤ … -/ linarith only [B, this]
abbrev W1 (n) (x : Sta) (a) := W0 x.t x.nc x.c0 x.c1 x.s x.e ∧ x.nc ≤ 10 ∧ Am n x.L a
def Wr (n) (x : Sta) (v) (p : Prop) := p ∧ (x.md = 0 → ∃ a, tR < x.t ∧ x.L ≠ 0 ∧ W1 n x a ∧ v = Nv x.t 0 a x.K x.s x.e)
def Fu (n) (x : Sta) (v) := ∃ a, W1 n x a ∧ x.Ev (x.s-x.p) (fun i => x.e (x.p+i)) x.r (oC a*ez x.K*mon (dr 0 x.K) x.p x.e) x.W v ∧ x.p < x.s
def Gd (n : ℕ) (x : Sta) (v : ℂ) : Prop := Bn x.M v ∧ ∀ m, m < n → ∀ (V : Ops) te, V.Ok → x.s ≤ V.S → body V (Vd V.S (fun y v => y.s ≤ V.S ∧ Gd m y v) (m+1) x v) (Wr (m+1) x v) (· ∧ (x.q = 0 → Fu (m+1) x v)) te x 1
theorem Gd.bn {n x v} (h : Gd n x v) : Bn x.M v := by rw [Gd] at h; /-> h : Bn x.M v ∧ ∀ m < n, ∀ (V : Ops) (te : ℕ), V.Ok → x.s ≤ V.S → body V (Vd V.S (fun y v => y.s ≤ V.S ∧ Gd m y v) (m + 1) x v) (Wr (m + 1) x v) (fun x_1 => x_1 ∧ (x.q = 0 → Fu (m + 1) x v)) te x 1 -/ exact h.1
theorem Gd.mono {n m x v} (h : Gd n x v) (l : m < n) : Gd m x v := by rw [Gd] at h ⊢; /-> h : Bn x.M v ∧ ∀ m < n, ∀ (V : Ops) (te : ℕ), V.Ok → x.s ≤ V.S → body V (Vd V.S (fun y v => y.s ≤ V.S ∧ Gd m y v) (m + 1) x v) (Wr (m + 1) x v) (fun x_1 => x_1 ∧ (x.q = 0 → Fu (m + 1) x v)) te x 1  ⊢ Bn x.M v ∧ ∀ m_1 < m, ∀ (V : Ops) (te : ℕ), V.Ok → x.s ≤ V.S → body V (Vd V.S (fun y v => y.s ≤ V.S ∧ Gd m_1 y v) (m_1 + 1) x v) (Wr (m_1 + 1) x v) (fun x_1 => x_1 ∧ (x.q = 0 → Fu (m_1 + 1) x v)) te x 1 -/ exact ⟨h.1, fun k g => h.2 k ω!⟩
set_option hygiene false in
macro "gd " b:term ", " h:term : tactic => `(tactic| (rw [Gd]; refine ⟨$b, fun m mn V te o sS => ite_i (fun _ => trivial) fun L0 => ?_⟩; replace L0 := (not_or.1 (not_or.1 L0).2).1; ifs $h))
def NV (x : Sta) (a) := if x.md = 1 then Nv x.t 0 a x.K x.s x.e - Nv (x.t+1) 0 a x.K x.s x.e else Nv x.t (x.md/2) a x.K x.s x.e
def NH (n) := ∀ {m}, m < n → ∀ {x a v}, W1 m x a → (x.md = 0 ∨ x.md = 2) ∧ tR < x.t ∨ x.md = 1 ∧ tR ≤ x.t ∧ x.t < tB → v = NV x a → Bn x.M v → Gd m x v
theorem NH.mono {n m} (h : NH n) (l : m < n) : NH m := fun g => h (g.trans l)
theorem KT_ok {g q k u} (h : g < NL) (l : q ≤ 62) (e : knext (LP g) q = k) (f : KT (q*NL+g) = u) : (q ≤ k ∧ k < 64) ∧ u/4398046511104%64 = k ∧ u%2097152 = kterm (LP g) k ∧ u/2097152%2097152 = KL g (127-k) := by
  obtain ⟨a, b⟩ : (q ≤ k ∧ k < 64) ∧ knext (LP g) k = k := by unfold knext at *; /-> e : (if LP g / 8589934592 = 2 then q else if LP g / 8589934592 = 0 ∧ LP g % 128 + q < 4 then 4 - LP g % 128 else q + (LP g % 128 + q) % 2) = k  ⊢ (q ≤ k ∧ k < 64) ∧ (if LP g / 8589934592 = 2 then k else if LP g / 8589934592 = 0 ∧ LP g % 128 + k < 4 then 4 - LP g % 128 else k + (LP g % 128 + k) % 2) = k -/ split_ifs at * <;> omega
  have M (i) (l : i ≤ 128) := (monotone_nat_of_le_succ (f := KL g) (fun i => by rw [KL.eq_def g (i+1), if_neg ω!]; split; exact (la_ge ..).2; rfl) l).trans_lt (f_KL g h).2.2.2.2
  --> M : ∀ i ≤ 128, KL g i < 2097152
  have c := M (128-k) ω!; rw [KL, if_neg ω!, Nat.sub_sub_self ω!, if_pos b] at c
  --> c : la (kterm (LP g) k) (KL g (128 - k - 1)) < 2097152
  replace c := (la_ge ..).1.trans_lt c; have := M (127-k) ω!
  --> c : kterm (LP g) k < 2097152;  this : KL g (127 - k) < 2097152
  rw [KT, mul_comm, Nat.mul_add_div ω!, Nat.mul_add_mod, Nat.div_eq_of_lt h, Nat.mod_eq_of_lt h, add_zero, min_eq_left l, e, ktw] at f; /-> f : kterm (LP g) k + KL g (127 - k) * 2097152 + k * 4398046511104 + kheur g k * 281474976710656 = u -/ omega
theorem gdK {n} (I : NH n) {x a c v} (w : W1 n x a) (md : x.md = 7) (h : tR < x.t ∧ Lv x.t x.lp ∧ x.g < NL ∧ x.r < 1024 ∧ x.r%256 = LP x.g%128) (hk : min (x.r/256) 2 = LP x.g/8589934592) (q : x.L ≠ 0 → x.q ≤ 62)
    (G : KG (LP x.g) c (xe (x.W-1048576))) (C : ∀ i, c i = II x.t (oC a*ez x.K*mon (dr (x.r/512) x.K) x.s x.e*pw (dr (x.r/512) x.K) x.lp i))
    (E : v = KV (x.r/256) (LP x.g%128) x.q c) (B : Bn x.M v) : Gd n x v := by
  induction n using Nat.strong_induction_on generalizing x v with | _ n ih
  gd B, md; refine ite_i (fun S => ?_) fun _ => ⟨sS, ?_⟩; swap
  --> m : ℕ;  mn : m < n;  V : Ops;  te : ℕ;  o : V.Ok;  sS : x.s ≤ V.S;  L0 : ¬x.L = 0;  x✝ : ¬x.s < V.S
  --> ⊢ Gd m { md := x.md, t := x.t, L := x.L, M := x.M, lb := x.lb, g := x.g, W := x.W, CW := x.CW, p := x.p, q := x.q, r := x.r, lp := x.lp, lm := x.lm, dg := x.dg, nc := x.nc, c0 := x.c0, c1 := x.c1, s := x.s, e := fun i => if i < V.S then x.e i else 0 } v
  · have s : Sme x.s (fun i => if i < V.S then x.e i else 0) x.e := fun i g => by simp [g.trans_le sS]
    exact ih m mn (I.mono mn) ⟨w.1.cg ρ! s, w.2.1, w.2.2.mono mn.le⟩ md h hk q G (by simpa only [s.mon]) E B
  --> m : ℕ;  mn : m < n;  V : Ops;  te : ℕ;  o : V.Ok;  sS : x.s ≤ V.S;  L0 : ¬x.L = 0;  S : x.s < V.S
  --> ⊢ mK V (Vd V.S (fun y v => y.s ≤ V.S ∧ Gd m y v) (m + 1) x v) x
  dsimp only [mK]; generalize f : KT _ = u; generalize e : knext (LP x.g) x.q = k
  --> u : ℕ;  f : KT (x.q * NL + x.g) = u;  k : ℕ;  e : knext (LP x.g) x.q = k  ⊢ (long)
  obtain ⟨⟨a1, a2⟩, U⟩ := KT_ok ω! (q L0) e f; rw [U.1, U.2.1, U.2.2]; clear U f
  --> a1 : x.q ≤ k;  a2 : k < 64  ⊢ (long)
  have T := kterm_le ω! G ω! hk; have R := KV_le ω! G ω! hk T (127-k) ω!; rw [show 128-(127-k) = k+1 from ω!] at R
  --> T : ∀ i < 128, ‖↑(CF (x.r / 256) (LP x.g % 128 + i)) * c i‖ ≤ xe (↑x.W - 1048576) * xe (↑(kterm (LP x.g) i) - 1048576)
  --> R : ‖KV (x.r / 256) (LP x.g % 128) (k + 1) c‖ ≤ xe (↑x.W - 1048576) * xe (↑(KL x.g (127 - k)) - 1048576)
  --> ⊢ (long)
  have Z (i) (l : x.q ≤ i) (g : i ≤ k) : v = KV (x.r/256) (LP x.g%128) i c := by
    induction i, l using Nat.le_induction with | base => exact E | succ i l ih => rw [ih ω!, KV_succ, CF_skip hk l ω!]; /-> ih : i ≤ k → v = KV (x.r / 256) (LP x.g % 128) i c;  g : i + 1 ≤ k  ⊢ ↑0 * c i + KV (x.r / 256) (LP x.g % 128) (i + 1) c = KV (x.r / 256) (LP x.g % 128) (i + 1) c -/ simp
  refine ⟨_, _, (Z k a1 le_rfl).trans (KV_succ ..), ⟨by dsimp; split <;> omega, ?_⟩, sS, ih m mn (I.mono mn) ⟨w.1, w.2.1, ?_⟩ md h hk (by simp; omega) G C rfl (R.trans (by dsimp; xx))⟩; swap
  --> ⊢ Am m { md := x.md, t := x.t, L := if k < 62 then x.L else 0, M := x.W + KL x.g (127 - k) - 1048576, lb := hn2 x.lb (hK x.lb u k x.r x.nc (x.lb / 65536 % 256) x.s), g := x.g, W := x.W, CW := x.CW, p := x.p, q := k + 1, r := x.r, lp := x.lp, lm := x.lm, dg := x.dg, nc := x.nc, c0 := x.c0, c1 := x.c1, s := x.s, e := x.e }.L a
  · have := w.2.2.mono mn.le; dsimp; split; exact this; /-> this : Am m x.L a;  h✝ : ¬k < 62  ⊢ Am m 0 a -/ exact ⟨this.1, (·.irrefl.elim)⟩
  have z : eY ((x.lp*64+k)*2048) = x.lp ∧ eN ((x.lp*64+k)*2048) = k := δ!
  generalize hp : ite (k = 0) x.s (min ..) = p; replace hp : p ≤ x.s ∧ (k = 0 → p = x.s) := by split_ifs at hp <;> omega
  --> p : ℕ  ⊢ (long)
  refine I mn ⟨⟨w.1.1, w.1.2, fun i g => ?_⟩, w.2.1, w.2.2.mul mn ((plog_ok _).1.mono ν!)⟩ (by dsimp; split <;> omega) ?_ ((T k ω!).trans (by dsimp; /-> ⊢ xe (↑x.W - 1048576) * xe (↑(kterm (LP x.g) k) - 1048576) ≤ xe (↑(x.W + kterm (LP x.g) k - 1048576) - 1048576) -/ xx))
  --> i : ℕ  ⊢ (long)
  · dsimp [ins] at g ⊢; /-> g : i < if k = 0 then x.s else x.s + 1  ⊢ (tA ≤ (if i < p then x.e i else if i = p then (x.lp * 64 + k) * 2048 else x.e (i - 1)) / 131072 % 2048 ∧ (if i < p then x.e i else if i = p then (x.lp * 64 + k) * 2048 else x.e (i - 1)) / 131072 % 2048 < x.t ∧ x.t ≤ tB) ∧ 0 < (if i < p then x.e i else if i = p then (x.lp * 64 + k) * 2048 else x.e (i - 1)) / 2048 % 64 -/ split_ifs at g ⊢ <;> first | exact w.1.3 _ ω! | omega
  rw [NV, if_neg (by dsimp; split <;> omega), Nv_amp, C, show (x.r+k)/256 = x.r/256 from ω!, show (x.r+k)%256 = LP x.g%128+k from ω!, mul_comm a, Complex.ofReal_mul, mul_assoc _ (a:ℂ), ← Nv_amp, Nv]
  dsimp only [Sta.K]; rw [show (if x.r < 512 then 0 else 2)/2 = x.r/512 by split <;> omega]; split
  --> h✝ : k = 0
  --> ⊢ ↑(CF (x.r / 256) (LP x.g % 128 + k)) * II x.t (oC a * ez (zl x.nc x.c0 x.c1) * mon (dr (x.r / 512) (zl x.nc x.c0 x.c1)) x.s x.e * pw (dr (x.r / 512) (zl x.nc x.c0 x.c1)) x.lp k) = ↑(CF (x.r / 256) (LP x.g % 128 + k)) * II x.t (oC a * ez (zl x.nc x.c0 x.c1) * mon (dr (x.r / 512) (zl x.nc x.c0 x.c1)) x.s fun i => ins i p ((x.lp * 64 + k) * 2048) (x.e i) (x.e (i - 1)))
  · rw [Sme.mon (A := fun i => ins ..) (e := x.e) fun i h => by simp [ins, show i < p from ω!]]; /-> ⊢ … = … * II x.t (oC a * ez (zl x.nc x.c0 x.c1) * mon … x.s x.e) -/ simp [‹k = 0›]
  --> h✝ : ¬k = 0
  --> ⊢ ↑(CF (x.r / 256) (LP x.g % 128 + k)) * II x.t (oC a * ez (zl x.nc x.c0 x.c1) * mon (dr (x.r / 512) (zl x.nc x.c0 x.c1)) x.s x.e * pw (dr (x.r / 512) (zl x.nc x.c0 x.c1)) x.lp k) = ↑(CF (x.r / 256) (LP x.g % 128 + k)) * II x.t (oC a * ez (zl x.nc x.c0 x.c1) * mon (dr (x.r / 512) (zl x.nc x.c0 x.c1)) (x.s + 1) fun i => ins i p ((x.lp * 64 + k) * 2048) (x.e i) (x.e (i - 1)))
  · rw [mon_ins hp.1, z.1, z.2, ← mul_assoc]
theorem gdF {x : Sta} {A j G v} {W : ℕ} (h : x.Ev 0 A j G W v) : if j < GR x.g%256 ∨ GR x.g/256%256 ≤ j then v = 0 else
    let g := x.g/128*128+j; let W := W+1048576-(GR x.g/16777216+4*x.CW*j)
    Bn (W+K0 g-1048576) v ∧ ∀ {n a L M lb s e}, NH n → W1 n {x with L, s, e} a → G = oC a*ez x.K*mon (dr 0 x.K) s e → Bn M v → Gd n {x with md := 7, L, M, lb, g, W, q := 0, r := LP (x.g/128*128)/8589934592*256+j, s, e} v := by
  obtain ⟨h, k, Z, P, -, R, p, rfl, B⟩ := h; have r := R.1; obtain ⟨-, -, g1, -⟩ := f_GR x.g ω!
  --> h : tR < x.t ∧ tA < x.t ∧ x.lp = x.t - 1 ∧ x.CW = GR x.g / 65536 % 256;  k : ℕ;  Z : ℤ
  --> P : ℕ → ZL → Prop;  R : RwOk x.t (x.t - 1) (dr 0 x.K) (P 0) (x.g / 128) k;  p : Pf x.t (P 0) G (xe Z)
  --> B : Z + (↑(ZU x.t) + ↑(GR x.g / 16777216) + 4 * ↑x.CW * ↑j) + ∑ i ∈ range 0, hT x.CW (A i) ≤ ↑W
  --> r : x.g / 128 < NRW ∧ k < 2 ∧ LP (x.g / 128 * 128) / 8589934592 = k;  g1 : GR x.g / 256 % 256 ≤ 128
  --> ⊢ (long)
  refine ite_i (if_pos ·) fun g => ?_; rw [EXP, GW, if_neg g, r.2.2]; have := LP_ok (j := j) r.1 ω!; have T : x.t-1+1 = x.t := ω!
  --> g : ¬(j < GR x.g % 256 ∨ GR x.g / 256 % 256 ≤ j)
  --> this : x.g / 128 * 128 + j < NL ∧ LP (x.g / 128 * 128 + j) = rowp (x.g / 128) * 128 + j ∧ LP (x.g / 128 * 128) = rowp (x.g / 128) * 128
  --> ⊢ (long)
  generalize e : W+_-_ = X; replace p := p.mono rfl (xe_le (b := X-1048576-ZU x.t) (by have : (4*x.CW*j:ℕ) = (4*x.CW*j:ℤ) := rfl; rw [sum_range_zero] at B; omega)); clear e B
  --> X : ℕ;  p : Pf x.t (P 0) G (xe (↑X - 1048576 - ↑(ZU x.t)))  ⊢ (long)
  refine ⟨(R.le ω! (xe0 _) p).trans (by xx), fun I w E b => ?_⟩
  --> a✝ : ℝ;  I : NH n✝
  --> w : W1 n✝ { md := x.md, t := x.t, L := L✝, M := x.M, lb := x.lb, g := x.g, W := x.W, CW := x.CW, p := x.p, q := x.q, r := x.r, lp := x.lp, lm := x.lm, dg := x.dg, nc := x.nc, c0 := x.c0, c1 := x.c1, s := s✝, e := e✝ } a✝
  --> E : G = oC a✝ * ez x.K * mon (dr 0 x.K) s✝ e✝;  b : Bn M✝ (KW (dr 0 x.K) (x.t - 1) k j G)
  --> ⊢ Gd n✝ { md := 7, t := x.t, L := L✝, M := M✝, lb := lb✝, g := x.g / 128 * 128 + j, W := X, CW := x.CW, p := x.p, q := 0, r := k * 256 + j, lp := x.lp, lm := x.lm, dg := x.dg, nc := x.nc, c0 := x.c0, c1 := x.c1, s := s✝, e := e✝ } (KW (dr 0 x.K) (x.t - 1) k j G)
  have K := R.2 j ω! (xe0 _) p; rw [xe_mul, add_sub_cancel] at K; have t : x.t ≤ tB := w.1.1.2.1
  --> K : KG (LP (x.g / 128 * 128 + j)) (fun i => II (x.t - 1 + 1) (G * pw (dr 0 x.K) (x.t - 1) i)) (xe (↑X - 1048576))
  refine gdK I w rfl (by dsimp only; omega) (by dsimp only; omega) (by simp) K (fun i => ?_) ?_ b <;> dsimp only [Sta.K]
  --> i : ℕ
  --> ⊢ II (x.t - 1 + 1) (G * pw (dr 0 (zl x.nc x.c0 x.c1)) (x.t - 1) i) = II x.t (oC a✝ * ez (zl x.nc x.c0 x.c1) * mon (dr ((k * 256 + j) / 512) (zl x.nc x.c0 x.c1)) s✝ e✝ * pw (dr ((k * 256 + j) / 512) (zl x.nc x.c0 x.c1)) x.lp i)
  · rw [T, E, h.2.2.1, show (k*256+j)/512 = 0 from ω!]
  --> ⊢ KW (dr 0 (zl x.nc x.c0 x.c1)) (x.t - 1) k j G = KV ((k * 256 + j) / 256) (LP (x.g / 128 * 128 + j) % 128) 0 fun i => II (x.t - 1 + 1) (G * pw (dr 0 (zl x.nc x.c0 x.c1)) (x.t - 1) i)
  · rw [KW]; /-> ⊢ (KV k j 0 …) = KV ((k * 256 + j) / 256) (LP (x.g / 128 * 128 + j) % 128) 0 fun i => II (x.t - 1 + 1) (G * pw (dr 0 (zl x.nc x.c0 x.c1)) (x.t - 1) i) -/ congr 1 <;> omega
theorem gdE {d n} (I : NH n) {x a G W v q y A} (w : W1 n x a) (md : x.md = 6) (M : x.M = x.W) (C : Cur 0 q y d A x.p x.s x.q x.e) (h : x.Ev d A x.r G W v) (E : G = oC a*ez x.K*mon (dr 0 x.K) x.p x.e) (B : W ≤ x.W) : Gd n x v := by
  induction d generalizing n x a G W v q y A with (replace h := h.mono (fun _ _ => rfl) E B; clear E B)
  | zero =>
    --> C : Cur 0 q y 0 A x.p x.s x.q x.e
    --> h : Ev x.t x.K x.g x.CW x.lp 0 A x.r (oC a * ez x.K * mon (dr 0 x.K) x.p x.e) (↑x.W) v
    have b : Bn x.M _ := M ▸ h.bn; replace C : x.p = x.s := C.1.2
    --> b : Bn x.M v
    gd b, md; have F := gdF h; refine ite_n ω! (ite_i (fun g => by rwa [if_pos g] at F) fun g => ⟨sS, ?_⟩)
    --> m : ℕ;  mn : m < n;  V : Ops;  te : ℕ;  o : V.Ok;  sS : x.s ≤ V.S;  L0 : ¬x.L = 0
    --> g : ¬(x.r < GR x.g % 256 ∨ GR x.g / 256 % 256 ≤ x.r)
    --> ⊢ Gd m { md := 7, t := x.t, L := x.L, M := x.M, lb := x.lb, g := x.g / 128 * 128 + x.r, W := x.W + 1048576 - (GR x.g / 16777216 + 4 * x.CW * x.r), CW := x.CW, p := x.p, q := 0, r := LP (x.g / 128 * 128) / 8589934592 * 256 + x.r, lp := x.lp, lm := x.lm, dg := x.dg, nc := x.nc, c0 := x.c0, c1 := x.c1, s := x.s, e := x.e } v
    rw [if_neg g] at F; exact F.2 (I.mono mn) ⟨w.1, w.2.1, w.2.2.mono mn.le⟩ (by rw [C]) b
  | succ d ih =>
    --> ih : ∀ {n : ℕ}, NH n → ∀ {x : Sta} {a : ℝ} {G : Ob} {W : ℤ} {v : ℂ} {q y : ℕ} {A : ℕ → ℕ}, W1 n x a → x.md = 6 → x.M = x.W → Cur 0 q y d A x.p x.s x.q x.e → x.Ev d A x.r G W v → G = oC a * ez x.K * mon (dr 0 x.K) x.p x.e → W ≤ ↑x.W → Gd n x v
    --> C : Cur 0 q y (d + 1) A x.p x.s x.q x.e
    --> h : Ev x.t x.K x.g x.CW x.lp (d + 1) A x.r (oC a * ez x.K * mon (dr 0 x.K) x.p x.e) (↑x.W) v
    have F (m) (l : m ≤ n) : Fu m x v := by simp [Cur] at C; /-> C : (x.q = 0 ∧ x.p + (d + 1) = x.s) ∧ ∀ i ≤ d, x.e (x.p + i) = A i -/ exact ⟨a, ⟨w.1, w.2.1, w.2.2.mono l⟩, (show d+1 = x.s-x.p from ω!) ▸ h.mono (fun i _ => C.2 i ω!) rfl le_rfl, ω!⟩
    obtain ⟨J, f, rfl, Q⟩ := h.succ; have := h.lt; replace C := C.start fun i g => (w.1.3 i g).2; clear h
    --> J : LJ (x.lp * 2056 + A 0 / 131072 % 2048) = plog (-SP (A 0 / 131072 % 2048) x.lp);  f : ℕ → ℂ
    --> Q : ∀ m ≤ A 0 / 2048 % 64, Ev x.t x.K x.g x.CW x.lp d (fun i => A (i + 1)) (x.r + m) (oC a * ez x.K * mon (dr 0 x.K) x.p x.e * tm (dr 0 x.K) (-SP (A 0 / 131072 % 2048) x.lp) (A 0 / 131072 % 2048) (A 0 / 2048 % 64) m) (↑x.W - ↑(TL (A 0 / 2048 % 64) 0 (A 0 % 2048 + x.CW)) + ↑(term (A 0 / 2048 % 64 - m) m (A 0 % 2048 + x.CW))) (f m)
    --> F : ∀ m ≤ n, Fu m x (∑ m ∈ Ico 0 (A 0 / 2048 % 64 + 1), f m);  this : x.CW < 128
    --> C : Cur (A 0 / 2048 % 64) 0 (A 0) d (fun i => A (i + 1)) x.p x.s x.q x.e
    --> ⊢ Gd n x (∑ m ∈ Ico 0 (A 0 / 2048 % 64 + 1), f m)
    have N6 : eN (A 0) < 64 := ω!
    generalize eN (A 0) = N at *; generalize B : (x.W - TL N 0 (A 0%2048+x.CW):ℤ) = Y at Q
    --> N : ℕ;  F : ∀ m ≤ n, Fu m x (∑ m ∈ Ico 0 (N + 1), f m)
    --> C : Cur N 0 (A 0) d (fun i => A (i + 1)) x.p x.s x.q x.e;  N6 : N < 64;  Y : ℤ
    --> B : ↑x.W - ↑(TL N 0 (A 0 % 2048 + x.CW)) = Y
    --> Q : ∀ m ≤ N, Ev x.t x.K x.g x.CW x.lp d (fun i => A (i + 1)) (x.r + m) (… * tm (dr 0 x.K) (-SP (A 0 / 131072 % 2048) x.lp) (A 0 / 131072 % 2048) N m) (Y + ↑(term (N - m) m (A 0 % 2048 + x.CW))) (f m)
    --> ⊢ Gd n x (∑ m ∈ Ico 0 (N + 1), f m)
    suffices H : ∀ k q, k+q = N → ∀ n, NH n → ∀ L lb W p q' s e, let y := {x with L, M := W, lb, W, p, q := q', r := x.r+q, s, e}
        W1 n y (a*((-SP (eY (A 0)) x.lp)^q/q.factorial)) → Cur k q (A 0) d (fun i => A (i+1)) p s q' e → mon (dr 0 x.K) p e = mon (dr 0 x.K) x.p x.e → Y + TL k q (A 0%2048+x.CW) ≤ W → (q = 0 → ∀ m ≤ n, Fu m y (∑ m ∈ Ico q (N+1), f m)) → Gd n y (∑ m ∈ Ico q (N+1), f m) by
      have := H N 0 rfl n I x.L x.lb x.W _ _ _ _ (by simpa using w) C rfl ω! fun _ => F; nth_rw 1 [← M] at this; /-> this : Gd n { md := x.md, t := x.t, L := x.L, M := x.M, lb := x.lb, g := x.g, W := x.W, CW := x.CW, p := x.p, q := x.q, r := x.r + 0, lp := x.lp, lm := x.lm, dg := x.dg, nc := x.nc, c0 := x.c0, c1 := x.c1, s := x.s, e := x.e } (∑ m ∈ Ico 0 (N + 1), f m) -/ exact this
    clear B C F; intro k; induction k with intro q N1 n I L lb W p q' s e y w C U B F
    | zero =>
      --> I✝ : NH n✝;  w✝ : W1 n✝ x a;  N1 : 0 + q = N;  L lb W p q' s : ℕ;  e : ℕ → ℕ;  y : Sta
      --> w : W1 n y (a * ((-SP (A 0 / 131072 % 2048) x.lp) ^ q / ↑q.factorial))
      --> C : Cur 0 q (A 0) d (fun i => A (i + 1)) p s q' e;  U : mon (dr 0 x.K) p e = mon (dr 0 x.K) x.p x.e
      --> B : Y + ↑(TL 0 q (A 0 % 2048 + x.CW)) ≤ ↑W;  F : q = 0 → ∀ m ≤ n, Fu m y (∑ m ∈ Ico q (N + 1), f m)
      rw [zero_add] at N1; subst N1; rw [TL, if_neg ω!, if_pos rfl] at B; rw [Nat.Ico_succ_singleton, sum_singleton]
      --> B : Y + ↑(term 0 q (A 0 % 2048 + x.CW)) ≤ ↑W;  N6 : q < 64
      --> Q : ∀ m ≤ q, Ev x.t x.K x.g x.CW x.lp d (fun i => A (i + 1)) (x.r + m) (… * tm (dr 0 x.K) (-SP (A 0 / 131072 % 2048) x.lp) (A 0 / 131072 % 2048) q m) (Y + ↑(term (q - m) m (A 0 % 2048 + x.CW))) (f m)
      --> F : q = 0 → ∀ m ≤ n, Fu m y (∑ m ∈ Ico q (q + 1), f m)  ⊢ Gd n y (f q)
      refine ih (x := y) I w md rfl C (Q q le_rfl) ?_ ?_ <;> simp only [y, U, B, tm, Nat.sub_self, pw0, map_mul, Sta.K]; /-> ⊢ oC a * ez (zl x.nc x.c0 x.c1) * mon (dr 0 (zl x.nc x.c0 x.c1)) x.p x.e * (oC ((-SP (A 0 / 131072 % 2048) x.lp) ^ q / ↑q.factorial) * 1) = oC a * oC ((-SP (A 0 / 131072 % 2048) x.lp) ^ q / ↑q.factorial) * ez (zl x.nc x.c0 x.c1) * mon (dr 0 (zl x.nc x.c0 x.c1)) x.p x.e -/ ring
    | succ k ik =>
      --> I✝ : NH n✝;  w✝ : W1 n✝ x a;  k : ℕ;  N1 : k + 1 + q = N;  L lb W p q' s : ℕ;  e : ℕ → ℕ;  y : Sta
      --> w : W1 n y (a * ((-SP (A 0 / 131072 % 2048) x.lp) ^ q / ↑q.factorial))
      --> C : Cur (k + 1) q (A 0) d (fun i => A (i + 1)) p s q' e
      --> U : mon (dr 0 x.K) p e = mon (dr 0 x.K) x.p x.e;  B : Y + ↑(TL (k + 1) q (A 0 % 2048 + x.CW)) ≤ ↑W
      --> F : q = 0 → ∀ m ≤ n, Fu m y (∑ m ∈ Ico q (N + 1), f m)
      have b : Bn W (∑ m ∈ Ico q (N+1), f m) := (norm_sum_le_of_le _ fun m g => (Q m (have := mem_Ico.1 g; ω!)).bn.trans (xe_le ω!)).trans ((TL_le N1 N6 (Y-1048576) (A 0%2048+x.CW)).trans (xe_le ω!))
      subst y; gd b, md; obtain ⟨⟨c0, rfl, c1, c2, c3⟩, c4, c5⟩ := C.dc sS
      --> y m : ℕ;  mn : m < n;  V : Ops;  te : ℕ;  o : V.Ok;  c0 : p < s;  N1 : k + 1 + q' = N
      --> C : Cur (k + 1) q' (A 0) d (fun i => A (i + 1)) p s q' e
      --> B : Y + ↑(TL (k + 1) q' (A 0 % 2048 + x.CW)) ≤ ↑W;  b : Bn W (∑ m ∈ Ico q' (N + 1), f m)
      --> w : W1 n { md := x.md, t := x.t, L := L, M := W, lb := lb, g := x.g, W := W, CW := x.CW, p := p, q := q', r := x.r + q', lp := x.lp, lm := x.lm, dg := x.dg, nc := x.nc, c0 := x.c0, c1 := x.c1, s := s, e := e } (a * ((-SP (A 0 / 131072 % 2048) x.lp) ^ q' / ↑q'.factorial))
      --> F : q' = 0 → ∀ m ≤ n, Fu m { md := x.md, t := x.t, L := L, M := W, lb := lb, g := x.g, W := W, CW := x.CW, p := p, q := q', r := x.r + q', lp := x.lp, lm := x.lm, dg := x.dg, nc := x.nc, c0 := x.c0, c1 := x.c1, s := s, e := e } (∑ m ∈ Ico q' (N + 1), f m)
      --> sS : { md := x.md, t := x.t, L := L, M := W, lb := lb, g := x.g, W := W, CW := x.CW, p := p, q := q', r := x.r + q', lp := x.lp, lm := x.lm, dg := x.dg, nc := x.nc, c0 := x.c0, c1 := x.c1, s := s, e := e }.s ≤ V.S
      --> L0 : ¬{ md := x.md, t := x.t, L := L, M := W, lb := lb, g := x.g, W := W, CW := x.CW, p := p, q := q', r := x.r + q', lp := x.lp, lm := x.lm, dg := x.dg, nc := x.nc, c0 := x.c0, c1 := x.c1, s := s, e := e }.L = 0
      --> c1 : e p / 131072 % 2048 = A 0 / 131072 % 2048;  c2 : e p / 2048 % 64 = k + 1
      --> c3 : e p % 2048 = A 0 % 2048;  c4 : Cur 0 q' (A 0) d (fun i => A (i + 1)) (p + 1) s 0 e
      --> c5 : Cur k (q' + 1) (A 0) d (fun i => A (i + 1)) p (if k + 1 = 1 then s - 1 else s) (if k + 1 = 1 then 0 else q' + 1) (V.dc p (k + 1) e)
      --> ⊢ (long)
      refine ite_p c0 ⟨?_, (F · _ mn)⟩; clear F; dsimp only [mE, Sta.dc] at sS ⊢; rw [o.sel _ _ ω!, c1, c2, c3]
      --> sS : s ≤ V.S  ⊢ (long)
      generalize hu : EN _ = u; replace hu := EN_ok ω! ω! hu
      --> u : ℕ
      --> hu : u % 65536 + term (k + 1) q' (A 0 % 2048 + x.CW) ≤ TL (k + 1) q' (A 0 % 2048 + x.CW) ∧ u / 65536 % 65536 + TL k (q' + 1) (A 0 % 2048 + x.CW) ≤ TL (k + 1) q' (A 0 % 2048 + x.CW)
      --> ⊢ (long)
      refine ⟨_, _, sum_eq_sum_Ico_succ_bot ω! _, ⟨sS, ?_⟩, by dsimp only; split <;> omega, ik _ ω! _ (I.mono mn) _ _ _ _ _ _ _ ⟨w.1.dc c0 sS c2, by exact w.2.1, ?_⟩ c5 ((mon_dc ..).trans U) ω! nofun⟩
      --> ⊢ Gd m { md := x.md, t := x.t, L := L, M := W - u % 65536, lb := hn1 lb (hEs lb u (e p) (k + 1) q' (x.r + q') x.CW x.nc (lb / 65536 % 256) x.dg) + (k + 1) * 65536, g := x.g, W := W - u % 65536, CW := x.CW, p := p + 1, q := 0, r := x.r + q', lp := x.lp, lm := x.lm, dg := x.dg, nc := x.nc, c0 := x.c0, c1 := x.c1, s := s, e := e } (f q')
      · refine ih (I.mono mn) ⟨w.1, w.2.1, w.2.2.mono mn.le⟩ md rfl c4 (Q q' ω!) ?_ ?_ <;> simp only [mon_succ, U, tm, Nat.sub_eq_of_eq_add N1.symm, map_mul, Sta.K, c1, c2]; ring; /-> ⊢ Y + ↑(term (k + 1) q' (A 0 % 2048 + x.CW)) ≤ ↑(W - u % 65536) -/ omega
      rw [amp_succ, J]; exact w.2.2.dc mn _ _
theorem Mx_eq {q y d A p s q' e} (C : Cur 0 q y d A p s q' e) (K) : Mx K p s e = ez K*mon (dr 1 K) p e*mon (dr 0 K) d A := by
  simp [Cur] at C; rw [Mx, ← C.1.2, prod_range_add, mul_assoc]; /-> C : (q' = 0 ∧ p + d = s) ∧ ∀ i < d, e (p + i) = A i  ⊢ ez K * ((∏ x ∈ range p, pw (dr (if x < p then 1 else 0) K) (e x / 131072 % 2048) (e x / 2048 % 64)) * ∏ x ∈ range d, pw (dr (if p + x < p then 1 else 0) K) (e (p + x) / 131072 % 2048) (e (p + x) / 2048 % 64)) = ez K * (mon (dr 1 K) p e * mon (dr 0 K) d A) -/ refine congrArg _ (congr_arg₂ _ ?_ ?_) <;> exact prod_congr rfl (by simp +contextual [C.2])
theorem gdX {d n} (I : NH n) {x a v} (w : W1 n x a) (md : x.md = 8) (t : tR < x.t) (h : x.q = 0 ∧ x.p+d = x.s) (E : v = a*II x.t (Mx x.K x.p x.s x.e)) (B : Bn x.M v) : Gd n x v := by
  have C : Cur 0 0 0 d (fun i => x.e (x.p+i)) x.p x.s x.q x.e := ⟨ω!, fun _ _ => rfl⟩
  induction d generalizing n x a v with rw [Mx_eq C] at E
  --> h : x.q = 0 ∧ x.p + 0 = x.s
  --> E : v = ↑a * II x.t (ez x.K * mon (dr 1 x.K) x.p x.e * mon (dr 0 x.K) 0 fun i => x.e (x.p + i))
  --> C : Cur 0 0 0 0 (fun i => x.e (x.p + i)) x.p x.s x.q x.e
  | zero => gd B, md; refine ite_n ω! ?_; simp only [mL, md]; /-> m : ℕ;  mn : m < n;  V : Ops;  te : ℕ;  o : V.Ok;  sS : x.s ≤ V.S;  L0 : ¬x.L = 0  ⊢ Vd V.S (fun y v => y.s ≤ V.S ∧ Gd m y v) (m + 1) x v (Ins.next { md := if 8 = 0 then 8 else if True then 2 else 0, t := x.t, L := x.L, M := x.M, lb := x.lb, g := x.g, W := x.W, CW := x.CW, p := 0, q := 0, r := x.r, lp := x.lp, lm := x.lm, dg := x.dg, nc := x.nc, c0 := x.c0, c1 := x.c1, s := x.s, e := x.e }) -/ exact ⟨sS, I mn ⟨w.1, w.2.1, w.2.2.mono mn.le⟩ (by simpa) (by simp [E, NV, Nv, mul_assoc, II_C, ← h.2, mon]) B⟩
  | succ d ih =>
    --> ih : ∀ {n : ℕ}, NH n → ∀ {x : Sta} {a : ℝ} {v : ℂ}, W1 n x a → x.md = 8 → tR < x.t → x.q = 0 ∧ x.p + d = x.s → v = ↑a * II x.t (Mx x.K x.p x.s x.e) → Bn x.M v → Cur 0 0 0 d (fun i => x.e (x.p + i)) x.p x.s x.q x.e → Gd n x v
    --> h : x.q = 0 ∧ x.p + (d + 1) = x.s
    --> E : v = ↑a * II x.t (ez x.K * mon (dr 1 x.K) x.p x.e * mon (dr 0 x.K) (d + 1) fun i => x.e (x.p + i))
    --> C : Cur 0 0 0 (d + 1) (fun i => x.e (x.p + i)) x.p x.s x.q x.e
    replace C := C.start fun i g => (w.1.3 i g).2; simp only [add_zero] at C
    --> C : Cur (x.e x.p / 2048 % 64) 0 (x.e x.p) d (fun i => x.e (x.p + (i + 1))) x.p x.s x.q x.e
    replace E : v = ∑ m ∈ Ico 0 (eN (x.e x.p)+1), a*II x.t (ez x.K*mon (dr 1 x.K) x.p x.e*(mon (dr 0 x.K) d (fun i => x.e (x.p+(i+1)))*tm (dr 1 x.K) (dr 0 x.K (eY (x.e x.p))) (eY (x.e x.p)) (eN (x.e x.p)) m)) := by
      rw [E, ← mul_sum, ← range_eq_Ico, II_sum]; intro z; simp only [mon, prod_range_succ', map_mul, ← mul_sum, add_zero]
      --> z : ℕ → ℝ  ⊢ (long)
      rw [pw_add (z := z) (c := dr 1 x.K) 1 (dr 0 x.K (eY (x.e x.p))) (by simp [dr, add_comm])]; simp
    have N6 : eN (x.e x.p) < 64 := ω!
    generalize eN (x.e x.p) = N at *; generalize x.e x.p = y, (fun i => x.e (x.p+(i+1))) = A at *; generalize hf : (fun m => a*II ..) = f at E
    --> N : ℕ;  N6 : N < 64;  y : ℕ;  A : ℕ → ℕ;  C : Cur N 0 y d A x.p x.s x.q x.e;  f : ℕ → ℂ
    --> hf : (fun m => ↑a * II x.t (ez x.K * mon (dr 1 x.K) x.p x.e * (mon (dr 0 x.K) d A * tm (dr 1 x.K) (dr 0 x.K (y / 131072 % 2048)) (y / 131072 % 2048) N m))) = f
    --> E : v = (Ico 0 (N + 1)).sum f
    have F {q p s q' q2 e} (C : Cur 0 q2 y d A p s q' e) (U : mon (dr 1 x.K) p e = mon (dr 1 x.K) x.p x.e*pw (dr 1 x.K) (eY y) (N-q)) : f q = (a*(dr 0 x.K (eY y)^q/q.factorial):ℝ)*II x.t (Mx x.K p s e) := by
      subst hf; simp only [← II_C, Mx_eq C, U, tm, map_mul]; apply congrArg; ring
    have K {V : Ops} (o : V.Ok) (k) : ∀ {q l p s q' e}, k+q = N → s ≤ V.S → W0 x.t x.nc x.c0 x.c1 s e → Cur k q y d A p s q' e → mon (dr 1 x.K) p e = mon (dr 1 x.K) x.p x.e →
        |a*(dr 0 x.K (eY y)^q/q.factorial)| ≤ xe ((l:ℕ)-1048576) → Bn (V.cvb k l (cvf (eY y) x.nc x.c0 x.c1) q x.t p x.nc x.c0 x.c1 s e) (∑ m ∈ Ico q (N+1), f m) := by
      induction k with (intro q l p s q' e N1 sS W C U B; rw [o.cvb, sum_eq_sum_Ico_succ_bot ω!])
      --> q l p s q' : ℕ;  e : ℕ → ℕ;  N1 : 0 + q = N;  sS : s ≤ V.S;  W : W0 x.t x.nc x.c0 x.c1 s e
      --> C : Cur 0 q y d A p s q' e;  U : mon (dr 1 x.K) p e = mon (dr 1 x.K) x.p x.e
      --> B : |a * (dr 0 x.K (y / 131072 % 2048) ^ q / ↑q.factorial)| ≤ xe (↑l - 1048576)
      --> ⊢ Bn (if 0 = 0 then l + V.pot x.t p x.nc x.c0 x.c1 s e / 65536 - 4194304 else la (l + V.pot x.t (p + 1) x.nc x.c0 x.c1 s e / 65536 - 4194304) (V.cvb (0 - 1) (cvl l … q) (cvf (y / 131072 % 2048) x.nc x.c0 x.c1) (q + 1) x.t p x.nc x.c0 x.c1 (if 0 = 1 then s - 1 else s) (V.dc p 0 e))) (f q + ∑ k ∈ Ico (q + 1) (N + 1), f k)
      | zero => rw [Ico_eq_empty ω!, sum_empty, add_zero, if_pos rfl, F C (by simp [U, ← N1])]; /-> ⊢ Bn (… - 4194304) (↑(a * (dr 0 x.K (y / 131072 % 2048) ^ q / ↑q.factorial)) * II x.t (Mx x.K p s e)) -/ exact Bn_mul B (W.pot o sS t _) ω!
      | succ k ik =>
        --> ik : ∀ {q l p s q' : ℕ} {e : ℕ → ℕ}, k + q = N → s ≤ V.S → W0 x.t x.nc x.c0 x.c1 s e → Cur k q y d A p s q' e → mon (dr 1 x.K) p e = mon (dr 1 x.K) x.p x.e → |a * (dr 0 x.K (y / 131072 % 2048) ^ q / ↑q.factorial)| ≤ xe (↑l - 1048576) → Bn (V.cvb k l (cvf (y / 131072 % 2048) x.nc x.c0 x.c1) q x.t p x.nc x.c0 x.c1 s e) (∑ m ∈ Ico q (N + 1), f m)
        --> q l p s q' : ℕ;  e : ℕ → ℕ;  N1 : k + 1 + q = N;  sS : s ≤ V.S;  W : W0 x.t x.nc x.c0 x.c1 s e
        --> C : Cur (k + 1) q y d A p s q' e;  U : mon (dr 1 x.K) p e = mon (dr 1 x.K) x.p x.e
        --> B : |a * (dr 0 x.K (y / 131072 % 2048) ^ q / ↑q.factorial)| ≤ xe (↑l - 1048576)
        --> ⊢ Bn (if k + 1 = 0 then l + V.pot x.t p x.nc x.c0 x.c1 s e / 65536 - 4194304 else la (l + V.pot x.t (p + 1) x.nc x.c0 x.c1 s e / 65536 - 4194304) (V.cvb (k + 1 - 1) (cvl l … q) (cvf (y / 131072 % 2048) x.nc x.c0 x.c1) (q + 1) x.t p x.nc x.c0 x.c1 (if k + 1 = 1 then s - 1 else s) (V.dc p (k + 1) e))) (f q + ∑ k ∈ Ico (q + 1) (N + 1), f k)
        obtain ⟨⟨c0, rfl, c1, c2, -⟩, c4, c5⟩ := C.dc sS; rw [if_neg ω!, F c4 (by simp [mon_succ, U, ← N1, c1, c2])]
        --> c0 : p < s;  N1 : k + 1 + q' = N;  C : Cur (k + 1) q' y d A p s q' e
        --> B : |a * (dr 0 x.K (y / 131072 % 2048) ^ q' / ↑q'.factorial)| ≤ xe (↑l - 1048576)
        --> c1 : e p / 131072 % 2048 = y / 131072 % 2048;  c2 : e p / 2048 % 64 = k + 1
        --> c4 : Cur 0 q' y d A (p + 1) s 0 e
        --> c5 : Cur k (q' + 1) y d A p (if k + 1 = 1 then s - 1 else s) (if k + 1 = 1 then 0 else q' + 1) (V.dc p (k + 1) e)
        --> ⊢ Bn (la … (V.cvb (k + 1 - 1) (cvl l … q') … (q' + 1) x.t p x.nc x.c0 x.c1 (if k + 1 = 1 then s - 1 else s) (V.dc p (k + 1) e))) (↑(a * (dr 0 x.K (y / 131072 % 2048) ^ q' / ↑q'.factorial)) * II x.t (Mx x.K (p + 1) s e) + ∑ k ∈ Ico (q' + 1) (N + 1), f k)
        exact (Bn_mul B (W.pot o sS t _) ω!).la (ik ω! (by split <;> omega) (W.dc c0 sS c2) c5 ((mon_dc ..).trans U) (amp_succ .. ▸ cvl_le B ω! w.2.1 ..))
    suffices H : ∀ k q, k+q = N → ∀ n, NH n → ∀ L M lb p q' s e, let z := {x with L, M, lb, p, q := q', s, e}
        W1 n z (a*(dr 0 x.K (eY y)^q/q.factorial)) → Cur k q y d A p s q' e → mon (dr 1 x.K) p e = mon (dr 1 x.K) x.p x.e → Bn M (∑ m ∈ Ico q (N+1), f m) → Gd n z (∑ m ∈ Ico q (N+1), f m) by
      subst E; /-> B : Bn x.M ((Ico 0 (N + 1)).sum f)  ⊢ Gd n x ((Ico 0 (N + 1)).sum f) -/ exact H N 0 rfl n I x.L _ x.lb _ _ _ _ (by simpa using w) C rfl B
    clear C; intro k; induction k with intro q N1 n I L M lb p q' s e z w C U B
    --> I✝ : NH n✝;  w✝ : W1 n✝ x a;  q : ℕ;  N1 : 0 + q = N;  L M lb p q' s : ℕ;  e : ℕ → ℕ;  z : Sta
    --> w : W1 n z (a * (dr 0 x.K (y / 131072 % 2048) ^ q / ↑q.factorial));  C : Cur 0 q y d A p s q' e
    --> U : mon (dr 1 x.K) p e = mon (dr 1 x.K) x.p x.e;  B : Bn M (∑ m ∈ Ico q (N + 1), f m)
    | zero => exact have := C.1; ih I w md t (by dsimp [z]; omega) (.trans (by simp [← N1]) (F C (by simp [z, U, ← N1]))) B ⟨by dsimp [z]; omega, fun _ _ => rfl⟩
    | succ k ik =>
      --> I✝ : NH n✝;  w✝ : W1 n✝ x a;  k q : ℕ;  N1 : k + 1 + q = N;  L M lb p q' s : ℕ;  e : ℕ → ℕ;  z : Sta
      --> w : W1 n z (a * (dr 0 x.K (y / 131072 % 2048) ^ q / ↑q.factorial));  C : Cur (k + 1) q y d A p s q' e
      --> U : mon (dr 1 x.K) p e = mon (dr 1 x.K) x.p x.e;  B : Bn M (∑ m ∈ Ico q (N + 1), f m)
      subst z; gd B, md; obtain ⟨⟨c0, rfl, c1, c2, -⟩, c4, c5⟩ := C.dc sS
      --> m : ℕ;  mn : m < n;  V : Ops;  te : ℕ;  o : V.Ok
      --> sS : { md := x.md, t := x.t, L := L, M := M, lb := lb, g := x.g, W := x.W, CW := x.CW, p := p, q := q', r := x.r, lp := x.lp, lm := x.lm, dg := x.dg, nc := x.nc, c0 := x.c0, c1 := x.c1, s := s, e := e }.s ≤ V.S
      --> L0 : ¬{ md := x.md, t := x.t, L := L, M := M, lb := lb, g := x.g, W := x.W, CW := x.CW, p := p, q := q', r := x.r, lp := x.lp, lm := x.lm, dg := x.dg, nc := x.nc, c0 := x.c0, c1 := x.c1, s := s, e := e }.L = 0
      --> c0 : p < s;  N1 : k + 1 + q' = N;  C : Cur (k + 1) q' y d A p s q' e
      --> B : Bn M (∑ m ∈ Ico q' (N + 1), f m)
      --> w : W1 n { md := x.md, t := x.t, L := L, M := M, lb := lb, g := x.g, W := x.W, CW := x.CW, p := p, q := q', r := x.r, lp := x.lp, lm := x.lm, dg := x.dg, nc := x.nc, c0 := x.c0, c1 := x.c1, s := s, e := e } (a * (dr 0 x.K (y / 131072 % 2048) ^ q' / ↑q'.factorial))
      --> c1 : e p / 131072 % 2048 = y / 131072 % 2048;  c2 : e p / 2048 % 64 = k + 1
      --> c4 : Cur 0 q' y d A (p + 1) s 0 e
      --> c5 : Cur k (q' + 1) y d A p (if k + 1 = 1 then s - 1 else s) (if k + 1 = 1 then 0 else q' + 1) (V.dc p (k + 1) e)
      --> ⊢ (long)
      refine ite_p c0 ?_; dsimp only [mX, Sta.dc] at sS ⊢; rw [o.sel _ _ ω!, c1, c2]
      --> sS : s ≤ V.S  ⊢ (long)
      have E := F (q := q') c4 (by simp [mon_succ, U, ← N1, c1, c2]); have l := w.2.2.le L0; have W := w.1.dc c0 sS c2; have := c4.1.2
      --> E : f q' = ↑(a * (dr 0 x.K (y / 131072 % 2048) ^ q' / ↑q'.factorial)) * II x.t (Mx x.K (p + 1) s e)
      --> l : |a * (dr 0 x.K (y / 131072 % 2048) ^ q' / ↑q'.factorial)| ≤ xe (↑(crs { md := x.md, t := x.t, L := L, M := M, lb := lb, g := x.g, W := x.W, CW := x.CW, p := p, q := q', r := x.r, lp := x.lp, lm := x.lm, dg := x.dg, nc := x.nc, c0 := x.c0, c1 := x.c1, s := s, e := e }.L) - 1048576)
      --> this : p + 1 + min 0 1 + d = s  ⊢ (long)
      refine ⟨_, _, sum_eq_sum_Ico_succ_bot ω! _, ⟨sS, ih (I.mono mn) ⟨w.1, w.2.1, w.2.2.mono mn.le⟩ md t ⟨rfl, this⟩ E (E ▸ Bn_mul l (w.1.pot o sS t _) (by dsimp only; omega)) ⟨by simpa, fun _ _ => rfl⟩⟩, by dsimp only; /-> ⊢ (if k + 1 = 1 then s - 1 else s) ≤ V.S -/ split <;> omega,
        ik _ ω! _ (I.mono mn) _ _ _ _ _ _ _ ⟨W, by exact w.2.1, ?_⟩ c5 ((mon_dc ..).trans U) (K o k ω! (by split <;> omega) W c5 ((mon_dc ..).trans U) (amp_succ .. ▸ cvl_le l ω! w.2.1 ..))⟩
      rw [amp_succ, cvf_eq]; exact w.2.2.dc mn _ _

end
end

section -- A.Chp

/-! The expansion of a node. -/
noncomputable section
open Finset Real Numerics
set_option maxHeartbeats 400000
theorem zl_push {t z} (h : t < 2048 ∧ z < 2) (n a b) : zl (n+1) (b*4096+(2*t+z)) a = (t, ↑(sgn z VV)) :: zl n a b := by
  rw [zl, sgn, sgn]; congr 2; omega; (congr 3; omega); /-> ⊢ (b * 4096 + (2 * t + z)) / 4096 = b -/ omega
theorem lgr_le {V : Ops} {s Q} {A e : ℕ → ℕ} (o : V.Ok) (l : s ≤ V.S) (E : ∀ i < s, e i = A i) (h : Q = ∑ i ∈ range s, PQ (A i%131072)) (u W) :
    W + u/16777216 + ∑ i ∈ range s, TQ (u/65536%256) (A i) ≤ V.lgr u W Q s e + 1048576 := by
  rw [o.lgr]; refine le_trans (Nat.add_le_add_left ?_ _) le_tsub_add; generalize u/65536%256 = c
  --> c : ℕ
  --> ⊢ ∑ i ∈ range s, TQ c (A i) ≤ if 0 < Q ∧ (if c = 32 then Q % 2097152 else if c = 48 then Q / 2097152 % 2097152 else if c = 64 then Q / 4398046511104 else 65535) < 65535 then if c = 32 then Q % 2097152 else if c = 48 then Q / 2097152 % 2097152 else if c = 64 then Q / 4398046511104 else 65535 else V.sT c s e
  generalize e1 : ite (c = 32) _ _ = f; split; swap; /-> f : ℕ;  e1 : (if c = 32 then Q % 2097152 else if c = 48 then Q / 2097152 % 2097152 else if c = 64 then Q / 4398046511104 else 65535) = f;  h✝ : ¬(0 < Q ∧ f < 65535)  ⊢ ∑ i ∈ range s, TQ c (A i) ≤ V.sT c s e -/ (rw [o.sT _ _ _ l]; sl i k; /-> i : ℕ;  k : i ∈ range s  ⊢ TQ c (A i) ≤ TQ c (e i) -/ rw [E i (mem_range.1 k)])
  --> f : ℕ
  --> e1 : (if c = 32 then Q % 2097152 else if c = 48 then Q / 2097152 % 2097152 else if c = 64 then Q / 4398046511104 else 65535) = f
  --> h✝ : 0 < Q ∧ f < 65535  ⊢ ∑ i ∈ range s, TQ c (A i) ≤ f
  let F (o) := ∑ i ∈ range s, pq (A i%131072/2048) (A i%131072%2048+o)
  have H (c) : F c ≤ s*65535 ∧ (F c < 65535 → ∑ i ∈ range s, TQ c (A i) ≤ F c) := by
    refine ⟨(sum_le_card_nsmul _ _ _ fun _ _ => min_le_right ..).trans (by simp), fun g => ?_⟩; sl i k
    --> g : F c < 65535;  i : ℕ;  k : i ∈ range s
    --> ⊢ TQ c (A i) ≤ pq (A i % 131072 / 2048) (A i % 131072 % 2048 + c)
    have := (single_le_sum (by simp) k).trans_lt g; unfold pq TQ at *; rw [show A i%131072/2048 = eN (A i) from Nat.mod_mul_right_div_self _ 2048 64, Nat.mod_mod_of_dvd _ ν!] at *; /-> this : min (TL (A i / 2048 % 64) 0 (A i % 2048 + c) - 131072) 65535 < 65535  ⊢ TL (A i / 2048 % 64) 0 (A i % 2048 + c) - 131072 ≤ min (TL (A i / 2048 % 64) 0 (A i % 2048 + c) - 131072) 65535 -/ omega
  replace h : Q = F 32 + F 48*2097152 + F 64*4398046511104 := h.trans (by simp only [F]; sjoin; /-> ⊢ ∑ i ∈ range s, PQ (A i % 131072) = ∑ x ∈ range s, (pq (A x % 131072 / 2048) (A x % 131072 % 2048 + 32) + pq (A x % 131072 / 2048) (A x % 131072 % 2048 + 48) * 2097152 + pq (A x % 131072 / 2048) (A x % 131072 % 2048 + 64) * 4398046511104) -/ rfl)
  have a := (H 32).1; have b := (H 48).1; replace l := l.trans o.S; clear_value F
  --> a : F 32 ≤ s * 65535;  b : F 48 ≤ s * 65535;  l : s ≤ 31
  replace h : Q%2097152 = F 32 ∧ Q/2097152 = F 48 + F 64*2097152 := by clear * - h a l; omega
  rw [h.1, ← Nat.div_div_eq_div_mul Q 2097152 2097152, h.2, Nat.add_mul_mod_self_right, Nat.add_mul_div_right _ _ ν!, Nat.mod_eq_of_lt ω!, Nat.div_eq_of_lt ω!] at e1; clear h
  --> e1 : (if c = 32 then F 32 else if c = 48 then F 48 else if c = 64 then 0 + F 64 else 65535) = f
  obtain rfl : F c = f := by split_ifs at e1 <;> (try subst c) <;> omega
  --> ⊢ ∑ i ∈ range s, TQ c (A i) ≤ F c
  exact (H c).2 ω!
variable [HH]
theorem la_pos (a b) : 0 < la a b := Nat.pos_of_ne_zero fun h => by have := @la_le a b 0 0 0 ω! _; /-> this : xe 0 + xe 0 ≤ xe 0  ⊢ False -/ norm_num at this
theorem vac_step {t a z} (h : tA ≤ t ∧ tR ≤ t ∧ t < tB) (l : |a| ≤ xe z) (e) : K0 (ROW ((t+1)*320)*128) < 2^21 ∧ ‖Nv t 0 a [] 0 e - Nv (t+1) 0 a [] 0 e‖ ≤ xe (z + (ZU (t+1) + K0 (ROW ((t+1)*320)*128) - 1048576)) := by
  rw [Nv_step (k := 0) ω! ν! _ 0 0 0 _ _ (K := []) rfl, Nat.cast_zero, zero_mul, add_zero, add_sub_cancel_left, ← xe_mul, show (t+1)*320 = ((t+1)*2+0)*160+0 from ω!]
  --> ⊢ K0 (ROW (((t + 1) * 2 + 0) * 160 + 0) * 128) < 2 ^ 21 ∧ ‖EXP (dr 0 []) t (fun j G => KV 0 j 0 fun i => II (t + 1) (G * pw (dr 0 []) t i)) 0 e 0 (oC a * ez [])‖ ≤ xe z * xe (↑(ZU (t + 1)) + ↑(K0 (ROW (((t + 1) * 2 + 0) * 160 + 0) * 128)) - 1048576)
  have R := @row_ok _ (t+1) t (dr 0 []) [] 0 0 0 0 ω! ω! (by simp [dr, rad]; /-> ⊢ 0 ≤ ↑(BV 0) / 65536 * sg (t + 1) t -/ positivity)
  --> R : RwOk (t + 1) t (dr 0 []) (PS (t + 1) [] 0 0) (ROW (((t + 1) * 2 + 0) * 160 + 0)) 0
  generalize ROW _ = r at R ⊢; rw [← add_zero (r*128)]
  --> r : ℕ;  R : RwOk (t + 1) t (dr 0 []) (PS (t + 1) [] 0 0) r 0
  --> ⊢ K0 (r * 128 + 0) < 2 ^ 21 ∧ … ≤ xe z * xe (↑(ZU (t + 1)) + ↑(K0 (r * 128 + 0)) - 1048576)
  exact ⟨(f_KL _ (LP_ok R.1.1 ν!).1).2.2.2.2, R.le ν! (xe0 _) (((Pf0 (by simp) _).C _).mono rfl (by simpa [Qf]))⟩
def Pv (t a) (n : ℕ) (K s e z) := Nv (t+1) 0 (a*((if n = 0 then 2 else 1)*AV*exp (sgn z VV*dr 0 K t))) ((t, sgn z VV)::K) s e

end
end

section -- A.Grp

noncomputable section
open Finset Real Numerics
set_option maxHeartbeats 400000
variable [HH]
section
variable {n t L W nc c0 c1 s lp lm : ℕ} {e : ℕ → ℕ} {a : ℝ} {v1 v2 : ℂ}
local notation "KK" => zl nc c0 c1
theorem Gd.zero {x : Sta} {v} (h : x.M = 0) (b : Bn x.M v) : Gd n x v := by rw [Gd]; /-> ⊢ Bn x.M v ∧ ∀ m < n, ∀ (V : Ops) (te : ℕ), V.Ok → x.s ≤ V.S → body V (Vd V.S (fun y v => y.s ≤ V.S ∧ Gd m y v) (m + 1) x v) (Wr (m + 1) x v) (fun x_1 => x_1 ∧ (x.q = 0 → Fu (m + 1) x v)) te x 1 -/ exact ⟨b, fun _ _ _ _ _ _ => ite_p ω! trivial⟩
theorem gdC (I : NH n) (w : Am n L a) {p lb g CW q r dg} (T : tR ≤ t ∧ tA ≤ t ∧ t+p ≤ tB) (H : ∀ u, t ≤ u → u < t+p → Bn W (Nv u 0 a [] 0 e - Nv (u+1) 0 a [] 0 e)) :
    Gd n ⟨9, t, L, W+LN p, lb, g, W, CW, p, q, r, lp, lm, dg, 0, c0, c1, 0, e⟩ (Nv t 0 a [] 0 e - Nv (t+p) 0 a [] 0 e) := by
  induction p using Nat.strong_induction_on generalizing t lb with | _ p ih
  --> ih : ∀ m < p, ∀ {t lb : ℕ}, tR ≤ t ∧ tA ≤ t ∧ t + m ≤ tB → (∀ (u : ℕ), t ≤ u → u < t + m → Bn W (Nv u 0 a [] 0 e - Nv (u + 1) 0 a [] 0 e)) → Gd n { md := 9, t := t, L := L, M := W + LN m, lb := lb, g := g, W := W, CW := CW, p := m, q := q, r := r, lp := lp, lm := lm, dg := dg, nc := 0, c0 := c0, c1 := c1, s := 0, e := e } (Nv t 0 a [] 0 e - Nv (t + m) 0 a [] 0 e)
  have B : Bn (W+LN p) (Nv t 0 a [] 0 e - Nv (t+p) 0 a [] 0 e) := by
    refine (sum_range_sub' (fun i => Nv (t+i) 0 a [] 0 e) p ▸ norm_sum_le_of_le _ fun i k => H (t+i) ω! (by simpa using k)).trans ?_
    --> ⊢ ∑ b ∈ range p, xe (↑W - 1048576) ≤ xe (↑(W + LN p) - 1048576)
    grw [sum_const, card_range, nsmul_eq_mul, show p ≤ xe (LN p) from (f_ZU p δ!).2.2.2.1]; /-> ⊢ xe ↑(LN p) * xe (↑W - 1048576) ≤ xe (↑(W + LN p) - 1048576) -/ xx
  gd B, T; refine ite_i (fun (h : p = 0) => by simp [Vd, h]) fun (h : p ≠ 0) => ⟨Nv t 0 a [] 0 e - Nv (t+1) 0 a [] 0 e, _, ?_, ⟨sS, I mn ⟨⟨ρ!, nofun, nofun⟩, ν!, w.mono mn.le⟩ ρ! (if_pos rfl).symm (H t ω! ω!)⟩, sS, (ih (p-1) (t := t+1) ω! ω! fun u _ _ => H u ω! ω!).mono mn⟩
  --> m : ℕ;  mn : m < n;  V : Ops;  te : ℕ;  o : V.Ok
  --> sS : { md := 9, t := t, L := L, M := W + LN p, lb := lb, g := g, W := W, CW := CW, p := p, q := q, r := r, lp := lp, lm := lm, dg := dg, nc := 0, c0 := c0, c1 := c1, s := 0, e := e }.s ≤ V.S
  --> L0 : ¬{ md := 9, t := t, L := L, M := W + LN p, lb := lb, g := g, W := W, CW := CW, p := p, q := q, r := r, lp := lp, lm := lm, dg := dg, nc := 0, c0 := c0, c1 := c1, s := 0, e := e }.L = 0
  --> h : p ≠ 0
  --> ⊢ Nv t 0 a [] 0 e - Nv (t + p) 0 a [] 0 e = Nv t 0 a [] 0 e - Nv (t + 1) 0 a [] 0 e + (Nv (t + 1) 0 a [] 0 e - Nv (t + 1 + (p - 1)) 0 a [] 0 e)
  rw [show t+1+(p-1) = t+p from ω!]; /-> ⊢ … = … + (Nv (t + 1) 0 a [] 0 e - Nv (t + p) 0 a [] 0 e) -/ ring
theorem gdD (I : NH n) (w : W0 (t+1) nc c0 c1 s e ∧ nc ≤ 10 ∧ Am n L a) (T : tR ≤ t ∧ tA ≤ t) (D1 : Bn lp v1 ∧ (lp = 0 ∨ v1 = Pv t a nc KK s e 0)) (D2 : Bn lm v2 ∧ (lm = 0 ∨ v2 = Pv t a nc KK s e 1))
    {CW p M lb g q r dg} (B : Bn M (v1+v2)) : Gd n ⟨5, t+1, L, M, lb, g, W, CW, p, q, r, lp, lm, dg, nc, c0, c1, s, e⟩ (v1+v2) := by
    gd B, T; refine ite_i (fun (k : nc < 10) => ?_) fun _ => trivial; generalize hx : Sta.mk .. = x
    --> m : ℕ;  mn : m < n;  V : Ops;  te : ℕ;  o : V.Ok
    --> sS : { md := 5, t := t + 1, L := L, M := M, lb := lb, g := g, W := W, CW := CW, p := p, q := q, r := r, lp := lp, lm := lm, dg := dg, nc := nc, c0 := c0, c1 := c1, s := s, e := e }.s ≤ V.S
    --> L0 : ¬{ md := 5, t := t + 1, L := L, M := M, lb := lb, g := g, W := W, CW := CW, p := p, q := q, r := r, lp := lp, lm := lm, dg := dg, nc := nc, c0 := c0, c1 := c1, s := s, e := e }.L = 0
    --> k : nc < 10;  x : Sta
    --> hx : { md := 5, t := t + 1, L := L, M := M, lb := lb, g := g, W := W, CW := CW, p := p, q := q, r := r, lp := lp, lm := lm, dg := dg, nc := nc, c0 := c0, c1 := c1, s := s, e := e } = x
    --> ⊢ mD (Vd V.S (fun y v => y.s ≤ V.S ∧ Gd m y v) (m + 1) x (v1 + v2)) x
    have H {z M lb v} (D : Bn M v ∧ (M = 0 ∨ v = Pv t a nc KK s e z)) (h : z < 2) : x.s ≤ V.S ∧ Gd m (x.push z M lb) v := by
      subst hx; refine ⟨sS, ?_⟩; obtain ⟨b, rfl | E⟩ := D; exact .zero rfl b
      --> b : Bn M v;  E : v = Pv t a nc KK s e z
      --> ⊢ Gd m ({ md := 5, t := t + 1, L := L, M := M✝, lb := lb✝, g := g, W := W, CW := CW, p := p, q := q, r := r, lp := lp, lm := lm, dg := dg, nc := nc, c0 := c0, c1 := c1, s := s, e := e }.push z M lb) v
      have := w.1.1; have Z := @zl_push t z δ! nc c0 c1
      --> this : tA ≤ t + 1 ∧ t + 1 ≤ tB ∧ nc ≤ 11
      --> Z : zl (nc + 1) (c1 * 4096 + (2 * t + z)) c0 = (t, ↑(sgn z VV)) :: KK
      refine I mn ⟨⟨by dsimp; omega, ?_, w.1.3⟩, k, w.2.2.mul mn (cfa_ok h k.le t ..).2⟩ (by simp [T]) (by simp [NV, Sta.K, Z, E, Pv]) b
      simp only [Nat.add_sub_cancel, Z]; /-> ⊢ ∀ p ∈ (t, ↑(sgn z VV)) :: KK, tA ≤ p.1 ∧ p.1 < t + 1 ∧ t + 1 ≤ tB -/ exact List.forall_mem_cons.2 ⟨ω!, w.1.2⟩
    subst hx; /-> ⊢ mD (Vd V.S (fun y v => y.s ≤ V.S ∧ Gd m y v) (m + 1) { md := 5, t := t + 1, L := L, M := M, lb := lb, g := g, W := W, CW := CW, p := p, q := q, r := r, lp := lp, lm := lm, dg := dg, nc := nc, c0 := c0, c1 := c1, s := s, e := e } (v1 + v2)) { md := 5, t := t + 1, L := L, M := M, lb := lb, g := g, W := W, CW := CW, p := p, q := q, r := r, lp := lp, lm := lm, dg := dg, nc := nc, c0 := c0, c1 := c1, s := s, e := e } -/ exact ⟨v1, v2, rfl, H D1 ν!, H D2 ν!⟩
theorem gdB (I : NH n) (w : W0 (t+1) nc c0 c1 s e ∧ nc ≤ 10 ∧ Am n L a) (T : tR ≤ t ∧ tA ≤ t) {A : ℕ → ℕ} {P : ℕ → ZL → Prop} {ro k Z r v Q g}
    (E : ∀ i < s, e i = A i) (S : ∀ i < s, St (t+1) (dr 0 KK) (P i) (P (i+1)) (A i)) (R : RwOk (t+1) t (dr 0 KK) (P s) ro k) (pf : Pf (t+1) (P 0) (oC a*ez KK) (xe Z))
    (B : Z + ZU (t+1) + sW s A - s*147456 + 1048576 ≤ W) (D : sDg s A < 128) (C : Bn r v) (C0 : r = 0 → v = 0) (C' : ∀ {M lb g}, Bn M v → Gd n ⟨5, t+1, L, M, lb, g, W, Q, 0, 0, r, lp, lm, sDg s A, nc, c0, c1, s, e⟩ v)
    {V : Ops} (o : V.Ok) (sS : s ≤ V.S) (hQ : Q = ∑ i ∈ range s, PQ (A i%131072)) (G : g/128 = ro) :
    let p := V.lgr (GR g) W Q s e; let q := V.rst 128 g (sDg s A) W Q r s e
    let v := EXP (dr 0 KK) t (fun j G => if j < GR g%256 then 0 else KW (dr 0 KK) t k j G) s A 0 (oC a*ez KK) + v
    let y (M lb) : Sta := ⟨4, t+1, L, M, lb, g, W, Q, p, q, r, lp, lm, sDg s A, nc, c0, c1, s, e⟩
    (∀ lb, Gd n ((y 0 0).nx lb) v) ∧ ∀ M lb, Bn M v → Gd n (y M lb) v := by
  let F (l) := EXP (dr 0 KK) t (fun j G => if j < l then 0 else KW (dr 0 KK) t k j G) s A 0 (oC a*ez KK) + v
  let f (g) := EXP (dr 0 KK) t (GW (dr 0 KK) t k g) s A 0 (oC a*ez KK)
  have X {g} (G : g/128 = ro) : GR g%256 ≤ g%128 ∧ (3 < g%128 → GR g%256 = g%128) ∧ max 3 (g%128) < GR g/256%256 := by
    obtain ⟨a, b, -⟩ := f_GR g (have := R.1.1; ω!); rw [a]; /-> w : W0 (t + 1) nc c0 c1 s e ∧ nc ≤ 10 ∧ Am n L a✝;  pf : Pf (t + 1) (P 0) (oC a✝ * ez KK) (xe Z);  a : GR g % 256 = if g % 128 < 4 then 0 else g % 128;  b : max 3 (g % 128) < GR g / 256 % 256  ⊢ (if g % 128 < 4 then 0 else g % 128) ≤ g % 128 ∧ (3 < g % 128 → (if g % 128 < 4 then 0 else g % 128) = g % 128) ∧ max 3 (g % 128) < GR g / 256 % 256 -/ split <;> omega
  have N {g} (G : g/128 = ro) (h : ¬sDg s A < GR g/256%256) : gnx g/128 = ro ∧ GR (gnx g)%256 = GR g/256%256 ∧ g%128 < gnx g%128 := by
    have := (X G).2.2; have : gnx g = g/128*128 + GR g/256%256 := rfl
    generalize GR g/256%256 = u at *; have := (@X (gnx g) ω!).2.1; /-> u : ℕ;  h : ¬sDg s A < u;  this✝¹ : max 3 (g % 128) < u;  this✝ : gnx g = g / 128 * 128 + u;  this : 3 < gnx g % 128 → GR (gnx g) % 256 = gnx g % 128  ⊢ gnx g / 128 = ro ∧ GR (gnx g) % 256 = u ∧ g % 128 < gnx g % 128 -/ omega
  have F0 {l} (h : sDg s A < l) : F l = v := add_eq_right.2 ((EXP_sub (f := 0) (g := 0) (fun j g _ => by simp; omega) ..).trans (sub_self _))
  have F1 {g} (G : g/128 = ro) : F (GR g%256) = f g + F (GR g/256%256) := by
    have := X G; simp only [f, F]; unfold GW; generalize GR g = u at *; rw [← sub_eq_iff_eq_add, add_sub_add_right_eq_sub]
    --> u : ℕ;  this : u % 256 ≤ g % 128 ∧ (3 < g % 128 → u % 256 = g % 128) ∧ max 3 (g % 128) < u / 256 % 256
    --> ⊢ EXP (dr 0 KK) t (fun j G => if j < u % 256 then 0 else KW (dr 0 KK) t k j G) s A 0 (oC a * ez KK) - EXP (dr 0 KK) t (fun j G => if j < u / 256 % 256 then 0 else KW (dr 0 KK) t k j G) s A 0 (oC a * ez KK) = EXP (dr 0 KK) t (fun j G => if j < u % 256 ∨ u / 256 % 256 ≤ j then 0 else KW (dr 0 KK) t k j G) s A 0 (oC a * ez KK)
    exact (EXP_sub (fun j _ _ => by split_ifs <;> first | omega | simp) ..).symm
  have H {g p} (G : g/128 = ro) (h : W + GR g/16777216 + ∑ i ∈ range s, TQ (GR g/65536%256) (A i) ≤ p + 1048576) (lb) : Gd n ⟨6, t+1, L, p, lb, g, p, GR g/65536%256, 0, 0, 0, t, lm, sDg s A, nc, c0, c1, s, e⟩ (f g) := by
    refine gdE (x := ⟨6, t+1, L, p, lb, g, p, _, 0, 0, 0, t, lm, _, nc, c0, c1, s, e⟩) (q := 0) (y := 0) I w rfl rfl (by simpa [Cur]) ⟨by simpa, k, Z, P, fun i g => ⟨S i g, E i g ▸ (w.1.3 i g).1⟩, G ▸ R, pf, rfl, le_rfl⟩ (mul_one _).symm ?_
    simp only [hT, sum_add_distrib, sum_sub_distrib, ← Nat.cast_sum, sum_const, card_range, nsmul_eq_mul, Nat.cast_zero, mul_zero, sW] at B ⊢; /-> B : Z + ↑(ZU (t + 1)) + ↑(∑ i ∈ range s, A i / 17592186044416) - ↑s * 147456 + 1048576 ≤ ↑W  ⊢ Z + (↑(ZU (t + 1)) + ↑(GR g / 16777216) + 0) + (↑(∑ x ∈ range s, A x / 17592186044416) - ↑s * 147456 + ↑(∑ x ∈ range s, TQ (GR g / 65536 % 256) (A x))) ≤ ↑p -/ omega
  have K {V : Ops} (o : V.Ok) (sS : s ≤ V.S) (i g) (G : g/128 = ro) (l : 128 ≤ i+g%128) : Bn (V.rst i g (sDg s A) W Q r s e) (F (GR g/256%256)) := by
    induction i generalizing g with
    --> l : 128 ≤ 0 + g % 128  ⊢ Bn (V.rst 0 g (sDg s A) W Q r s e) (F (GR g / 256 % 256))
    | zero => omega
    | succ i ih =>
      --> ih : ∀ (g : ℕ), g / 128 = ro → 128 ≤ i + g % 128 → Bn (V.rst i g (sDg s A) W Q r s e) (F (GR g / 256 % 256))
      --> l : 128 ≤ i + 1 + g % 128  ⊢ Bn (V.rst (i + 1) g (sDg s A) W Q r s e) (F (GR g / 256 % 256))
      rw [o.rst]; split; /-> h✝ : i + 1 = 0 ∨ sDg s A < GR g / 256 % 256  ⊢ Bn r (F (GR g / 256 % 256)) -/ (rw [F0 ω!]; /-> ⊢ Bn r v -/ exact C)
      --> h✝ : ¬(i + 1 = 0 ∨ sDg s A < GR g / 256 % 256)
      --> ⊢ Bn (la (V.lgr (GR (gnx g)) W Q s e) (V.rst (i + 1 - 1) (gnx g) (sDg s A) W Q r s e)) (F (GR g / 256 % 256))
      obtain ⟨a, b, c⟩ := N G ω!; rw [← b, F1 a]; /-> w : W0 (t + 1) nc c0 c1 s e ∧ nc ≤ 10 ∧ Am n L a✝;  pf : Pf (t + 1) (P 0) (oC a✝ * ez KK) (xe Z);  a : gnx g / 128 = ro;  b : GR (gnx g) % 256 = GR g / 256 % 256;  c : g % 128 < gnx g % 128  ⊢ Bn … (f (gnx g) + F (GR (gnx g) / 256 % 256)) -/ exact (H a (lgr_le o sS E hQ ..) 0).bn.la (ih _ a ω!)
  have a := H G (lgr_le o sS E hQ ..); have b := K o sS 128 g G ω!
  --> w : W0 (t + 1) nc c0 c1 s e ∧ nc ≤ 10 ∧ Am n L a✝;  pf : Pf (t + 1) (P 0) (oC a✝ * ez KK) (xe Z)
  --> a : ∀ (lb : ℕ), Gd n { md := 6, t := t + 1, L := L, M := V.lgr (GR g) W Q s e, lb := lb, g := g, W := V.lgr (GR g) W Q s e, CW := GR g / 65536 % 256, p := 0, q := 0, r := 0, lp := t, lm := lm, dg := sDg s A, nc := nc, c0 := c0, c1 := c1, s := s, e := e } (f g)
  --> b : Bn (V.rst 128 g (sDg s A) W Q r s e) (F (GR g / 256 % 256))
  --> ⊢ let p := V.lgr (GR g) W Q s e; let q := V.rst 128 g (sDg s A) W Q r s e; let v := EXP (dr 0 KK) t … s A 0 (oC a✝ * ez KK) + v; …
  have c (h : V.rst 128 g (sDg s A) W Q r s e = 0) : r = 0 ∧ F (GR g%256) = f g := by
    rw [o.rst] at h; split at h; exact ⟨h, by rw [F1 G, F0 ω!, C0 h, add_zero]⟩; /-> h✝ : ¬(128 = 0 ∨ sDg s A < GR g / 256 % 256);  h : la (V.lgr (GR (gnx g)) W Q s e) (V.rst (128 - 1) (gnx g) (sDg s A) W Q r s e) = 0 -/ exact absurd h (la_pos ..).ne'
  generalize V.lgr .. = p, V.rst .. = q at a b c ⊢; refine (and_iff_right_of_imp fun h lb => ?_).2 ?_
  --> p q : ℕ
  --> a : ∀ (lb : ℕ), Gd n { md := 6, t := t + 1, L := L, M := p, lb := lb, g := g, W := p, CW := GR g / 65536 % 256, p := 0, q := 0, r := 0, lp := t, lm := lm, dg := sDg s A, nc := nc, c0 := c0, c1 := c1, s := s, e := e } (f g)
  --> b : Bn q (F (GR g / 256 % 256));  c : q = 0 → r = 0 ∧ F (GR g % 256) = f g;  lb : ℕ
  --> ⊢ Gd n (((fun M lb => …) 0 0).nx lb) (EXP (dr 0 KK) t (fun j G => if j < GR g % 256 then 0 else KW (dr 0 KK) t k j G) s A 0 (oC a✝ * ez KK) + v)
  · change Gd _ _ (F _); dsimp only [Sta.nx, lz]; split_ifs with z; (rw [(c z).1, (c z).2, z]; exact a _); /-> z : ¬q = 0  ⊢ Gd n { md := 4, t := t + 1, L := L, M := la p q, lb := lb, g := g, W := W, CW := Q, p := p, q := q, r := r, lp := lp, lm := lm, dg := sDg s A, nc := nc, c0 := c0, c1 := c1, s := s, e := e } (F (GR g % 256)) -/ exact h _ _ (show Bn _ (F _) from F1 G ▸ (a 0).bn.la b)
  --> p q : ℕ
  --> a : ∀ (lb : ℕ), Gd n { md := 6, t := t + 1, L := L, M := p, lb := lb, g := g, W := p, CW := GR g / 65536 % 256, p := 0, q := 0, r := 0, lp := t, lm := lm, dg := sDg s A, nc := nc, c0 := c0, c1 := c1, s := s, e := e } (f g)
  --> b : Bn q (F (GR g / 256 % 256));  c : q = 0 → r = 0 ∧ F (GR g % 256) = f g
  --> ⊢ ∀ (M lb : ℕ), Bn M (… + v) → Gd n ((fun M lb => …) M lb) (EXP (dr 0 KK) t (fun j G => if j < GR g % 256 then 0 else KW (dr 0 KK) t k j G) s A 0 (oC a✝ * ez KK) + v)
  clear o sS V c
  induction hi : 128-g%128 using Nat.strong_induction_on generalizing g p q with | _ i ih
  --> i : ℕ;  hi : 128 - g % 128 = i
  intro M lb B; gd B, D; refine ⟨_, _, F1 G, ⟨sS, (a _).mono mn⟩, sS, .mono ?_ mn⟩; dsimp only; split_ifs with h
  --> M lb : ℕ
  --> B : Bn M (EXP (dr 0 KK) t (fun j G => if j < GR g % 256 then 0 else KW (dr 0 KK) t k j G) s A 0 (oC a✝ * ez KK) + v)
  --> m : ℕ;  mn : m < n;  te : ℕ
  --> sS : ((fun M lb => { md := 4, t := t + 1, L := L, M := M, lb := lb, g := g, W := W, CW := Q, p := p, q := q, r := r, lp := lp, lm := lm, dg := sDg s A, nc := nc, c0 := c0, c1 := c1, s := s, e := e }) M lb).s ≤ V.S
  --> L0 : ¬((fun M lb => { md := 4, t := t + 1, L := L, M := M, lb := lb, g := g, W := W, CW := Q, p := p, q := q, r := r, lp := lp, lm := lm, dg := sDg s A, nc := nc, c0 := c0, c1 := c1, s := s, e := e }) M lb).L = 0
  --> h : sDg s A < GR g / 256 % 256
  --> ⊢ Gd n { md := 5, t := t + 1, L := L, M := q, lb := hn2 lb (hB lb p q lp (GR g) (sDg s A) nc), g := gnx g, W := W, CW := Q, p := 0, q := 0, r := r, lp := lp, lm := lm, dg := sDg s A, nc := nc, c0 := c0, c1 := c1, s := s, e := e } (F (GR g / 256 % 256))
  · rw [F0 h] at b ⊢; /-> b : Bn q v  ⊢ Gd n { md := 5, t := t + 1, L := L, M := q, lb := hn2 lb (hB lb p q lp (GR g) (sDg s A) nc), g := gnx g, W := W, CW := Q, p := 0, q := 0, r := r, lp := lp, lm := lm, dg := sDg s A, nc := nc, c0 := c0, c1 := c1, s := s, e := e } v -/ exact C' b
  --> M lb : ℕ
  --> B : Bn M (EXP (dr 0 KK) t (fun j G => if j < GR g % 256 then 0 else KW (dr 0 KK) t k j G) s A 0 (oC a✝ * ez KK) + v)
  --> m : ℕ;  mn : m < n;  te : ℕ
  --> sS : ((fun M lb => { md := 4, t := t + 1, L := L, M := M, lb := lb, g := g, W := W, CW := Q, p := p, q := q, r := r, lp := lp, lm := lm, dg := sDg s A, nc := nc, c0 := c0, c1 := c1, s := s, e := e }) M lb).s ≤ V.S
  --> L0 : ¬((fun M lb => { md := 4, t := t + 1, L := L, M := M, lb := lb, g := g, W := W, CW := Q, p := p, q := q, r := r, lp := lp, lm := lm, dg := sDg s A, nc := nc, c0 := c0, c1 := c1, s := s, e := e }) M lb).L = 0
  --> h : ¬sDg s A < GR g / 256 % 256
  --> ⊢ Gd n { md := 4, t := t + 1, L := L, M := q, lb := hn2 lb (hB lb p q lp (GR g) (sDg s A) nc), g := gnx g, W := W, CW := Q, p := V.lgr (GR (gnx g)) W Q s e, q := V.rst 128 (gnx g) (sDg s A) W Q r s e, r := r, lp := lp, lm := lm, dg := sDg s A, nc := nc, c0 := c0, c1 := c1, s := s, e := e } (F (GR g / 256 % 256))
  obtain ⟨a, e, c⟩ := N G h; rw [← e] at b ⊢; exact ih _ ω! a _ _ (H a (lgr_le o sS E hQ ..)) (K o sS _ _ a ω!) rfl _ _ b
theorem Nv_pot {V : Ops} (w : W0 t nc c0 c1 s e) (o : V.Ok) (l : s ≤ V.S) (h : tR < t) : ‖Nv t 0 1 KK s e‖ ≤ xe ((V.pot t 0 nc c0 c1 s e/65536:ℕ) - 4194304) := by
  rw [Nv, map_one, one_mul]; /-> ⊢ ‖II t (ez KK * mon (dr 0 KK) s e)‖ ≤ xe (↑(V.pot t 0 nc c0 c1 s e / 65536) - 4194304) -/ exact w.pot o l h 0
theorem cpo_ok {V : Ops} {z} (w : W0 (t+1) nc c0 c1 s e ∧ nc ≤ 10 ∧ Am n L a) (T : tR ≤ t ∧ tA ≤ t) (L0 : L ≠ 0) (o : V.Ok) (l : s ≤ V.S) (h : z < 2) (c : Prop) [Decidable c] :
    let M := (if c then 0 else V.cpo z t L nc c0 c1 s e)/65536; let v := if c then 0 else Pv t a nc KK s e z; Bn M v ∧ (M = 0 ∨ v = Pv t a nc KK s e z) := by
  dsimp only; split; /-> h✝ : c  ⊢ Bn (0 / 65536) 0 ∧ (0 / 65536 = 0 ∨ 0 = Pv t a nc KK s e z) -/ simp [Bn, (xe0 _).le]
  --> h✝ : ¬c
  --> ⊢ Bn (V.cpo z t L nc c0 c1 s e / 65536) (Pv t a nc KK s e z) ∧ (V.cpo z t L nc c0 c1 s e / 65536 = 0 ∨ Pv t a nc KK s e z = Pv t a nc KK s e z)
  have := w.1.1; have Z := @zl_push t z δ! nc c0 c1; obtain ⟨x, y⟩ := cfa_ok h w.2.1 t c0 c1
  --> this : tA ≤ t + 1 ∧ t + 1 ≤ tB ∧ nc ≤ 11
  --> Z : zl (nc + 1) (c1 * 4096 + (2 * t + z)) c0 = (t, ↑(sgn z VV)) :: KK;  x : cfa z t nc c0 c1 ≠ 0
  --> y : Ap 1024 64 (cfa z t nc c0 c1) ((if nc = 0 then 2 else 1) * AV * rexp (sgn z VV * dr 0 KK t))
  refine ⟨?_, .inr rfl⟩; rw [Pv, Nv_amp, ← Z]
  --> ⊢ Bn (V.cpo z t L nc c0 c1 s e / 65536) (↑(a * ((if nc = 0 then 2 else 1) * AV * rexp (sgn z VV * dr 0 KK t))) * Nv (t + 1) 0 1 (zl (nc + 1) (c1 * 4096 + (2 * t + z)) c0) s e)
  exact Bn_mul (by grw [abs_mul, w.2.2.le L0, y.le (w := (cfa z t nc c0 c1/35184372088832:ℕ)-131070) x (2^62-64) ν! ω!, xe_mul])
    (Nv_pot ⟨ω!, Z ▸ List.forall_mem_cons.2 ⟨ω!, w.1.2⟩, w.1.3⟩ o l ω!) (by rw [o.cpo]; dsimp only; /-> ⊢ ↑(crs L) - 1048576 + (↑(cfa z t nc c0 c1 / 35184372088832) - 131070) + (↑(V.pot (t + 1) 0 (nc + 1) (c1 * 4096 + (2 * t + z)) c0 s e / 65536) - 4194304) + 1048576 ≤ ↑(((crs L + cfa z t nc c0 c1 / 35184372088832 + V.pot (t + 1) 0 (nc + 1) (c1 * 4096 + (2 * t + z)) c0 s e / 65536 - 4325374) * 65536 + V.pot (t + 1) 0 (nc + 1) (c1 * 4096 + (2 * t + z)) c0 s e % 65536) / 65536) -/ omega)
end

end
end

section -- A.Node

noncomputable section
open Finset Real Numerics
set_option maxHeartbeats 400000
variable [HH]
theorem gdP {n} (I1 : NH (n+1)) {x a v S} {V : Ops} (w : W1 n x a) (T : x.md < 2 ∧ tR ≤ x.t ∧ x.t < tB) (L0 : x.L ≠ 0) (o : V.Ok) (sS : x.s ≤ V.S) (E : v = NV x a) (B : Bn x.M v) :
    mP V (Vd S (fun y v => y.s ≤ V.S ∧ Gd n y v) (n+1) x v) x (x.t%2048+1) (V.PA (x.t%2048+1) x.nc x.c0 x.c1 x.s x.e) := by
  rw [Nat.mod_eq_of_lt δ!]; have O := o.PA (x.t+1) x.nc x.c0 x.c1 x.s x.e sS; generalize V.PA .. = A at O ⊢
  --> A : An;  O : An.Ok (x.t + 1) (fun x => 0) x.nc x.c0 x.c1 x.s x.e A
  --> ⊢ mP V (Vd S (fun y v => y.s ≤ V.S ∧ Gd n y v) (n + 1) x v) x (x.t + 1) A
  obtain ⟨A, f, Y, sm, hh⟩ := A; obtain ⟨O, e, e2⟩ := O; obtain rfl : sm = _ := funext e; clear e
  --> A f Y : ℕ → ℕ;  hh : ℕ → ℕ → ℕ
  --> O : ∀ i < x.s, { A := A, f := f, ty := Y, sm := fun x_1 => ∑ i ∈ range x.s, x_1 i, h := hh }.A i = sit { A := A, f := f, ty := Y, sm := fun x_1 => ∑ i ∈ range x.s, x_1 i, h := hh }.A (x.t + 1) (fun x => 0) x.nc x.c0 x.c1 i (x.e i)
  --> ⊢ mP V … x (x.t + 1) { A := A, f := f, ty := Y, sm := fun x_1 => ∑ i ∈ range x.s, x_1 i, h := hh }
  obtain ⟨md, t, L, M, _, _, _, _, _, _, _, _, _, _, nc, c0, c1, s, e⟩ := x
  --> md t L M nc c0 c1 s : ℕ;  e : ℕ → ℕ
  --> w : W1 n { md := md, t := t, L := L, M := M, lb := lb✝, g := g✝, W := W✝, CW := CW✝, p := p✝, q := q✝, r := r✝, lp := lp✝, lm := lm✝, dg := dg✝, nc := nc, c0 := c0, c1 := c1, s := s, e := e } a
  --> L0 : { md := md, t := t, L := L, M := M, lb := lb✝, g := g✝, W := W✝, CW := CW✝, p := p✝, q := q✝, r := r✝, lp := lp✝, lm := lm✝, dg := dg✝, nc := nc, c0 := c0, c1 := c1, s := s, e := e }.L ≠ 0
  --> sS : { md := md, t := t, L := L, M := M, lb := lb✝, g := g✝, W := W✝, CW := CW✝, p := p✝, q := q✝, r := r✝, lp := lp✝, lm := lm✝, dg := dg✝, nc := nc, c0 := c0, c1 := c1, s := s, e := e }.s ≤ V.S
  --> E : v = NV { md := md, t := t, L := L, M := M, lb := lb✝, g := g✝, W := W✝, CW := CW✝, p := p✝, q := q✝, r := r✝, lp := lp✝, lm := lm✝, dg := dg✝, nc := nc, c0 := c0, c1 := c1, s := s, e := e } a
  --> B : Bn { md := md, t := t, L := L, M := M, lb := lb✝, g := g✝, W := W✝, CW := CW✝, p := p✝, q := q✝, r := r✝, lp := lp✝, lm := lm✝, dg := dg✝, nc := nc, c0 := c0, c1 := c1, s := s, e := e }.M v
  --> ⊢ (long)
  dsimp -zeta only [mP, W1, NV, Sta.K] at *; rw [show ite (nc = 0) 0 (cqf ..) = _ from ite_eq_right_iff.2 fun h => by rw [cqf, if_pos h], show ite (nc = 0) 0 (shf ..) = _ from ite_eq_right_iff.2 fun h => by rw [shf, if_pos h]]
  --> w : W0 t nc c0 c1 s e ∧ nc ≤ 10 ∧ Am n L a;  T : md < 2 ∧ tR ≤ t ∧ t < tB;  L0 : L ≠ 0;  sS : s ≤ V.S
  --> E : v = if md = 1 then Nv t 0 a (zl nc c0 c1) s e - Nv (t + 1) 0 a (zl nc c0 c1) s e else Nv t (md / 2) a (zl nc c0 c1) s e
  --> B : Bn M v;  O : ∀ i < s, A i = sit A (t + 1) (fun x => 0) nc c0 c1 i (e i)
  --> e2 : ∀ i < s, f i = A i ∧ (A i / 131072 % 2048 = e i / 131072 % 2048 → Y i = TY ((t + 1) * 2056 + A i / 131072 % 2048))
  --> ⊢ (long)
  have I : NH n := I1.mono n.lt_succ_self; have t0 := w.1.1; have T' : tR ≤ t ∧ tA ≤ t := ω!
  --> t0 : tA ≤ t ∧ t ≤ tB ∧ nc ≤ 11  ⊢ (long)
  obtain ⟨e1, S, P1⟩ := (w.1.cg (u := t+1) (A := e) ω! (by simp [Sme])).ann (sS.trans o.S) O ν!
  --> e1 : Sme s A e
  --> S : ∀ i < s, St (t + 1) (dr 0 (zl nc c0 c1)) (PS (t + 1) (zl nc c0 c1) A i) (PS (t + 1) (zl nc c0 c1) A (i + 1)) (A i)
  --> P1 : Pf (t + 1) (PS (t + 1) (zl nc c0 c1) A s) (ez (zl nc c0 c1) * ∏ i ∈ range s, pw (dr 0 (zl nc c0 c1)) (e i / 131072 % 2048) (e i / 2048 % 64)) (xe (↑(cqf (t + 1) nc c0 c1) + ↑(sW s A) - ↑s * 147456))
  --> ⊢ (long)
  rw [sum_congr (f := fun i => Y i/268435456%2048*(A i/268435456%512)) (g := fun i => prx (t+1) t (A i)) rfl fun i k => by
    --> i : ℕ;  k : i ∈ range s  ⊢ Y i / 268435456 % 2048 * (A i / 268435456 % 512) = prx (t + 1) t (A i)
    rw [mem_range] at k; have := ((w.1.cg (u := t+1) ω! e1).3 i k).1; /-> k : i < s;  this : tA ≤ A i / 131072 % 2048 ∧ A i / 131072 % 2048 < t + 1 ∧ t + 1 ≤ tB -/ rw [(e2 i k).2 (e1 i k).1, (TY_ok this).2.1, prx_eq ω! this, Nat.add_sub_cancel]]
  extract_lets z sx W bx dg Q ty ro g up um r p q b2 b0 lb x; refine ite_i (fun _ => trivial) fun l => ?_; replace l : bx ≤ 159 ∧ dg < 128 := ω!
  --> z sx W bx dg Q ty ro g up um r p q b2 b0 lb : ℕ  ⊢ (long)
  replace e2 := fun i h => (e2 i h).1; clear O
  --> e2 : ∀ i < s, f i = A i  ⊢ (long)
  have e3 : Sme s f e := fun i h => e2 i h ▸ e1 i h
  have wA := w.1.cg (u := t+1) ω! e1; have wf := And.intro (w.1.cg (u := t+1) ω! e3) w.2
  --> wA : W0 (t + 1) nc c0 c1 s A;  wf : W0 (t + 1) nc c0 c1 s f ∧ nc ≤ 10 ∧ Am n L a  ⊢ (long)
  have y : ty = 0 ∨ ty = 1 ∧ sDg s A%2 ≤ nc := by simp only [ty, dg, sDg]; /-> ⊢ (if hty nc (∑ i ∈ range s, A i / 2048 % 64) Q sx = 0 ∨ nc < (∑ i ∈ range s, A i / 2048 % 64) % 2 then 0 else 1) = 0 ∨ (if hty nc (∑ i ∈ range s, A i / 2048 % 64) Q sx = 0 ∨ nc < (∑ i ∈ range s, A i / 2048 % 64) % 2 then 0 else 1) = 1 ∧ (∑ i ∈ range s, A i / 2048 % 64) % 2 ≤ nc -/ split <;> omega
  have R := row_ok (t := t+1) (b := min bx 159) (k := ty) ω! ω! (field_ok (y := t) (k := 0) wA.2 (fun i h => (wA.3 i h).1) ω! (have := o.S; ω!) (min_eq_left (a := bx) ω!).symm).2
  --> R : RwOk (t + 1) t (dr 0 (zl nc c0 c1)) (PS (t + 1) (zl nc c0 c1) A s) (ROW (((t + 1) * 2 + ty) * 160 + min bx 159)) ty
  --> ⊢ (long)
  have P := ((cqf_ok wA.2 A).C a).mono (z' := xe (crs L-1048576+z)) rfl (by grw [w.2.2.le L0, xe_mul])
  --> P : Pf (t + 1) (PS (t + 1) (zl nc c0 c1) A 0) (oC a * ez (zl nc c0 c1)) (xe (↑(crs L) - 1048576 + ↑z))
  --> ⊢ (long)
  have hW : (crs L-1048576+z:ℤ) + ZU (t+1) + sW s A - s*147456 + 1048576 ≤ W := by simp only [W, sW]; /-> ⊢ … + ↑(∑ i ∈ range s, A i / 17592186044416) - ↑s * 147456 + 1048576 ≤ ↑(crs L + ZU (t + 1) + ∑ i ∈ range s, A i / 17592186044416 + z - s * 147456) -/ omega
  have N {A} (h : Sme s A e) (t a K) : Nv t 0 a K s A = Nv t 0 a K s e := by rw [Nv, h.mon, Nv]
  have D1 := cpo_ok wf T' L0 o sS two_pos (ty = 0); have D2 := cpo_ok wf T' L0 o sS one_lt_two (ty = 0 ∨ nc = 0)
  --> D1 : have M := (if ty = 0 then 0 else V.cpo 0 t L nc c0 c1 s f) / 65536; have v := if ty = 0 then 0 else Pv t a nc (zl nc c0 c1) s f 0; Bn M v ∧ (M = 0 ∨ v = Pv t a nc (zl nc c0 c1) s f 0)
  --> D2 : have M := (if ty = 0 ∨ nc = 0 then 0 else V.cpo 1 t L nc c0 c1 s f) / 65536; have v := if ty = 0 ∨ nc = 0 then 0 else Pv t a nc (zl nc c0 c1) s f 1; Bn M v ∧ (M = 0 ∨ v = Pv t a nc (zl nc c0 c1) s f 1)
  --> ⊢ (long)
  have G := gdB (g := g) (r := r) I wf T' e2 S R P hW l.2 (by have := D1.1.la D2.1; by_cases h : ty = 0; simp [h, Bn, (xe0 _).le]; rwa [show r = _ from if_neg h]) (fun h => by simp [r, (la_pos ..).ne'] at h; simp [h]) (gdD I wf T' D1 D2) o sS rfl (show _ = ro from ω!)
  have g0 : GR g%256 = 0 := (f_GR g (have : ro < _ := R.1.1; ω!)).1.trans (if_pos ω!)
  dsimp only at G; rw [show EXP .. + _ = Nv t 0 a (zl nc c0 c1) s e - Nv (t+1) 0 a (zl nc c0 c1) s e from ?_] at G
  · rw [show V.rst .. = q from .symm (ite_eq_right_iff.2 fun h => by rw [o.rst, if_pos (.inr h)])] at G
    obtain rfl | rfl : md = 1 ∨ md = 0 := ω!
    · subst E; /-> B : Bn M (if 1 = 1 then Nv t 0 a (zl nc c0 c1) s e - Nv (t + 1) 0 a (zl nc c0 c1) s e else Nv t (1 / 2) a (zl nc c0 c1) s e)  ⊢ (long) -/ exact ⟨⟨0, _, (zero_add _).symm, ⟨sS, .zero rfl (norm_zero.trans_le π!)⟩, sS, G.1 _⟩, sS, G.2 _ _ B⟩
    have H {lb g X C p q r lp lm dg f} (h : Sme s f e) : Gd n ⟨0, t+1, L, W, lb, g, X, C, p, q, r, lp, lm, dg, nc, c0, c1, s, f⟩ (Nv (t+1) 0 a (zl nc c0 c1) s e) := by
      refine I1 n.lt_succ_self ⟨w.1.cg ρ! h, w.2⟩ ρ! (by simp [NV, Sta.K, N h]) ?_
      --> ⊢ Bn ….M (Nv (t + 1) 0 a (zl nc c0 c1) s e)
      have := P1.fin (u := t+1) ω!; rw [xe_mul] at this
      --> this : ‖II (t + 1) (ez (zl nc c0 c1) * ∏ i ∈ range s, pw (dr 0 (zl nc c0 c1)) (e i / 131072 % 2048) (e i / 2048 % 64))‖ ≤ xe (↑(ZU (t + 1)) + (↑(cqf (t + 1) nc c0 c1) + ↑(sW s A) - ↑s * 147456))
      rw [Nv, mul_assoc, II_C, mon]; /-> ⊢ Bn … (↑a * II (t + 1) (ez (zl nc c0 c1) * ∏ i ∈ range s, pw (dr 0 (zl nc c0 c1)) (e i / 131072 % 2048) (e i / 2048 % 64))) -/ exact Bn_mul (M := W) (w.2.2.le L0) this (by clear * - hW; clear_value W; simp only [z, sW] at hW ⊢; /-> hW : ↑(crs L) - 1048576 + ↑(cqf (t + 1) nc c0 c1) + ↑(ZU (t + 1)) + ↑(∑ i ∈ range s, A i / 17592186044416) - ↑s * 147456 + 1048576 ≤ ↑W  ⊢ ↑(crs L) - 1048576 + (↑(ZU (t + 1)) + (↑(cqf (t + 1) nc c0 c1) + ↑(∑ i ∈ range s, A i / 17592186044416) - ↑s * 147456)) + 1048576 ≤ ↑W -/ omega)
    refine ⟨⟨_, _, E.trans (add_sub_cancel ..).symm, ⟨sS, H (by simp [Sme])⟩, sS, G.1 _⟩, sS, ?_⟩
    --> ⊢ Gd n x v
    unfold x; gd B, L0; exact ⟨_, _, E.trans (add_sub_cancel ..).symm, ⟨sS, (H e3).mono mn⟩, sS, (G.1 _).mono mn⟩
  --> ⊢ EXP (dr 0 (zl nc c0 c1)) t (fun j G => if j < GR g % 256 then 0 else KW (dr 0 (zl nc c0 c1)) t ty j G) s A 0 (oC a * ez (zl nc c0 c1)) + ((if ty = 0 then 0 else Pv t a nc (zl nc c0 c1) s f 0) + if ty = 0 ∨ nc = 0 then 0 else Pv t a nc (zl nc c0 c1) s f 1) = Nv t 0 a (zl nc c0 c1) s e - Nv (t + 1) 0 a (zl nc c0 c1) s e
  rw [Nv_step (t := t) (k := ty) ω! ω! a nc c0 c1 s A rfl |> (N e1 ..).symm.trans]
  --> ⊢ … = Nv (t + 1) 0 a (zl nc c0 c1) s A + (EXP (dr 0 (zl nc c0 c1)) t (fun j G => KV ty j 0 fun i => II (t + 1) (G * pw (dr 0 (zl nc c0 c1)) t i)) s A 0 (oC a * ez (zl nc c0 c1)) + ↑ty * (Dv t (a * AV) (zl nc c0 c1) s A VV + Dv t (a * AV) (zl nc c0 c1) s A (-VV))) - Nv (t + 1) 0 a (zl nc c0 c1) s e
  simp only [g0, Nat.not_lt_zero, if_false, KW, Pv, Dv, N e3, N e1]; clear_value ty; obtain rfl | ⟨rfl, y⟩ := y; simp
  --> y : sDg s A % 2 ≤ nc
  --> R : RwOk (t + 1) t (dr 0 (zl nc c0 c1)) (PS (t + 1) (zl nc c0 c1) A s) (ROW (((t + 1) * 2 + 1) * 160 + min bx 159)) 1
  --> D1 : have M := (if 1 = 0 then 0 else V.cpo 0 t L nc c0 c1 s f) / 65536; have v := if 1 = 0 then 0 else Pv t a nc (zl nc c0 c1) s f 0; …
  --> D2 : have M := (if 1 = 0 ∨ nc = 0 then 0 else V.cpo 1 t L nc c0 c1 s f) / 65536; have v := if 1 = 0 ∨ nc = 0 then 0 else Pv t a nc (zl nc c0 c1) s f 1; …
  --> ⊢ (long)
  by_cases n0 : nc = 0; swap; /-> n0 : ¬nc = 0  ⊢ (long) -/ simp [n0, sgn, mul_assoc]
  --> n0 : nc = 0  ⊢ (long)
  have := Nv_neg (t+1) 0 (a*AV) [(t,VV)] s A; rw [(Nat.even_iff.2 ω!).neg_one_pow, N e1, N e1] at this
  --> this : Nv (t + 1) 0 (a * AV) (List.map (fun p => (p.1, -p.2)) [(t, ↑VV)]) s e = 1 * Nv (t + 1) 0 (a * AV) [(t, ↑VV)] s e
  --> ⊢ (long)
  simp [n0, sgn, zl, dr] at this ⊢; simp only [this]; simp [Nv_amp _ _ (_*_)]; /-> this : Nv (t + 1) 0 (a * AV) [(t, -↑VV)] s e = Nv (t + 1) 0 (a * AV) [(t, ↑VV)] s e  ⊢ ↑a * (2 * ↑AV) * Nv (t + 1) 0 1 [(t, ↑VV)] s e = ↑a * ↑AV * Nv (t + 1) 0 1 [(t, ↑VV)] s e + ↑a * ↑AV * Nv (t + 1) 0 1 [(t, ↑VV)] s e -/ ring
theorem II_one (t) : II t 1 = (N0*ZZ (AA t):ℝ) := by simp [II, ZZ, integral_complex_ofReal]
theorem Am.near {n L a} (h : Am n L a) (z : L ≠ 0) : ∃ u, (err n)⁻¹ ≤ u ∧ u ≤ err n ∧ a = sgn L (mag L*u) := by
  obtain ⟨l, b, rfl⟩ := h.2 z; rw [abs_le] at b; use exp (l/2^52); simp [err, ← exp_neg, sgn_eq, mag_eq, ← exp_add, h.1.le]; /-> l : ℝ;  b : -(64 * (4096 - ↑n)) ≤ l ∧ l ≤ 64 * (4096 - ↑n);  h : Am n L ((-1) ^ L * rexp ((↑L + l) / 2 ^ 52 - 512))  ⊢ -(64 * (4096 - ↑n) / 4503599627370496) ≤ l / 2 ^ 52 ∧ l / 2 ^ 52 ≤ 64 * (4096 - ↑n) / 4503599627370496 ∧ (↑L + l) / 2 ^ 52 - 512 = ↑L / 2 ^ 52 - 512 + l / 2 ^ 52 -/ and_intros <;> linarith
theorem NH_all (n) : NH n := by
  induction n with | zero => exact nofun | succ N I => ?_
  --> N : ℕ;  I : NH N  ⊢ NH (N + 1)
  intro n l x a v w h E B; replace I : NH n := fun g => I ω!
  --> l : n < N + 1;  x : Sta;  a : ℝ;  v : ℂ;  w : W1 n x a
  --> h : (x.md = 0 ∨ x.md = 2) ∧ tR < x.t ∨ x.md = 1 ∧ tR ≤ x.t ∧ x.t < tB;  E : v = NV x a;  B : Bn x.M v
  --> ⊢ Gd n x v
  have md : x.md ≠ 3 ∧ x.md ≠ 4 ∧ x.md ≠ 5 ∧ x.md ≠ 6 ∧ x.md ≠ 7 ∧ x.md ≠ 8 ∧ x.md ≠ 9 := ω!
  gd B, mn; have w1 : W1 m x a := ⟨w.1, w.2.1, w.2.2.mono mn.le⟩; have t := w.1.1
  --> m : ℕ;  mn : m < n;  V : Ops;  te : ℕ;  o : V.Ok;  sS : x.s ≤ V.S;  L0 : ¬x.L = 0
  --> t : tA ≤ x.t ∧ x.t ≤ tB ∧ x.nc ≤ 11  ⊢ (long)
  refine ite_i (fun g => ite_i (fun z => ⟨sS, ?X⟩) fun _ => ⟨ite_i (fun z => ite_i (fun k => ?A) fun _ => ?J) fun _ => ite_i (fun _ => trivial) fun _ => gdP (fun _ => I ω!) w1 δ! L0 o sS E B,
    fun z => ⟨a, ω!, L0, ⟨w.1, w.2.1, w.2.2.mono mn⟩, by simp [E, NV, z]⟩⟩) fun g => ?V <;> rw [NV, if_neg ω!] at E
  --> E : v = Nv x.t (x.md / 2) a x.K x.s x.e;  g : x.md < 2
  --> z : 0 < x.nc ∧ x.md = 0 ∧ hcv x.t x.lb x.nc x.c0 x.c1 = 1
  --> ⊢ Gd m { md := if x.md = 0 then 8 else if x.md = 8 then 2 else 0, t := x.t, L := x.L, M := x.M, lb := x.lb, g := x.g, W := x.W, CW := x.CW, p := 0, q := 0, r := x.r, lp := x.lp, lm := x.lm, dg := x.dg, nc := x.nc, c0 := x.c0, c1 := x.c1, s := x.s, e := x.e } v
  · exact gdX (I.mono mn) w1 (if_pos z.2.1) ρ! ⟨rfl, zero_add _⟩ (by rw [E, Nv, mul_assoc, II_C, z.2.1]; rfl) B
  --> E : v = Nv x.t (x.md / 2) a x.K x.s x.e;  g : x.md < 2
  --> x✝ : ¬(0 < x.nc ∧ x.md = 0 ∧ hcv x.t x.lb x.nc x.c0 x.c1 = 1)
  --> z : x.s + x.nc = 0 ∧ x.md = 0 ∧ te ≤ x.t;  k : T0 + 1 < x.t ∧ x.t < pTv % 65536
  --> ⊢ mA (Vd V.S (fun y v => y.s ≤ V.S ∧ Gd m y v) (m + 1) x v) x
  · obtain ⟨d, u, L, M, _, _, _, _, _, _, _, _, _, _, nc, c0, c1, s, e⟩ := x; dsimp only [W1, Sta.K] at *
    --> d u L M nc c0 c1 s : ℕ;  e : ℕ → ℕ;  w : W0 u nc c0 c1 s e ∧ nc ≤ 10 ∧ Am n L a
    --> h : (d = 0 ∨ d = 2) ∧ tR < u ∨ d = 1 ∧ tR ≤ u ∧ u < tB;  E : v = Nv u (d / 2) a (zl nc c0 c1) s e
    --> B : Bn M v;  md : d ≠ 3 ∧ d ≠ 4 ∧ d ≠ 5 ∧ d ≠ 6 ∧ d ≠ 7 ∧ d ≠ 8 ∧ d ≠ 9;  sS : s ≤ V.S;  L0 : ¬L = 0
    --> w1 : W0 u nc c0 c1 s e ∧ nc ≤ 10 ∧ Am m L a;  t : tA ≤ u ∧ u ≤ tB ∧ nc ≤ 11;  g : d < 2
    --> x✝ : ¬(0 < nc ∧ d = 0 ∧ hcv u lb✝ nc c0 c1 = 1);  z : s + nc = 0 ∧ d = 0 ∧ te ≤ u
    --> k : T0 + 1 < u ∧ u < pTv % 65536
    --> ⊢ mA (Vd V.S (fun y v => y.s ≤ V.S ∧ Gd m y v) (m + 1) { md := d, t := u, L := L, M := M, lb := lb✝, g := g✝, W := W✝, CW := CW✝, p := p✝, q := q✝, r := r✝, lp := lp✝, lm := lm✝, dg := dg✝, nc := nc, c0 := c0, c1 := c1, s := s, e := e } v) { md := d, t := u, L := L, M := M, lb := lb✝, g := g✝, W := W✝, CW := CW✝, p := p✝, q := q✝, r := r✝, lp := lp✝, lm := lm✝, dg := dg✝, nc := nc, c0 := c0, c1 := c1, s := s, e := e }
    obtain ⟨rfl, rfl, rfl, e1, e2⟩ : d = 0 ∧ s = 0 ∧ nc = 0 ∧ T0+1+(u-(T0+1)) = u ∧ tA = T0 := δ!
    --> ⊢ mA (Vd V.S (fun y v => y.s ≤ V.S ∧ Gd m y v) (m + 1) { md := 0, t := u, L := L, M := M, lb := lb✝, g := g✝, W := W✝, CW := CW✝, p := p✝, q := q✝, r := r✝, lp := lp✝, lm := lm✝, dg := dg✝, nc := 0, c0 := c0, c1 := c1, s := 0, e := e } v) { md := 0, t := u, L := L, M := M, lb := lb✝, g := g✝, W := W✝, CW := CW✝, p := p✝, q := q✝, r := r✝, lp := lp✝, lm := lm✝, dg := dg✝, nc := 0, c0 := c0, c1 := c1, s := 0, e := e }
    have := tR0; have l := w.2.2.le L0
    --> this : tR ≤ T0;  l : |a| ≤ xe (↑(crs L) - 1048576)
    refine ⟨Nv (T0+1) 0 a [] 0 e, _, ?_, ⟨sS, I mn ⟨⟨ρ!, nofun, nofun⟩, w1.2⟩ ρ! (if_neg ν!).symm ?_⟩, sS, gdC (I.mono mn) (w.2.2.mul mn ((plog_ok (-1)).1.mono ν!)) ρ! fun i a (b : i < T0+1+(u-(T0+1))) => (vac_step ω! (by simpa using l) e).2.trans (xe_le ?_)⟩
    --> ⊢ v = Nv (T0 + 1) 0 a [] 0 e + (Nv (T0 + 1) 0 (a * -1) [] 0 ….e - Nv (T0 + 1 + (….t - (T0 + 1))) 0 (a * -1) [] 0 { md := 0, t := u, L := L, M := M, lb := lb✝, g := g✝, W := W✝, CW := CW✝, p := p✝, q := q✝, r := r✝, lp := lp✝, lm := lm✝, dg := dg✝, nc := 0, c0 := c0, c1 := c1, s := 0, e := e }.e)
    · simp [E, e1, zl, Nv_amp _ _ a, Nv_amp _ _ (-a)]
    · grw [Bn, Nv, mon, prod_range_zero, mul_one, ((Pf0 (t := T0+1) (by simp) 0).C a).fin ω!, l]; simp [Qf]; /-> ⊢ xe ↑(ZU (T0 + 1)) * xe (↑(crs L) - 1048576) ≤ xe (↑(crs L) + ↑(ZU (T0 + 1)) - 1048576) -/ xx
    --> w : W0 u 0 c0 c1 0 e ∧ 0 ≤ 10 ∧ Am n L a✝;  w1 : W0 u 0 c0 c1 0 e ∧ 0 ≤ 10 ∧ Am m L a✝
    --> E : v = Nv u (0 / 2) a✝ (zl 0 c0 c1) 0 e;  l : |a✝| ≤ xe (↑(crs L) - 1048576);  i : ℕ;  a : T0 + 1 ≤ i
    --> b : i < T0 + 1 + (u - (T0 + 1))
    --> ⊢ ↑(crs L) - 1048576 + (↑(ZU (i + 1)) + ↑(K0 (ROW ((i + 1) * 320) * 128)) - 1048576) ≤ ↑(crs ….L + VB ….t - 1048576) - 1048576
    · have := (f_ZU u δ!).2.2.2.2 i ω!; dsimp only; /-> this : i < T0 ∨ ZU (i + 1) + K0 (ROW ((i + 1) * 320) * 128) ≤ VB u  ⊢ … ≤ ↑(crs L + VB u - 1048576) - 1048576 -/ omega
  --> E : v = Nv x.t (x.md / 2) a x.K x.s x.e;  g : x.md < 2
  --> x✝¹ : ¬(0 < x.nc ∧ x.md = 0 ∧ hcv x.t x.lb x.nc x.c0 x.c1 = 1)
  --> z : x.s + x.nc = 0 ∧ x.md = 0 ∧ te ≤ x.t;  x✝ : ¬(T0 + 1 < x.t ∧ x.t < pTv % 65536)
  --> ⊢ Vd V.S (fun y v => y.s ≤ V.S ∧ Gd m y v) (m + 1) x v Ins.vac
  · obtain ⟨u, a, b, rfl⟩ := (w.2.2.mono mn).near L0; obtain ⟨c, d⟩ := Zb x.t ω! ω!
    --> u : ℝ;  a : (err m.succ)⁻¹ ≤ u;  b : u ≤ err m.succ;  w : W1 n x (sgn x.L (mag x.L * u))
    --> E : v = Nv x.t (x.md / 2) (sgn x.L (mag x.L * u)) x.K x.s x.e;  w1 : W1 m x (sgn x.L (mag x.L * u))
    --> c : Zl x.t ≤ N0 * ZZ (AA x.t);  d : N0 * ZZ (AA x.t) ≤ Zh x.t
    have := (f_ZU x.t δ!).1; have := N00; have := ZZ0 (AA x.t); have : 0 < u := (inv_pos.2 (exp_pos _)).trans_le a
    simp only [Nat.add_eq_zero_iff] at z; rw [Nv_amp] at E; simp [Vd, E, Nv, z, mon, Sta.K, zl, II_one, vac, sgn, mag_eq, div_eq_mul_inv]; have := this.trans_le b; split <;> gcongr
  --> E : v = Nv x.t (x.md / 2) a x.K x.s x.e;  g : ¬x.md < 2  ⊢ (long)
  replace g : x.md = 2 := ω!
  ifs md; clear md; refine ite_i (fun _ => ?_) fun z => ?_; swap
  --> z : ¬0 < x.nc
  --> ⊢ if V.sN x.s x.e % 2 = 1 then Vd V.S (fun y v => y.s ≤ V.S ∧ Gd m y v) (m + 1) x v Ins.zero else mL (Vd V.S (fun y v => y.s ≤ V.S ∧ Gd m y v) (m + 1) x v) x
  · simp at z; simp [g, z, Sta.K, zl] at E; refine ite_i (fun k => ?_) fun _ => ⟨sS, I mn w1 (by simp [g]; omega) (by simp [NV, g, z, Sta.K, zl, E, Nv, mon, pw, dr]) B⟩
    --> z : x.nc = 0;  E : v = Nv x.t 1 a [] x.s x.e;  k : V.sN x.s x.e % 2 = 1
    --> ⊢ Vd V.S (fun y v => y.s ≤ V.S ∧ Gd m y v) (m + 1) x v Ins.zero
    have := Nv_neg x.t 1 a [] x.s x.e; rw [← o.sN _ _ sS, (Nat.odd_iff.2 k).neg_one_pow, List.map_nil] at this; change v = 0; /-> this : Nv x.t 1 a [] x.s x.e = -1 * Nv x.t 1 a [] x.s x.e -/ linear_combination E + this/2
  --> x✝ : 0 < x.nc  ⊢ mV V (Vd V.S (fun y v => y.s ≤ V.S ∧ Gd m y v) (m + 1) x v) x
  have e : zl x.nc x.c0 x.c1 = _ :: zl (x.nc-1) x.c1 (x.c0/4096) := congrArg (zl · _ _) (show x.nc = x.nc-1+1 from ω!)
  --> e : zl x.nc x.c0 x.c1 = (x.c0 % 4096 / 2, ↑(sgn (x.c0 % 4096) VV)) :: zl (x.nc - 1) x.c1 (x.c0 / 4096)
  obtain ⟨y, c⟩ := List.forall_mem_cons.1 (e ▸ (w.1.2 : ∀ p ∈ x.K, _)); have W : W0 x.t _ _ _ _ _ := ⟨ω!, c, w.1.3⟩
  --> y : tA ≤ (x.c0 % 4096 / 2, ↑(sgn (x.c0 % 4096) VV)).1 ∧ (x.c0 % 4096 / 2, ↑(sgn (x.c0 % 4096) VV)).1 < x.t ∧ x.t ≤ tB
  --> c : ∀ x_1 ∈ zl (x.nc - 1) x.c1 (x.c0 / 4096), tA ≤ x_1.1 ∧ x_1.1 < x.t ∧ x.t ≤ tB
  --> W : W0 x.t (x.nc - 1) x.c1 (x.c0 / 4096) x.s x.e
  obtain ⟨e1, -, P⟩ := W.ann (sS.trans o.S) (o.VA x.t (x.nc-1) x.c1 (x.c0/4096) _ x.e sS).1 ν!; dsimp only [anT] at e1 P
  --> e1 : Sme x.s (V.VA x.t (x.nc - 1) x.c1 (x.c0 / 4096) x.e) x.e
  --> P : Pf x.t (PS x.t (zl (x.nc - 1) x.c1 (x.c0 / 4096)) (V.VA x.t (x.nc - 1) x.c1 (x.c0 / 4096) x.e) x.s) (ez (zl (x.nc - 1) x.c1 (x.c0 / 4096)) * ∏ i ∈ range x.s, pw (dr 1 (zl (x.nc - 1) x.c1 (x.c0 / 4096))) (x.e i / 131072 % 2048) (x.e i / 2048 % 64)) (xe (↑(cqf x.t (x.nc - 1) x.c1 (x.c0 / 4096)) + ↑(sW x.s (V.VA x.t (x.nc - 1) x.c1 (x.c0 / 4096) x.e)) - ↑x.s * 147456))
  dsimp only [mV]; rw [(o.vv 0 ..).trans (if_pos rfl), (o.vv 1 ..).trans (if_neg one_ne_zero)]; generalize hb : bin _ = b; generalize hdl .. = g; refine ite_i (fun ⟨g1, g2⟩ => ⟨sS, ?_⟩) fun _ => trivial
  --> b : ℕ
  --> hb : bin (shf x.t (x.c0 % 4096 / 2) 1 (x.nc - 1) x.c1 (x.c0 / 4096) + ∑ i ∈ range x.s, prx x.t (x.c0 % 4096 / 2) (V.VA x.t (x.nc - 1) x.c1 (x.c0 / 4096) x.e i)) = b
  --> g : ℕ;  x✝ : g < NL ∧ okl (LP g) 2 (TY (x.t * 2056 + x.c0 % 4096 / 2)) b = 1;  g1 : g < NL
  --> g2 : okl (LP g) 2 (TY (x.t * 2056 + x.c0 % 4096 / 2)) b = 1
  --> ⊢ Gd m { md := 7, t := x.t, L := x.L, M := x.M, lb := x.lb % 65536 + V.sN x.s x.e * 65536, g := g, W := crs x.L + ZU x.t + sW x.s (V.VA x.t (x.nc - 1) x.c1 (x.c0 / 4096) x.e) + cqf x.t (x.nc - 1) x.c1 (x.c0 / 4096) - x.s * 147456, CW := x.CW, p := x.p, q := 0, r := (2 + x.c0 % 4096 % 2) * 256, lp := x.c0 % 4096 / 2, lm := x.lm, dg := x.dg, nc := x.nc - 1, c0 := x.c1, c1 := x.c0 / 4096, s := x.s, e := x.e } v
  generalize hW : crs _ + _ + _ + _ - x.s*147456 = W'; generalize hr : (2+x.c0%4096%2)*256 = r; obtain ⟨g3, g4, -⟩ := one_ne_zero.ite_eq_left_iff.1 g2
  --> W' : ℕ
  --> hW : crs x.L + ZU x.t + sW x.s (V.VA x.t (x.nc - 1) x.c1 (x.c0 / 4096) x.e) + cqf x.t (x.nc - 1) x.c1 (x.c0 / 4096) - x.s * 147456 = W'
  --> r : ℕ;  hr : (2 + x.c0 % 4096 % 2) * 256 = r;  g3 : LP g / 8589934592 = 2;  g4 : LP g % 128 = 0
  --> ⊢ Gd m { md := 7, t := x.t, L := x.L, M := x.M, lb := x.lb % 65536 + V.sN x.s x.e * 65536, g := g, W := W', CW := x.CW, p := x.p, q := 0, r := r, lp := x.c0 % 4096 / 2, lm := x.lm, dg := x.dg, nc := x.nc - 1, c0 := x.c1, c1 := x.c0 / 4096, s := x.s, e := x.e } v
  have K := ((P.C a).mono (z' := xe (W'-1048576-ZU x.t)) (mul_assoc ..).symm (by grw [w.2.2.le L0]; xx)).KG π! ω! y (field_ok c (fun i h => (e1 i h).1 ▸ (W.3 i h).1) y (have := o.S; ω!) hb).2 g2 g1 rfl
  --> K : KG (LP g) (fun i => II x.t ((oC a * ez (zl (x.nc - 1) x.c1 (x.c0 / 4096)) * ∏ i ∈ range x.s, pw (dr 1 (zl (x.nc - 1) x.c1 (x.c0 / 4096))) (x.e i / 131072 % 2048) (x.e i / 2048 % 64)) * pw (dr 1 (zl (x.nc - 1) x.c1 (x.c0 / 4096))) (x.c0 % 4096 / 2, ↑(sgn (x.c0 % 4096) VV)).1 i)) (xe ↑(ZU x.t) * xe (↑W' - 1048576 - ↑(ZU x.t)))
  rw [xe_mul, add_sub_cancel] at K
  --> K : KG (LP g) … (xe (↑W' - 1048576))
  refine gdK (I.mono mn) ⟨W, by dsimp only; omega, w1.2.2⟩ rfl (by dsimp only; omega) (by dsimp only; omega) (by simp) K (fun i => ?_) ?_ B <;> dsimp only
  --> i : ℕ  ⊢ (long)
  · rw [show r/512 = 1 from ω!]; rfl
  --> ⊢ v = KV (r / 256) (LP g % 128) 0 fun i => II x.t ((oC a * ez (zl (x.nc - 1) x.c1 (x.c0 / 4096)) * ∏ i ∈ range x.s, pw (dr 1 (zl (x.nc - 1) x.c1 (x.c0 / 4096))) (x.e i / 131072 % 2048) (x.e i / 2048 % 64)) * pw (dr 1 (zl (x.nc - 1) x.c1 (x.c0 / 4096))) (x.c0 % 4096 / 2) i)
  rw [KV, sum_range_zero, sub_zero, g4, ((II_series _ _ _ _ (sgn (x.c0%4096) VV)).congr_fun fun i => (mul_comm ..).trans (congrArg _ ?_)).tsum_eq]
  --> ⊢ v = JJ x.t … (x.c0 % 4096 / 2) (oC a * ez (zl (x.nc - 1) x.c1 (x.c0 / 4096)) * ∏ i ∈ range x.s, pw … (x.e i / 131072 % 2048) (x.e i / 2048 % 64)) ↑(sgn (x.c0 % 4096) VV)
  · simp [E, JJ, dr, Nv, e, show x.md = 2 from ω!, mon]; apply congrArg; /-> ⊢ oC a * (… * oE (x.c0 % 4096 / 2, ↑(sgn (x.c0 % 4096) VV))) * ∏ x_1 ∈ range x.s, pw (dr 1 ((x.c0 % 4096 / 2, ↑(sgn (x.c0 % 4096) VV)) :: zl (x.nc - 1) x.c1 (x.c0 / 4096))) (x.e x_1 / 131072 % 2048) (x.e x_1 / 2048 % 64) = (oC a * ez (zl (x.nc - 1) x.c1 (x.c0 / 4096)) * …) * oE (x.c0 % 4096 / 2, ↑(sgn (x.c0 % 4096) VV)) -/ exact (congrArg (·*_) (mul_assoc ..).symm).trans (mul_right_comm ..)
  --> i : ℕ  ⊢ ↑(CF (r / 256) (0 + i)) = ↑(sgn (x.c0 % 4096) VV) ^ i
  · rw [sgn]; split; simp [CF, show r/256 = 2 from ω!]; /-> h✝ : ¬x.c0 % 4096 % 2 = 0  ⊢ ↑(CF (r / 256) (0 + i)) = ↑(-VV) ^ i -/ simp [CF, show r/256 = 3 from ω!]

end
end

section -- A.Link

open Numerics
noncomputable def Owalk1 : Ops where
  S := 31
  sel i e := sel1 i (e 0) (e 1) (e 2) (e 3) (e 4) (e 5) (e 6) (e 7) (e 8) (e 9) (e 10) (e 11) (e 12) (e 13) (e 14) (e 15) (e 16) (e 17) (e 18) (e 19) (e 20) (e 21) (e 22) (e 23) (e 24) (e 25) (e 26) (e 27) (e 28) (e 29) (e 30)
  sT o s e := sT1 o s (e 0) (e 1) (e 2) (e 3) (e 4) (e 5) (e 6) (e 7) (e 8) (e 9) (e 10) (e 11) (e 12) (e 13) (e 14) (e 15) (e 16) (e 17) (e 18) (e 19) (e 20) (e 21) (e 22) (e 23) (e 24) (e 25) (e 26) (e 27) (e 28) (e 29) (e 30)
  sN s e := sN1 s (e 0) (e 1) (e 2) (e 3) (e 4) (e 5) (e 6) (e 7) (e 8) (e 9) (e 10) (e 11) (e 12) (e 13) (e 14) (e 15) (e 16) (e 17) (e 18) (e 19) (e 20) (e 21) (e 22) (e 23) (e 24) (e 25) (e 26) (e 27) (e 28) (e 29) (e 30)
  sI x s e := sI1 x s (e 0) (e 1) (e 2) (e 3) (e 4) (e 5) (e 6) (e 7) (e 8) (e 9) (e 10) (e 11) (e 12) (e 13) (e 14) (e 15) (e 16) (e 17) (e 18) (e 19) (e 20) (e 21) (e 22) (e 23) (e 24) (e 25) (e 26) (e 27) (e 28) (e 29) (e 30)
  lgr u W Q s e := lgr1 u W Q s (e 0) (e 1) (e 2) (e 3) (e 4) (e 5) (e 6) (e 7) (e 8) (e 9) (e 10) (e 11) (e 12) (e 13) (e 14) (e 15) (e 16) (e 17) (e 18) (e 19) (e 20) (e 21) (e 22) (e 23) (e 24) (e 25) (e 26) (e 27) (e 28) (e 29) (e 30)
  rst n g dg W Q r s e := rst1 n g dg W Q r s (e 0) (e 1) (e 2) (e 3) (e 4) (e 5) (e 6) (e 7) (e 8) (e 9) (e 10) (e 11) (e 12) (e 13) (e 14) (e 15) (e 16) (e 17) (e 18) (e 19) (e 20) (e 21) (e 22) (e 23) (e 24) (e 25) (e 26) (e 27) (e 28) (e 29) (e 30)
  pot t p nc c0 c1 s e := pot1 t p nc c0 c1 s (e 0) (e 1) (e 2) (e 3) (e 4) (e 5) (e 6) (e 7) (e 8) (e 9) (e 10) (e 11) (e 12) (e 13) (e 14) (e 15) (e 16) (e 17) (e 18) (e 19) (e 20) (e 21) (e 22) (e 23) (e 24) (e 25) (e 26) (e 27) (e 28) (e 29) (e 30)
  cvb n l c q t p nc c0 c1 s e := cvb1 n l c q t p nc c0 c1 s (e 0) (e 1) (e 2) (e 3) (e 4) (e 5) (e 6) (e 7) (e 8) (e 9) (e 10) (e 11) (e 12) (e 13) (e 14) (e 15) (e 16) (e 17) (e 18) (e 19) (e 20) (e 21) (e 22) (e 23) (e 24) (e 25) (e 26) (e 27) (e 28) (e 29) (e 30)
  cpo z t L nc c0 c1 s e := cpo1 z t L nc c0 c1 s (e 0) (e 1) (e 2) (e 3) (e 4) (e 5) (e 6) (e 7) (e 8) (e 9) (e 10) (e 11) (e 12) (e 13) (e 14) (e 15) (e 16) (e 17) (e 18) (e 19) (e 20) (e 21) (e 22) (e 23) (e 24) (e 25) (e 26) (e 27) (e 28) (e 29) (e 30)
  hs t l r a b nc c0 c1 s e := hs1 t l r a b nc c0 c1 s (e 0) (e 1) (e 2) (e 3) (e 4) (e 5) (e 6) (e 7) (e 8) (e 9) (e 10) (e 11) (e 12) (e 13) (e 14) (e 15) (e 16) (e 17) (e 18) (e 19) (e 20) (e 21) (e 22) (e 23) (e 24) (e 25) (e 26) (e 27) (e 28) (e 29) (e 30)
  vv k x t nc c0 c1 s e := vv1 k x t nc c0 c1 s (e 0) (e 1) (e 2) (e 3) (e 4) (e 5) (e 6) (e 7) (e 8) (e 9) (e 10) (e 11) (e 12) (e 13) (e 14) (e 15) (e 16) (e 17) (e 18) (e 19) (e 20) (e 21) (e 22) (e 23) (e 24) (e 25) (e 26) (e 27) (e 28) (e 29) (e 30)
  PA t nc c0 c1 s e := anF (walk1.PA nc c0 c1 (e 0) (e 1) (e 2) (e 3) (e 4) (e 5) (e 6) (e 7) (e 8) (e 9) (e 10) (e 11) (e 12) (e 13) (e 14) (e 15) (e 16) (e 17) (e 18) (e 19) (e 20) (e 21) (e 22) (e 23) (e 24) (e 25) (e 26) (e 27) (e 28) (e 29) (e 30) t) t (fun _ => 0) nc c0 c1 s e
  VA t nc c0 c1 e := vv1.A t nc c0 c1 (e 0) (e 1) (e 2) (e 3) (e 4) (e 5) (e 6) (e 7) (e 8) (e 9) (e 10) (e 11) (e 12) (e 13) (e 14) (e 15) (e 16) (e 17) (e 18) (e 19) (e 20) (e 21) (e 22) (e 23) (e 24) (e 25) (e 26) (e 27) (e 28) (e 29) (e 30)
  A t p nc c0 c1 s e := anT (pot1.A p nc c0 c1 (e 0) (e 1) (e 2) (e 3) (e 4) (e 5) (e 6) (e 7) (e 8) (e 9) (e 10) (e 11) (e 12) (e 13) (e 14) (e 15) (e 16) (e 17) (e 18) (e 19) (e 20) (e 21) (e 22) (e 23) (e 24) (e 25) (e 26) (e 27) (e 28) (e 29) (e 30) t) t (fun i => if i < p then 1 else 0) nc c0 c1 s e
theorem sel_walk1 (i e) (h : i < 31) : Owalk1.sel i e = e i := by interval_cases i <;> rfl
theorem ok_walk1 : Owalk1.Ok where
  S := by decide
  sel := sel_walk1
  sT o s e h := Eq.trans (by krfl sT1) (unr_eq (fun i => TQ o (e i)) s 31 h)
  sN s e h := Eq.trans (by krfl sN1) (unr_eq (fun i => eN (e i)) s 31 h)
  lgr := by intros; /-> u✝ W✝ Q✝ s✝ : ℕ;  e✝ : ℕ → ℕ  ⊢ Owalk1.lgr u✝ W✝ Q✝ s✝ e✝ = let o := u✝ / 65536 % 256; let f := if o = 32 then Q✝ % 2097152 else if o = 48 then Q✝ / 2097152 % 2097152 else if o = 64 then Q✝ / 4398046511104 else 65535; (W✝ + u✝ / 16777216 + if 0 < Q✝ ∧ f < 65535 then f else Owalk1.sT o s✝ e✝) - 1048576 -/ krfl lgr1
  pot := by intros; /-> t✝ p✝ nc✝ c0✝ c1✝ s✝ : ℕ;  e✝ : ℕ → ℕ  ⊢ Owalk1.pot t✝ p✝ nc✝ c0✝ c1✝ s✝ e✝ = let a := Owalk1.A (t✝ % 2048) p✝ nc✝ c0✝ c1✝ s✝ e✝; ((4194304 + ZU t✝ + a.sm fun x => a.A x / 17592186044416) + cqf t✝ nc✝ c0✝ c1✝ - s✝ * 147456) * 65536 + hnode 0 (a.sm (a.h 0)) (a.sm fun i => a.A i / 2048 % 64) (cqf t✝ nc✝ c0✝ c1✝) s✝ nc✝ (e✝ 0) t✝ % 65536 -/ krfl pot1
  cpo := by intros; /-> z✝ t✝ L✝ nc✝ c0✝ c1✝ s✝ : ℕ;  e✝ : ℕ → ℕ  ⊢ Owalk1.cpo z✝ t✝ L✝ nc✝ c0✝ c1✝ s✝ e✝ = let u := Owalk1.pot (t✝ + 1) 0 (nc✝ + 1) (c1✝ * 4096 + (2 * t✝ + z✝)) c0✝ s✝ e✝; (crs L✝ + cfa z✝ t✝ nc✝ c0✝ c1✝ / 35184372088832 + u / 65536 - 4325374) * 65536 + u % 65536 -/ krfl cpo1
  vv := by intros; /-> k✝ x✝ t✝ nc✝ c0✝ c1✝ s✝ : ℕ;  e✝ : ℕ → ℕ  ⊢ Owalk1.vv k✝ x✝ t✝ nc✝ c0✝ c1✝ s✝ e✝ = if k✝ = 0 then sW s✝ (Owalk1.VA t✝ nc✝ c0✝ c1✝ e✝) else ∑ i ∈ Finset.range s✝, prx t✝ x✝ (Owalk1.VA t✝ nc✝ c0✝ c1✝ e✝ i) -/ krfl vv1
  rst n g dg W Q r s e := (rst1.eq_def n g dg W Q r s (e 0) (e 1) (e 2) (e 3) (e 4) (e 5) (e 6) (e 7) (e 8) (e 9) (e 10) (e 11) (e 12) (e 13) (e 14) (e 15) (e 16) (e 17) (e 18) (e 19) (e 20) (e 21) (e 22) (e 23) (e 24) (e 25) (e 26) (e 27) (e 28) (e 29) (e 30)).trans (by krfl)
  cvb n l c q t p nc c0 c1 s e := (cvb1.eq_def n l c q t p nc c0 c1 s (e 0) (e 1) (e 2) (e 3) (e 4) (e 5) (e 6) (e 7) (e 8) (e 9) (e 10) (e 11) (e 12) (e 13) (e 14) (e 15) (e 16) (e 17) (e 18) (e 19) (e 20) (e 21) (e 22) (e 23) (e 24) (e 25) (e 26) (e 27) (e 28) (e 29) (e 30)).trans (by krfl)
  PA t nc c0 c1 s e h := anF_ok <| anT_ok (fun i g => sel_walk1 i e (g.trans_le h)) fun i => (walk1.PA.eq_def nc c0 c1 (e 0) (e 1) (e 2) (e 3) (e 4) (e 5) (e 6) (e 7) (e 8) (e 9) (e 10) (e 11) (e 12) (e 13) (e 14) (e 15) (e 16) (e 17) (e 18) (e 19) (e 20) (e 21) (e 22) (e 23) (e 24) (e 25) (e 26) (e 27) (e 28) (e 29) (e 30) t i).trans (by krfl)
  A t p nc c0 c1 s e h := anT_ok (fun i g => sel_walk1 i e (g.trans_le h)) fun i => (pot1.A.eq_def p nc c0 c1 (e 0) (e 1) (e 2) (e 3) (e 4) (e 5) (e 6) (e 7) (e 8) (e 9) (e 10) (e 11) (e 12) (e 13) (e 14) (e 15) (e 16) (e 17) (e 18) (e 19) (e 20) (e 21) (e 22) (e 23) (e 24) (e 25) (e 26) (e 27) (e 28) (e 29) (e 30) t i).trans (by krfl)
  VA t nc c0 c1 s e h := anT_ok (fun i g => sel_walk1 i e (g.trans_le h)) fun i => (vv1.A.eq_def t nc c0 c1 (e 0) (e 1) (e 2) (e 3) (e 4) (e 5) (e 6) (e 7) (e 8) (e 9) (e 10) (e 11) (e 12) (e 13) (e 14) (e 15) (e 16) (e 17) (e 18) (e 19) (e 20) (e 21) (e 22) (e 23) (e 24) (e 25) (e 26) (e 27) (e 28) (e 29) (e 30) i).trans (by krfl)
noncomputable abbrev Xwalk1 := fun fu d R U w lw hh (x : Sta) => walk1 fu d R U w lw hh x.md x.t x.L x.M x.lb x.g x.W x.CW x.p x.q x.r x.lp x.lm x.dg x.nc x.c0 x.c1 x.s (x.e 0) (x.e 1) (x.e 2) (x.e 3) (x.e 4) (x.e 5) (x.e 6) (x.e 7) (x.e 8) (x.e 9) (x.e 10) (x.e 11) (x.e 12) (x.e 13) (x.e 14) (x.e 15) (x.e 16) (x.e 17) (x.e 18) (x.e 19) (x.e 20) (x.e 21) (x.e 22) (x.e 23) (x.e 24) (x.e 25) (x.e 26) (x.e 27) (x.e 28) (x.e 29) (x.e 30)
theorem eq_walk1 (fu d R U w lw hh x) : Xwalk1 fu d R U w lw hh x = walkB Owalk1 (pay w (cost x.M R (hh/4096)) x.t) id (fun d R U w lw hh x => if fu = 0 then 0 else Xwalk1 (fu-1) d R U w lw hh x) fu d R U w lw hh x :=
  by krfl fix lose ero
noncomputable def Owalk0 : Ops where
  S := 9
  sel i e := sel0 i (e 0) (e 1) (e 2) (e 3) (e 4) (e 5) (e 6) (e 7) (e 8)
  sT o s e := sT0 o s (e 0) (e 1) (e 2) (e 3) (e 4) (e 5) (e 6) (e 7) (e 8)
  sN s e := sN0 s (e 0) (e 1) (e 2) (e 3) (e 4) (e 5) (e 6) (e 7) (e 8)
  sI x s e := sI0 x s (e 0) (e 1) (e 2) (e 3) (e 4) (e 5) (e 6) (e 7) (e 8)
  lgr u W Q s e := lgr0 u W Q s (e 0) (e 1) (e 2) (e 3) (e 4) (e 5) (e 6) (e 7) (e 8)
  rst n g dg W Q r s e := rst0 n g dg W Q r s (e 0) (e 1) (e 2) (e 3) (e 4) (e 5) (e 6) (e 7) (e 8)
  pot t p nc c0 c1 s e := pot0 t p nc c0 c1 s (e 0) (e 1) (e 2) (e 3) (e 4) (e 5) (e 6) (e 7) (e 8)
  cvb n l c q t p nc c0 c1 s e := cvb0 n l c q t p nc c0 c1 s (e 0) (e 1) (e 2) (e 3) (e 4) (e 5) (e 6) (e 7) (e 8)
  cpo z t L nc c0 c1 s e := cpo0 z t L nc c0 c1 s (e 0) (e 1) (e 2) (e 3) (e 4) (e 5) (e 6) (e 7) (e 8)
  hs t l r a b nc c0 c1 s e := hs0 t l r a b nc c0 c1 s (e 0) (e 1) (e 2) (e 3) (e 4) (e 5) (e 6) (e 7) (e 8)
  vv k x t nc c0 c1 s e := vv0 k x t nc c0 c1 s (e 0) (e 1) (e 2) (e 3) (e 4) (e 5) (e 6) (e 7) (e 8)
  PA t nc c0 c1 s e := anU t (fun _ => 0) nc c0 c1 s e
  VA t nc c0 c1 e := vv0.A t nc c0 c1 (e 0) (e 1) (e 2) (e 3) (e 4) (e 5) (e 6) (e 7) (e 8)
  A t p nc c0 c1 s e := anU t (fun i => if i < p then 1 else 0) nc c0 c1 s e
theorem sel_walk0 (i e) (h : i < 9) : Owalk0.sel i e = e i := by interval_cases i <;> rfl
theorem ok_walk0 : Owalk0.Ok := …  -- left out, as it's much like another proof
noncomputable abbrev Xwalk0 := fun fu d R U w lw hh (x : Sta) => walk0 fu d R U w lw hh x.md x.t x.L x.M x.lb x.g x.W x.CW x.p x.q x.r x.lp x.lm x.dg x.nc x.c0 x.c1 x.s (x.e 0) (x.e 1) (x.e 2) (x.e 3) (x.e 4) (x.e 5) (x.e 6) (x.e 7) (x.e 8)
theorem eq_walk0 (fu d R U w lw hh x) : Xwalk0 fu d R U w lw hh x = walkB Owalk0 (Xwalk1 (fu-1) d R U w lw hh {x with e := fun i => if i < 9 then x.e i else 0}) (walkU (fun d R U w lw hh x => if fu = 0 then 0 else Xwalk0 (fu-16) d R U w lw hh x) fu d R U w lw hh x) (fun d R U w lw hh x => if fu = 0 then 0 else Xwalk0 (fu-1) d R U w lw hh x) fu d R U w lw hh x :=
  by krfl fix lose ero
noncomputable def Otop0 : Ops where
  S := 9
  sel i e := sel0 i (e 0) (e 1) (e 2) (e 3) (e 4) (e 5) (e 6) (e 7) (e 8)
  sT o s e := sT0 o s (e 0) (e 1) (e 2) (e 3) (e 4) (e 5) (e 6) (e 7) (e 8)
  sN s e := sN0 s (e 0) (e 1) (e 2) (e 3) (e 4) (e 5) (e 6) (e 7) (e 8)
  sI x s e := sI0 x s (e 0) (e 1) (e 2) (e 3) (e 4) (e 5) (e 6) (e 7) (e 8)
  lgr u W Q s e := lgr0 u W Q s (e 0) (e 1) (e 2) (e 3) (e 4) (e 5) (e 6) (e 7) (e 8)
  rst n g dg W Q r s e := rst0 n g dg W Q r s (e 0) (e 1) (e 2) (e 3) (e 4) (e 5) (e 6) (e 7) (e 8)
  pot t p nc c0 c1 s e := pot0 t p nc c0 c1 s (e 0) (e 1) (e 2) (e 3) (e 4) (e 5) (e 6) (e 7) (e 8)
  cvb n l c q t p nc c0 c1 s e := cvb0 n l c q t p nc c0 c1 s (e 0) (e 1) (e 2) (e 3) (e 4) (e 5) (e 6) (e 7) (e 8)
  cpo z t L nc c0 c1 s e := cpo0 z t L nc c0 c1 s (e 0) (e 1) (e 2) (e 3) (e 4) (e 5) (e 6) (e 7) (e 8)
  hs t l r a b nc c0 c1 s e := hs0 t l r a b nc c0 c1 s (e 0) (e 1) (e 2) (e 3) (e 4) (e 5) (e 6) (e 7) (e 8)
  vv k x t nc c0 c1 s e := vv0 k x t nc c0 c1 s (e 0) (e 1) (e 2) (e 3) (e 4) (e 5) (e 6) (e 7) (e 8)
  PA t nc c0 c1 s e := anU t (fun _ => 0) nc c0 c1 s e
  VA t nc c0 c1 e := vv0.A t nc c0 c1 (e 0) (e 1) (e 2) (e 3) (e 4) (e 5) (e 6) (e 7) (e 8)
  A t p nc c0 c1 s e := anU t (fun i => if i < p then 1 else 0) nc c0 c1 s e
theorem sel_top0 (i e) (h : i < 9) : Otop0.sel i e = e i := by interval_cases i <;> rfl
theorem ok_top0 : Otop0.Ok := …  -- left out, as it's proved elsewhere
noncomputable abbrev Xtop0 := fun fu d h R U kp te (x : Sta) => top0 fu d h R U kp te x.md x.t x.L x.M x.lb x.g x.W x.CW x.p x.q x.r x.lp x.lm x.dg x.nc x.c0 x.c1 x.s (x.e 0) (x.e 1) (x.e 2) (x.e 3) (x.e 4) (x.e 5) (x.e 6) (x.e 7) (x.e 8)
theorem eq_top0 (fu d h R U kp te x) : Xtop0 fu d h R U kp te x = topB Otop0 (fun s e => sH0 s (e 0) (e 1) (e 2) (e 3) (e 4) (e 5) (e 6) (e 7) (e 8)) (fun k lq => emit0 h k lq x.t x.nc x.c0 x.c1 x.s (x.e 0) (x.e 1) (x.e 2) (x.e 3) (x.e 4) (x.e 5) (x.e 6) (x.e 7) (x.e 8)) (one0 fu d R U kp x.md x.t x.L x.M x.lb x.g x.W x.CW x.p x.q x.r x.lp x.lm x.dg x.nc x.c0 x.c1 x.s (x.e 0) (x.e 1) (x.e 2) (x.e 3) (x.e 4) (x.e 5) (x.e 6) (x.e 7) (x.e 8)) (fun R => many0 fu d R kp x.md x.t x.L x.M x.lb x.g x.W x.CW x.p x.q x.r x.lp x.lm x.dg x.nc x.c0 x.c1 x.s (x.e 0) (x.e 1) (x.e 2) (x.e 3) (x.e 4) (x.e 5) (x.e 6) (x.e 7) (x.e 8)) (fun d h R U kp te x => if fu = 0 then 0 else Xtop0 (fu-1) d h R U kp te x) fu d h R U kp te x :=
  by krfl fix lose ero
noncomputable abbrev Xone := fun fu d R U kp (x : Sta) => one0 fu d R U kp x.md x.t x.L x.M x.lb x.g x.W x.CW x.p x.q x.r x.lp x.lm x.dg x.nc x.c0 x.c1 x.s (x.e 0) (x.e 1) (x.e 2) (x.e 3) (x.e 4) (x.e 5) (x.e 6) (x.e 7) (x.e 8)
noncomputable abbrev Xmany := fun fu d R kp (x : Sta) => many0 fu d R kp x.md x.t x.L x.M x.lb x.g x.W x.CW x.p x.q x.r x.lp x.lm x.dg x.nc x.c0 x.c1 x.s (x.e 0) (x.e 1) (x.e 2) (x.e 3) (x.e 4) (x.e 5) (x.e 6) (x.e 7) (x.e 8)
noncomputable abbrev Xhsh := fun n h nc c0 c1 (e : ℕ → ℕ) => hsh0 n h nc c0 c1 (e 0) (e 1) (e 2) (e 3) (e 4) (e 5) (e 6) (e 7) (e 8)
noncomputable abbrev Xemit := fun h k lq t nc c0 c1 s (e : ℕ → ℕ) => emit0 h k lq t nc c0 c1 s (e 0) (e 1) (e 2) (e 3) (e 4) (e 5) (e 6) (e 7) (e 8)
noncomputable abbrev Xjob := fun d h kp k te t nc c0 c1 s (e : ℕ → ℕ) => job0 d h kp k te t nc c0 c1 s (e 0) (e 1) (e 2) (e 3) (e 4) (e 5) (e 6) (e 7) (e 8)

end

section -- A.Prob


/-! Upper bounds on expectations, and the randomised test. -/
noncomputable section
open Finset Real Numerics Chance MeasureTheory
def mix (P Q : ℕ → Bool) (d e : Draw) : Draw := fun k => if k.1.head?.elim (Q k.2) P = true then e k else d k
@[simp] theorem part_mix (P Q d e i) : part (mix P Q d e) i = part (if P i then e else d) i := by funext k; /-> k : List ℕ × ℕ  ⊢ part (mix P Q d e) i k = part (if P i = true then e else d) i k -/ split <;> simp [part, mix, *]
@[simp] theorem rand_mix (P Q d e i n) : randint (mix P Q d e) i n = randint (if Q i then e else d) i n := by split <;> simp [randint, uniform, mix, *]
def UE (f : Draw → ℝ) (c : ℝ) := Measurable f ∧ 0 ≤ c ∧ ∫⁻ d, .ofReal (f d) ∂law ≤ .ofReal c
theorem UE.const {c} (h : 0 ≤ c) : UE (fun _ => c) c := by simpa [UE]
theorem UE.mono {f c g b} (h : UE f c) (e : ∀ d, f d = g d) (l : c ≤ b) : UE g b := funext e ▸ ⟨h.1, h.2.1.trans l, by grw [h.2.2, l]⟩
theorem UE.part {f c} (h : UE f c) (i) : UE (fun d => f (part d i)) c := ⟨h.1.comp (measurable_part i), h.2.1, ((law_part i).lintegral_comp h.1.ennreal_ofReal).trans_le h.2.2⟩
theorem UE.lin {f c} (h : UE f c) (a b) (p : 0 ≤ a) (q : 0 ≤ b) : UE (fun d => a*f d+b) (a*c+b) := by
  obtain ⟨m, _, h⟩ := h; refine ⟨by fun_prop, π!, ?_⟩
  --> m : Measurable f;  left✝ : 0 ≤ c;  h : ∫⁻ (d : Draw), ENNReal.ofReal (f d) ∂law ≤ ENNReal.ofReal c
  --> ⊢ ∫⁻ (d : Draw), ENNReal.ofReal ((fun d => a * f d + b) d) ∂law ≤ ENNReal.ofReal (a * c + b)
  grw [lintegral_mono fun _ => ENNReal.ofReal_add_le, ENNReal.ofReal_add π! q]; simp [ENNReal.ofReal_mul p, lintegral_const_mul']; /-> ⊢ ENNReal.ofReal a * ∫⁻ (a : Draw), ENNReal.ofReal (f a) ∂law ≤ ENNReal.ofReal a * ENNReal.ofReal c -/ gcongr
theorem UE.mix {f g c} (h : UE g c) (P Q) (m : Measurable f) (H : ∀ d, UE (fun e => f (mix P Q d e)) (g d)) : UE f c := by
  refine ⟨m, h.2.1, ?_⟩; grw [← h.2.2, law, ← (mix_mp volume fun k : List ℕ × ℕ => k.1.head?.elim (Q k.2) P = true).lintegral_comp m.ennreal_ofReal, lintegral_prod_le]
  exact lintegral_mono fun d => (H d).2.2
theorem meas_nat {X : Draw → ℕ} (F : ℕ → Draw → ℝ) (m : Measurable X) (h : ∀ d, Measurable (F (X d))) : Measurable fun d => F (X d) d :=
  (measurable_from_prod_countable_right (f := fun p : Set.range X × Draw => F p.1 p.2) (by rintro ⟨_, d, rfl⟩; exact h d)).comp (m.rangeFactorization.prodMk measurable_id)
theorem meas_nat' {X : Draw → ℕ} {F : ℕ → Draw → ℝ} (h : ∀ n, Measurable (F n)) (m : Measurable X) : Measurable fun d => F (X d) d := meas_nat F m fun _ => h _
def US (R : ℕ) (f : Draw × ℕ → ℕ) (c : ℝ) := (∀ p, f p ≤ 2^57) ∧ ∃ e : ℕ → ℝ, (∀ U < R, UE (fun d => f (d,U)) (e U)) ∧ ∑ U ∈ range R, e U ≤ c
theorem US.const {R w : ℕ} {c : ℝ} (h : w ≤ 2^57) (l : R*w ≤ c) : US R (fun _ => w) c := ⟨fun _ => h, _, fun _ _ => .const π!, by simpa⟩
theorem US.split {r R f g a b c} (h : US r f a) (k : US (R-r) g b) (l : r ≤ R) (e : a+b ≤ c) : US R (fun p => if p.2 < r then f p else g (p.1, p.2-r)) c := by
  obtain ⟨h1, u, h2, h3⟩ := h; obtain ⟨k1, v, k2, k3⟩ := k
  --> h1 : ∀ (p : Draw × ℕ), f p ≤ 2 ^ 57;  u : ℕ → ℝ;  h2 : ∀ U < r, UE (fun d => ↑(f (d, U))) (u U)
  --> h3 : ∑ U ∈ range r, u U ≤ a;  k1 : ∀ (p : Draw × ℕ), g p ≤ 2 ^ 57;  v : ℕ → ℝ
  --> k2 : ∀ U < R - r, UE (fun d => ↑(g (d, U))) (v U);  k3 : ∑ U ∈ range (R - r), v U ≤ b
  refine ⟨fun p => by dsimp only; split; exact h1 _; exact k1 _, fun U => if U < r then u U else v (U-r), fun U _ => by dsimp only; split_ifs; exact h2 U ω!; exact k2 (U-r) ω!, ?_⟩
  --> ⊢ ∑ U ∈ range R, (fun U => if U < r then u U else v (U - r)) U ≤ c
  grw [← e, ← h3, ← k3, ← Nat.add_sub_cancel' l, sum_range_add, sum_ite_of_true (by simp)]; /-> ⊢ (∑ x ∈ range r, u x + ∑ x ∈ range (R - r), if r + x < r then u (r + x) else v (r + x - r)) ≤ ∑ U ∈ range r, u U + ∑ U ∈ range (r + (R - r) - r), v U -/ simp
theorem US.rand {R f c} (h : US R f c) (p : 0 < R) (i) : UE (fun d => f (part d i, randint d i R)) (c/R) := by
  obtain ⟨-, e, h, l⟩ := h; have H (d) := (h _ (randint_lt d i p)).part i; have m := measurable_randint i R
  --> e : ℕ → ℝ;  h : ∀ U < R, UE (fun d => ↑(f (d, U))) (e U);  l : ∑ U ∈ range R, e U ≤ c
  --> H : ∀ (d : Draw), UE (fun d_1 => ↑(f (part d_1 i, randint d i R))) (e (randint d i R))
  --> m : Measurable fun x => randint x i R
  refine .mix (g := fun d => e (randint d i R)) ?_ (fun _ => true) (fun _ => false) (meas_nat (fun U d => f (part d i, U)) m fun d => (H d).1) (by simpa)
  --> ⊢ UE (fun d => e (randint d i R)) (c / ↑R)
  have P (U) (g : U ∈ range R) : 0 ≤ e U*(1/R) := mul_nonneg (h U (mem_range.1 g)).2.1 π!
  refine .mono ⟨by fun_prop, sum_nonneg P, ?_⟩ (fun _ => rfl) (by grw [← sum_mul, l, mul_one_div])
  --> ⊢ ∫⁻ (d : Draw), ENNReal.ofReal (e (randint d i R)) ∂law ≤ ENNReal.ofReal (∑ i ∈ range R, e i * (1 / ↑R))
  rw [← lintegral_map (f := fun U => .ofReal (e U)) (by fun_prop) m, lintegral_countable', ENNReal.ofReal_sum_of_nonneg P, tsum_eq_sum (s := range R)] <;> simp only [Measure.map_apply m trivial]
  --> ⊢ ∑ x ∈ range R, ENNReal.ofReal (e x) * law ((fun x => randint x i R) ⁻¹' {x}) ≤ ∑ i ∈ range R, ENNReal.ofReal (e i * (1 / ↑R))
  · sl U g; rw [ENNReal.ofReal_mul' π!, ← law_randint i (mem_range.1 g), ofReal_measureReal]; /-> U : ℕ;  g : U ∈ range R  ⊢ ENNReal.ofReal (e U) * law ((fun x => randint x i R) ⁻¹' {U}) ≤ ENNReal.ofReal (e U) * law {d | randint d i R = U} -/ rfl
  --> ⊢ ∀ b ∉ range R, ENNReal.ofReal (e b) * law ((fun x => randint x i R) ⁻¹' {b}) = 0
  · intro U g; rw [Set.preimage_singleton_eq_empty.2 (by rintro ⟨d, rfl⟩; simp [randint_lt d i p] at g)]; /-> U : ℕ;  g : U ∉ range R  ⊢ ENNReal.ofReal (e U) * law ∅ = 0 -/ simp
def hvl (h : Draw) (l : List ℕ) : ℤ := randint (fun _ => h (l,0)) 0 1073741824
open Finsupp (linearCombination) in
def TS (val : List ℕ → ℝ) (k : ℕ) (f : Draw × Draw → ℝ) (v : ℝ) := ∃ (E : List ℕ →₀ ℤ) (Y : Draw → ℝ), (∀ p, f p = Y p.1 + 2^70*(linearCombination ℤ (hvl p.2) E:ℤ)) ∧ UE (fun d => exp ((Y d + linearCombination ℤ val E - v)/k)) 1
variable {val : List ℕ → ℝ} {k : ℕ} {u v : ℝ}
theorem TS.hash {f} (l) (z : ℤ) (c : ℝ) (h : ∀ p : Draw × Draw, f p = c + 2^70*(z*hvl p.2 l)) (g : c + z*val l ≤ v) : TS val k f v :=
  ⟨.single l z, fun _ => c, by simp [h], (UE.const π!).mono (fun _ => rfl) (exp_le_one_iff.2 (div_nonpos_of_nonpos_of_nonneg (by simpa) π!))⟩
theorem TS.const (h : u ≤ v) : TS val k (fun _ => u) v := .hash [] 0 u (by simp) (by simpa)
theorem TS.part {f} (h : TS val k f v) (i) : TS val k (fun p => f (part p.1 i, p.2)) v := let ⟨E, _, a, b⟩ := h; ⟨E, _, fun _ => by exact a _, b.part i⟩
theorem TS.add {f g w} (h : TS val k f u) (H : TS val k g v) (P) (e : u+v = w) (l : ∀ d e h, f (mix P P d e, h) = f (d,h) ∧ g (mix P P d e, h) = g (e,h)) : TS val k (fun p => f p + g p) w := by
  obtain ⟨E, Y, a, b⟩ := h; obtain ⟨F, Z, c, d⟩ := H; simp only [a, c, add_left_inj, forall_const] at l
  --> E : List ℕ →₀ ℤ;  Y : Draw → ℝ
  --> a : ∀ (p : Draw × Draw), f p = Y p.1 + 2 ^ 70 * ↑((Finsupp.linearCombination ℤ (hvl p.2)) E)
  --> b : UE (fun d => rexp ((Y d + (Finsupp.linearCombination ℤ val) E - u) / ↑k)) 1;  F : List ℕ →₀ ℤ
  --> Z : Draw → ℝ
  --> c : ∀ (p : Draw × Draw), g p = Z p.1 + 2 ^ 70 * ↑((Finsupp.linearCombination ℤ (hvl p.2)) F)
  --> d : UE (fun d => rexp ((Z d + (Finsupp.linearCombination ℤ val) F - v) / ↑k)) 1
  --> l : ∀ (d e : Draw), Y (mix P P d e) = Y d ∧ Z (mix P P d e) = Z e
  refine ⟨E+F, Y+Z, fun p => by simp [a, c]; ring, (b.mix P P (b.1.mul d.1) fun x => (d.lin _ 0 (exp_nonneg _) le_rfl).mono (by simp [l]) ((add_zero _).trans (mul_one _)).le).mono (fun _ => ?_) le_rfl⟩
  --> x✝ : Draw
  --> ⊢ ((fun d => rexp ((Y d + (Finsupp.linearCombination ℤ val) E - u) / ↑k)) * fun d => rexp ((Z d + (Finsupp.linearCombination ℤ val) F - v) / ↑k)) x✝ = rexp (((Y + Z) x✝ + (Finsupp.linearCombination ℤ val) (E + F) - w) / ↑k)
  simp [← exp_add, ← e]; /-> ⊢ (Y x✝ + (Finsupp.linearCombination ℤ val) E - u) / ↑k + (Z x✝ + (Finsupp.linearCombination ℤ val) F - v) / ↑k = (Y x✝ + Z x✝ + ((Finsupp.linearCombination ℤ val) E + (Finsupp.linearCombination ℤ val) F) - (u + v)) / ↑k -/ ring
theorem TS.sum {n} {f : ℕ → Draw × Draw → ℝ} {v : ℕ → ℝ} (h : ∀ i, TS val k (f i) (v i)) (e : ∑ i ∈ range n, v i = u) (l : ∀ i P d e h, f i (mix P P d e, h) = f i (if P i then e else d, h)) : TS val k (fun p => ∑ i ∈ range n, f i p) u := by
  subst e; induction n with
  --> ⊢ TS val k (fun p => ∑ i ∈ range 0, f i p) (∑ i ∈ range 0, v i)
  | zero => exact .const le_rfl
  --> ih : TS val k (fun p => ∑ i ∈ range n, f i p) (∑ i ∈ range n, v i)
  --> ⊢ TS val k (fun p => ∑ i ∈ range (n + 1), f i p) (∑ i ∈ range (n + 1), v i)
  | succ n ih => simp only [sum_range_succ]; /-> ⊢ TS val k (fun p => ∑ i ∈ range n, f i p + f n p) (∑ i ∈ range n, v i + v n) -/ exact ih.add (h n) (· = n) rfl fun d e h => ⟨by sc i g; simp [l, (mem_range.1 g).ne], by simp [l]⟩
theorem TS.test {f} (h : TS val k f v) (k0 : 0 < k) (l : 1/10^9 < law.real {d | win (f (Chance.part d 0, Chance.part d 1) - (u+20.7233*k)) = 1}) : u ≤ v := by
  obtain ⟨E, Y, a, b⟩ := h; contrapose! l; simp only [a, win, one_ne_zero.ite_eq_left_iff]; generalize hS : {d : Draw | _} = S
  --> E : List ℕ →₀ ℤ;  Y : Draw → ℝ
  --> a : ∀ (p : Draw × Draw), f p = Y p.1 + 2 ^ 70 * ↑((Finsupp.linearCombination ℤ (hvl p.2)) E)
  --> b : UE (fun d => rexp ((Y d + (Finsupp.linearCombination ℤ val) E - v) / ↑k)) 1;  l : v < u
  --> S : Set Draw
  --> hS : {d | 0 ≤ Y (Chance.part d 0) + 2 ^ 70 * ↑((Finsupp.linearCombination ℤ (hvl (Chance.part d 1))) E) - (u + 20.7233 * ↑k) ∧ Y (Chance.part d 0) + 2 ^ 70 * ↑((Finsupp.linearCombination ℤ (hvl (Chance.part d 1))) E) - (u + 20.7233 * ↑k) < 590295810358705651712} = S
  --> ⊢ law.real S ≤ 1 / 10 ^ 9
  have m : Measurable Y := by simpa [k0.ne'] using ((b.1.log.mul_const k).add_const v).sub_const (E.linearCombination ℤ val)
  have M : MeasurableSet S := by
    simp only [← hS, Finsupp.linearCombination_apply, Finsupp.sum, hvl, measurableSet_setOf]; /-> ⊢ Measurable fun d => 0 ≤ Y (Chance.part d 0) + 2 ^ 70 * ↑(∑ a ∈ E.support, E a • ↑(randint (fun x => Chance.part d 1 (a, 0)) 0 1073741824)) - (u + 20.7233 * ↑k) ∧ Y (Chance.part d 0) + 2 ^ 70 * ↑(∑ a ∈ E.support, E a • ↑(randint (fun x => Chance.part d 1 (a, 0)) 0 1073741824)) - (u + 20.7233 * ↑k) < 590295810358705651712 -/ fun_prop
  refine ENNReal.toReal_le_of_le_ofReal ν! ?_
  --> ⊢ law S ≤ ENNReal.ofReal (1 / 10 ^ 9)
  obtain rfl | ⟨i, z⟩ := (eq_or_ne E 0).imp_right Finsupp.ne_iff.1
  --> a : ∀ (p : Draw × Draw), f p = Y p.1 + 2 ^ 70 * ↑((Finsupp.linearCombination ℤ (hvl p.2)) 0)
  --> b : UE (fun d => rexp ((Y d + (Finsupp.linearCombination ℤ val) 0 - v) / ↑k)) 1
  --> hS : {d | 0 ≤ Y (Chance.part d 0) + 2 ^ 70 * ↑(… 0) - (u + 20.7233 * ↑k) ∧ Y (Chance.part d 0) + 2 ^ 70 * ↑(… 0) - (u + 20.7233 * ↑k) < 590295810358705651712} = S
  · grw [← lintegral_indicator_one M, ← (((b.part 0).lin (1/10^9) 0 ν! le_rfl).mono (fun _ => add_zero _) (b := 1/10^9) ν!).2.2]
    --> ⊢ ∫⁻ (a : Draw), S.indicator 1 a ∂law ≤ ∫⁻ (d : Draw), ENNReal.ofReal ((fun x => 1 / 10 ^ 9 * rexp ((Y (Chance.part x 0) + (Finsupp.linearCombination ℤ val) 0 - v) / ↑k)) d) ∂law
    refine lintegral_mono (Set.indicator_le fun d g => ENNReal.one_le_ofReal.2 ?_); simp [← hS] at g
    --> d : Draw
    --> g : u + 20.7233 * ↑k ≤ Y (Chance.part d 0) ∧ Y (Chance.part d 0) - (u + 20.7233 * ↑k) < 590295810358705651712
    --> ⊢ 1 ≤ (fun x => 1 / 10 ^ 9 * rexp ((Y (Chance.part x 0) + (Finsupp.linearCombination ℤ val) 0 - v) / ↑k)) d
    beta_reduce; grw [ show _/(k:ℝ) ≥ 20.7233 from (le_div_iff₀ π!).2 (by simp; linarith), ← sum_le_exp_of_nonneg ν! 45]; /-> ⊢ 1 ≤ 1 / 10 ^ 9 * ∑ i ∈ range 45, 20.7233 ^ i / ↑i.factorial -/ norm_num [sum_range_succ, Nat.factorial]
  --> i : List ℕ;  z : E i ≠ 0 i
  have U := upd_mp (volume : Measure unitInterval) (1::i, 0)
  rw [law, ← U.measure_preimage M.nullMeasurableSet, Measure.prod_apply (U.1 M)]; refine lintegral_le_const (.of_forall fun d => ?_)
  --> ⊢ volume (Prod.mk d ⁻¹' (fun p => Function.update p.1 (1 :: i, 0) p.2) ⁻¹' S) ≤ ENNReal.ofReal (1 / 10 ^ 9)
  generalize hT : Prod.mk d ⁻¹' _ = T; obtain rfl | ⟨x, g⟩ := T.eq_empty_or_nonempty; /-> hT : Prod.mk d ⁻¹' (fun p => Function.update p.1 (1 :: i, 0) p.2) ⁻¹' S = ∅  ⊢ volume ∅ ≤ ENNReal.ofReal (1 / 10 ^ 9) -/ simp
  --> T : Set ↑unitInterval;  hT : Prod.mk d ⁻¹' (fun p => Function.update p.1 (1 :: i, 0) p.2) ⁻¹' S = T
  --> x : ↑unitInterval;  g : x ∈ T  ⊢ volume T ≤ ENNReal.ofReal (1 / 10 ^ 9)
  have : MeasurableSet T := hT ▸ measurable_prodMk_left (U.1 M)
  … (left out)
  grw [← (law_randint 0 (randint_lt (fun _ => x) 0 (n := 1073741824) ν!)).trans_le (c := 1/10^9) ν!, ofReal_measureReal]
  --> ⊢ … ≤ law {d | randint d 0 1073741824 = randint (fun x_1 => x) 0 1073741824}
  refine measure_mono fun e h => ?_; subst hT hS
  --> M : MeasurableSet {d | 0 ≤ Y (Chance.part d 0) + 2 ^ 70 * ↑((Finsupp.linearCombination ℤ (hvl (Chance.part d 1))) E) - (u + 20.7233 * ↑k) ∧ Y (Chance.part d 0) + 2 ^ 70 * ↑((Finsupp.linearCombination ℤ (hvl (Chance.part d 1))) E) - (u + 20.7233 * ↑k) < 590295810358705651712}
  --> g : x ∈ Prod.mk d ⁻¹' (fun p => Function.update p.1 (1 :: i, 0) p.2) ⁻¹' {d | 0 ≤ Y (Chance.part d 0) + 2 ^ 70 * ↑((Finsupp.linearCombination ℤ (hvl (Chance.part d 1))) E) - (u + 20.7233 * ↑k) ∧ Y (Chance.part d 0) + 2 ^ 70 * ↑((Finsupp.linearCombination ℤ (hvl (Chance.part d 1))) E) - (u + 20.7233 * ↑k) < 590295810358705651712}
  --> this : MeasurableSet (Prod.mk d ⁻¹' (fun p => Function.update p.1 (1 :: i, 0) p.2) ⁻¹' {d | 0 ≤ Y (Chance.part d 0) + 2 ^ 70 * ↑((Finsupp.linearCombination ℤ (hvl (Chance.part d 1))) E) - (u + 20.7233 * ↑k) ∧ Y (Chance.part d 0) + 2 ^ 70 * ↑((Finsupp.linearCombination ℤ (hvl (Chance.part d 1))) E) - (u + 20.7233 * ↑k) < 590295810358705651712})
  --> h : e ∈ Function.eval ([], 0) ⁻¹' Prod.mk d ⁻¹' (fun p => Function.update p.1 (1 :: i, 0) p.2) ⁻¹' {d | 0 ≤ Y (Chance.part d 0) + 2 ^ 70 * ↑((Finsupp.linearCombination ℤ (hvl (Chance.part d 1))) E) - (u + 20.7233 * ↑k) ∧ Y (Chance.part d 0) + 2 ^ 70 * ↑((Finsupp.linearCombination ℤ (hvl (Chance.part d 1))) E) - (u + 20.7233 * ↑k) < 590295810358705651712}
  --> ⊢ e ∈ {d | randint d 0 1073741824 = randint (fun x_1 => x) 0 1073741824}
  have H (x) : Chance.part (Function.update d (1::i,0) x) 0 = Chance.part d 0 ∧ E.linearCombination ℤ (hvl (Chance.part (Function.update d (1::i,0) x) 1)) = E i*randint (fun _ => x) 0 1073741824 + ∑ j ∈ E.support.erase i, E j*hvl (Chance.part d 1) j := by
    refine ⟨by funext; simp [Chance.part], ?_⟩; rw [Finsupp.linearCombination_apply, Finsupp.sum, ← add_sum_erase _ _ (Finsupp.mem_support_iff.2 z)]; simp [hvl, Chance.part]; sc j h; /-> j : List ℕ;  h : j ∈ E.support.erase i  ⊢ E j * ↑(randint (fun x_1 => Function.update d (1 :: i, 0) x (1 :: j, 0)) 0 1073741824) = E j * ↑(randint (fun x => d (1 :: j, 0)) 0 1073741824) -/ simp [(mem_erase.1 h).1]
  --> H : ∀ (x : ↑unitInterval), Chance.part (Function.update d (1 :: i, 0) x) 0 = Chance.part d 0 ∧ (Finsupp.linearCombination ℤ (hvl (Chance.part (Function.update d (1 :: i, 0) x) 1))) E = E i * ↑(randint (fun x_1 => x) 0 1073741824) + ∑ j ∈ E.support.erase i, E j * hvl (Chance.part d 1) j
  simp only [Set.mem_preimage, Set.mem_setOf, H] at g h ⊢; refine Eq.trans (b := randint (fun _ => Function.eval ([],0) e)  0 1073741824) rfl ?_
  --> g : 0 ≤ Y (Chance.part d 0) + 2 ^ 70 * ↑(E i * ↑(randint (fun x_1 => x) 0 1073741824) + ∑ j ∈ E.support.erase i, E j * hvl (Chance.part d 1) j) - (u + 20.7233 * ↑k) ∧ Y (Chance.part d 0) + 2 ^ 70 * ↑(E i * ↑(randint (fun x_1 => x) 0 1073741824) + ∑ j ∈ E.support.erase i, E j * hvl (Chance.part d 1) j) - (u + 20.7233 * ↑k) < 590295810358705651712
  --> h : 0 ≤ Y (Chance.part d 0) + 2 ^ 70 * ↑(E i * ↑(randint (fun x => Function.eval ([], 0) e) 0 1073741824) + ∑ j ∈ E.support.erase i, E j * hvl (Chance.part d 1) j) - (u + 20.7233 * ↑k) ∧ Y (Chance.part d 0) + 2 ^ 70 * ↑(E i * ↑(randint (fun x => Function.eval ([], 0) e) 0 1073741824) + ∑ j ∈ E.support.erase i, E j * hvl (Chance.part d 1) j) - (u + 20.7233 * ↑k) < 590295810358705651712
  --> ⊢ randint (fun x => Function.eval ([], 0) e) 0 1073741824 = randint (fun x_1 => x) 0 1073741824
  refine Nat.cast_injective (mul_left_cancel₀ z (le_antisymm ?_ ?_)) <;> apply Int.le_of_lt_add_one <;> rify at g h ⊢ <;> linarith only [g.1, g.2, h.1, h.2]

end
end

section -- A.Walk



/-! The walkers underestimate the value of their state. -/
noncomputable section
open Finset Real Numerics Chance
set_option maxHeartbeats 400000
theorem ite_f {α γ : Type} {R : (γ → α) → Prop} {c : Prop} {_ : Decidable c} {f g : γ → α} (a : c → R f) (b : ¬c → R g) : R fun p => ite c (f p) (g p) := by split_ifs with h; /-> h : c  ⊢ R fun p => f p -/ exacts [a h, b h]
theorem body_rel {α γ : Type} (R : (γ → α) → Prop) {H1 w1 u1} (H : γ → Ins → α) (w u : γ → α → α) {V te x fu} (p : R (H · .pay)) (b : fu ≠ 0 → body V H1 w1 u1 te x 1 ∧
    (∀ i, H1 i → R (H · i)) ∧ (∀ (p : Prop) f, (p → R f) → w1 p → R fun g => w g (f g)) ∧ ∀ (p : Prop) f, (p → R f) → u1 p → R fun g => u g (f g)) : R fun g => body V (H g) (w g) (u g) te x fu := by
  refine ite_f (fun _ => p) fun z => ?_; obtain ⟨b, h, W, U⟩ := b ω!; rw [body, if_neg ω!] at b; revert b
  --> z : ¬(fu = 0 ∨ x.L = 0 ∨ x.M < 524288);  h : ∀ (i : Ins), H1 i → R fun x => H x i
  --> W : ∀ (p : Prop) (f : γ → α), (p → R f) → w1 p → R fun g => w g (f g)
  --> U : ∀ (p : Prop) (f : γ → α), (p → R f) → u1 p → R fun g => u g (f g)  ⊢ (long)
  have I {c p q : Prop} {_ : Decidable c} {f g : γ → α} (a : p → R f) (b : q → R g) (h : ite c p q) : R fun p => ite c (f p) (g p) := by split_ifs at h ⊢; /-> h✝ : c;  h : p  ⊢ R fun p => f p -/ exacts [a h, b h]
  have J {c d a b} := @I c _ _ d _ _ (h a) (h b)
  --> J : ∀ {c : Prop} {d : Decidable c} {a b : Ins}, (if c then H1 a else H1 b) → R fun p => if c then H p a else H p b
  --> ⊢ (long)
  exact I (I (h _) (W _ _ (I J (I (h _) J)))) (I (I (U _ _ (h _)) J) (I J (I (h _) (I (h _) (I J (I J (I J (I J J))))))))
def tw (sc : ℕ) := exp ((sc-4096)*log 2)
theorem tw0 (sc) : 0 < tw sc := exp_pos _
theorem tw_add (a b) : tw (a+b) = tw a*2^b := by simp [tw, add_sub_right_comm, add_mul, exp_add, exp_nat_mul, exp_log]
theorem tw_eq (sc k : ℕ) (h : k = 4096) : tw sc = 2^sc/2^k := by rify at h; /-> h : ↑k = 4096 -/ simp [tw, ← h, sub_mul, exp_sub, exp_nat_mul, exp_log]
theorem need_lt [FF] {l} (h : l ≤ 4800) : need l ≤ 2^56 := (f_EXT.1 l ω!).2.resolve_left ω!
theorem need_big [FF] {l} : xe (l:ℕ) ≤ need l ∨ 5120 < l ∧ 2^57 < need l := by
  by_cases! g : l ≤ 5120; /-> g : l ≤ 5120 -/ exact .inl (f_EXT.1 l ω!).1
  --> g : 5120 < l
  have := f_EXT.2.1; rw [need, if_neg ω!, min_eq_right ω!] at this ⊢; /-> this : 144115188075855872 < EXT 5120 % 288230376151711744  ⊢ xe ↑l ≤ ↑(EXT 5120 % 288230376151711744) ∨ 5120 < l ∧ 2 ^ 57 < EXT 5120 % 288230376151711744 -/ exact .inr ⟨g, this⟩
theorem need0 [FF] (l) : 0 < need l := (@need_big _ l).elim (Nat.cast_pos.1 <| (xe0 _).trans_le ·) ω!
theorem srch_eq (k i A F U) : srch k i A F U = if k = 0 ∨ U < A*(EU i%131072)/65536+F then U*64 else srch (k-1) (i+139264) A F (U-(A*(EU i%131072)/65536+F))+1 := (srch.eq_def ..).trans (by krfl)
def UW (w s r : ℕ) (f) (v : ℂ) := ∀ R, r ≤ R → US R f (R*w + v.re*tw s)
theorem UW.zero {w s} (h : w ≤ 2^57) (r) : UW w s r (fun _ => w) 0 := fun _ _ => .const h (by simp)
theorem UW.split {w s r t : ℕ} {f g} {u v : ℂ} (a : US r f (r*w + u.re*tw s)) (b : UW w s t g v) : UW w s (t+r) (fun p => if p.2 < r then f p else g (p.1, p.2-r)) (v+u) :=
  fun _ _ => a.split (b _ ω!) ω! (by rw [Nat.cast_sub ω!, Complex.add_re]; /-> ⊢ ↑r * ↑w + u.re * tw s + ((↑x✝¹ - ↑r) * ↑w + v.re * tw s) ≤ ↑x✝¹ * ↑w + (v.re + u.re) * tw s -/ linarith)
theorem srch_ok {w s k i A F} (g : ℕ → Draw × ℕ → ℕ) {v : ℕ → ℂ} (l : k < 64) (h : ∀ m ≤ k, UW w s (A*(EU (m*139264+i)%131072)/65536+F) (g m) (v m)) :
    UW w s (∑ m ∈ range (k+1), (A*(EU (m*139264+i)%131072)/65536+F)) (fun p => g (srch k i A F p.2%64) (p.1, srch k i A F p.2/64)) (∑ m ∈ range (k+1), v m) := by
  have S (k) : ∀ i U, srch k i A F U%64 ≤ k := by clear * -; induction k with (intro i U; rw [srch_eq]; split; omega) | zero => omega | succ k ih => have := ih (i+139264) (U-(A*(EU i%131072)/65536+F)); rw [Nat.add_sub_cancel]; /-> ih : ∀ (i U : ℕ), srch k i A F U % 64 ≤ k;  U : ℕ;  h✝ : ¬(k + 1 = 0 ∨ U < A * (EU i % 131072) / 65536 + F);  this : srch k (i + 139264) A F (U - (A * (EU i % 131072) / 65536 + F)) % 64 ≤ k  ⊢ (srch k (i + 139264) A F (U - (A * (EU i % 131072) / 65536 + F)) + 1) % 64 ≤ k + 1 -/ omega
  induction k generalizing i g v with simp only [srch_eq _ i]
  --> l : 0 < 64;  h : ∀ m ≤ 0, UW w s (A * (EU (m * 139264 + i) % 131072) / 65536 + F) (g m) (v m)
  --> ⊢ UW w s (∑ m ∈ range (0 + 1), …) (fun p => g ((if True ∨ p.2 < A * (EU i % 131072) / 65536 + F then p.2 * 64 else srch (0 - 1) (i + 139264) A F (p.2 - (A * (EU i % 131072) / 65536 + F)) + 1) % 64) (p.1, (if True ∨ p.2 < A * (EU i % 131072) / 65536 + F then p.2 * 64 else srch (0 - 1) (i + 139264) A F (p.2 - (A * (EU i % 131072) / 65536 + F)) + 1) / 64)) (∑ m ∈ range (0 + 1), v m)
  | zero => simpa using h 0
  | succ k ih =>
    --> ih : ∀ {i : ℕ} (g : ℕ → Draw × ℕ → ℕ) {v : ℕ → ℂ}, k < 64 → (∀ m ≤ k, UW w s (A * (EU (m * 139264 + i) % 131072) / 65536 + F) (g m) (v m)) → UW w s (∑ m ∈ range (k + 1), (A * (EU (m * 139264 + i) % 131072) / 65536 + F)) (fun p => g (srch k i A F p.2 % 64) (p.1, srch k i A F p.2 / 64)) (∑ m ∈ range (k + 1), v m)
    --> l : k + 1 < 64;  h : ∀ m ≤ k + 1, UW w s (A * (EU (m * 139264 + i) % 131072) / 65536 + F) (g m) (v m)
    --> ⊢ UW w s (∑ m ∈ range (k + 1 + 1), …) (fun p => g ((if k + 1 = 0 ∨ p.2 < A * (EU i % 131072) / 65536 + F then p.2 * 64 else srch (k + 1 - 1) (i + 139264) A F (p.2 - (A * (EU i % 131072) / 65536 + F)) + 1) % 64) (p.1, (if k + 1 = 0 ∨ p.2 < A * (EU i % 131072) / 65536 + F then p.2 * 64 else srch (k + 1 - 1) (i + 139264) A F (p.2 - (A * (EU i % 131072) / 65536 + F)) + 1) / 64)) (∑ m ∈ range (k + 1 + 1), v m)
    have e (m) : m*139264+(i+139264) = (m+1)*139264+i := ω!
    have T (i U) : (srch k i A F U+1)%64 = srch k i A F U%64+1 ∧ (srch k i A F U+1)/64 = srch k i A F U/64 := have := S k i U; ω!
    have := (@ih (i+139264) (fun m => g (m+1)) (fun m => v (m+1)) ω! fun m _ => by rw [e]; exact h (m+1) ω!).split (h 0 ω! _ le_rfl)
    rw [sum_range_succ', sum_range_succ' v]; simp only [e] at this; convert this using 2 with p; simp only [zero_mul, zero_add, k.add_one_ne_zero, false_or]; /-> p : Draw × ℕ  ⊢ g ((if … then p.2 * 64 else …) % 64) (p.1, (if … then p.2 * 64 else …) / 64) = if p.2 < A * (EU i % 131072) / 65536 + F then g 0 p else g (srch k (i + 139264) A F (p.2 - (A * (EU i % 131072) / 65536 + F)) % 64 + 1) (p.1, srch k (i + 139264) A F (p.2 - (A * (EU i % 131072) / 65536 + F)) / 64) -/ split_ifs <;> simp [T]
theorem EU_ok [HH] {n m b u} (h : m ≤ n) (l : n < 64 ∧ b < 2176) (e : EU (m*139264+(n*2176+b)) = u) : u/131072 + term (n-m) m b ≤ TL n 0 b ∧ u%131072 ≤ 65536 ∧ 65536*xe (-(u/131072+1:ℕ)) ≤ (u%131072:ℕ) := by
  have := (single_le_sum (fun _ _ => π!) (mem_Ico.2 ⟨m.zero_le, ω!⟩)).trans (TL_le (add_zero n) l.1 0 b); simp [xe, div_le_div_iff_of_pos_right] at this
  --> this : term (n - m) m b ≤ TL n 0 b
  rw [EU, show _%64 = n from ?_, show _/64 = m from ?_, show _%2176 = b from ?_, euv, if_neg ω!, eu] at e
  --> e : (TL n 0 b - term (n - m) m b) * 131072 + EP (min (TL n 0 b - term (n - m) m b + 1) 2047) = u
  generalize f : min _ 2047 = i at e; obtain ⟨a, b⟩ := f_EP i ω!; rw [show u%131072 = EP i from ω!]
  --> l : n < 64 ∧ b✝ < 2176;  this : term (n - m) m b✝ ≤ TL n 0 b✝;  i : ℕ
  --> f : min (TL n 0 b✝ - term (n - m) m b✝ + 1) 2047 = i
  --> e : (TL n 0 b✝ - term (n - m) m b✝) * 131072 + EP i = u;  a : 65536 * ex (-↑i) ≤ ↑(EP i)
  --> b : EP i ≤ 65536
  --> ⊢ u / 131072 + term (n - m) m b✝ ≤ TL n 0 b✝ ∧ EP i ≤ 65536 ∧ 65536 * xe (-↑(u / 131072 + 1)) ≤ ↑(EP i)
  exact ⟨ω!, b, by grw [← a, xe_le (b := -i) ω!]; simp [xe, ex]⟩; /-> e : euv n m ((m * 139264 + (n * 2176 + b)) % 2176) = u  ⊢ (m * 139264 + (n * 2176 + b)) % 2176 = b -/ all_goals omega
theorem Am.pow {n L a} (h : Am (n+2) L a) (m c) : Am n (if m = 0 then L else mulP m L (plog c)) (a*(c^m/m.factorial)) := by
  rw [mulP]; split_ifs with z l; simpa [z] using h.mono ω!; /-> z : ¬m = 0;  l : 41 < m ∨ plog c < 4323455642275676160 ∨ 4611686018427387904 < plog c  ⊢ Am n 0 (a * (c ^ m / ↑m.factorial)) -/ exact ⟨have := h.1; ω!, (·.irrefl.elim)⟩
  --> z : ¬m = 0;  l : ¬(41 < m ∨ plog c < 4323455642275676160 ∨ 4611686018427387904 < plog c)
  --> ⊢ Am n (mulL L (LG m - m * (4611686018427387904 - plog c))) (a * (c ^ m / ↑m.factorial))
  refine ⟨have := h.1; ω!, (h.2.mul (F := 128) fun g => ?_).mono (by push_cast; /-> ⊢ 64 * (4096 - (↑n + 2)) + 128 ≤ 64 * (4096 - ↑n) -/ linarith)⟩
  --> g : LG m - m * (4611686018427387904 - plog c) ≠ 0
  --> ⊢ ∃ l, |l| ≤ 128 ∧ c ^ m / ↑m.factorial = (-1) ^ … * rexp ((↑(LG m - m * (4611686018427387904 - plog c)) + l) / 2 ^ 52 - 1024)
  obtain ⟨x, u, e⟩ := (plog_ok c).1 ω!; obtain ⟨y, v, f⟩ := (plog_ok _).1 (show LG m ≠ 0 from ω!); rw [← LG] at f; generalize plog c = p at *
  --> x : ℝ;  u : |x| ≤ 3;  y : ℝ;  v : |y| ≤ 3
  --> f : 1 / ↑m.factorial = (-1) ^ LG m * rexp ((↑(LG m) + y) / 2 ^ 52 - 1024);  p : ℕ
  --> l : ¬(41 < m ∨ p < 4323455642275676160 ∨ 4611686018427387904 < p)
  --> g : LG m - m * (4611686018427387904 - p) ≠ 0;  e : c = (-1) ^ p * rexp ((↑p + x) / 2 ^ 52 - 1024)
  --> ⊢ ∃ l, |l| ≤ 128 ∧ c ^ m / ↑m.factorial = (-1) ^ (LG m - m * (4611686018427387904 - p)) * rexp ((↑(LG m - m * (4611686018427387904 - p)) + l) / 2 ^ 52 - 1024)
  have k : LG m - m*(4611686018427387904-p) + 2*(m*2^61) = p*m+LG m := by have := congrArg (m*·) (@Nat.sub_add_cancel 4611686018427387904 p ω!); /-> this : m * (4611686018427387904 - p + p) = m * 4611686018427387904 -/ lia
  generalize LG m-_ = r at k ⊢; refine ⟨m*x+y, by grw [abs_add_le, abs_mul, u, v, Nat.abs_cast, show m ≤ 41 from ω!]; norm_num, ?_⟩
  --> r : ℕ;  k : r + 2 * (m * 2 ^ 61) = p * m + LG m
  --> ⊢ c ^ m / ↑m.factorial = (-1) ^ r * rexp ((↑r + (↑m * x + y)) / 2 ^ 52 - 1024)
  rw [div_eq_mul_one_div, f, e, mul_pow, mul_mul_mul_comm, ← pow_mul, ← pow_add, ← k, pow_add, (even_two_mul _).neg_one_pow, mul_one, ← exp_nat_mul, ← exp_add]; rify at k; congr 2; /-> k : ↑r + 2 * (↑m * 2 ^ 61) = ↑p * ↑m + ↑(LG m)  ⊢ ↑m * ((↑p + x) / 2 ^ 52 - 1024) + ((↑(LG m) + y) / 2 ^ 52 - 1024) = (↑r + (↑m * x + y)) / 2 ^ 52 - 1024 -/ linarith
theorem cons_ok [HH] {t k a b n} {z : SL} (l : z.1 ≤ n) (w : W0 t k a b z.1 z.2) {p : Prop} [Decidable p] {e} (h : p → Lv t (eY e)) (c m) : let y := z.cons (p ∧ m < eN e) n (e-m*2048)
    y.1 ≤ n+1 ∧ W0 t k a b y.1 y.2 ∧ mon c y.1 y.2 = (if p then pw c (eY e) (eN e-m) else 1)*mon c z.1 z.2 := by
  intro y; by_cases g : p ∧ m < eN e; swap
  --> y : SL;  g : ¬(p ∧ m < e / 2048 % 64)
  --> ⊢ y.1 ≤ n + 1 ∧ W0 t k a b y.1 y.2 ∧ mon c y.1 y.2 = (if p then pw c (e / 131072 % 2048) (e / 2048 % 64 - m) else 1) * mon c z.1 z.2
  · have s : Sme z.1 y.2 z.2 := fun i k => by simp [y, g, @Nat.ble_eq_true_of_le i n ω!]
    rw [show y.1 = z.1 from if_neg g, s.mon]; /-> ⊢ z.1 ≤ n + 1 ∧ W0 t k a b z.1 y.2 ∧ mon c z.1 z.2 = … -/ exact ⟨ω!, w.cg ⟨le_rfl, w.1.2.1⟩ s, by split; simp [Nat.sub_eq_zero_of_le (not_lt.1 (not_and.1 g ‹_›))]; /-> h✝ : ¬p  ⊢ mon c z.1 z.2 = 1 * mon c z.1 z.2 -/ simp⟩
  --> y : SL;  g : p ∧ m < e / 2048 % 64
  --> ⊢ y.1 ≤ n + 1 ∧ W0 t k a b y.1 y.2 ∧ mon c y.1 y.2 = (if p then pw c (e / 131072 % 2048) (e / 2048 % 64 - m) else 1) * mon c z.1 z.2
  have s (i) (k : i < z.1) : y.2 (i+1) = z.2 i := by simp only [y, if_pos g, @Nat.ble_eq_true_of_le (i+1) n ω!]
  have E : eY (y.2 0) = eY e ∧ eN (y.2 0) = eN e-m := have : y.2 0 = e-m*2048 := (by simp [y, g, Nat.ble_eq_true_of_le]); have := g.2; ω!
  rw [show y.1 = z.1+1 from if_pos g, if_pos g.1, mon, prod_range_succ', E.1, E.2, mul_comm]
  --> ⊢ z.1 + 1 ≤ n + 1 ∧ W0 t k a b (z.1 + 1) y.2 ∧ … * ∏ k ∈ range z.1, pw c (y.2 (k + 1) / 131072 % 2048) (y.2 (k + 1) / 2048 % 64) = pw c (e / 131072 % 2048) (e / 2048 % 64 - m) * mon c z.1 z.2
  exact ⟨ω!, ⟨w.1, w.2, Nat.forall_lt_succ_left.2 ⟨by rw [E.1, E.2]; exact ⟨h g.1, ω!⟩, fun i k => s i k ▸ w.3 i k⟩⟩, congrArg _ (prod_congr rfl fun i k => by rw [s i (mem_range.1 k)])⟩
def Pre (R w lw hh : ℕ) (v : ℂ) := (0 < R ∧ R ≤ 2^57) ∧ ((w ≤ 2^57 ∧ hh/4096 ≤ 8000) ∧ xe (lw-1048576)*tw (hh/4096) ≤ w) ∧ ‖v‖*tw (hh/4096) ≤ R*w
theorem re_ge {v : ℂ} {s c} (h : ‖v‖*tw s ≤ c) : 0 ≤ c + v.re*tw s := by nlinarith [tw0 s, neg_le_of_abs_le v.abs_re_le_norm]
def cls : ℕ → ℕ → ℕ → List ℕ | 0, _, _ => [] | n+1, a, b => a%4096 :: cls n b (a/4096)
def pth (l : List ℕ) (e : ℕ → ℕ) : ℕ → List ℕ | 0 => l | n+1 => e n/2048%131072 :: pth l e n
theorem hsh_eq {s} (l : s ≤ 9) (h n a b e) : Xhsh s h n a b e = randint (fun _ => h (pth (cls n a b) e s, 0)) 0 1073741824 := by
  induction s generalizing h with (refine (hsh0.eq_def ..).trans ?_)
  --> l : 0 ≤ 9
  --> ⊢ (if 0 = 0 then hsc h n a b else hsh0 (0 - 1) (part h (sel0 (0 - 1) (e 0) (e 1) (e 2) (e 3) (e 4) (e 5) (e 6) (e 7) (e 8) / 2048 % 131072)) n a b (e 0) (e 1) (e 2) (e 3) (e 4) (e 5) (e 6) (e 7) (e 8)) = randint (fun x => h (pth (cls n a b) e 0, 0)) 0 1073741824
  | zero => rw [if_pos rfl]; /-> ⊢ hsc h n a b = randint (fun x => h (pth (cls n a b) e 0, 0)) 0 1073741824 -/ induction n generalizing h a b with rw [hsc] | zero => rfl | succ n ih => exact ih ..
  --> ih : s ≤ 9 → ∀ (h : Draw), Xhsh s h n a b e = randint (fun x => h (pth (cls n a b) e s, 0)) 0 1073741824
  --> l : s + 1 ≤ 9
  --> ⊢ (if s + 1 = 0 then hsc h n a b else hsh0 (s + 1 - 1) (part h (sel0 (s + 1 - 1) (e 0) (e 1) (e 2) (e 3) (e 4) (e 5) (e 6) (e 7) (e 8) / 2048 % 131072)) n a b (e 0) (e 1) (e 2) (e 3) (e 4) (e 5) (e 6) (e 7) (e 8)) = randint (fun x => h (pth (cls n a b) e (s + 1), 0)) 0 1073741824
  | succ s ih => exact (ih ω! _).trans (by rw [pth, ← ok_top0.sel s e l]; /-> ⊢ randint (fun x => part h … (pth (cls n a b) e s, 0)) 0 1073741824 = randint (fun x => h (Otop0.sel s e / 2048 % 131072 :: pth (cls n a b) e s, 0)) 0 1073741824 -/ rfl)
variable [HH]
theorem need_le {l} (h : need l ≤ 2^57) : xe l ≤ need l := need_big.resolve_right ω!
theorem lwf_le {w sc} (p : 0 < w) (h : sc ≤ 8000) : xe (lwf w sc - 1048576)*tw sc ≤ w := by
  rw [lwf, show lwg w sc (hlog w) = 1048576+(if hlog w < 5120 ∧ need (hlog w) ≤ w then hlog w else 0)+363408-(sc*887229/10000+1) by krfl lwg]; generalize hlog w = i; generalize e : ite (i < 5120 ∧ need i ≤ w) i 0 = j
  --> i j : ℕ;  e : (if i < 5120 ∧ need i ≤ w then i else 0) = j
  --> ⊢ xe (↑(1048576 + j + 363408 - (sc * 887229 / 10000 + 1)) - 1048576) * tw sc ≤ ↑w
  trans xe j; swap; subst e; split; swap; /-> h✝ : ¬(i < 5120 ∧ need i ≤ w)  ⊢ xe ↑0 ≤ ↑w -/ simpa
  --> h✝ : i < 5120 ∧ need i ≤ w  ⊢ xe ↑i ≤ ↑w
  · obtain ⟨a, b⟩ := ‹_ ∧ _›; grw [← b]; /-> a : i < 5120;  b : need i ≤ w  ⊢ xe ↑i ≤ ↑(need i) -/ exact need_big.resolve_right ω!
  --> ⊢ xe (↑(1048576 + j + 363408 - (sc * 887229 / 10000 + 1)) - 1048576) * tw sc ≤ xe ↑j
  generalize e : (_ - _ : ℕ) = k; have : 10000*k + sc*887229 ≤ 10000*(1411984+j) := ω!
  --> k : ℕ;  e : 1048576 + j + 363408 - (sc * 887229 / 10000 + 1) = k  ⊢ xe (↑k - 1048576) * tw sc ≤ xe ↑j
  rw [xe, xe, tw, ← exp_add, exp_le_exp, sub_mul]; nth_grw 1 [log_two_lt_d9]; rify at this ⊢; /-> this : 10000 * ↑k + ↑sc * 887229 ≤ 10000 * (1411984 + ↑j)  ⊢ (↑k - 1048576) / 128 + (↑sc * 0.6931471808 - 4096 * log 2) ≤ ↑j / 128 -/ linarith [log_two_gt_d9, sc.cast_nonneg (α := ℝ)]
theorem Bn.need {M v l s} {w : ℕ} (b : Bn M v) (h : xe ((l:ℕ)-1048576)*tw s ≤ w) (g : need (M-l) ≤ 2^57) : ‖v‖*tw s ≤ need (M-l)*w := by
  have := tw0 s; grw [show ‖v‖ ≤ _ from b, ← h, ← need_le g, ← mul_assoc]; gcongr; /-> this : 0 < tw s  ⊢ xe (↑M - 1048576) ≤ xe ↑(M - l) * xe (↑l - 1048576) -/ xx
def Go (S n) (go : Draw → ℕ → ℕ → ℕ → ℕ → ℕ → Sta → ℕ) := ∀ {x v R w lw hh}, x.s ≤ S ∧ Gd n x v → Pre R w lw hh v → US R (fun p => go p.1 R p.2 w lw hh x) (R*w + v.re*tw (hh/4096))
theorem Go.pay (S n) : Go S n fun _ R _ w _ hh x => pay w (cost x.M R (hh/4096)) x.t := by
  intro x v R w lw hh ⟨_, G⟩ ⟨a, ⟨b, _⟩, c⟩; dsimp only; generalize e : Numerics.pay .. = p
  --> x : Sta;  v : ℂ;  R w lw hh : ℕ;  left✝ : x.s ≤ S;  G : Gd n x v;  a : 0 < R ∧ R ≤ 2 ^ 57
  --> b : w ≤ 2 ^ 57 ∧ hh / 4096 ≤ 8000;  right✝ : xe (↑lw - 1048576) * tw (hh / 4096) ≤ ↑w
  --> c : ‖v‖ * tw (hh / 4096) ≤ ↑R * ↑w;  p : ℕ;  e : Numerics.pay w (cost x.M R (hh / 4096)) x.t = p
  --> ⊢ US R (fun p_1 => p) (↑R * ↑w + v.re * tw (hh / 4096))
  obtain rfl | e : p = 0 ∨ p + need (x.M-lwf R (hh/4096)) ≤ w := by unfold Numerics.pay cost at e; /-> e : w - (need (x.M - lwf R (hh / 4096)) / 4194304 + 1) * 4194304 - hbn w ((need (x.M - lwf R (hh / 4096)) / 4194304 + 1) * 4194304) x.t = p -/ omega
  --> ⊢ US R (fun p => 0) (↑R * ↑w + v.re * tw (hh / 4096))
  · exact .const ν! (by simpa using re_ge c)
  exact .const ω! (by grw [← e]; push_cast; /-> ⊢ ↑R * ↑p ≤ ↑R * (↑p + ↑(need (x.M - lwf R (hh / 4096)))) + v.re * tw (hh / 4096) -/ linarith [re_ge (G.bn.need (lwf_le a.1 b.2) ω!)])
theorem UE.min {f : Draw → ℕ} {c} (h : UE (f ·) c) (a b : ℕ) : UE (fun d => (min a (b+f d):ℕ)) (1*c+b) :=
  have g := h.lin 1 b ν! π!; have : Measurable f := by simpa using h.1.nat_floor
  ⟨by fun_prop, g.2.1, le_trans (by gcongr; beta_reduce; grw [min_le_right]; simp [add_comm]) g.2.2⟩
theorem walkR_ok {S n go} (I : Go S n go) : Go S n fun d R _ w _ hh x => walkR go d R w hh x := by
  intro x v R w lw hh G P; dsimp -zeta only [walkR]; extract_lets R1 sc m rv w1; dsimp only
  --> x : Sta;  v : ℂ;  R w lw hh : ℕ;  G : x.s ≤ S ∧ Gd n x v;  P : Pre R w lw hh v;  R1 sc m rv w1 : ℕ
  --> ⊢ (long)
  refine ite_f (R := (US R · _)) (fun _ => Go.pay _ _ G P) fun z => ?_; simp only [if_neg z]; obtain ⟨a, ⟨b, -⟩, -⟩ := P
  --> z : ¬w1 = 0;  a : 0 < R ∧ R ≤ 2 ^ 57;  b : w ≤ 2 ^ 57 ∧ hh / 4096 ≤ 8000  ⊢ (long)
  have l : m < w1 ∧ w1+m+rv ≤ w ∧ 4096 ≤ hh ∧ sc ≤ 8000 := by unfold w1 at z ⊢; /-> z : ¬(if w < 2 * m + 4096 + rv ∨ w % 4194304 < 4096 ∨ hh < 4096 ∨ 8000 < sc then 0 else w - rv - m - hdc x.t % 4096) = 0  ⊢ (m < if w < 2 * m + 4096 + rv ∨ w % 4194304 < 4096 ∨ hh < 4096 ∨ 8000 < sc then 0 else w - rv - m - hdc x.t % 4096) ∧ (if w < 2 * m + 4096 + rv ∨ w % 4194304 < 4096 ∨ hh < 4096 ∨ 8000 < sc then 0 else w - rv - m - hdc x.t % 4096) + m + rv ≤ w ∧ 4096 ≤ hh ∧ sc ≤ 8000 -/ split_ifs at z ⊢ <;> omega
  have k : need (x.M-lwf R1 sc) < m := by unfold m cost; /-> ⊢ need (x.M - lwf R1 sc) < (need (x.M - lwf R1 sc) / 4194304 + 1) * 4194304 -/ omega
  obtain ⟨r, e⟩ : (0 < R1 ∧ R1 ≤ 2^57) ∧ tw (hh/4096) = 2*R*(tw sc/R1) := by
    have := a.1; unfold R1 sc; split_ifs <;> refine ⟨ω!, ?_⟩; swap; nth_rw 1 [← Nat.sub_add_cancel (n := hh/4096) (m := 1) ω!]
    --> this : 0 < R;  h✝ : ¬R < 536870912  ⊢ tw (hh / 4096 - 1 + 1) = 2 * ↑R * (tw (hh / 4096 - 1) / ↑R)
    all_goals rw [tw_add]; push_cast; field_simp; try ring
  clear_value w1 rv m sc R1; have := r.1
  --> this : 0 < R1  ⊢ (long)
  have H {w : ℕ} (i) (h : m ≤ w ∧ w ≤ 2^57) : (∀ p : Draw × ℕ, go p.1 R1 p.2 w (lwf w sc) (sc*4096+hhw w%4096) x ≤ 144115188075855872) ∧ UE (fun d => go (part d i) R1 (randint d i R1) w (lwf w sc) (sc*4096+hhw w%4096) x) (w + v.re*(tw sc/R1)) := by
    generalize e : sc*4096+_ = hh; obtain rfl : hh/4096 = sc := ω!
    --> b : w✝ ≤ 2 ^ 57 ∧ hh✝ / 4096 ≤ 8000
    --> ⊢ (∀ (p : Draw × ℕ), go p.1 R1 p.2 w (lwf w (hh / 4096)) hh x ≤ 144115188075855872) ∧ UE (fun d => ↑(go (part d i) R1 (randint d i R1) w (lwf w (hh / 4096)) hh x)) (↑w + v.re * (tw (hh / 4096) / ↑R1))
    have := I G ⟨r, ⟨ω!, lwf_le (w := w) ω! l.2.2.2⟩, by grw [G.2.bn.need (lwf_le r.1 l.2.2.2) ω!, k, h.1, mul_comm]⟩
    --> this : US R1 (fun p => go p.1 R1 p.2 w (lwf w (hh / 4096)) hh x) (↑R1 * ↑w + v.re * tw (hh / 4096))
    exact ⟨this.1, (this.rand r.1 i).mono (fun _ => rfl) (by field_simp; /-> ⊢ ↑R1 * ↑w + v.re * tw (hh / 4096) ≤ ↑R1 * ↑w + v.re * tw (hh / 4096) -/ rfl)⟩
  have p : 0 ≤ m + v.re*(tw sc/R1) := by grw [← k]; field_simp; /-> ⊢ 0 * ↑R1 ≤ ↑(need (x.M - lwf R1 sc)) * ↑R1 + v.re * tw sc -/ linarith [re_ge (G.2.bn.need (lwf_le r.1 l.2.2.2) ω!)]
  have A := (@H w1 0 ω!).2; have B (z) := @H (min 144115188075855872 (m+z)) 1 ω!
  --> A : UE (fun d => ↑(go (part d 0) R1 (randint d 0 R1) w1 (lwf w1 sc) (sc * 4096 + hhw w1 % 4096) x)) (↑w1 + v.re * (tw sc / ↑R1))
  --> ⊢ (long)
  refine ⟨fun _ => min_le_left .., fun _ => w + 2*(v.re*(tw sc/R1)), fun _ _ => ?_, by simp [e]; /-> ⊢ ↑R * (2 * (v.re * (tw sc / ↑R1))) ≤ v.re * (2 * ↑R * (tw sc / ↑R1)) -/ linarith⟩
  --> x✝ : x✝¹ < R  ⊢ (long)
  obtain ⟨X, E⟩ : ∃ X : Draw → ℕ, ∀ d, go (part d 0) R1 (randint d 0 R1) w1 (lwf w1 sc) (sc*4096+hhw w1%4096) x = X d := ⟨_, fun _ => rfl⟩
  simp only [E] at A ⊢
  --> A : UE (fun d => ↑(X d)) (↑w1 + v.re * (tw sc / ↑R1))
  --> ⊢ UE (fun d => ↑(min 144115188075855872 (rv + go (part d 1) R1 (randint d 1 R1) (min 144115188075855872 (m + X d)) (lwf (min 144115188075855872 (m + X d)) sc) (sc * 4096 + hhw (min 144115188075855872 (m + X d)) % 4096) x))) (↑w + 2 * (v.re * (tw sc / ↑R1)))
  refine (((A.lin 1 _ ν! p).mix (· = 1) (· = 1) (meas_nat' (fun z => (B z).2.1) (by simpa using A.1.nat_floor)) fun d => (B (X d)).2.mono (by simp [← E]) ?_).min _ rv).mono (fun _ => rfl) ?_
  --> d : Draw
  --> ⊢ ↑(min 144115188075855872 (m + X d)) + v.re * (tw sc / ↑R1) ≤ 1 * ↑(X d) + (↑m + v.re * (tw sc / ↑R1))
  · grw [min_le_right]; push_cast; /-> ⊢ ↑m + ↑(X d) + v.re * (tw sc / ↑R1) ≤ 1 * ↑(X d) + (↑m + v.re * (tw sc / ↑R1)) -/ linarith
  --> ⊢ 1 * (1 * (↑w1 + v.re * (tw sc / ↑R1)) + (↑m + v.re * (tw sc / ↑R1))) + ↑rv ≤ ↑w + 2 * (v.re * (tw sc / ↑R1))
  · grw [← l.2.1]; push_cast; /-> ⊢ … ≤ ↑w1 + ↑m + ↑rv + 2 * (v.re * (tw sc / ↑R1)) -/ linarith
theorem fus_ok {N go w lw hh} {x : Sta} (I : Go 9 N go) (P : (w ≤ 2^57 ∧ hh/4096 ≤ 8000) ∧ xe ((lw:ℕ)-1048576)*tw (hh/4096) ≤ (w:ℕ)) (w0 : W0 x.t x.nc x.c0 x.c1 x.s x.e) (h : x.q = 0 ∧ x.nc ≤ 10 ∧ x.p ≤ x.s ∧ x.s < 9)
    {n i A j W L : ℕ} {c : SL → SL} {a G v} (l : i+n = 8 ∧ A+16 ≤ 2^57) (B : xe (W+n-lw) ≤ A+2*i) (M : Am (N+2*n) L a)
    (C : ∀ z : SL, z.1 ≤ n → W0 x.t x.nc x.c0 x.c1 z.1 z.2 → (c z).1 ≤ 9 ∧ W0 x.t x.nc x.c0 x.c1 (c z).1 (c z).2 ∧ mon (dr 0 x.K) (c z).1 (c z).2 = G*mon (dr 0 x.K) z.1 z.2)
    (E : x.Ev (x.s-max i x.p) (fun k => x.e (max i x.p+k)) j (oC a*ez x.K*(G*∏ k ∈ Ico i x.p, pw (dr 0 x.K) (eY (x.e k)) (eN (x.e k)))) W v) :
    UW w (hh/4096) (A+flr x n) (fun p => fus go p.1 w lw hh x n A p.2 j W L c) v := by
  induction n generalizing i A j W L c a G v with
  | zero =>
    --> l : i + 0 = 8 ∧ A + 16 ≤ 2 ^ 57;  B : xe (↑W + ↑0 - ↑lw) ≤ ↑A + 2 * ↑i;  M : Am (N + 2 * 0) L a
    --> C : ∀ (z : SL), z.1 ≤ 0 → …
    --> ⊢ UW w (hh / 4096) (A + flr x 0) (fun p => fus go p.1 w lw hh x 0 A p.2 j W L c) v
    obtain rfl : i = 8 := l.1
    rw [Nat.sub_eq_zero_of_le ω!, Ico_eq_empty ω!] at E; have F := gdF E; obtain ⟨c1, c2, c3⟩ := C (0, fun _ => 0) le_rfl ⟨w0.1, w0.2, nofun⟩
    --> E : x.Ev 0 (fun k => x.e (max 8 x.p + k)) j (oC a * ez x.K * (G * ∏ k ∈ ∅, …)) (↑W) v
    --> c1 : (c (0, fun x => 0)).1 ≤ 9
    --> c2 : W0 x.t x.nc x.c0 x.c1 (c (0, fun x => 0)).1 (c (0, fun x => 0)).2
    --> c3 : mon (dr 0 x.K) (c (0, fun x => 0)).1 (c (0, fun x => 0)).2 = G * mon (dr 0 x.K) (0, fun x => 0).1 (0, fun x => 0).2
    refine ite_f (R := (UW _ _ (A+16) · _)) (fun g => ?_) fun g => ?_; /-> g : j < GR x.g % 256 ∨ GR x.g / 256 % 256 ≤ j  ⊢ UW w (hh / 4096) (A + 16) (fun p => w) v -/ (rw [if_pos g] at F; /-> F : v = 0 -/ exact F ▸ .zero P.1.1 _)
    --> g : ¬(j < GR x.g % 256 ∨ GR x.g / 256 % 256 ≤ j)  ⊢ (long)
    rw [if_neg g] at F; obtain ⟨b, F⟩ := F; rw [h.1]; generalize e : min (A+16) _ = r; generalize _+K0 _-1048576 = m at b e ⊢; generalize hd .. = y at e; have := need0 (m-lw)
    --> r m : ℕ;  b : Bn m v;  y : ℕ;  e : min (A + 16) (need (m - lw) + y) = r;  this : 0 < need (m - lw)
    --> ⊢ (long)
    refine fun R _ => zero_add v ▸ (UW.zero P.1.1 0).split (r := r) (I (by exact ⟨c1, F (NH_all _) ⟨c2, by exact h.2.1, M⟩ (by rw [c3, mon, prod_range_zero, prod_empty]) b⟩) ⟨ω!, P, ?_⟩) R ω!
    --> R : ℕ;  x✝ : A + 16 ≤ R  ⊢ ‖v‖ * tw (hh / 4096) ≤ ↑r * ↑w
    obtain rfl | k : r = A+16 ∨ need (m-lw) ≤ r := ω!
    --> ⊢ ‖v‖ * tw (hh / 4096) ≤ ↑(A + 16) * ↑w
    · have := tw0 (hh/4096); grw [E.bn, ← P.2, ← mul_assoc, ← (B.trans ν! : _ ≤ ((A+16:ℕ):ℝ))]; gcongr; /-> this : 0 < tw (hh / 4096)  ⊢ xe (↑W - 1048576) ≤ xe (↑W + ↑0 - ↑lw) * xe (↑lw - 1048576) -/ xx
    · grw [Bn.need b P.2 ω!, k]
  | succ n ih =>
    --> l : i + (n + 1) = 8 ∧ A + 16 ≤ 2 ^ 57;  B : xe (↑W + ↑(n + 1) - ↑lw) ≤ ↑A + 2 * ↑i
    --> M : Am (N + 2 * (n + 1)) L a;  C : ∀ (z : SL), z.1 ≤ n + 1 → …
    --> ⊢ UW w (hh / 4096) (A + flr x (n + 1)) (fun p => fus go p.1 w lw hh x (n + 1) A p.2 j W L c) v
    have C' (m) (z : SL) (a : z.1 ≤ n) (b) := have H := cons_ok (p := i < x.s) a b (w0.3 i · |>.1) (dr 0 x.K) m; (C _ H.1 H.2.1).imp_right (And.imp_right (·.trans ((congrArg _ H.2.2).trans (mul_assoc ..).symm)))
    change UW _ _ (A+x.ac (7-n) (flr x n*_) (flr x n)) (fun p => fus1 x n (fus go p.1 w lw hh x n) ..) _; simp only [fus1, show 7-n = i from ω!]; clear C
    by_cases g : x.p ≤ i ∧ i < x.s; swap
    --> g : ¬(x.p ≤ i ∧ i < x.s)  ⊢ (long)
    · simp only [Sta.ac, if_neg g]; rw [Nat.zero_mod, Nat.zero_div, Nat.sub_zero, add_zero]; refine ih (i := i+1) ω! (by grw [xe_le (b := W+(n+1:ℕ)-lw) ω!, B]; simp) (M.mono ω!) (C' 0) ?_
      --> ⊢ x.Ev (x.s - max (i + 1) x.p) (fun k => x.e (max (i + 1) x.p + k)) j (oC a * ez x.K * ((G * if i < x.s then pw (dr 0 x.K) (x.e i / 131072 % 2048) (x.e i / 2048 % 64 - 0) else 1) * ∏ k ∈ Ico (i + 1) x.p, pw (dr 0 x.K) (x.e k / 131072 % 2048) (x.e k / 2048 % 64))) (↑W) v
      rw [show x.s-max (i+1) x.p = x.s-max i x.p from ω!]; refine E.mono (fun _ _ => congrArg _ ω!) ?_ le_rfl
      --> ⊢ oC a * ez x.K * (G * ∏ k ∈ Ico i x.p, …) = oC a * ez x.K * ((G * if i < x.s then pw (dr 0 x.K) (x.e i / 131072 % 2048) (x.e i / 2048 % 64 - 0) else 1) * ∏ k ∈ Ico (i + 1) x.p, pw (dr 0 x.K) (x.e k / 131072 % 2048) (x.e k / 2048 % 64))
      split; rw [prod_eq_prod_Ico_succ_bot ω!, mul_assoc G, Nat.sub_zero]; /-> h✝ : ¬i < x.s  ⊢ … = oC a * ez x.K * (G * 1 * …) -/ rw [Ico_eq_empty ω!, Ico_eq_empty ω!, mul_one]
    --> g : x.p ≤ i ∧ i < x.s  ⊢ (long)
    simp only [Sta.ac, if_pos g]; rw [max_eq_left g.1, show x.s-i = x.s-(i+1)+1 from ω!, Ico_eq_empty ω!] at E
    --> E : x.Ev (x.s - (i + 1) + 1) (fun k => x.e (i + k)) j (oC a * ez x.K * (G * ∏ k ∈ ∅, …)) (↑W) v
    --> ⊢ (long)
    obtain ⟨J, f, rfl, Q⟩ := E.succ; simp only [add_zero, if_pos g.2] at J Q C'; rw [J, ← range_eq_Ico]; clear E J
    --> f : ℕ → ℂ
    --> Q : ∀ m ≤ x.e i / 2048 % 64, Ev x.t x.K x.g x.CW x.lp (x.s - (i + 1)) (fun i_1 => x.e (i + (i_1 + 1))) (j + m) (oC a * ez x.K * (G * ∏ k ∈ ∅, pw (dr 0 x.K) (x.e k / 131072 % 2048) (x.e k / 2048 % 64)) * tm (dr 0 x.K) (-SP (x.e i / 131072 % 2048) x.lp) (x.e i / 131072 % 2048) (x.e i / 2048 % 64) m) (↑W - ↑(TL (x.e i / 2048 % 64) 0 (x.e i % 2048 + x.CW)) + ↑(term (x.e i / 2048 % 64 - m) m (x.e i % 2048 + x.CW))) (f m)
    --> ⊢ (long)
    have k : eN (x.e i) < 64 ∧ x.e i%2048+x.CW < 2176 := have := (Q 0 ω!).lt; ω!
    generalize eN (x.e i) = d, x.e i%2048+x.CW = b at *
    --> d b : ℕ
    --> Q : ∀ m ≤ d, Ev x.t x.K x.g x.CW x.lp (x.s - (i + 1)) (fun i_1 => x.e (i + (i_1 + 1))) (j + m) (… * tm (dr 0 x.K) (-SP (x.e i / 131072 % 2048) x.lp) (x.e i / 131072 % 2048) d m) (↑W - ↑(TL d 0 b) + ↑(term (d - m) m b)) (f m)
    --> k : d < 64 ∧ b < 2176  ⊢ (long)
    refine fun R r => srch_ok (fun m p => fus go p.1 w lw hh x n (A*(EU (m*139264+(d*2176+b))%131072)/65536) p.2 (j+m) (W-EU (m*139264+(d*2176+b))/131072) (if m = 0 then L else mulP m L (plog (-SP (eY (x.e i)) x.lp))) fun z => c (.cons (i < x.s ∧ m < d) n (x.e i-m*2048) z)) k.1 (fun m u => ?_) R (le_trans ?_ r)
    --> R : ℕ;  r : A + flr x n * (d + 1) ≤ R;  m : ℕ;  u : m ≤ d
    --> ⊢ UW w (hh / 4096) (A * (EU (m * 139264 + (d * 2176 + b)) % 131072) / 65536 + flr x n) (fun p => fus go p.1 w lw hh x n (A * (EU (m * 139264 + (d * 2176 + b)) % 131072) / 65536) p.2 (j + m) (W - EU (m * 139264 + (d * 2176 + b)) / 131072) (if m = 0 then L else mulP m L (plog (-SP (x.e i / 131072 % 2048) x.lp))) fun z => c (SL.cons (i < x.s ∧ m < d) n (x.e i - m * 2048) z)) (f m)
    · generalize e : EU _ = z; obtain ⟨e1, e2, e3⟩ := EU_ok u k e; clear e; generalize z/131072 = s, z%131072 = p at *; have := Nat.mul_le_mul_left A e2
      --> z s p : ℕ;  e1 : s + term (d - m) m b ≤ TL d 0 b;  e2 : p ≤ 65536;  e3 : 65536 * xe (-↑(s + 1)) ≤ ↑p
      --> this : A * p ≤ A * 65536
      --> ⊢ UW w (hh / 4096) (A * p / 65536 + flr x n) (fun p_1 => fus go p_1.1 w lw hh x n (A * p / 65536) p_1.2 (j + m) (W - s) … …) (f m)
      refine ih (i := i+1) ω! ?_ (M.pow ..) (C' m) ?_
      --> ⊢ xe (↑(W - s) + ↑n - ↑lw) ≤ ↑(A * p / 65536) + 2 * ↑(i + 1)
      · have u : A*p ≤ 65536*(A*p/65536)+65536 := ω!
        generalize A*p/65536 = D at u ⊢; rcases le_total W s with t | t
        --> D : ℕ;  u : A * p ≤ 65536 * D + 65536;  t : W ≤ s  ⊢ xe (↑(W - s) + ↑n - ↑lw) ≤ ↑D + 2 * ↑(i + 1)
        · grw [xe_le (b := 8) ω!, ← D.zero_le, ← i.zero_le, xe, Real.exp_bound_div_one_sub_of_interval] <;> norm_num
        --> D : ℕ;  u : A * p ≤ 65536 * D + 65536;  t : s ≤ W  ⊢ xe (↑(W - s) + ↑n - ↑lw) ≤ ↑D + 2 * ↑(i + 1)
        grw [xe_le (b := -(s+1:ℕ)+(W+(n+1:ℕ)-lw)) ω!, ← xe_mul, B]; rify at u e2 e3 ⊢; /-> u : ↑A * ↑p ≤ 65536 * ↑D + 65536;  e2 : ↑p ≤ 65536;  e3 : 65536 * xe (-(↑s + 1)) ≤ ↑p  ⊢ xe (-(↑s + 1)) * (↑A + 2 * ↑i) ≤ ↑D + 2 * (↑i + 1) -/ linear_combination ((A+2*i)*e3 + u + 2*i*e2)/65536
      --> ⊢ x.Ev (x.s - max (i + 1) x.p) (fun k => x.e (max (i + 1) x.p + k)) (j + m) (oC (a * ((-SP (x.e i / 131072 % 2048) x.lp) ^ m / ↑m.factorial)) * ez x.K * (G * pw (dr 0 x.K) (x.e i / 131072 % 2048) (d - m) * ∏ k ∈ Ico (i + 1) x.p, pw (dr 0 x.K) (x.e k / 131072 % 2048) (x.e k / 2048 % 64))) (↑(W - s)) (f m)
      rw [max_eq_left ω!, Ico_eq_empty ω!]; /-> ⊢ x.Ev (x.s - (i + 1)) (fun k => x.e (i + 1 + k)) (j + m) (… * (… * ∏ k ∈ ∅, …)) (↑(W - s)) (f m) -/ exact (Q m u).mono (fun _ _ => congrArg _ ω!) (by simp only [tm, map_mul]; ring) ω!
    --> R : ℕ;  r : A + flr x n * (d + 1) ≤ R
    --> ⊢ ∑ m ∈ range (d + 1), (A * (EU (m * 139264 + (d * 2176 + b)) % 131072) / 65536 + flr x n) ≤ A + flr x n * (d + 1)
    have := f_EU (d*2176+b) ω!; rw [show _/2176 = d from ω!] at this
    --> this : ∑ m ∈ range (d + 1), EU (m * 139264 + (d * 2176 + b)) % 131072 ≤ 65536
    rw [sum_add_distrib, sum_const, card_range, smul_eq_mul, mul_comm (d+1), add_le_add_iff_right]; refine Nat.le_of_mul_le_mul_right (c := 65536) (le_trans ?_ (Nat.mul_le_mul_left A this)) ν!
    --> ⊢ (∑ x ∈ range (d + 1), A * (EU (x * 139264 + (d * 2176 + b)) % 131072) / 65536) * 65536 ≤ A * ∑ m ∈ range (d + 1), EU (m * 139264 + (d * 2176 + b)) % 131072
    sjoin; sl m _h; /-> m : ℕ;  _h : m ∈ range (d + 1)  ⊢ A * (EU (m * 139264 + (d * 2176 + b)) % 131072) / 65536 * 65536 ≤ A * (EU (m * 139264 + (d * 2176 + b)) % 131072) -/ exact Nat.div_mul_le_self ..
theorem Go.fu {S n go} {fu : ℕ} (I : fu ≠ 0 → Go S n go) : Go S n fun d R U w lw hh x => if fu = 0 then 0 else go d R U w lw hh x := by
  split_ifs with h; exact fun _ P => .const ν! (by simpa using re_ge P.2.2); /-> x✝ : Sta;  v✝ : ℂ;  h : ¬fu = 0  ⊢ x✝.s ≤ S ∧ Gd n x✝ v✝ → Pre R✝ w✝ lw✝ hh✝ v✝ → US R✝ (fun p => (fun d R U w lw hh x => go d R U w lw hh x) p.1 R✝ p.2 w✝ lw✝ hh✝ x✝) (↑R✝ * ↑w✝ + v✝.re * tw (hh✝ / 4096)) -/ exact I h
theorem Gd.sub {n x v} (h : Gd n x v) (k) : Gd (n-k) x v := (n.sub_le k).eq_or_lt.elim (·.symm ▸ h) h.mono
theorem Pre.zero {R w lw hh v} (P : Pre R w lw hh v) : Pre R w 0 hh v := ⟨P.1, ⟨P.2.1.1, (mul_le_mul_of_nonneg_right (xe_le ω!) (tw0 _).le).trans P.2.1.2⟩, P.2.2⟩
theorem walkB_ok {V : Ops} {fu up go x v R w lw hh} (o : V.Ok) (I : Go V.S (fu-1) go) (U : Go V.S (fu-1) up) (G : x.s ≤ V.S ∧ Gd fu x v) (P : Pre R w lw hh v) {u : Draw × ℕ → ℕ → ℕ}
    (F : (x.q = 0 → Fu fu x v) → ∀ f, US R f (R*w + v.re*tw (hh/4096)) → US R (fun p => u p (f p)) (R*w + v.re*tw (hh/4096))) :
    US R (fun p => walkB V (up p.1 R p.2 w lw hh {x with e := fun i => if i < V.S then x.e i else 0}) (u p) go fu p.1 R p.2 w lw hh x) (R*w + v.re*tw (hh/4096)) := by
  refine ite_f (R := (US R · _)) (fun _ => walkR_ok I ⟨G.1, G.2.sub 1⟩ P) fun z => ?_; clear z
  --> ⊢ US R (fun p => body V (walkH … go fu p.1 R p.2 w lw hh x) (fun z => z) (u p) 0 x fu) (↑R * ↑w + v.re * tw (hh / 4096))
  have Y := Go.pay _ _ G P; have ⟨r, W, B⟩ := P; have g := G.2; rw [Gd] at g
  --> Y : US R (fun p => (fun x R x_1 w x_2 hh x_3 => pay w (cost x_3.M R (hh / 4096)) x_3.t) p.1 R p.2 w lw hh x) (↑R * ↑w + v.re * tw (hh / 4096))
  --> r : 0 < R ∧ R ≤ 2 ^ 57
  --> W : (w ≤ 2 ^ 57 ∧ hh / 4096 ≤ 8000) ∧ xe (↑lw - 1048576) * tw (hh / 4096) ≤ ↑w
  --> B : ‖v‖ * tw (hh / 4096) ≤ ↑R * ↑w
  --> g : Bn x.M v ∧ ∀ m < fu, ∀ (V : Ops) (te : ℕ), V.Ok → x.s ≤ V.S → body V (Vd V.S (fun y v => y.s ≤ V.S ∧ Gd m y v) (m + 1) x v) (Wr (m + 1) x v) (fun x_1 => x_1 ∧ (x.q = 0 → Fu (m + 1) x v)) te x 1
  have C {a u r} (G : a.s ≤ V.S ∧ Gd (fu-1) a u) (h : need (a.M-lw) ≤ r ∧ r ≤ R) := I G ⟨⟨(need0 _).trans_le h.1, ω!⟩, W, by grw [G.2.bn.need W.2 ω!, h.1]⟩
  --> C : ∀ {a : Sta} {u : ℂ} {r : ℕ}, a.s ≤ V.S ∧ Gd (fu - 1) a u → need (a.M - lw) ≤ r ∧ r ≤ R → US r (fun p => go p.1 r p.2 w lw hh a) (↑r * ↑w + u.re * tw (hh / 4096))
  have S {a b f} (h : ∃ u w, v = u+w ∧ (a.s ≤ V.S ∧ Gd (fu-1) a u) ∧ b.s ≤ V.S ∧ Gd (fu-1) b w) (g : US R f (R*w + v.re*tw (hh/4096))) : US R (fun p => walkS go p.1 R p.2 w lw hh x a b (f p)) (R*w + v.re*tw (hh/4096)) := by
    obtain ⟨a, b, rfl, c, d⟩ := h; refine ite_f (R := (US R · _)) (fun _ => g) fun l => ?_
    --> a b : ℂ;  G : x.s ≤ V.S ∧ Gd fu x (a + b);  P : Pre R w lw hh (a + b)
    --> F : (x.q = 0 → Fu fu x (a + b)) → ∀ (f : Draw × ℕ → ℕ), US R f (↑R * ↑w + (a + b).re * tw (hh / 4096)) → US R (fun p => u p (f p)) (↑R * ↑w + (a + b).re * tw (hh / 4096))
    --> Y : US R … (↑R * ↑w + (a + b).re * tw (hh / 4096));  B : ‖a + b‖ * tw (hh / 4096) ≤ ↑R * ↑w
    --> g✝ : Bn x.M (a + b) ∧ ∀ m < fu, ∀ (V : Ops) (te : ℕ), V.Ok → x.s ≤ V.S → body V (Vd V.S (fun y v => y.s ≤ V.S ∧ Gd m y v) (m + 1) x (a + b)) (Wr (m + 1) x (a + b)) (fun x_1 => x_1 ∧ (x.q = 0 → Fu (m + 1) x (a + b))) te x 1
    --> g : US R f (↑R * ↑w + (a + b).re * tw (hh / 4096));  c : a✝.s ≤ V.S ∧ Gd (fu - 1) a✝ a
    --> d : b✝.s ≤ V.S ∧ Gd (fu - 1) b✝ b
    --> l : ¬(R < need (a✝.M - lw) + need (b✝.M - lw) ∨ hrs (hro (R - (need (a✝.M - lw) + need (b✝.M - lw)) - hth (need (a✝.M - lw) + need (b✝.M - lw)) (hh0 a✝.lb hh) (pHf % 65536) - 16) (hd (need (a✝.M - lw)) a✝.lb (hh0 a✝.lb hh) + hd (need (b✝.M - lw)) b✝.lb (hh0 a✝.lb hh))) (R - (need (a✝.M - lw) + need (b✝.M - lw))) (need (a✝.M - lw) + need (b✝.M - lw)) (hh0 a✝.lb hh) (x.M - b✝.M) = 1)
    --> ⊢ (long)
    generalize e : need _ + min (R-_) _ = r; generalize f : min (R-r) _ = s; rw [add_comm a, ← zero_add b]
    --> g : US R f✝ (↑R * ↑w + (a + b).re * tw (hh / 4096));  r : ℕ
    --> e : need (a✝.M - lw) + min (R - (need (a✝.M - lw) + need (b✝.M - lw))) (hal (hro (R - (need (a✝.M - lw) + need (b✝.M - lw)) - hth (need (a✝.M - lw) + need (b✝.M - lw)) (hh0 a✝.lb hh) (pHf % 65536) - 16) (hd (need (a✝.M - lw)) a✝.lb (hh0 a✝.lb hh) + hd (need (b✝.M - lw)) b✝.lb (hh0 a✝.lb hh))) (hd (need (a✝.M - lw)) a✝.lb (hh0 a✝.lb hh)) (hth (need (a✝.M - lw)) (hh0 a✝.lb hh) (pHf % 65536))) = r
    --> s : ℕ;  f : min (R - r) (need (b✝.M - lw) + hd (need (b✝.M - lw)) b✝.lb (hh0 a✝.lb hh)) = s
    --> ⊢ US R (fun p => if p.2 < r then go p.1 r p.2 w lw hh a✝ else if p.2 - r < s then go p.1 s (p.2 - r) w lw hh b✝ else w) (↑R * ↑w + (0 + b + a).re * tw (hh / 4096))
    exact ((UW.zero W.1.1 0).split (C (r := s) d ω!)).split (C (r := r) c ω!) R ω!
  refine body_rel (US R · _) _ _ _ Y fun z => ⟨g.2 (fu-1) ω! V 0 o G.1, ?_⟩; clear g; rw [Nat.sub_add_cancel ω!]
  --> z : fu ≠ 0  ⊢ (long)
  refine ⟨fun i h => ?_, fun _ _ h g => h g.1, fun _ _ h g => F g.2 _ (h g.1)⟩
  --> i : Ins;  h : Vd V.S (fun y v => y.s ≤ V.S ∧ Gd (fu - 1) y v) fu x v i
  --> ⊢ US R (fun x_1 => walkH (up x_1.1 R x_1.2 w lw hh …) go fu x_1.1 R x_1.2 w lw hh x i) (↑R * ↑w + v.re * tw (hh / 4096))
  cases i with
  --> h : Vd V.S (fun y v => y.s ≤ V.S ∧ Gd (fu - 1) y v) fu x v Ins.pay
  --> ⊢ US R (fun x_1 => walkH … go fu x_1.1 R x_1.2 w lw hh x Ins.pay) (↑R * ↑w + v.re * tw (hh / 4096))
  | pay => exact Y
  --> h : Vd V.S (fun y v => y.s ≤ V.S ∧ Gd (fu - 1) y v) fu x v Ins.zero
  --> ⊢ US R (fun x_1 => walkH … go fu x_1.1 R x_1.2 w lw hh x Ins.zero) (↑R * ↑w + v.re * tw (hh / 4096))
  | zero => exact .const W.1.1 (by simp [show v = 0 from h])
  --> h : Vd V.S (fun y v => y.s ≤ V.S ∧ Gd (fu - 1) y v) fu x v Ins.up
  --> ⊢ US R (fun x_1 => walkH … go fu x_1.1 R x_1.2 w lw hh x Ins.up) (↑R * ↑w + v.re * tw (hh / 4096))
  | up => exact U h P
  --> h : Vd V.S (fun y v => y.s ≤ V.S ∧ Gd (fu - 1) y v) fu x v (Ins.next x✝)
  --> ⊢ US R (fun x_1 => walkH … go fu x_1.1 R x_1.2 w lw hh x (Ins.next x✝)) (↑R * ↑w + v.re * tw (hh / 4096))
  | next => exact I h P
  --> h : Vd V.S (fun y v => y.s ≤ V.S ∧ Gd (fu - 1) y v) fu x v (Ins.split x✝ y✝)
  --> ⊢ US R (fun x_1 => walkH … go fu x_1.1 R x_1.2 w lw hh x (Ins.split x✝ y✝)) (↑R * ↑w + v.re * tw (hh / 4096))
  | split => exact S h (I ⟨G.1, G.2.sub 1⟩ P.zero)
  --> h : Vd V.S (fun y v => y.s ≤ V.S ∧ Gd (fu - 1) y v) fu x v (Ins.keep x✝ y✝ z✝)
  --> ⊢ US R (fun x_1 => walkH … go fu x_1.1 R x_1.2 w lw hh x (Ins.keep x✝ y✝ z✝)) (↑R * ↑w + v.re * tw (hh / 4096))
  | keep => exact S h.1 (I h.2 P.zero)
  | vac =>
    --> h : Vd V.S (fun y v => y.s ≤ V.S ∧ Gd (fu - 1) y v) fu x v Ins.vac
    --> ⊢ US R (fun x_1 => walkH … go fu x_1.1 R x_1.2 w lw hh x Ins.vac) (↑R * ↑w + v.re * tw (hh / 4096))
    rw [Vd] at h; dsimp only [walkH]; rw [win0, P2, ← tw_eq _ _ rfl]; generalize e : (w + _:ℝ) = z
    --> h : vac fu x.t x.L ≤ v.re;  z : ℝ;  e : ↑w + vac fu x.t x.L * tw (hh / 4096) / ↑R = z
    --> ⊢ US R (fun x_1 => cash (min 144115188075855872 (hca x.t x.L w (hh / 4096) R)) z) (↑R * ↑w + v.re * tw (hh / 4096))
    replace e : R*z ≤ R*w + v.re*tw (hh/4096) := by have := r.1; have := tw0 (hh/4096); grw [← e, h]; field_simp; /-> this✝ : 0 < R;  this : 0 < tw (hh / 4096)  ⊢ ↑R * ↑w + v.re * tw (hh / 4096) ≤ ↑R * ↑w + v.re * tw (hh / 4096) -/ rfl
    unfold cash; split_ifs with g; exact .const ω! (by grw [g, e]); /-> g : ¬↑(min 144115188075855872 (hca x.t x.L w (hh / 4096) R)) ≤ z  ⊢ US R (fun x => 0) (↑R * ↑w + v.re * tw (hh / 4096)) -/ exact .const ν! (by simpa using re_ge B)
theorem walk1_ok (fu) : Go Owalk1.S fu (Xwalk1 fu) := by
  induction fu using Nat.strong_induction_on with | _ fu ih
  --> ih : ∀ m < fu, Go Owalk1.S m (Xwalk1 m)
  intro x v R w lw hh G P; rw [funext fun _ => eq_walk1 ..]; /-> x : Sta;  v : ℂ;  R w lw hh : ℕ;  G : x.s ≤ Owalk1.S ∧ Gd fu x v;  P : Pre R w lw hh v  ⊢ US R (fun x_1 => walkB Owalk1 (pay w (cost x.M R (hh / 4096)) x.t) id (fun d R U w lw hh x => if fu = 0 then 0 else Xwalk1 (fu - 1) d R U w lw hh x) fu x_1.1 R x_1.2 w lw hh x) (↑R * ↑w + v.re * tw (hh / 4096)) -/ exact walkB_ok (up := fun _ R _ w _ hh x => pay w (cost x.M R (hh/4096)) x.t) ok_walk1 (Go.fu fun _ => ih _ ω!) (Go.pay _ _) G P fun _ _ => id
theorem walk0_ok (fu) : Go 9 fu (Xwalk0 fu) := by
  induction fu using Nat.strong_induction_on with | _ fu ih
  --> ih : ∀ m < fu, Go 9 m (Xwalk0 m)
  intro x v R w lw hh G P; rw [funext fun _ => eq_walk0 ..]
  --> x : Sta;  v : ℂ;  R w lw hh : ℕ;  G : x.s ≤ 9 ∧ Gd fu x v;  P : Pre R w lw hh v  ⊢ (long)
  refine walkB_ok ok_walk0 (Go.fu fun _ => ih _ ω!) (fun h => walk1_ok _ ⟨h.1.trans (by decide), h.2⟩) G P fun F _ h => ite_f (R := (US R · _)) (fun g => ?_) fun _ => h
  --> F : x.q = 0 → Fu fu x v;  x✝ : Draw × ℕ → ℕ;  h : US R x✝ (↑R * ↑w + v.re * tw (hh / 4096))
  --> g : x.q = 0 ∧ x.s < 9 ∧ 16 < fu ∧ hfu x.lb x.dg R = 1
  --> ⊢ US R (fun p => if R < need (x.W + 8 - lw) + flr x 8 ∨ R / 16 < flr x 8 then (fun d R U w lw hh x => if fu = 0 then 0 else Xwalk0 (fu - 16) d R U w lw hh x) p.1 R p.2 w 0 hh x else fus (fun d R U w lw hh x => if fu = 0 then 0 else Xwalk0 (fu - 16) d R U w lw hh x) p.1 w lw hh x 8 (R - flr x 8) p.2 x.r x.W x.L fun z => z) (↑R * ↑w + v.re * tw (hh / 4096))
  have I := @Go.fu _ 9 (fu-16) (Xwalk0 (fu-16)) fu fun _ => ih (fu-16) ω!
  --> I : Go 9 (fu - 16) fun d R U w lw hh x => if fu = 0 then 0 else Xwalk0 (fu - 16) d R U w lw hh x
  refine ite_f (R := (US R · _)) (fun _ => I ⟨G.1, G.2.sub _⟩ P.zero) fun l => ?_; obtain ⟨a, ⟨b, c, d⟩, E, p⟩ := F g.1; have := P.1
  --> l : ¬(R < need (x.W + 8 - lw) + flr x 8 ∨ R / 16 < flr x 8);  a : ℝ
  --> b : W0 x.t x.nc x.c0 x.c1 x.s x.e;  c : x.nc ≤ 10;  d : Am fu x.L a
  --> E : x.Ev (x.s - x.p) (fun i => x.e (x.p + i)) x.r (oC a * ez x.K * mon (dr 0 x.K) x.p x.e) (↑x.W) v
  --> p : x.p < x.s;  this : 0 < R ∧ R ≤ 2 ^ 57  ⊢ US R (fun p => …) (↑R * ↑w + v.re * tw (hh / 4096))
  have this (n) : 16 ≤ flr x n := by induction n with | zero => rfl | succ n ih => change _ ≤ ite _ (flr x n*_) (flr x n); split; exact ih.trans (Nat.le_mul_of_pos_right _ ω!); /-> ih : 16 ≤ flr x n;  h✝ : ¬(x.p ≤ 7 - n ∧ 7 - n < x.s) -/ exact ih
  have := this 8; refine fus_ok (i := 0) (G := 1) I P.2.1 b ω! ω! ?_ (d.mono ω!) (fun _ _ h => ⟨ω!, h, by simp⟩) (by simpa [mon] using E) R ω!
  --> this : 16 ≤ flr x 8  ⊢ xe (↑x.W + ↑8 - ↑lw) ≤ ↑(R - flr x 8) + 2 * ↑0
  grw [xe_le (b := (x.W+8-lw:ℕ)) ω!, need_le ω!]; norm_cast; /-> ⊢ need (x.W + 8 - lw) ≤ R - flr x 8 + 2 * 0 -/ omega
def pval : List ℕ → ℝ
  | [] => 0
  | a::l => QT (a/65536)*(Nv (a/32%2048) 0 1 ((l.drop (a%32)).map fun c => (c/2, sgn c VV)) (a%32) fun i => l.getD (a%32-1-i) 0*2048).re
theorem one_ok {fu x v R N kp} (G : x.s ≤ 9 ∧ Gd fu x v) (h : need (x.M-1049285) ≤ R ∧ R ≤ 2^57 ∧ R ≤ N) (k : 257*2^44 ≤ kp) (i) :
    TS pval kp (fun p => Xone fu (part p.1 i) R (randint p.1 i N) kp x) (v.re*(17592186044416/N)) := by
  have r : 0 < R := (need0 _).trans_le h.1
  have n := r.trans_le h.2.2; have e : tw (16957472/4096) = 2^44 := (tw_add 4096 44).trans (by simp [tw])
  --> n : 0 < N
  have l : xe ((1049285:ℕ)-1048576)*tw (16957472/4096) ≤ (4503599629467648:ℕ) := by
    grw [e, xe, show _/128 ≤ (8:ℕ)*log 2 by push_cast; linarith [log_two_gt_d9], exp_nat_mul, exp_log ν!]; /-> ⊢ 2 ^ 8 * 2 ^ 44 ≤ ↑4503599629467648 -/ norm_num
  rify at k; have k0 : (0:ℝ) < kp := ℓ!
  --> k : 257 * 2 ^ 44 ≤ ↑kp
  refine ⟨0, fun d => Xone fu (part d i) R (randint d i N) kp x, by simp, ((((walk0_ok fu G ⟨⟨r, h.2.1⟩, ⟨ν!, l⟩, by grw [G.2.bn.need l ω!, h.1]⟩).split (.const (w := 4503599629467648) ν! le_rfl) h.2.2 le_rfl).rand n i).lin (1/kp) ((kp-4503599629467648)/kp) π! (div_nonneg ℓ! π!)).mono (fun _ => rfl) (b := exp (v.re*(17592186044416/N)/kp)) ?_ |>.lin (exp (v.re*(17592186044416/N)/kp))⁻¹ 0 π! le_rfl |>.mono (fun d => ?_) (by simp)⟩
  --> ⊢ 1 / ↑kp * ((↑R * ↑4503599629467648 + v.re * tw (16957472 / 4096) + ↑(N - R) * ↑4503599629467648) / ↑N) + (↑kp - 4503599629467648) / ↑kp ≤ rexp (v.re * (17592186044416 / ↑N) / ↑kp)
  · grw [← add_one_le_exp, e, Nat.cast_sub h.2.2]; apply le_of_eq; field_simp; /-> ⊢ ↑R * ↑4503599629467648 + v.re * 2 ^ 44 + ↑4503599629467648 * (↑N - ↑R) + ↑N * (↑kp - 4503599629467648) = v.re * 17592186044416 + ↑kp * ↑N -/ ring
  --> d : Draw
  --> ⊢ (rexp (v.re * (17592186044416 / ↑N) / ↑kp))⁻¹ * (1 / ↑kp * ↑(if (part d i, randint d i N).2 < R then Xwalk0 fu (part d i, randint d i N).1 R (part d i, randint d i N).2 4503599629467648 1049285 16957472 x else 4503599629467648) + (↑kp - 4503599629467648) / ↑kp) + 0 = rexp (((fun d => Xone fu (part d i) R (randint d i N) kp x) d + (Finsupp.linearCombination ℤ pval) 0 - v.re * (17592186044416 / ↑N)) / ↑kp)
  have F (z : ℕ) : 1/kp*z + (kp-4503599629467648)/kp = exp (fin z kp/kp) := by
    rw [fin, show ite _ (FG _) _ = flg z kp from ite_eq_right_iff.2 fun h => by rw [FG, h.1, Nat.sub_sub_self h.2.1.le], flg, ite_eq_right_iff.2 fun h => by simp [h], mul_div_cancel_left₀ _ k0.ne', exp_log] <;> field_simp <;> linarith [z.cast_nonneg (α := ℝ)]
  rw [F, map_zero, add_zero, add_zero, sub_div, exp_sub, inv_mul_eq_div, apply_ite (fin · kp)]; /-> ⊢ rexp ((if (part d i, randint d i N).2 < R then fin (Xwalk0 fu (part d i, randint d i N).1 R (part d i, randint d i N).2 4503599629467648 1049285 16957472 x) kp else fin 4503599629467648 kp) / ↑kp) / rexp … = rexp (… / ↑kp) / rexp (v.re * (17592186044416 / ↑N) / ↑kp) -/ rfl
theorem many_ok {fu x v R kp} (G : x.s ≤ 9 ∧ Gd fu x v) (h : need (x.M-1049285) ≤ R ∧ R ≤ 2^57) (k : 257*2^44 ≤ kp) : TS pval kp (fun p => Xmany fu p.1 R kp x) v.re :=
  .sum (one_ok (N := (R/17592186044416+1)*17592186044416) G ω! k) (by simp; field_simp) (by simp)
theorem emit_ok {kp k lq t n a b s e} (c) (h : s ≤ 9 ∧ t < 2048) {v} (l : c + sgn k (k/2:ℕ)*QT lq*(Nv t 0 1 (zl n a b) s e).re ≤ v) : TS pval kp (fun p => Xemit p.2 k lq t n a b s e + c) v := by
  refine .hash (((lq*2048+t)*32+s) :: pth (cls n a b) e s) ((-1)^k*(k/2:ℕ)) c (fun p => ?_) (le_trans (le_of_eq ?_) l)
  --> p : Draw × Draw
  --> ⊢ Xemit p.2 k lq t n a b s e + c = c + 2 ^ 70 * (↑((-1) ^ k * ↑(k / 2)) * ↑(hvl p.2 (((lq * 2048 + t) * 32 + s) :: pth (cls n a b) e s)))
  · have := hsh_eq h.1; simp only [Xhsh] at this; simp [Xemit, emit0, this, sgn_eq, hvl, part, -Int.natCast_ediv]; ring
  --> ⊢ c + ↑((-1) ^ k * ↑(k / 2)) * pval (((lq * 2048 + t) * 32 + s) :: pth (cls n a b) e s) = c + sgn k ↑(k / 2) * QT lq * (Nv t 0 1 (zl n a b) s e).re
  generalize E : _+s = z; obtain ⟨x, y, w⟩ : z/65536 = lq ∧ z/32%2048 = t ∧ z%32 = s := ω!
  --> z : ℕ;  E : (lq * 2048 + t) * 32 + s = z
  --> ⊢ c + ↑((-1) ^ k * ↑(k / 2)) * pval (z :: pth (cls n a b) e s) = …
  have H (l s) : (pth l e s).drop s = l ∧ ∀ i < s, (pth l e s).getD (s-1-i) 0 = e i/2048%131072 := by
    induction s with | zero => simp [pth] | succ s ih => exact ⟨ih.1, Nat.forall_lt_succ_right.2 ⟨fun i g => by rw [show s+1-1-i = s-1-i+1 from ω!]; exact ih.2 i g, by simp [pth]⟩⟩
  have Z (n a b) : ((cls n a b).map fun c => (c/2, sgn c VV) : ZL) = zl n a b := by clear * -; induction n generalizing a b <;> simp [*, cls, zl]
  rw [pval, x, y, w, (H ..).1, Z, Nv, Nv, Sme.mon (e := e) fun i g => by simp only [(H ..).2 i g]; omega]; /-> ⊢ c + ↑((-1) ^ k * ↑(k / 2)) * (QT lq * (II t (oC 1 * ez (zl n a b) * mon (dr 0 (zl n a b)) s e)).re) = c + sgn k ↑(k / 2) * QT lq * (II t (oC 1 * ez (zl n a b) * mon (dr 0 (zl n a b)) s e)).re -/ simp [sgn_eq, mul_assoc, -Int.natCast_ediv]
theorem top_ok {fu kp} (k : 257*2^44 ≤ kp) {x v} (G : x.s ≤ 9 ∧ Gd fu x v) (U te) : TS pval kp (fun p => Xtop0 fu p.1 p.2 0 U kp te x) v.re := by
  induction fu using Nat.strong_induction_on generalizing x v U te with | _ fu ih
  --> ih : ∀ m < fu, ∀ {x : Sta} {v : ℂ}, x.s ≤ 9 ∧ Gd m x v → ∀ (U te : ℕ), TS pval kp (fun p => Xtop0 m p.1 p.2 0 U kp te x) v.re
  rw [funext fun _ => (eq_top0 ..).trans (if_neg (lt_irrefl 0))]; generalize E : (fun d h R U kp te x => if fu = 0 then 0 else Xtop0 (fu-1) d h R U kp te x) = go
  --> go : Draw → Draw → ℕ → ℕ → ℕ → ℕ → Sta → ℝ
  --> E : (fun d h R U kp te x => if fu = 0 then 0 else Xtop0 (fu - 1) d h R U kp te x) = go  ⊢ (long)
  have Y : TS pval kp (fun _ => -ex (x.M-1048576)) v.re := .const (neg_le_of_abs_le (v.abs_re_le_norm.trans (G.2.bn.trans (ex_sub _ 1048576).ge)))
  --> Y : TS pval kp (fun x_1 => -ex (↑x.M - 1048576)) v.re  ⊢ (long)
  have g := G.2; rw [Gd] at g
  --> g : Bn x.M v ∧ ∀ m < fu, ∀ (V : Ops) (te : ℕ), V.Ok → x.s ≤ V.S → body V (Vd V.S (fun y v => y.s ≤ V.S ∧ Gd m y v) (m + 1) x v) (Wr (m + 1) x v) (fun x_1 => x_1 ∧ (x.q = 0 → Fu (m + 1) x v)) te x 1
  --> ⊢ (long)
  refine body_rel (TS pval kp · v.re) _ _ _ Y fun z => ⟨g.2 (fu-1) ω! _ te ok_top0 G.1, ?_⟩; clear g; simp only [if_neg z] at E; rw [Nat.sub_add_cancel ω!]
  --> z : fu ≠ 0;  E : (fun d h R U kp te x => Xtop0 (fu - 1) d h R U kp te x) = go  ⊢ (long)
  have C {a u} (G : a.s ≤ 9 ∧ Gd (fu-1) a u) (te i) : TS pval kp (fun p => topC go p.1 p.2 kp te i a) u.re := by
    unfold topC; generalize e : dlen .. = r; subst E; by_cases r0 : r = 0; /-> r : ℕ;  e : dlen a.M a.lb a.md = r;  r0 : r = 0  ⊢ TS pval kp (fun p => have r := r; have u := if r = 0 then 0 else randint p.1 i 17592186044416; if r = 0 ∨ u < r then (fun d h R U kp te x => Xtop0 (fu - 1) d h R U kp te x) (part p.1 i) p.2 r u kp te a else 0) u.re -/ (subst r0; /-> e : dlen a.M a.lb a.md = 0  ⊢ TS pval kp (fun p => have r := 0; …) u.re -/ exact (ih _ ω! G 0 te).part i)
    --> r : ℕ;  e : dlen a.M a.lb a.md = r;  r0 : ¬r = 0
    --> ⊢ TS pval kp (fun p => have r := r; have u := if r = 0 then 0 else randint p.1 i 17592186044416; if r = 0 ∨ u < r then (fun d h R U kp te x => Xtop0 (fu - 1) d h R U kp te x) (part p.1 i) p.2 r u kp te a else 0) u.re
    replace e : need (a.M-1049285) ≤ r ∧ r ≤ 2^57 := by rw [show dlen a.M a.lb a.md = if 1053285 < a.M then 0 else hbig (need (a.M-1049285) + hd (need (a.M-1049285)) a.lb (a.lb/256%256-16)) a.lb a.md by krfl dlen, hbig] at e; /-> e : (if 1053285 < a.M then 0 else if need (a.M - 1049285) + hd (need (a.M - 1049285)) a.lb (a.lb / 256 % 256 - 16) < (if a.md = 6 ∧ a.lb % 256 < 0 then 64 else 14) * 1099511627776 then need (a.M - 1049285) + hd (need (a.M - 1049285)) a.lb (a.lb / 256 % 256 - 16) else 0) = r -/ split_ifs at e <;> omega
    have e (d h U) := (eq_top0 (fu-1) d h r U kp te a).trans (if_pos ω!)
    simp only [e, r0, if_false, false_or]; by_cases l : r ≤ 17592186044416 <;> simp only [l, if_true, if_false]
    --> l : r ≤ 17592186044416
    --> ⊢ TS pval kp (fun p => if randint p.1 i 17592186044416 < r then one0 (fu - 1) (part p.1 i) r (randint p.1 i 17592186044416) kp a.md a.t a.L a.M a.lb a.g a.W a.CW a.p a.q a.r a.lp a.lm a.dg a.nc a.c0 a.c1 a.s (a.e 0) (a.e 1) (a.e 2) (a.e 3) (a.e 4) (a.e 5) (a.e 6) (a.e 7) (a.e 8) else 0) u.re
    · simpa +contextual [Xone, one0] using one_ok (R := r) (N := 17592186044416) G ω! k i
    --> l : ¬r ≤ 17592186044416
    --> ⊢ TS pval kp (fun p => if randint p.1 i 17592186044416 < r then many0 (fu - 1) (part p.1 i) r kp a.md a.t a.L a.M a.lb a.g a.W a.CW a.p a.q a.r a.lp a.lm a.dg a.nc a.c0 a.c1 a.s (a.e 0) (a.e 1) (a.e 2) (a.e 3) (a.e 4) (a.e 5) (a.e 6) (a.e 7) (a.e 8) else 0) u.re
    · rw [funext fun _ => if_pos ((randint_lt _ _ ν!).trans (not_le.1 l))]; /-> ⊢ TS pval kp (fun p => …) u.re -/ exact (many_ok G ‹_› k).part i
  refine ⟨fun i h => ?_, fun p f h ⟨g, H⟩ => ite_f (R := (TS pval kp · v.re)) (fun l => ite_f (R := (TS pval kp · v.re)) (fun _ => by subst E; exact ih _ ω! ⟨G.1, G.2.sub 1⟩ 1 te) ?_) fun _ => h g, fun _ _ h g => h g.1⟩
  --> i : Ins;  h : Vd Otop0.S (fun y v => y.s ≤ Otop0.S ∧ Gd (fu - 1) y v) fu x v i
  --> ⊢ TS pval kp (fun x_1 => topH (fun R => many0 fu x_1.1 R kp x.md x.t x.L x.M x.lb x.g x.W x.CW x.p x.q x.r x.lp x.lm x.dg x.nc x.c0 x.c1 x.s (x.e 0) (x.e 1) (x.e 2) (x.e 3) (x.e 4) (x.e 5) (x.e 6) (x.e 7) (x.e 8)) go fu x_1.1 x_1.2 kp te x i) v.re
  · cases i with
    --> h : Vd Otop0.S (fun y v => y.s ≤ Otop0.S ∧ Gd (fu - 1) y v) fu x v Ins.pay
    --> ⊢ TS pval kp (fun x_1 => topH … go fu x_1.1 x_1.2 kp te x Ins.pay) v.re
    | pay => exact Y
    --> h : Vd Otop0.S (fun y v => y.s ≤ Otop0.S ∧ Gd (fu - 1) y v) fu x v Ins.zero
    --> ⊢ TS pval kp (fun x_1 => topH … go fu x_1.1 x_1.2 kp te x Ins.zero) v.re
    | zero => exact .const (u := 0) (by simp [show v = 0 from h])
    --> h : Vd Otop0.S (fun y v => y.s ≤ Otop0.S ∧ Gd (fu - 1) y v) fu x v Ins.vac
    --> ⊢ TS pval kp (fun x_1 => topH … go fu x_1.1 x_1.2 kp te x Ins.vac) v.re
    | vac => exact .const h
    --> h : Vd Otop0.S (fun y v => y.s ≤ Otop0.S ∧ Gd (fu - 1) y v) fu x v (Ins.next x✝)
    --> ⊢ TS pval kp (fun x_1 => topH … go fu x_1.1 x_1.2 kp te x (Ins.next x✝)) v.re
    | next => subst E; /-> C : ∀ {a : Sta} {u : ℂ}, a.s ≤ 9 ∧ Gd (fu - 1) a u → ∀ (te i : ℕ), TS pval kp (fun p => topC (fun d h R U kp te x => Xtop0 (fu - 1) d h R U kp te x) p.1 p.2 kp te i a) u.re  ⊢ TS pval kp (fun x_1 => topH … (fun d h R U kp te x => Xtop0 (fu - 1) d h R U kp te x) fu x_1.1 x_1.2 kp te x (Ins.next x✝)) v.re -/ exact ih _ ω! h ..
    --> h : Vd Otop0.S (fun y v => y.s ≤ Otop0.S ∧ Gd (fu - 1) y v) fu x v Ins.up
    --> ⊢ TS pval kp (fun x_1 => topH … go fu x_1.1 x_1.2 kp te x Ins.up) v.re
    | up => exact ite_f (R := (TS pval kp · v.re)) (fun _ => Y) fun _ => many_ok G (have := @need_lt _ (x.M-1049285); ω!) k
    | split | keep => (try replace h := h.1); obtain ⟨a, b, rfl, c, d⟩ := h; exact (C c _ 1).add (C d _ 2) (· = 2) rfl (by simp [topC])
  --> p : Prop;  f : Draw × Draw → ℝ;  h : p → TS pval kp f v.re;  x✝ : Wr fu x v p;  g : p
  --> H : x.md = 0 → ∃ a, tR < x.t ∧ x.L ≠ 0 ∧ W1 fu x a ∧ v = Nv x.t 0 a x.K x.s x.e
  --> l : 0 < te ∧ te ≤ x.t ∧ x.md = 0 ∧ U = 0  ⊢ (long)
  have md := l.2.2.1; obtain ⟨a, t, L0, w, rfl⟩ := H md; have N := Nv_pot w.1 ok_top0 G.1 t; have := w.1.1
  --> md : x.md = 0;  a : ℝ;  t : tR < x.t;  L0 : x.L ≠ 0;  w : W1 fu x a
  --> G : x.s ≤ 9 ∧ Gd fu x (Nv x.t 0 a x.K x.s x.e)
  --> Y : TS pval kp (fun x_1 => -ex (↑x.M - 1048576)) (Nv x.t 0 a x.K x.s x.e).re
  --> h : p → TS pval kp f (Nv x.t 0 a x.K x.s x.e).re;  x✝ : Wr fu x (Nv x.t 0 a x.K x.s x.e) p
  --> H : x.md = 0 → ∃ a_2, tR < x.t ∧ x.L ≠ 0 ∧ W1 fu x a_2 ∧ Nv x.t 0 a x.K x.s x.e = Nv x.t 0 a_2 x.K x.s x.e
  --> N : ‖Nv x.t 0 1 (zl x.nc x.c0 x.c1) x.s x.e‖ ≤ xe (↑(Otop0.pot x.t 0 x.nc x.c0 x.c1 x.s x.e / 65536) - 4194304)
  --> this : tA ≤ x.t ∧ x.t ≤ tB ∧ x.nc ≤ 11  ⊢ (long)
  generalize Otop0.pot .. = u at N ⊢; generalize hk .. = j; generalize e : ite (j = 0) 0 _ = L; intro L1
  --> u : ℕ;  N : ‖Nv x.t 0 1 (zl x.nc x.c0 x.c1) x.s x.e‖ ≤ xe (↑(u / 65536) - 4194304);  j L : ℕ
  --> e : (if j = 0 then 0 else min (hrem x.L j (hlq u)) 4611686018427387904) = L;  L1 : ¬L = 0  ⊢ (long)
  have A : Am (fu-1) L (sgn L (mag L)) := .of (fun _ => ⟨0, by simp [sgn_eq, mag_eq]⟩) (have := w.2.2.1; ω!)
  refine (emit_ok (-_) ⟨G.1, δ!⟩ ?_).add (C (u := sgn L (mag L)*Nv x.t 0 1 x.K x.s x.e) (by exact ⟨G.1, NH_all fu ω! ⟨w.1, w.2.1, A⟩ (.inl ⟨.inl md, t⟩) (by simp [NV, md, ← Nv_amp]) (Bn_mul (A.le L1) N (by dsimp only; omega))⟩) 0 1) (fun _ => true) (sub_add_cancel ..) (by simp [topC])
  --> ⊢ -((mag x.L * (err fu - 1) + |sgn x.L (mag x.L) - sgn j ↑(j / 2) * QT (hlq u) - sgn L (mag L)|) * QT (u / 65536 - 4128768)) + sgn j ↑(j / 2) * QT (hlq u) * (Nv x.t 0 1 (zl x.nc x.c0 x.c1) x.s x.e).re ≤ (Nv x.t 0 a x.K x.s x.e).re - (↑(sgn L (mag L)) * Nv x.t 0 1 x.K x.s x.e).re
  replace N := (Complex.abs_re_le_norm _).trans (N.trans (c := QT (u/65536-4128768)) ((xe_le (b := (u/65536-4128768:ℕ)-65536) ω!).trans (by generalize u/65536-4128768 = i; unfold xe QT; gcongr; push_cast; /-> i : ℕ  ⊢ (↑i - 65536) / 128 ≤ ↑i / 128 - 512 -/ linarith)))
  --> N : |(Nv x.t 0 1 (zl x.nc x.c0 x.c1) x.s x.e).re| ≤ QT (u / 65536 - 4128768)
  rw [Nv_amp _ _ a]; simp only [Complex.re_ofReal_mul]; generalize Complex.re _ = r, QT (_-_) = q at N ⊢
  --> r q : ℝ;  N : |r| ≤ q  ⊢ -(… * q) + sgn j ↑(j / 2) * QT (hlq u) * r ≤ a * r - sgn L (mag L) * r
  have b : |a - sgn x.L (mag x.L)| ≤ mag x.L*(err fu-1) := by
    obtain ⟨u, a, b, rfl⟩ := w.2.2.near L0; simp [sgn_eq, ← mul_sub, ← mul_sub_one, mag_eq, exp_pos, abs_le, b]
    --> e : (if j = 0 then 0 else min (hrem x.L j (hlq u✝)) 4611686018427387904) = L;  u : ℝ
    --> a : (err fu)⁻¹ ≤ u;  b : u ≤ err fu;  w : W1 fu x (sgn x.L (mag x.L * u))
    --> G : x.s ≤ 9 ∧ Gd fu x (Nv x.t 0 (sgn x.L (mag x.L * u)) x.K x.s x.e)
    --> Y : TS pval kp (fun x_1 => -ex (↑x.M - 1048576)) (Nv x.t 0 (sgn x.L (mag x.L * u)) x.K x.s x.e).re
    --> h : p → TS pval kp f (Nv x.t 0 (sgn x.L (mag x.L * u)) x.K x.s x.e).re
    --> x✝ : Wr fu x (Nv x.t 0 (sgn x.L (mag x.L * u)) x.K x.s x.e) p
    --> H : x.md = 0 → ∃ a, tR < x.t ∧ x.L ≠ 0 ∧ W1 fu x a ∧ Nv x.t 0 (sgn x.L (mag x.L * u)) x.K x.s x.e = Nv x.t 0 a x.K x.s x.e
    --> ⊢ 1 ≤ u - 1 + err fu
    grw [← a, err, ← exp_neg, ← add_one_le_exp, ← add_one_le_exp]; /-> ⊢ 1 ≤ -(↑(64 * (4096 - fu)) / 4503599627370496) + 1 - 1 + (↑(64 * (4096 - fu)) / 4503599627370496 + 1) -/ linarith
  have := N.trans' (abs_nonneg r); grw [← b, ← abs_add_le, ← N, ← abs_mul, ← neg_le_abs]; /-> this : 0 ≤ q  ⊢ - -((a - sgn x.L (mag x.L) + (… - sgn L (mag L))) * r) + sgn j ↑(j / 2) * QT (hlq u) * r ≤ a * r - sgn L (mag L) * r -/ linarith

end
end

section -- A.Final

/-! The ratio of half-space partition functions. -/
noncomputable section
open Finset Real Numerics Chance MeasureTheory
set_option maxHeartbeats 400000
theorem kap_ge (t) : 257*2^44 ≤ kap t := by unfold kap; /-> ⊢ 257 * 2 ^ 44 ≤ (tk t + 257) * 17592186044416 -/ omega
theorem Ap_QT (l) {z} (h : z < 2) : Ap 512 3 (l*35184372088832+z) (sgn z (QT l)) := fun _ => ⟨-z, by simp; omega, by
  --> ⊢ sgn z (QT l) = (-1) ^ (l * 35184372088832 + z) * rexp ((↑(l * 35184372088832 + z) + -↑z) / 2 ^ 52 - 512)
  rw [← sgn_eq, sgn, sgn, show (l*35184372088832+z)%2 = z%2 from ω!, QT]; push_cast; /-> ⊢ (if z % 2 = 0 then rexp (↑l / 128 - 512) else -rexp (↑l / 128 - 512)) = if z % 2 = 0 then rexp ((↑l * 35184372088832 + ↑z + -↑z) / 2 ^ 52 - 512) else -rexp ((↑l * 35184372088832 + ↑z + -↑z) / 2 ^ 52 - 512) -/ ring_nf⟩
theorem root_ok [HH] (h : tA ≤ tR ∧ tR < tB) {z} (g : z < 2) (te) : TS pval (kap tR) (fun p => root p.1 p.2 tR z te) (sgn z (QT (tb tR))*(N0*ZZ (AA tR) - N0*ZZ (AA (tR+1)))) := by
  have E (t a e) : Nv t 0 a [] 0 e = (a*(N0*ZZ (AA t)):ℝ) := by rw [Nv_amp]; /-> ⊢ ↑a * Nv t 0 1 [] 0 e = ↑(a * (N0 * ZZ (AA t))) -/ simp [Nv, mon, II_one]
  refine top_ok (x := ⟨1, tR, tb tR*35184372088832+z, 4194304+ZU (tR+1), lbB, 0, 0, 0, 0, 0, 0, 0, 0, 0, 0, 0, 0, 0, fun _ => 0⟩) (v := (_:ℝ)) (fu := 4095) (kap_ge _)
    ⟨ν!, NH_all 4096 ν! ⟨⟨ρ!, by simp [zl], by simp⟩, ν!, .of (Ap_QT _ g) ν!⟩ (by simp [h]) (by simp [NV, Sta.K, zl, E, mul_sub]) ?_⟩ 0 te
  --> ⊢ Bn { md := 1, t := tR, L := tb tR * 35184372088832 + z, M := 4194304 + ZU (tR + 1), lb := lbB, g := 0, W := 0, CW := 0, p := 0, q := 0, r := 0, lp := 0, lm := 0, dg := 0, nc := 0, c0 := 0, c1 := 0, s := 0, e := fun x => 0 }.M ↑…
  rw [mul_sub, Complex.ofReal_sub, ← E _ _ 0, ← E _ _ 0]
  --> ⊢ Bn … (Nv tR 0 (sgn z (QT (tb tR))) [] 0 0 - Nv (tR + 1) 0 (sgn z (QT (tb tR))) [] 0 0)
  refine have H := vac_step (t := tR) (z := 20000) ω! ?_ 0; H.2.trans (by have := H.1; dsimp only; /-> H : K0 (ROW ((tR + 1) * 320) * 128) < 2 ^ 21 ∧ ‖Nv tR 0 (sgn z (QT (tb tR))) [] 0 0 - Nv (tR + 1) 0 (sgn z (QT (tb tR))) [] 0 0‖ ≤ xe (20000 + (↑(ZU (tR + 1)) + ↑(K0 (ROW ((tR + 1) * 320) * 128)) - 1048576));  this : K0 (ROW ((tR + 1) * 320) * 128) < 2 ^ 21  ⊢ xe (20000 + (↑(ZU (tR + 1)) + ↑(K0 (ROW ((tR + 1) * 320) * 128)) - 1048576)) ≤ xe (↑(4194304 + ZU (tR + 1)) - 1048576) -/ xx)
  --> ⊢ |sgn z (QT (tb tR))| ≤ xe 20000
  simp [ sgn_eq, QT, xe]; grw [(f_sm tR δ!).2.1]; /-> ⊢ ↑80000 / 128 ≤ 20000 / 128 + 512 -/ norm_num
theorem job_ok [HH] (h : tR = T0 ∧ tA = T0) (j) : TS pval (kap T0) (fun p => job p.1 p.2 (kap T0) j) 0 := by
  refine ite_f (R := (TS _ _ · _)) (fun g => ?_) fun _ => .const le_rfl; obtain ⟨a, b, c, d, E, C⟩ := one_ne_zero.ite_eq_left_iff.1 g; clear g
  --> a : T0 < JT j;  b : JT j ≤ T1;  c : js j ≤ 9;  d : jnc j ≤ 4
  --> E : ∀ i < js j, T0 ≤ jE j (js j) i / 131072 % 2048 ∧ jE j (js j) i / 131072 % 2048 < JT j ∧ 0 < jE j (js j) i / 2048 % 64
  --> C : jcc (JT j) (jnc j) (jC j (js j) (jnc j) 0) (jC j (js j) (jnc j) 1) = 1
  --> ⊢ TS pval (kap T0) (fun p => job0 p.1 p.2 (kap T0) (jK j) (jte j) (JT j) (jnc j) (jC j (js j) (jnc j) 0) (jC j (js j) (jnc j) 1) (js j) (jE j (js j) 0) (jE j (js j) 1) (jE j (js j) 2) (jE j (js j) 3) (jE j (js j) 4) (jE j (js j) 5) (jE j (js j) 6) (jE j (js j) 7) (jE j (js j) 8)) 0
  generalize JT j = t, jK j = k, jC j _ _ 0 = c0, jC j _ _ 1 = c1, jE j _ = e at *; generalize js j = s, jnc j = n at *
  --> t k c0 c1 : ℕ;  e : ℕ → ℕ;  a : T0 < t;  b : t ≤ T1;  s n : ℕ;  c : s ≤ 9;  d : n ≤ 4
  --> E : ∀ i < s, T0 ≤ e i / 131072 % 2048 ∧ e i / 131072 % 2048 < t ∧ 0 < e i / 2048 % 64
  --> C : jcc t n c0 c1 = 1
  --> ⊢ TS pval (kap T0) (fun p => job0 p.1 p.2 (kap T0) k (jte j) t n c0 c1 s (e 0) (e 1) (e 2) (e 3) (e 4) (e 5) (e 6) (e 7) (e 8)) 0
  have w : W0 t n c0 c1 s e := by
    refine ⟨δ!, ?_, fun i g => have := E i g; δ!⟩; clear d; induction n generalizing c0 c1 with
    --> C : jcc t 0 c0 c1 = 1  ⊢ ∀ p ∈ zl 0 c0 c1, tA ≤ p.1 ∧ p.1 < t ∧ t ≤ tB
    | zero => exact nofun
    --> ih : ∀ (c0 c1 : ℕ), jcc t n c0 c1 = 1 → ∀ p ∈ zl n c0 c1, tA ≤ p.1 ∧ p.1 < t ∧ t ≤ tB
    --> C : jcc t (n + 1) c0 c1 = 1  ⊢ ∀ p ∈ zl (n + 1) c0 c1, tA ≤ p.1 ∧ p.1 < t ∧ t ≤ tB
    | succ n ih => rw [jcc, if_neg ω!] at C; split_ifs at C; /-> h✝ : T0 ≤ c0 % 4096 / 2 ∧ c0 % 4096 / 2 < t;  C : jcc t (n + 1 - 1) c1 (c0 / 4096) = 1 -/ exact List.forall_mem_cons.2 ⟨by dsimp only; exact δ!, ih _ _ C⟩
  refine ite_f (R := (TS _ _ · _)) (fun _ => .const le_rfl) ?_; have N := Nv_pot w ok_top0 c ω!; dsimp only [Otop0] at N
  --> N : ‖Nv t 0 1 (zl n c0 c1) s e‖ ≤ xe (↑(pot0 t 0 n c0 c1 s (e 0) (e 1) (e 2) (e 3) (e 4) (e 5) (e 6) (e 7) (e 8) / 65536) - 4194304)
  --> ⊢ (long)
  rw [LK, ite_self]; generalize pot0 .. = u at N ⊢
  --> u : ℕ;  N : ‖Nv t 0 1 (zl n c0 c1) s e‖ ≤ xe (↑(u / 65536) - 4194304)  ⊢ (long)
  have A : Am 4095 _ _ := ⟨ν!, ((Ap_QT (hlq u) two_pos).mul (plog_ok (sgn k (k/2:ℕ))).1).mono ν!⟩
  --> A : Am 4095 (mulL (hlq u * 35184372088832 + 0) (plog (sgn k ↑(k / 2)))) (sgn 0 (QT (hlq u)) * sgn k ↑(k / 2))
  --> ⊢ (long)
  rw [add_zero] at A; generalize mulL .. = L at A ⊢; intro L0; simp only [sub_eq_add_neg]
  --> L : ℕ;  A : Am 4095 L (sgn 0 (QT (hlq u)) * sgn k ↑(k / 2));  L0 : ¬L = 0
  --> ⊢ TS pval (kap T0) (fun p => top0 4095 p.1 p.2 0 0 (kap T0) (jte j) 0 t L (crs L + u / 65536 - 4194304) (u % 65536) 0 0 0 0 0 0 0 0 0 n c0 c1 s (e 0) (e 1) (e 2) (e 3) (e 4) (e 5) (e 6) (e 7) (e 8) + -emit0 p.2 k (hlq u) t n c0 c1 s (e 0) (e 1) (e 2) (e 3) (e 4) (e 5) (e 6) (e 7) (e 8)) 0
  refine (top_ok (x := ⟨0, t, L, crs L+u/65536-4194304, u%65536, 0, 0, 0, 0, 0, 0, 0, 0, 0, n, c0, c1, s, e⟩) (fu := 4095) (v := (sgn 0 (QT (hlq u))*sgn k (k/2:ℕ):ℝ)*Nv t 0 1 (zl n c0 c1) s e) (kap_ge _)
    ⟨c, NH_all 4096 ν! ⟨w, ρ!, A⟩ (by simp [h, a]) (by rw [← Nv_amp, NV]; simp) (Bn_mul (A.le L0) N ρ!)⟩ 0 _).add (?_ : TS _ _ _ (-_)) (fun _ => false) (add_neg_cancel _) (by simp [show mix (fun _ => false) (fun _ => false) = fun d _ => d by funext _ _ ⟨l, _⟩; /-> x✝¹ x✝ : Draw;  l : List ℕ  ⊢ mix (fun x => false) (fun x => false) x✝¹ x✝ (l, snd✝) = x✝¹ (l, snd✝) -/ cases l <;> rfl])
  --> ⊢ TS pval (kap T0) (fun p => …) (-(↑(sgn 0 (QT (hlq u)) * sgn k ↑(k / 2)) * Nv t 0 1 (zl n c0 c1) s e).re)
  obtain ⟨i, x, y⟩ : ∃ i, i/2 = k/2 ∧ i%2 ≠ k%2 := ⟨k/2*2+1-k%2, ω!⟩
  have S (z) : sgn i z = -sgn k z := by unfold sgn; /-> ⊢ (if i % 2 = 0 then z else -z) = -if k % 2 = 0 then z else -z -/ split_ifs <;> first | omega | simp
  simpa only [Xemit, emit0, S, x, add_zero] using @emit_ok _ _ i (hlq u) t n c0 c1 s e 0 δ! _ (by rw [S, x, Complex.re_ofReal_mul, sgn_eq 0]; /-> ⊢ 0 + -sgn k ↑(k / 2) * QT (hlq u) * (Nv t 0 1 (zl n c0 c1) s e).re ≤ -((-1) ^ 0 * QT (hlq u) * sgn k ↑(k / 2) * (Nv t 0 1 (zl n c0 c1) s e).re) -/ linarith)
def Rat' [GG] (t z) (r : ℝ) := sgn z r ≤ sgn z (ZZ (AA t)/ZZ (AA (t+1)))
theorem ratio_ok [GG] {t f z r} (h : t < tB) (t0 : t ≤ T0) (C : ∀ u, t < u → u < tB → ∀ z < 2, Rat' u z (rb u z)) (l : ∀ d, Passes d → win (f (part d 0, part d 1) - goal t z r) = 1)
    (T : ∀ N p Z, TS (@pval ⟨t, N, t0, p, Z⟩) (kap t) f (sgn z (QT (tb t))*(N*ZZ (AA t) - N*ZZ (AA (t+1))))) : Rat' t z r := by
  have P (u) (g : u ≤ tB) : 0 < Zl u ∧ 0 < Zh u ∧ 0 < ZZ (AA u) ∧ Zl u ≤ Zh u := have ⟨a, b, _⟩ := f_ZU u δ!; ⟨a, a.trans_le b, ZZ0 _, b⟩
  obtain ⟨_, _, _, b⟩ := P _ h
  --> left✝² : 0 < Zl t.succ;  left✝¹ : 0 < Zh t.succ;  left✝ : 0 < ZZ (AA t.succ)
  --> b : Zl t.succ ≤ Zh t.succ
  have := (T (Zh (t+1)/ZZ (AA (t+1))) π! fun u g k => ?_).test (lt_of_lt_of_le ν! (kap_ge t)) (f_pr.trans_le (measureReal_mono l))
  --> this : sgn z (r - 1) * QT (tb t) * Zh (t + 1) ≤ sgn z (QT (tb t)) * (Zh (t + 1) / ZZ (AA (t + 1)) * ZZ (AA t) - Zh (t + 1) / ZZ (AA (t + 1)) * ZZ (AA (t + 1)))
  · simp only [Rat', sgn_eq, QT] at this ⊢; field_simp at this ⊢; /-> this : (-1) ^ z * (r - 1) * ZZ (AA (t + 1)) ≤ (-1) ^ z * (ZZ (AA t) - ZZ (AA (t + 1)))  ⊢ (-1) ^ z * r * ZZ (AA (t + 1)) ≤ (-1) ^ z * ZZ (AA t) -/ linarith
  --> u : ℕ;  g : t < u;  k : u ≤ tB
  --> ⊢ Zl u ≤ Zh (t + 1) / ZZ (AA (t + 1)) * ZZ (AA u) ∧ Zh (t + 1) / ZZ (AA (t + 1)) * ZZ (AA u) ≤ Zh u
  induction u, g using Nat.le_induction with
  --> k : t.succ ≤ tB
  --> ⊢ Zl t.succ ≤ Zh (t + 1) / ZZ (AA (t + 1)) * ZZ (AA t.succ) ∧ Zh (t + 1) / ZZ (AA (t + 1)) * ZZ (AA t.succ) ≤ Zh t.succ
  | base => rw [div_mul_cancel₀ _ π!]; /-> ⊢ Zl t.succ ≤ Zh (t + 1) ∧ Zh (t + 1) ≤ Zh t.succ -/ exact ⟨b, le_rfl⟩
  | succ u g ih =>
    --> g : t.succ ≤ u
    --> ih : u ≤ tB → Zl u ≤ Zh (t + 1) / ZZ (AA (t + 1)) * ZZ (AA u) ∧ Zh (t + 1) / ZZ (AA (t + 1)) * ZZ (AA u) ≤ Zh u
    --> k : u + 1 ≤ tB
    --> ⊢ Zl (u + 1) ≤ Zh (t + 1) / ZZ (AA (t + 1)) * ZZ (AA (u + 1)) ∧ Zh (t + 1) / ZZ (AA (t + 1)) * ZZ (AA (u + 1)) ≤ Zh (u + 1)
    obtain ⟨_, _, _, -⟩ := P _ k; obtain ⟨_, _, _, -⟩ := P u ω!; replace ih := ih ω!
    --> left✝⁵ : 0 < Zl (u + 1);  left✝⁴ : 0 < Zh (u + 1);  left✝³ : 0 < ZZ (AA (u + 1));  left✝² : 0 < Zl u
    --> left✝¹ : 0 < Zh u;  left✝ : 0 < ZZ (AA u)
    --> ih : Zl u ≤ Zh (t + 1) / ZZ (AA (t + 1)) * ZZ (AA u) ∧ Zh (t + 1) / ZZ (AA (t + 1)) * ZZ (AA u) ≤ Zh u
    have a := C u g k 0; have b := C u g k 1; simp [Rat', sgn, rb] at a b; grw [← ih.2] at a; grw [ih.1] at b; field_simp at a b ⊢; /-> a : Zh (t + 1) * ZZ (AA (u + 1)) ≤ ZZ (AA (t + 1)) * Zh (u + 1);  b : ZZ (AA (t + 1)) * Zl (u + 1) ≤ Zh (t + 1) * ZZ (AA (u + 1))  ⊢ ZZ (AA (t + 1)) * Zl (u + 1) ≤ Zh (t + 1) * ZZ (AA (u + 1)) ∧ Zh (t + 1) * ZZ (AA (u + 1)) ≤ ZZ (AA (t + 1)) * Zh (u + 1) -/ exact ⟨ℓ!, ℓ!⟩
theorem aux_ok [GG] {t} (h : t < tB ∧ tB < T0) (z) (g : z < 2) : Rat' t z (rb t z) := by
  induction e : tB-t using Nat.strong_induction_on generalizing t z with | _ n ih
  --> n : ℕ;  ih : ∀ m < n, ∀ {t : ℕ}, t < tB ∧ tB < T0 → ∀ z < 2, tB - t = m → Rat' t z (rb t z)
  --> e : tB - t = n
  refine ratio_ok (f := fun p => root p.1 p.2 t z 0) ω! ω! (fun u _ _ z g => ih _ ω! δ! z g rfl) (fun d p => ?_) fun N p Z => by exact @root_ok ⟨t, N, ω!, p, Z⟩ ⟨show tA ≤ t from δ!, h.1⟩ z g 0
  --> d : Draw;  p : Passes d
  --> ⊢ win (root (part d 0, part d 1).1 (part d 0, part d 1).2 t z 0 - goal t z (rb t z)) = 1
  have := p.1 (2*t+z) δ!; /-> this : aux d ((2 * t + z) / 2) ((2 * t + z) % 2) = 1 -/ rwa [show (2*t+z)/2 = t from ω!, show (2*t+z)%2 = z from ω!, aux, if_neg δ!] at this
theorem ky_eq [FF] {p} (h : p < NP) : (ky p:ℤ) = 96032032 + 1000000*(PP p).1 + 1000001*(PP p).2.1 + 1001000*(PP p).2.2 ∧ PP p ∈ Box 32 := by
  have := (f_pos.2 p h).1; simp [ky, key, PP, dg3]; /-> this : pos p < 262144  ⊢ (↑(pos p) % 64 + ↑(pos p) / 64 % 64 + ↑(pos p) / 4096) * 1000000 + ↑(pos p) / 4096 * 1000 + ↑(pos p) / 64 % 64 = 96032032 + 1000000 * (↑(pos p) % 64 - 32) + 1000001 * (↑(pos p) / 64 % 64 - 32) + 1001000 * (↑(pos p) / 4096 - 32) ∧ (↑(pos p) % 64 - 32).natAbs ≤ 32 ∧ (↑(pos p) / 64 % 64 - 32).natAbs ≤ 32 ∧ (↑(pos p) / 4096 - 32).natAbs ≤ 32 -/ omega
theorem same_eq (a b c d) : same (pos a) (pos b) (pos c) (pos d) = 0 ↔ PP a ≠ PP d + (PP c - PP b) := by
  have H (a : ℕ) : ∃ x y z, a%64 = x ∧ a/64%64 = y ∧ a/4096 = z ∧ a = x+64*y+4096*z := ⟨_, _, _, rfl, rfl, rfl, ω!⟩
  choose x y z X Y Z H using H; simp only [same, PP, dg3, Y]; simp only [X, Z]
  --> x y z : ℕ → ℕ;  X : ∀ (a : ℕ), a % 64 = x a;  Y : ∀ (a : ℕ), a / 64 % 64 = y a
  --> Z : ∀ (a : ℕ), a / 4096 = z a;  H : ∀ (a : ℕ), a = x a + 64 * y a + 4096 * z a
  --> ⊢ (if pos a + pos b = pos c + pos d ∧ x (pos a) + x (pos b) = x (pos c) + x (pos d) ∧ z (pos a) + z (pos b) = z (pos c) + z (pos d) then 1 else 0) = 0 ↔ (↑(x (pos a)) - 32, ↑(y (pos a)) - 32, ↑(z (pos a)) - 32) ≠ (↑(x (pos d)) - 32, ↑(y (pos d)) - 32, ↑(z (pos d)) - 32) + ((↑(x (pos c)) - 32, ↑(y (pos c)) - 32, ↑(z (pos c)) - 32) - (↑(x (pos b)) - 32, ↑(y (pos b)) - 32, ↑(z (pos b)) - 32))
  have := H (pos a); have := H (pos b); have := H (pos c); have := H (pos d); simp; lia
theorem Lx_key {x} (h : x ∈ Box 200) : Lx x ↔ 0 ≤ 1000000*(x.1+x.2.1+x.2.2) + 1000*x.2.2 + x.2.1 := by
  obtain ⟨-, h⟩ := mem_bx.1 h; unfold Lx; generalize x.1+_+_ = s; /-> h : x.2.1.natAbs ≤ 200 ∧ x.2.2.natAbs ≤ 200;  s : ℤ  ⊢ 0 < s ∨ s = 0 ∧ (0 < x.2.2 ∨ x.2.2 = 0 ∧ 0 ≤ x.2.1) ↔ 0 ≤ 1000000 * s + 1000 * x.2.2 + x.2.1 -/ omega
theorem half_ok [FF] {A} (h : Half A) : sgn SGN RT ≤ sgn SGN (ZZ A/ZZ (A.erase 0)) := by
  have D := f_dim.2.2.2.2.2
  --> D : 1 < T0 ∧ T0 < T1 ∧ T1 < 2040 ∧ T1 ≤ NP
  let G : GG := ⟨T0, T1, A, by simp, fun p a b c => by
    --> p : ℕ;  a : p < NP;  b : tr p ≤ T1;  c : PP p ∈ A  ⊢ T0 ≤ p ∧ tr p = p + 1
    have := (f_pos.2 p a).2.2; have := h.1 _ c; have := ky_eq a; simp only [mem_bx, Lx] at *; omega, fun p a b => by
    --> p : ℕ;  a : T0 ≤ p;  b : p < T1  ⊢ PP p ∈ A
    have := (f_tr p b).2.1; have := @ky_eq _ p ω!; /-> this✝ : p < T0 ∨ 96032032 ≤ ky p;  this : ↑(ky p) = 96032032 + 1000000 * (PP p).1 + 1000001 * (PP p).2.1 + 1001000 * (PP p).2.2 ∧ PP p ∈ Box 32 -/ apply h.2 <;> simp only [mem_bx, Lx] at * <;> omega⟩
  refine have C (t) (a : T0 < t) (b : t < T1) (z) (g : z < 2) : Rat' t z (rb t z) := ?_; ?_; swap
  --> C : ∀ (t : ℕ), T0 < t → t < T1 → ∀ z < 2, Rat' t z (rb t z)
  · have := ratio_ok (t := T0) (f := fun p => total p.1 p.2) D.2.1 le_rfl C (fun d p => p.2.1) fun N p Z => ?_
    --> this : Rat' T0 SGN RT
    · simpa [Rat', AA, tA, A0, G, PP, f_pos.1, dg3, sdiff_singleton_eq_erase, Prod.mk_zero_zero] using this
    --> N : ℝ;  p : 0 < N;  Z : ∀ (t : ℕ), T0 < t → t ≤ tB → Zl t ≤ N * ZZ (AA t) ∧ N * ZZ (AA t) ≤ Zh t
    --> ⊢ TS pval (kap T0) (fun p => total p.1 p.2) (sgn SGN (QT (tb T0)) * (N * ZZ (AA T0) - N * ZZ (AA (T0 + 1))))
    let H : HH := ⟨T0, N, le_rfl, p, Z⟩
    refine .sum (fun j => ?_) (sum_ite_eq_of_mem' _ (JK-1) (fun _ => _) (mem_range.2 (by unfold JK; omega))) (by simp); split_ifs
    --> j : ℕ;  h✝ : j = JK - 1  ⊢ TS pval (kap T0) (fun p => root (part p.1 j) p.2 T0 SGN 1) …
    exacts [(root_ok ⟨le_rfl, D.2.1⟩ (by simp [f_bd.1]) 1).part j, (job_ok ⟨rfl, rfl⟩ _).part j, .const le_rfl]
  --> t : ℕ;  a : T0 < t;  b : t < T1;  z : ℕ;  g : z < 2  ⊢ Rat' t z (rb t z)
  obtain ⟨u, v, K⟩ := (f_sm t b).2.2.resolve_left a.not_ge
  --> u : rb t 0 ≤ rb 0 0;  v : rb 0 1 ≤ rb t 1
  --> K : ∀ p < NP, (0 < tr p ∨ 0 < gone t p) ∧ (T0 ≤ p + 1 ∨ gone t p = 0)
  have M {p} (l : p < NP) : PP p ∈ (AA t).map (addRightEmbedding (-(PP t-PP 0))) ↔ gone t p = 0 := by
    simp only [Finset.mem_map, addRightEmbedding_apply, add_neg_eq_iff_eq_add, exists_eq_right, mem_AA, gone, Nat.add_eq_zero_iff, sum_eq_zero_iff, same_eq, mem_range, one_ne_zero.ite_eq_right_iff]
    --> ⊢ (PP p + (PP t - PP 0) ∈ A0 ∧ ∀ (y : ℕ), tA ≤ y → y < t → PP y ≠ PP p + (PP t - PP 0)) ↔ (∀ i < t - T0, PP (T0 + i) ≠ PP p + (PP t - PP 0)) ∧ ¬ky t + ky p < ky 0 + 96032032
    refine and_comm.trans (and_congr ⟨fun h i l => h _ le_self_add ω!, fun h y (l : T0 ≤ y) _ => by simpa [l] using h (y-T0) ω!⟩ ?_)
    --> ⊢ PP p + (PP t - PP 0) ∈ A0 ↔ ¬ky t + ky p < ky 0 + 96032032
    have x := ky_eq l; have y := @ky_eq _ t ω!; have z := @ky_eq _ 0 ω!; clear * - x y z h; rw [mem_bx] at x y z
    --> x : ↑(ky p) = 96032032 + 1000000 * (PP p).1 + 1000001 * (PP p).2.1 + 1001000 * (PP p).2.2 ∧ (PP p).1.natAbs ≤ 32 ∧ (PP p).2.1.natAbs ≤ 32 ∧ (PP p).2.2.natAbs ≤ 32
    --> y : ↑(ky t) = 96032032 + 1000000 * (PP t).1 + 1000001 * (PP t).2.1 + 1001000 * (PP t).2.2 ∧ (PP t).1.natAbs ≤ 32 ∧ (PP t).2.1.natAbs ≤ 32 ∧ (PP t).2.2.natAbs ≤ 32
    --> z : ↑(ky 0) = 96032032 + 1000000 * (PP 0).1 + 1000001 * (PP 0).2.1 + 1001000 * (PP 0).2.2 ∧ (PP 0).1.natAbs ≤ 32 ∧ (PP 0).2.1.natAbs ≤ 32 ∧ (PP 0).2.2.natAbs ≤ 32
    have B : PP p+(PP t-PP 0) ∈ Box 200 := by replace x := x.2; replace y := y.2; replace z := z.2; simp; /-> x : (PP p).1.natAbs ≤ 32 ∧ (PP p).2.1.natAbs ≤ 32 ∧ (PP p).2.2.natAbs ≤ 32;  y : (PP t).1.natAbs ≤ 32 ∧ (PP t).2.1.natAbs ≤ 32 ∧ (PP t).2.2.natAbs ≤ 32;  z : (PP 0).1.natAbs ≤ 32 ∧ (PP 0).2.1.natAbs ≤ 32 ∧ (PP 0).2.2.natAbs ≤ 32  ⊢ ((PP p).1 + ((PP t).1 - (PP 0).1)).natAbs ≤ 200 ∧ ((PP p).2.1 + ((PP t).2.1 - (PP 0).2.1)).natAbs ≤ 200 ∧ ((PP p).2.2 + ((PP t).2.2 - (PP 0).2.2)).natAbs ≤ 200 -/ omega
    refine Iff.trans ⟨h.1 _, h.2 _ B⟩ ?_; rw [Lx_key B]; zify; rw [x.1, y.1, z.1]; clear * -; dsimp; omega
  have := @aux_ok ⟨0, T0-1, _, ω!, fun p a b c => have := (M a).1 c; have := K p a; have := (f_pos.2 p a).2.1; ω!, fun p _ _ => (M ω!).2 (have := K p ω!; ω!)⟩ 0 (by simp; omega) z g
  --> this : Rat' 0 z (rb 0 z)
  refine le_trans (by interval_cases z <;> simpa [sgn]) (this.trans_eq (congrArg _ ?_))
  --> ⊢ ZZ (AA 0) / ZZ (AA (0 + 1)) = ZZ (AA t) / ZZ (AA (t + 1))
  rw [← ZZ_map (AA t) (-(PP t-PP 0)), ← ZZ_map (AA (t+1)) (-(PP t-PP 0))]
  --> ⊢ ZZ (AA 0) / ZZ (AA (0 + 1)) = ZZ (map (addRightEmbedding (-(PP t - PP 0))) (AA t)) / ZZ (map (addRightEmbedding (-(PP t - PP 0))) (AA (t + 1)))
  obtain ⟨x, y⟩ := @AA_ins G t ⟨a.le, ω!, b⟩; rw [← erase_insert x, ← y, map_erase]; /-> x : PP t ∉ AA (t + 1);  y : AA t = insert (PP t) (AA (t + 1))  ⊢ ZZ (AA 0) / ZZ (AA (0 + 1)) = … / ZZ ((map … (AA t)).erase ((addRightEmbedding (-(PP t - PP 0))) (PP t))) -/ simp [AA, sdiff_singleton_eq_erase]
theorem lower_ok [FF] (h : SGN = 0) (p : 0 < RT) : PG + log RT - 2.9e-14 ≤ value := lower_of fun A g => by
  --> ⊢ log RT ≤ log (ZZ A) - log (ZZ (A.erase 0))
  rw [← log_div (ZZ0 _).ne' (ZZ0 _).ne']; /-> ⊢ log RT ≤ log (ZZ A / ZZ (A.erase 0)) -/ exact log_le_log p (by simpa [h, sgn] using half_ok g)
theorem upper_ok [FF] (h : SGN = 1) : value ≤ PG + log RT + 7e-14 := upper_of fun A g => by
  --> ⊢ log (ZZ A) - log (ZZ (A.erase 0)) ≤ log RT
  rw [← log_div (ZZ0 _).ne' (ZZ0 _).ne']; /-> ⊢ log (ZZ A / ZZ (A.erase 0)) ≤ log RT -/ exact log_le_log (div_pos (ZZ0 _) (ZZ0 _)) (by simpa [h, sgn] using half_ok g)

end
end

section -- A.Main


end

theorem main : Facts → Lower (0.66802887792910367) := fun h => have : FF := ⟨h⟩; f_bd.2.2.trans (lower_ok f_bd.1 f_bd.2.1)
```

## Numerical facts for the upper bound

The proof assumes some finite numerical facts, as the proposition `Facts`, with their definitions in the namespace `Numerics`. They were checked in ball arithmetic by a generated program, which isn't shown.

Some assertions are random. `Passes d` says that those hold for a draw `d` of independent uniform numbers, whose law is `Chance.law`. Of them, `Facts` says only that they hold with probability above 10⁻⁹.

## Proof for the upper bound

What is the same as in the lower bound's proof, or nearly so, is left out.

```lean
-- Left out here: 740 repetitive declarations (Pt, Vec, tacticSc__, …, upper_ok).

theorem main : Facts → Upper (0.66802887793280271) := fun h => have : FF := ⟨h⟩; (upper_ok f_bd.1).trans f_bd.2.2
```
